# Double occupancy of the Hubbard chain: bounds proved in Lean

## Problem

I want a rigorous lower bound on the double occupancy of the half-filled Hubbard chain, the probability that a site holds two electrons in the ground state. It measures how far the Mott insulator is from one frozen electron per site, and experiments with cold atoms count it directly. The Hamiltonian is H = −Σᵢ,σ (c†ᵢσ cᵢ₊₁σ + c†ᵢ₊₁σ cᵢσ) + U Σᵢ nᵢ↑ nᵢ↓, with U = 4 in units of the hopping, for L electrons on a ring of L sites. The bound is on the mean of nᵢ↑ nᵢ↓ over the sites, and must hold in every ground state of every large enough ring. The known value, from Lieb and Wu's exact solution, is 0.1002413711491.

## Result

The exact value is 0.100241371149100988540811567459349110335970148475063401563167416537930161807758… The proved lower and upper bounds agree to 68368 decimal places. The bounds differ by 1.0e-68369 of the upper one. The known value quoted above is only approximate.

## The claim in Lean 4

```lean
import Mathlib

open scoped Matrix

/-- The energy of two electrons on the same site. -/
noncomputable def repulsion : ℝ := 4

/-- Operators on electrons at the sites `Λ`. A basis state is the set of occupied pairs
(site, spin). -/
abbrev Operator (Λ : Type) := Matrix (Finset (Λ × Fin 2)) (Finset (Λ × Fin 2)) ℝ

/-- Removes an electron of spin `σ` from site `x`, with a sign for each electron before it. -/
noncomputable def annihilate {Λ : Type} [LinearOrder Λ] (x : Λ) (σ : Fin 2) : Operator Λ :=
  .of fun s t =>
    if (x, σ) ∉ s ∧ t = insert (x, σ) s then
      (-1) ^ (s.filter fun m => toLex m < toLex (x, σ)).card
    else 0

/-- The number of electrons of spin `σ` at site `x`. -/
noncomputable def number {Λ : Type} [Fintype Λ] [LinearOrder Λ] (x : Λ) (σ : Fin 2) : Operator Λ :=
  (annihilate x σ)ᵀ * annihilate x σ

/-- Moves an electron of either spin from `x` to `y`, or back. -/
noncomputable def hop {Λ : Type} [Fintype Λ] [LinearOrder Λ] (x y : Λ) : Operator Λ :=
  ∑ σ, ((annihilate y σ)ᵀ * annihilate x σ + (annihilate x σ)ᵀ * annihilate y σ)

/-- The number of doubly occupied sites. -/
noncomputable def pairs (L : ℕ) : Operator (Fin L) :=
  ∑ x, number x 0 * number x 1

/-- The Hamiltonian of a ring of `L` sites. Addition in `Fin L` wraps round. -/
noncomputable def hamiltonian (L : ℕ) [NeZero L] : Operator (Fin L) :=
  repulsion • pairs L - ∑ x, hop x (x + 1)

/-- `ψ` is a normalised state of `N` electrons, given by its amplitude on each basis state. The
Hamiltonian is real, so real amplitudes are enough. -/
def IsState {Λ : Type} [Fintype Λ] (N : ℕ) (ψ : Finset (Λ × Fin 2) → ℝ) : Prop :=
  (∀ s, s.card ≠ N → ψ s = 0) ∧ ∑ s, ψ s ^ 2 = 1

/-- The mean of the operator `A` in the state `ψ`. -/
noncomputable def mean {B : Type} [Fintype B] (A : Matrix B B ℝ) (ψ : B → ℝ) : ℝ :=
  ψ ⬝ᵥ A *ᵥ ψ

/-- In every ground state of every large enough half-filled ring, the mean fraction of doubly
occupied sites is at least `bound`. -/
def Claim (bound : ℝ) : Prop :=
  ∀ᶠ L : ℕ in Filter.atTop, ∀ [NeZero L], ∀ ψ, IsState L ψ →
    (∀ φ, IsState L φ → mean (hamiltonian L) ψ ≤ mean (hamiltonian L) φ) →
    L * bound ≤ mean (pairs L) ψ
```

## Numerical facts

These assertions were checked in ball arithmetic. The proof assumes them, as the proposition `Facts` about exact real numbers, with their definitions in the namespace `Numerics`. A body of `...` stands for an array in the certificate.

```python
# Written by solver/circuit.py. See solver/README.md.
bits = 16384
def hlo(i: Nat) -> Nat: ...
def hlen(i: Nat) -> Nat: ...
def hoff(i: Nat) -> Nat: ...
def hneg(i: Nat) -> Nat: ...
def hword(i: Nat) -> Nat: ...
def sleaves(i: Nat) -> Nat: ...
def sleaf(i: Nat) -> Nat: ...
def gleaf(i: Nat) -> Nat: ...
TA = 1
TB = 1
TT = TA / TB
NN = 16736
HH = 56
N0 = 48
NC = 112
KK = 20244
FL = 28
B1 = 228416
B2 = 228368
B3 = 227143
B4 = 227127
EPS1 = 1 / real(2) ** B1
EPS2 = 1 / real(2) ** B2
EPS3 = 1 / real(2) ** B3
EPS4 = 1 / real(2) ** B4

# Long numbers. The proof assumes nothing about `carry`.
LW2 = 8160
LB = real(2) ** LW2
LI = 1 / LB
LZ = 12686
@table(2 * LZ)
def pw(p: Nat) -> Real:
    return LB ** p / LB ** LZ
def wt(l: Nat, s: Nat, cut: Nat, n: Nat) -> Real:
    return (real(0) if cut + LZ <= l else pw(cut - 1)) if l + s <= cut + n + LZ + 1 else pw(l + s - LZ)
def lowest(k: Nat, m: Nat) -> Nat:
    return 0 if k == 0 else 0 if m % 2 == 1 else 1 + lowest(k - 1, m // 2)
def highest(k: Nat, m: Nat) -> Nat:
    return 0 if k == 0 else 0 if m == 0 else 1 + highest(k - 1, m // 2)
def size1(x: Real) -> Real:
    return sum(abs(x) for a in range(1))
def perr(xv: Real, xr: Real, xs: Real, yv: Real, yr: Real, ys: Real, l: Nat, s: Nat, cut: Nat, n: Nat) -> Real:
    return abs(xv) * yr + xr * (abs(yv) + yr) + xs * (ys * wt(l, s, cut, n))
def search(k: Nat, step: Nat, x: Real, lo: Nat) -> Nat:
    return lo if k == 0 else search(k - 1, step // 2, x, lo if x < lo + step else lo + step)
@table(8)
def grow(k: Nat) -> Real:
    return real(2) ** (64 * 2 ** k)
@table(8)
def shrink(k: Nat) -> Real:
    return 1 / grow(k)
def whole(k: Nat, x: Real) -> Real:
    high = real(0) if k == 0 else real(0) if x < grow(k - 1) else whole(k - 1, x * shrink(k - 1)) * grow(k - 1)
    return real(0) if x < 1 else real(search(64, 9223372036854775808, x, 0)) if k == 0 else high + whole(k - 1, x - high)
def chop(x: Real) -> Real:
    return -whole(7, -x) if x < 0 else whole(7, x)
def rounded(u: Real, v: Real) -> Real:
    w = chop(u)
    return w + (real(search(40, 549755813888, u - w + v + 549755813888.5, 0)) - 549755813888)
def carry(x: Real, y: Real) -> Real:
    return real(0) if x == 0 and y == 0 else rounded(x * LI, y * (LI * LI))
@table(694, 29)
def hint(i: Nat, j: Nat) -> Real:
    return (1 - 2 * real(hneg(i))) * sum(hword((hoff(i) + j) * 255 + k) * real(2) ** (32 * k) for k in range(255)) if j < hlen(i) else real(0)
@table(694)
def hval(i: Nat) -> Real:
    return sum(hint(i, j) * pw(hlo(i) + j) for j in range(hlen(i)))

# 1. Hypergeometric series: the values at the first nodes, and the first terms of the sum.
def sa(s: Nat) -> Real:
    return 4 * real(HH) - (2 * real(s // 2) + 1) if s % 2 == 0 else 4 * real(HH) + (2 * real(s // 2) + 1)
def sb(s: Nat) -> Real:
    return ((real(s // 2 - HH) + 1) * TB) ** 2
def sp(s: Nat, k: Nat) -> Real:
    return -((real(k) + 1) * (4 * real(HH)) * (sa(s) + 4 * real(HH) * k)) if s < 2 * HH else real(TA) ** 2 * (2 * real(k) + 1) ** (s % 2 + 1)
def sd(s: Nat, k: Nat) -> Real:
    return 2 * (sa(s) + 4 * real(HH) * (2 * real(k) + 1)) * (sa(s) + 8 * real(HH) * k) if s < 2 * HH else (sb(s) + real(TA) ** 2) * (2 * real(k) + 2) ** (s % 2 + 1)
def st(s: Nat, k: Nat) -> Real:
    return 4 * real(HH) * (sa(s) + 4 * real(HH) * (3 * real(k) + 2)) if s < 2 * HH else (sb(s) + real(s % 2) * real(TA) ** 2) * (2 * real(k) + 2) ** (s % 2 + 1)
def sbound(s: Nat) -> Real:
    return 4 * real(HH) / sa(s) if s < 2 * HH else (sb(s) + real(s % 2) * real(TA) ** 2) / sb(s)
def srun(s: Nat, m: Nat, e: Nat, k: Nat, p: Real, q: Real, t: Real) -> Real:
    return (p if e == 0 else q if e == 1 else t) if m == 0 else srun(s, m - 1, e, k + 1, p * sp(s, k), q * sd(s, k), t * sd(s, k) + p * st(s, k))
def spos(s: Nat, i: Nat) -> Nat:
    return min(i, sleaves(s)) * sleaf(s)
def series(s: Nat) -> Real:
    @table(1024, 3)
    def lf(i: Nat, e: Nat) -> Real:
        return srun(s, spos(s, i + 1) - spos(s, i), e, spos(s, i), 1, 1, 0)
    @table(1024, 3)
    def S0_cut(i: Nat, e: Nat) -> Nat:
        return max(LZ + LZ - LZ, (LZ + 1 + LZ + 1 - LZ - 1) - 1)
    @table(1024, 3)
    def S0_n(i: Nat, e: Nat) -> Nat:
        return min(((LZ + 1 + LZ + 1 - LZ - 1)) - S0_cut(i, e), 1)
    @table(1024, 3, 3)
    def S0_raw(i: Nat, e: Nat, j: Nat) -> Real:
        return sum((lf(i, e)) * (real(1))  for a in range(min(1, (S0_cut(i, e) + j + LZ + 1 - (LZ + LZ))) - ((S0_cut(i, e) + j + LZ + 1 - (LZ + LZ)) - 1))) if j < S0_n(i, e) else real(0)
    @table(1024, 3, 3)
    def S0_car(i: Nat, e: Nat, j: Nat) -> Real:
        return carry(S0_raw(i, e, j), real(0) if j == 0 else S0_raw(i, e, j - 1)) if j <= S0_n(i, e) else real(0)
    def S0_dig(i: Nat, e: Nat, j: Nat) -> Real:
        return S0_raw(i, e, j) - S0_car(i, e, j) * LB + (real(0) if j == 0 else S0_car(i, e, j - 1))
    @table(1024, 3)
    def S0_nz(i: Nat, e: Nat) -> Nat:
        return sum(0 if S0_dig(i, e, j) == 0 else 2 ** j for j in range(S0_n(i, e) + 2))
    def S0_a(i: Nat, e: Nat) -> Nat:
        return lowest(64, S0_nz(i, e)) % 64
    @table(1024, 3)
    def S0_len(i: Nat, e: Nat) -> Nat:
        return highest(64, S0_nz(i, e)) - S0_a(i, e)
    @table(1024, 3)
    def S0_lo(i: Nat, e: Nat) -> Nat:
        return S0_cut(i, e) + S0_a(i, e)
    @table(1024, 3, 3)
    def S0(i: Nat, e: Nat, j: Nat) -> Real:
        return S0_dig(i, e, S0_a(i, e) + j) if j < S0_len(i, e) else real(0)
    @table(1024, 3)
    def S0_val(i: Nat, e: Nat) -> Real:
        return sum(S0(i, e, j) * pw(S0_lo(i, e) + j) for j in range(S0_len(i, e)))
    @table(1024, 3)
    def S0_rad(i: Nat, e: Nat) -> Real:
        return perr((lf(i, e)), real(0), size1((lf(i, e))), (real(1)), real(0), size1((real(1))), LZ + LZ, 1 + 1, S0_cut(i, e), S0_n(i, e)) + abs(sum(real(0) if S0_a(i, e) <= j and j < S0_a(i, e) + S0_len(i, e) else S0_dig(i, e, j) * pw(S0_cut(i, e) + j) for j in range(S0_n(i, e) + 2)))
    @table(512, 3)
    def S1_cut(i: Nat, e: Nat) -> Nat:
        return max(min(S0_lo(2 * i, e if 0 == 0 else 0) + S0_lo(2 * i + 1, min(e, 1) if 0 == 0 else 2), S0_lo(2 * i, e if ((2 if e == 2 else 1) - 1) == 0 else 0) + S0_lo(2 * i + 1, min(e, 1) if ((2 if e == 2 else 1) - 1) == 0 else 2)) - LZ, (max(S0_lo(2 * i, e if 0 == 0 else 0) + S0_len(2 * i, e if 0 == 0 else 0) + S0_lo(2 * i + 1, min(e, 1) if 0 == 0 else 2) + S0_len(2 * i + 1, min(e, 1) if 0 == 0 else 2), S0_lo(2 * i, e if ((2 if e == 2 else 1) - 1) == 0 else 0) + S0_len(2 * i, e if ((2 if e == 2 else 1) - 1) == 0 else 0) + S0_lo(2 * i + 1, min(e, 1) if ((2 if e == 2 else 1) - 1) == 0 else 2) + S0_len(2 * i + 1, min(e, 1) if ((2 if e == 2 else 1) - 1) == 0 else 2)) - LZ - 1) - 6)
    @table(512, 3)
    def S1_n(i: Nat, e: Nat) -> Nat:
        return min(((max(S0_lo(2 * i, e if 0 == 0 else 0) + S0_len(2 * i, e if 0 == 0 else 0) + S0_lo(2 * i + 1, min(e, 1) if 0 == 0 else 2) + S0_len(2 * i + 1, min(e, 1) if 0 == 0 else 2), S0_lo(2 * i, e if ((2 if e == 2 else 1) - 1) == 0 else 0) + S0_len(2 * i, e if ((2 if e == 2 else 1) - 1) == 0 else 0) + S0_lo(2 * i + 1, min(e, 1) if ((2 if e == 2 else 1) - 1) == 0 else 2) + S0_len(2 * i + 1, min(e, 1) if ((2 if e == 2 else 1) - 1) == 0 else 2)) - LZ - 1)) - S1_cut(i, e), 6)
    @table(512, 3, 8)
    def S1_raw(i: Nat, e: Nat, j: Nat) -> Real:
        return sum(S0(2 * i, e if k == 0 else 0, (S1_cut(i, e) + j + LZ + 1 - (S0_lo(2 * i, e if k == 0 else 0) + S0_lo(2 * i + 1, min(e, 1) if k == 0 else 2))) - S0_len(2 * i + 1, min(e, 1) if k == 0 else 2) + a) * S0(2 * i + 1, min(e, 1) if k == 0 else 2, min(S0_len(2 * i + 1, min(e, 1) if k == 0 else 2), (S1_cut(i, e) + j + LZ + 1 - (S0_lo(2 * i, e if k == 0 else 0) + S0_lo(2 * i + 1, min(e, 1) if k == 0 else 2)))) - 1 - a) for k in range(2 if e == 2 else 1) for a in range(min(S0_len(2 * i, e if k == 0 else 0), (S1_cut(i, e) + j + LZ + 1 - (S0_lo(2 * i, e if k == 0 else 0) + S0_lo(2 * i + 1, min(e, 1) if k == 0 else 2)))) - ((S1_cut(i, e) + j + LZ + 1 - (S0_lo(2 * i, e if k == 0 else 0) + S0_lo(2 * i + 1, min(e, 1) if k == 0 else 2))) - S0_len(2 * i + 1, min(e, 1) if k == 0 else 2)))) if j < S1_n(i, e) else real(0)
    @table(512, 3, 8)
    def S1_car(i: Nat, e: Nat, j: Nat) -> Real:
        return carry(S1_raw(i, e, j), real(0) if j == 0 else S1_raw(i, e, j - 1)) if j <= S1_n(i, e) else real(0)
    def S1_dig(i: Nat, e: Nat, j: Nat) -> Real:
        return S1_raw(i, e, j) - S1_car(i, e, j) * LB + (real(0) if j == 0 else S1_car(i, e, j - 1))
    @table(512, 3)
    def S1_nz(i: Nat, e: Nat) -> Nat:
        return sum(0 if S1_dig(i, e, j) == 0 else 2 ** j for j in range(S1_n(i, e) + 2))
    def S1_a(i: Nat, e: Nat) -> Nat:
        return lowest(64, S1_nz(i, e)) % 64
    @table(512, 3)
    def S1_len(i: Nat, e: Nat) -> Nat:
        return highest(64, S1_nz(i, e)) - S1_a(i, e)
    @table(512, 3)
    def S1_lo(i: Nat, e: Nat) -> Nat:
        return S1_cut(i, e) + S1_a(i, e)
    @table(512, 3, 8)
    def S1(i: Nat, e: Nat, j: Nat) -> Real:
        return S1_dig(i, e, S1_a(i, e) + j) if j < S1_len(i, e) else real(0)
    @table(512, 3)
    def S1_val(i: Nat, e: Nat) -> Real:
        return sum(S1(i, e, j) * pw(S1_lo(i, e) + j) for j in range(S1_len(i, e)))
    @table(512, 3)
    def S1_rad(i: Nat, e: Nat) -> Real:
        return sum(perr(S0_val(2 * i, e if k == 0 else 0), S0_rad(2 * i, e if k == 0 else 0), sum(abs(S0(2 * i, e if k == 0 else 0, a)) for a in range(S0_len(2 * i, e if k == 0 else 0))), S0_val(2 * i + 1, min(e, 1) if k == 0 else 2), S0_rad(2 * i + 1, min(e, 1) if k == 0 else 2), sum(abs(S0(2 * i + 1, min(e, 1) if k == 0 else 2, a)) for a in range(S0_len(2 * i + 1, min(e, 1) if k == 0 else 2))), S0_lo(2 * i, e if k == 0 else 0) + S0_lo(2 * i + 1, min(e, 1) if k == 0 else 2), S0_len(2 * i, e if k == 0 else 0) + S0_len(2 * i + 1, min(e, 1) if k == 0 else 2), S1_cut(i, e), S1_n(i, e)) for k in range(2 if e == 2 else 1)) + abs(sum(real(0) if S1_a(i, e) <= j and j < S1_a(i, e) + S1_len(i, e) else S1_dig(i, e, j) * pw(S1_cut(i, e) + j) for j in range(S1_n(i, e) + 2)))
    @table(256, 3)
    def S2_cut(i: Nat, e: Nat) -> Nat:
        return max(min(S1_lo(2 * i, e if 0 == 0 else 0) + S1_lo(2 * i + 1, min(e, 1) if 0 == 0 else 2), S1_lo(2 * i, e if ((2 if e == 2 else 1) - 1) == 0 else 0) + S1_lo(2 * i + 1, min(e, 1) if ((2 if e == 2 else 1) - 1) == 0 else 2)) - LZ, (max(S1_lo(2 * i, e if 0 == 0 else 0) + S1_len(2 * i, e if 0 == 0 else 0) + S1_lo(2 * i + 1, min(e, 1) if 0 == 0 else 2) + S1_len(2 * i + 1, min(e, 1) if 0 == 0 else 2), S1_lo(2 * i, e if ((2 if e == 2 else 1) - 1) == 0 else 0) + S1_len(2 * i, e if ((2 if e == 2 else 1) - 1) == 0 else 0) + S1_lo(2 * i + 1, min(e, 1) if ((2 if e == 2 else 1) - 1) == 0 else 2) + S1_len(2 * i + 1, min(e, 1) if ((2 if e == 2 else 1) - 1) == 0 else 2)) - LZ - 1) - 10)
    @table(256, 3)
    def S2_n(i: Nat, e: Nat) -> Nat:
        return min(((max(S1_lo(2 * i, e if 0 == 0 else 0) + S1_len(2 * i, e if 0 == 0 else 0) + S1_lo(2 * i + 1, min(e, 1) if 0 == 0 else 2) + S1_len(2 * i + 1, min(e, 1) if 0 == 0 else 2), S1_lo(2 * i, e if ((2 if e == 2 else 1) - 1) == 0 else 0) + S1_len(2 * i, e if ((2 if e == 2 else 1) - 1) == 0 else 0) + S1_lo(2 * i + 1, min(e, 1) if ((2 if e == 2 else 1) - 1) == 0 else 2) + S1_len(2 * i + 1, min(e, 1) if ((2 if e == 2 else 1) - 1) == 0 else 2)) - LZ - 1)) - S2_cut(i, e), 10)
    @table(256, 3, 12)
    def S2_raw(i: Nat, e: Nat, j: Nat) -> Real:
        return sum(S1(2 * i, e if k == 0 else 0, (S2_cut(i, e) + j + LZ + 1 - (S1_lo(2 * i, e if k == 0 else 0) + S1_lo(2 * i + 1, min(e, 1) if k == 0 else 2))) - S1_len(2 * i + 1, min(e, 1) if k == 0 else 2) + a) * S1(2 * i + 1, min(e, 1) if k == 0 else 2, min(S1_len(2 * i + 1, min(e, 1) if k == 0 else 2), (S2_cut(i, e) + j + LZ + 1 - (S1_lo(2 * i, e if k == 0 else 0) + S1_lo(2 * i + 1, min(e, 1) if k == 0 else 2)))) - 1 - a) for k in range(2 if e == 2 else 1) for a in range(min(S1_len(2 * i, e if k == 0 else 0), (S2_cut(i, e) + j + LZ + 1 - (S1_lo(2 * i, e if k == 0 else 0) + S1_lo(2 * i + 1, min(e, 1) if k == 0 else 2)))) - ((S2_cut(i, e) + j + LZ + 1 - (S1_lo(2 * i, e if k == 0 else 0) + S1_lo(2 * i + 1, min(e, 1) if k == 0 else 2))) - S1_len(2 * i + 1, min(e, 1) if k == 0 else 2)))) if j < S2_n(i, e) else real(0)
    @table(256, 3, 12)
    def S2_car(i: Nat, e: Nat, j: Nat) -> Real:
        return carry(S2_raw(i, e, j), real(0) if j == 0 else S2_raw(i, e, j - 1)) if j <= S2_n(i, e) else real(0)
    def S2_dig(i: Nat, e: Nat, j: Nat) -> Real:
        return S2_raw(i, e, j) - S2_car(i, e, j) * LB + (real(0) if j == 0 else S2_car(i, e, j - 1))
    @table(256, 3)
    def S2_nz(i: Nat, e: Nat) -> Nat:
        return sum(0 if S2_dig(i, e, j) == 0 else 2 ** j for j in range(S2_n(i, e) + 2))
    def S2_a(i: Nat, e: Nat) -> Nat:
        return lowest(64, S2_nz(i, e)) % 64
    @table(256, 3)
    def S2_len(i: Nat, e: Nat) -> Nat:
        return highest(64, S2_nz(i, e)) - S2_a(i, e)
    @table(256, 3)
    def S2_lo(i: Nat, e: Nat) -> Nat:
        return S2_cut(i, e) + S2_a(i, e)
    @table(256, 3, 12)
    def S2(i: Nat, e: Nat, j: Nat) -> Real:
        return S2_dig(i, e, S2_a(i, e) + j) if j < S2_len(i, e) else real(0)
    @table(256, 3)
    def S2_val(i: Nat, e: Nat) -> Real:
        return sum(S2(i, e, j) * pw(S2_lo(i, e) + j) for j in range(S2_len(i, e)))
    @table(256, 3)
    def S2_rad(i: Nat, e: Nat) -> Real:
        return sum(perr(S1_val(2 * i, e if k == 0 else 0), S1_rad(2 * i, e if k == 0 else 0), sum(abs(S1(2 * i, e if k == 0 else 0, a)) for a in range(S1_len(2 * i, e if k == 0 else 0))), S1_val(2 * i + 1, min(e, 1) if k == 0 else 2), S1_rad(2 * i + 1, min(e, 1) if k == 0 else 2), sum(abs(S1(2 * i + 1, min(e, 1) if k == 0 else 2, a)) for a in range(S1_len(2 * i + 1, min(e, 1) if k == 0 else 2))), S1_lo(2 * i, e if k == 0 else 0) + S1_lo(2 * i + 1, min(e, 1) if k == 0 else 2), S1_len(2 * i, e if k == 0 else 0) + S1_len(2 * i + 1, min(e, 1) if k == 0 else 2), S2_cut(i, e), S2_n(i, e)) for k in range(2 if e == 2 else 1)) + abs(sum(real(0) if S2_a(i, e) <= j and j < S2_a(i, e) + S2_len(i, e) else S2_dig(i, e, j) * pw(S2_cut(i, e) + j) for j in range(S2_n(i, e) + 2)))
    @table(128, 3)
    def S3_cut(i: Nat, e: Nat) -> Nat:
        return max(min(S2_lo(2 * i, e if 0 == 0 else 0) + S2_lo(2 * i + 1, min(e, 1) if 0 == 0 else 2), S2_lo(2 * i, e if ((2 if e == 2 else 1) - 1) == 0 else 0) + S2_lo(2 * i + 1, min(e, 1) if ((2 if e == 2 else 1) - 1) == 0 else 2)) - LZ, (max(S2_lo(2 * i, e if 0 == 0 else 0) + S2_len(2 * i, e if 0 == 0 else 0) + S2_lo(2 * i + 1, min(e, 1) if 0 == 0 else 2) + S2_len(2 * i + 1, min(e, 1) if 0 == 0 else 2), S2_lo(2 * i, e if ((2 if e == 2 else 1) - 1) == 0 else 0) + S2_len(2 * i, e if ((2 if e == 2 else 1) - 1) == 0 else 0) + S2_lo(2 * i + 1, min(e, 1) if ((2 if e == 2 else 1) - 1) == 0 else 2) + S2_len(2 * i + 1, min(e, 1) if ((2 if e == 2 else 1) - 1) == 0 else 2)) - LZ - 1) - 18)
    @table(128, 3)
    def S3_n(i: Nat, e: Nat) -> Nat:
        return min(((max(S2_lo(2 * i, e if 0 == 0 else 0) + S2_len(2 * i, e if 0 == 0 else 0) + S2_lo(2 * i + 1, min(e, 1) if 0 == 0 else 2) + S2_len(2 * i + 1, min(e, 1) if 0 == 0 else 2), S2_lo(2 * i, e if ((2 if e == 2 else 1) - 1) == 0 else 0) + S2_len(2 * i, e if ((2 if e == 2 else 1) - 1) == 0 else 0) + S2_lo(2 * i + 1, min(e, 1) if ((2 if e == 2 else 1) - 1) == 0 else 2) + S2_len(2 * i + 1, min(e, 1) if ((2 if e == 2 else 1) - 1) == 0 else 2)) - LZ - 1)) - S3_cut(i, e), 18)
    @table(128, 3, 20)
    def S3_raw(i: Nat, e: Nat, j: Nat) -> Real:
        return sum(S2(2 * i, e if k == 0 else 0, (S3_cut(i, e) + j + LZ + 1 - (S2_lo(2 * i, e if k == 0 else 0) + S2_lo(2 * i + 1, min(e, 1) if k == 0 else 2))) - S2_len(2 * i + 1, min(e, 1) if k == 0 else 2) + a) * S2(2 * i + 1, min(e, 1) if k == 0 else 2, min(S2_len(2 * i + 1, min(e, 1) if k == 0 else 2), (S3_cut(i, e) + j + LZ + 1 - (S2_lo(2 * i, e if k == 0 else 0) + S2_lo(2 * i + 1, min(e, 1) if k == 0 else 2)))) - 1 - a) for k in range(2 if e == 2 else 1) for a in range(min(S2_len(2 * i, e if k == 0 else 0), (S3_cut(i, e) + j + LZ + 1 - (S2_lo(2 * i, e if k == 0 else 0) + S2_lo(2 * i + 1, min(e, 1) if k == 0 else 2)))) - ((S3_cut(i, e) + j + LZ + 1 - (S2_lo(2 * i, e if k == 0 else 0) + S2_lo(2 * i + 1, min(e, 1) if k == 0 else 2))) - S2_len(2 * i + 1, min(e, 1) if k == 0 else 2)))) if j < S3_n(i, e) else real(0)
    @table(128, 3, 20)
    def S3_car(i: Nat, e: Nat, j: Nat) -> Real:
        return carry(S3_raw(i, e, j), real(0) if j == 0 else S3_raw(i, e, j - 1)) if j <= S3_n(i, e) else real(0)
    … (20 more lines like those above)
    def S3_rad(i: Nat, e: Nat) -> Real:
        return sum(perr(S2_val(2 * i, e if k == 0 else 0), S2_rad(2 * i, e if k == 0 else 0), sum(abs(S2(2 * i, e if k == 0 else 0, a)) for a in range(S2_len(2 * i, e if k == 0 else 0))), S2_val(2 * i + 1, min(e, 1) if k == 0 else 2), S2_rad(2 * i + 1, min(e, 1) if k == 0 else 2), sum(abs(S2(2 * i + 1, min(e, 1) if k == 0 else 2, a)) for a in range(S2_len(2 * i + 1, min(e, 1) if k == 0 else 2))), S2_lo(2 * i, e if k == 0 else 0) + S2_lo(2 * i + 1, min(e, 1) if k == 0 else 2), S2_len(2 * i, e if k == 0 else 0) + S2_len(2 * i + 1, min(e, 1) if k == 0 else 2), S3_cut(i, e), S3_n(i, e)) for k in range(2 if e == 2 else 1)) + abs(sum(real(0) if S3_a(i, e) <= j and j < S3_a(i, e) + S3_len(i, e) else S3_dig(i, e, j) * pw(S3_cut(i, e) + j) for j in range(S3_n(i, e) + 2)))
    @table(64, 3)
    def S4_cut(i: Nat, e: Nat) -> Nat:
        return max(min(S3_lo(2 * i, e if 0 == 0 else 0) + S3_lo(2 * i + 1, min(e, 1) if 0 == 0 else 2), S3_lo(2 * i, e if ((2 if e == 2 else 1) - 1) == 0 else 0) + S3_lo(2 * i + 1, min(e, 1) if ((2 if e == 2 else 1) - 1) == 0 else 2)) - LZ, (max(S3_lo(2 * i, e if 0 == 0 else 0) + S3_len(2 * i, e if 0 == 0 else 0) + S3_lo(2 * i + 1, min(e, 1) if 0 == 0 else 2) + S3_len(2 * i + 1, min(e, 1) if 0 == 0 else 2), S3_lo(2 * i, e if ((2 if e == 2 else 1) - 1) == 0 else 0) + S3_len(2 * i, e if ((2 if e == 2 else 1) - 1) == 0 else 0) + S3_lo(2 * i + 1, min(e, 1) if ((2 if e == 2 else 1) - 1) == 0 else 2) + S3_len(2 * i + 1, min(e, 1) if ((2 if e == 2 else 1) - 1) == 0 else 2)) - LZ - 1) - 30)
    … (234 more lines like those above)
        return sum(perr(S9_val(2 * i, e if k == 0 else 0), S9_rad(2 * i, e if k == 0 else 0), sum(abs(S9(2 * i, e if k == 0 else 0, a)) for a in range(S9_len(2 * i, e if k == 0 else 0))), S9_val(2 * i + 1, min(e, 1) if k == 0 else 2), S9_rad(2 * i + 1, min(e, 1) if k == 0 else 2), sum(abs(S9(2 * i + 1, min(e, 1) if k == 0 else 2, a)) for a in range(S9_len(2 * i + 1, min(e, 1) if k == 0 else 2))), S9_lo(2 * i, e if k == 0 else 0) + S9_lo(2 * i + 1, min(e, 1) if k == 0 else 2), S9_len(2 * i, e if k == 0 else 0) + S9_len(2 * i + 1, min(e, 1) if k == 0 else 2), S10_cut(i, e), S10_n(i, e)) for k in range(2 if e == 2 else 1)) + abs(sum(real(0) if S10_a(i, e) <= j and j < S10_a(i, e) + S10_len(i, e) else S10_dig(i, e, j) * pw(S10_cut(i, e) + j) for j in range(S10_n(i, e) + 2)))
    @table(1)
    def SD_cut(i: Nat) -> Nat:
        return max(min(S10_lo(0, 1) + hlo(s), S10_lo(0, 2) + LZ) - LZ, (max(S10_lo(0, 1) + S10_len(0, 1) + hlo(s) + hlen(s), S10_lo(0, 2) + S10_len(0, 2) + LZ + 1) - LZ - 1) - 30)
    @table(1)
    def SD_n(i: Nat) -> Nat:
        return min(((max(S10_lo(0, 1) + S10_len(0, 1) + hlo(s) + hlen(s), S10_lo(0, 2) + S10_len(0, 2) + LZ + 1) - LZ - 1)) - SD_cut(i), 30)
    @table(1, 32)
    def SD_raw(i: Nat, j: Nat) -> Real:
        return sum(S10(0, 1, (SD_cut(i) + j + LZ + 1 - (S10_lo(0, 1) + hlo(s))) - hlen(s) + a) * hint(s, min(hlen(s), (SD_cut(i) + j + LZ + 1 - (S10_lo(0, 1) + hlo(s)))) - 1 - a)  for a in range(min(S10_len(0, 1), (SD_cut(i) + j + LZ + 1 - (S10_lo(0, 1) + hlo(s)))) - ((SD_cut(i) + j + LZ + 1 - (S10_lo(0, 1) + hlo(s))) - hlen(s)))) + sum(S10(0, 2, (SD_cut(i) + j + LZ + 1 - (S10_lo(0, 2) + LZ)) - 1 + a) * (-real(1))  for a in range(min(S10_len(0, 2), (SD_cut(i) + j + LZ + 1 - (S10_lo(0, 2) + LZ))) - ((SD_cut(i) + j + LZ + 1 - (S10_lo(0, 2) + LZ)) - 1))) if j < SD_n(i) else real(0)
    @table(1, 32)
    def SD_car(i: Nat, j: Nat) -> Real:
        return carry(SD_raw(i, j), real(0) if j == 0 else SD_raw(i, j - 1)) if j <= SD_n(i) else real(0)
    def SD_dig(i: Nat, j: Nat) -> Real:
        return SD_raw(i, j) - SD_car(i, j) * LB + (real(0) if j == 0 else SD_car(i, j - 1))
    @table(1)
    def SD_nz(i: Nat) -> Nat:
        return sum(0 if SD_dig(i, j) == 0 else 2 ** j for j in range(SD_n(i) + 2))
    def SD_a(i: Nat) -> Nat:
        return lowest(64, SD_nz(i)) % 64
    @table(1)
    def SD_len(i: Nat) -> Nat:
        return highest(64, SD_nz(i)) - SD_a(i)
    @table(1)
    def SD_lo(i: Nat) -> Nat:
        return SD_cut(i) + SD_a(i)
    @table(1, 32)
    def SD(i: Nat, j: Nat) -> Real:
        return SD_dig(i, SD_a(i) + j) if j < SD_len(i) else real(0)
    @table(1)
    def SD_val(i: Nat) -> Real:
        return sum(SD(i, j) * pw(SD_lo(i) + j) for j in range(SD_len(i)))
    @table(1)
    def SD_rad(i: Nat) -> Real:
        return perr(S10_val(0, 1), S10_rad(0, 1), sum(abs(S10(0, 1, a)) for a in range(S10_len(0, 1))), hval(s), real(0), sum(abs(hint(s, a)) for a in range(hlen(s))), S10_lo(0, 1) + hlo(s), S10_len(0, 1) + hlen(s), SD_cut(i), SD_n(i)) + perr(S10_val(0, 2), S10_rad(0, 2), sum(abs(S10(0, 2, a)) for a in range(S10_len(0, 2))), (-real(1)), real(0), size1((-real(1))), S10_lo(0, 2) + LZ, S10_len(0, 2) + 1, SD_cut(i), SD_n(i)) + abs(sum(real(0) if SD_a(i) <= j and j < SD_a(i) + SD_len(i) else SD_dig(i, j) * pw(SD_cut(i) + j) for j in range(SD_n(i) + 2)))
    return EPS1 * (abs(S10_val(0, 1)) - S10_rad(0, 1)) - (abs(SD_val(0)) + SD_rad(0)) - (abs(S10_val(0, 0)) + S10_rad(0, 0)) * sbound(s)
assert all(0 < series(s) for s in range(2 * HH + 2 * N0))
# 2. The weights OM. Their differences are a hypergeometric term times a polynomial.
def efac(k: Nat, e: Nat) -> Real:
    return real(1) if NN < k else (real(NN) - k) * prod(4 * real(HH) * k + 2 * real(NN) + 2 * real(j) + 1 for j in range(2 * HH)) if e == 0 else (real(NN) + k + 1) * prod(4 * real(HH) * k - 2 * real(NN) + 2 * real(j) + 1 for j in range(2 * HH))
def xpow(k: Nat, j: Nat) -> Real:
    return (real(k) * (real(k) + 1)) ** j
@table(32768, 2)
def ef(i: Nat, e: Nat) -> Real:
    return efac(i, e)
@table(32768, 2)
def E0_cut(i: Nat, e: Nat) -> Nat:
    return max(LZ + LZ - LZ, (LZ + 1 + LZ + 1 - LZ - 1) - 1)
@table(32768, 2)
def E0_n(i: Nat, e: Nat) -> Nat:
    return min(((LZ + 1 + LZ + 1 - LZ - 1)) - E0_cut(i, e), 1)
@table(32768, 2, 3)
def E0_raw(i: Nat, e: Nat, j: Nat) -> Real:
    return sum((ef(i, e)) * (real(1))  for a in range(min(1, (E0_cut(i, e) + j + LZ + 1 - (LZ + LZ))) - ((E0_cut(i, e) + j + LZ + 1 - (LZ + LZ)) - 1))) if j < E0_n(i, e) else real(0)
@table(32768, 2, 3)
def E0_car(i: Nat, e: Nat, j: Nat) -> Real:
    return carry(E0_raw(i, e, j), real(0) if j == 0 else E0_raw(i, e, j - 1)) if j <= E0_n(i, e) else real(0)
def E0_dig(i: Nat, e: Nat, j: Nat) -> Real:
    return E0_raw(i, e, j) - E0_car(i, e, j) * LB + (real(0) if j == 0 else E0_car(i, e, j - 1))
@table(32768, 2)
def E0_nz(i: Nat, e: Nat) -> Nat:
    return sum(0 if E0_dig(i, e, j) == 0 else 2 ** j for j in range(E0_n(i, e) + 2))
def E0_a(i: Nat, e: Nat) -> Nat:
    return lowest(64, E0_nz(i, e)) % 64
@table(32768, 2)
def E0_len(i: Nat, e: Nat) -> Nat:
    return highest(64, E0_nz(i, e)) - E0_a(i, e)
@table(32768, 2)
def E0_lo(i: Nat, e: Nat) -> Nat:
    return E0_cut(i, e) + E0_a(i, e)
@table(32768, 2, 3)
def E0(i: Nat, e: Nat, j: Nat) -> Real:
    return E0_dig(i, e, E0_a(i, e) + j) if j < E0_len(i, e) else real(0)
@table(32768, 2)
def E0_val(i: Nat, e: Nat) -> Real:
    return sum(E0(i, e, j) * pw(E0_lo(i, e) + j) for j in range(E0_len(i, e)))
@table(32768, 2)
def E0_rad(i: Nat, e: Nat) -> Real:
    return perr((ef(i, e)), real(0), size1((ef(i, e))), (real(1)), real(0), size1((real(1))), LZ + LZ, 1 + 1, E0_cut(i, e), E0_n(i, e)) + abs(sum(real(0) if E0_a(i, e) <= j and j < E0_a(i, e) + E0_len(i, e) else E0_dig(i, e, j) * pw(E0_cut(i, e) + j) for j in range(E0_n(i, e) + 2)))
@table(16384, 2)
def E1_cut(i: Nat, e: Nat) -> Nat:
    return max(min(E0_lo(2 * i, e if 0 == 0 else 0) + E0_lo(2 * i + 1, min(e, 1) if 0 == 0 else 2), E0_lo(2 * i, e if ((2 if e == 2 else 1) - 1) == 0 else 0) + E0_lo(2 * i + 1, min(e, 1) if ((2 if e == 2 else 1) - 1) == 0 else 2)) - LZ, (max(E0_lo(2 * i, e if 0 == 0 else 0) + E0_len(2 * i, e if 0 == 0 else 0) + E0_lo(2 * i + 1, min(e, 1) if 0 == 0 else 2) + E0_len(2 * i + 1, min(e, 1) if 0 == 0 else 2), E0_lo(2 * i, e if ((2 if e == 2 else 1) - 1) == 0 else 0) + E0_len(2 * i, e if ((2 if e == 2 else 1) - 1) == 0 else 0) + E0_lo(2 * i + 1, min(e, 1) if ((2 if e == 2 else 1) - 1) == 0 else 2) + E0_len(2 * i + 1, min(e, 1) if ((2 if e == 2 else 1) - 1) == 0 else 2)) - LZ - 1) - 4)
@table(16384, 2)
def E1_n(i: Nat, e: Nat) -> Nat:
    return min(((max(E0_lo(2 * i, e if 0 == 0 else 0) + E0_len(2 * i, e if 0 == 0 else 0) + E0_lo(2 * i + 1, min(e, 1) if 0 == 0 else 2) + E0_len(2 * i + 1, min(e, 1) if 0 == 0 else 2), E0_lo(2 * i, e if ((2 if e == 2 else 1) - 1) == 0 else 0) + E0_len(2 * i, e if ((2 if e == 2 else 1) - 1) == 0 else 0) + E0_lo(2 * i + 1, min(e, 1) if ((2 if e == 2 else 1) - 1) == 0 else 2) + E0_len(2 * i + 1, min(e, 1) if ((2 if e == 2 else 1) - 1) == 0 else 2)) - LZ - 1)) - E1_cut(i, e), 4)
@table(16384, 2, 6)
def E1_raw(i: Nat, e: Nat, j: Nat) -> Real:
    return sum(E0(2 * i, e if k == 0 else 0, (E1_cut(i, e) + j + LZ + 1 - (E0_lo(2 * i, e if k == 0 else 0) + E0_lo(2 * i + 1, min(e, 1) if k == 0 else 2))) - E0_len(2 * i + 1, min(e, 1) if k == 0 else 2) + a) * E0(2 * i + 1, min(e, 1) if k == 0 else 2, min(E0_len(2 * i + 1, min(e, 1) if k == 0 else 2), (E1_cut(i, e) + j + LZ + 1 - (E0_lo(2 * i, e if k == 0 else 0) + E0_lo(2 * i + 1, min(e, 1) if k == 0 else 2)))) - 1 - a) for k in range(2 if e == 2 else 1) for a in range(min(E0_len(2 * i, e if k == 0 else 0), (E1_cut(i, e) + j + LZ + 1 - (E0_lo(2 * i, e if k == 0 else 0) + E0_lo(2 * i + 1, min(e, 1) if k == 0 else 2)))) - ((E1_cut(i, e) + j + LZ + 1 - (E0_lo(2 * i, e if k == 0 else 0) + E0_lo(2 * i + 1, min(e, 1) if k == 0 else 2))) - E0_len(2 * i + 1, min(e, 1) if k == 0 else 2)))) if j < E1_n(i, e) else real(0)
@table(16384, 2, 6)
def E1_car(i: Nat, e: Nat, j: Nat) -> Real:
    return carry(E1_raw(i, e, j), real(0) if j == 0 else E1_raw(i, e, j - 1)) if j <= E1_n(i, e) else real(0)
def E1_dig(i: Nat, e: Nat, j: Nat) -> Real:
    return E1_raw(i, e, j) - E1_car(i, e, j) * LB + (real(0) if j == 0 else E1_car(i, e, j - 1))
@table(16384, 2)
def E1_nz(i: Nat, e: Nat) -> Nat:
    return sum(0 if E1_dig(i, e, j) == 0 else 2 ** j for j in range(E1_n(i, e) + 2))
def E1_a(i: Nat, e: Nat) -> Nat:
    return lowest(64, E1_nz(i, e)) % 64
@table(16384, 2)
def E1_len(i: Nat, e: Nat) -> Nat:
    return highest(64, E1_nz(i, e)) - E1_a(i, e)
@table(16384, 2)
def E1_lo(i: Nat, e: Nat) -> Nat:
    return E1_cut(i, e) + E1_a(i, e)
@table(16384, 2, 6)
def E1(i: Nat, e: Nat, j: Nat) -> Real:
    return E1_dig(i, e, E1_a(i, e) + j) if j < E1_len(i, e) else real(0)
@table(16384, 2)
def E1_val(i: Nat, e: Nat) -> Real:
    return sum(E1(i, e, j) * pw(E1_lo(i, e) + j) for j in range(E1_len(i, e)))
@table(16384, 2)
def E1_rad(i: Nat, e: Nat) -> Real:
    return sum(perr(E0_val(2 * i, e if k == 0 else 0), E0_rad(2 * i, e if k == 0 else 0), sum(abs(E0(2 * i, e if k == 0 else 0, a)) for a in range(E0_len(2 * i, e if k == 0 else 0))), E0_val(2 * i + 1, min(e, 1) if k == 0 else 2), E0_rad(2 * i + 1, min(e, 1) if k == 0 else 2), sum(abs(E0(2 * i + 1, min(e, 1) if k == 0 else 2, a)) for a in range(E0_len(2 * i + 1, min(e, 1) if k == 0 else 2))), E0_lo(2 * i, e if k == 0 else 0) + E0_lo(2 * i + 1, min(e, 1) if k == 0 else 2), E0_len(2 * i, e if k == 0 else 0) + E0_len(2 * i + 1, min(e, 1) if k == 0 else 2), E1_cut(i, e), E1_n(i, e)) for k in range(2 if e == 2 else 1)) + abs(sum(real(0) if E1_a(i, e) <= j and j < E1_a(i, e) + E1_len(i, e) else E1_dig(i, e, j) * pw(E1_cut(i, e) + j) for j in range(E1_n(i, e) + 2)))
# Left out here: 442 repetitive lines, which define E2_cut, E2_n, E2_raw, E2_car, E2_dig, E2_nz, E2_a, E2_len, E2_lo, E2, E2_val, E2_rad and more.

@table(2)
def D1_cut(i: Nat) -> Nat:
    return max(LZ + E14_lo(i + 1 - 2 * (i % 2), 1 - i % 2) - LZ, (LZ + 1 + E14_lo(i + 1 - 2 * (i % 2), 1 - i % 2) + E14_len(i + 1 - 2 * (i % 2), 1 - i % 2) - LZ - 1) - 30)
@table(2)
def D1_n(i: Nat) -> Nat:
    return min(((LZ + 1 + E14_lo(i + 1 - 2 * (i % 2), 1 - i % 2) + E14_len(i + 1 - 2 * (i % 2), 1 - i % 2) - LZ - 1)) - D1_cut(i), 30)
@table(2, 32)
def D1_raw(i: Nat, j: Nat) -> Real:
    return sum((real(1)) * E14(i + 1 - 2 * (i % 2), 1 - i % 2, min(E14_len(i + 1 - 2 * (i % 2), 1 - i % 2), (D1_cut(i) + j + LZ + 1 - (LZ + E14_lo(i + 1 - 2 * (i % 2), 1 - i % 2)))) - 1 - a)  for a in range(min(1, (D1_cut(i) + j + LZ + 1 - (LZ + E14_lo(i + 1 - 2 * (i % 2), 1 - i % 2)))) - ((D1_cut(i) + j + LZ + 1 - (LZ + E14_lo(i + 1 - 2 * (i % 2), 1 - i % 2))) - E14_len(i + 1 - 2 * (i % 2), 1 - i % 2)))) if j < D1_n(i) else real(0)
@table(2, 32)
def D1_car(i: Nat, j: Nat) -> Real:
    return carry(D1_raw(i, j), real(0) if j == 0 else D1_raw(i, j - 1)) if j <= D1_n(i) else real(0)
def D1_dig(i: Nat, j: Nat) -> Real:
    return D1_raw(i, j) - D1_car(i, j) * LB + (real(0) if j == 0 else D1_car(i, j - 1))
@table(2)
def D1_nz(i: Nat) -> Nat:
    return sum(0 if D1_dig(i, j) == 0 else 2 ** j for j in range(D1_n(i) + 2))
def D1_a(i: Nat) -> Nat:
    return lowest(64, D1_nz(i)) % 64
@table(2)
def D1_len(i: Nat) -> Nat:
    return highest(64, D1_nz(i)) - D1_a(i)
@table(2)
def D1_lo(i: Nat) -> Nat:
    return D1_cut(i) + D1_a(i)
@table(2, 32)
def D1(i: Nat, j: Nat) -> Real:
    return D1_dig(i, D1_a(i) + j) if j < D1_len(i) else real(0)
@table(2)
def D1_val(i: Nat) -> Real:
    return sum(D1(i, j) * pw(D1_lo(i) + j) for j in range(D1_len(i)))
@table(2)
def D1_rad(i: Nat) -> Real:
    return perr((real(1)), real(0), size1((real(1))), E14_val(i + 1 - 2 * (i % 2), 1 - i % 2), E14_rad(i + 1 - 2 * (i % 2), 1 - i % 2), sum(abs(E14(i + 1 - 2 * (i % 2), 1 - i % 2, a)) for a in range(E14_len(i + 1 - 2 * (i % 2), 1 - i % 2))), LZ + E14_lo(i + 1 - 2 * (i % 2), 1 - i % 2), 1 + E14_len(i + 1 - 2 * (i % 2), 1 - i % 2), D1_cut(i), D1_n(i)) + abs(sum(real(0) if D1_a(i) <= j and j < D1_a(i) + D1_len(i) else D1_dig(i, j) * pw(D1_cut(i) + j) for j in range(D1_n(i) + 2)))
@table(3)
def D2_cut(i: Nat) -> Nat:
    return max(D1_lo(i // 2) + E13_lo(i + 1 - 2 * (i % 2), 1 - i % 2) - LZ, (D1_lo(i // 2) + D1_len(i // 2) + E13_lo(i + 1 - 2 * (i % 2), 1 - i % 2) + E13_len(i + 1 - 2 * (i % 2), 1 - i % 2) - LZ - 1) - 30)
@table(3)
def D2_n(i: Nat) -> Nat:
    return min(((D1_lo(i // 2) + D1_len(i // 2) + E13_lo(i + 1 - 2 * (i % 2), 1 - i % 2) + E13_len(i + 1 - 2 * (i % 2), 1 - i % 2) - LZ - 1)) - D2_cut(i), 30)
@table(3, 32)
def D2_raw(i: Nat, j: Nat) -> Real:
    return sum(D1(i // 2, (D2_cut(i) + j + LZ + 1 - (D1_lo(i // 2) + E13_lo(i + 1 - 2 * (i % 2), 1 - i % 2))) - E13_len(i + 1 - 2 * (i % 2), 1 - i % 2) + a) * E13(i + 1 - 2 * (i % 2), 1 - i % 2, min(E13_len(i + 1 - 2 * (i % 2), 1 - i % 2), (D2_cut(i) + j + LZ + 1 - (D1_lo(i // 2) + E13_lo(i + 1 - 2 * (i % 2), 1 - i % 2)))) - 1 - a)  for a in range(min(D1_len(i // 2), (D2_cut(i) + j + LZ + 1 - (D1_lo(i // 2) + E13_lo(i + 1 - 2 * (i % 2), 1 - i % 2)))) - ((D2_cut(i) + j + LZ + 1 - (D1_lo(i // 2) + E13_lo(i + 1 - 2 * (i % 2), 1 - i % 2))) - E13_len(i + 1 - 2 * (i % 2), 1 - i % 2)))) if j < D2_n(i) else real(0)
@table(3, 32)
def D2_car(i: Nat, j: Nat) -> Real:
    return carry(D2_raw(i, j), real(0) if j == 0 else D2_raw(i, j - 1)) if j <= D2_n(i) else real(0)
def D2_dig(i: Nat, j: Nat) -> Real:
    return D2_raw(i, j) - D2_car(i, j) * LB + (real(0) if j == 0 else D2_car(i, j - 1))
@table(3)
def D2_nz(i: Nat) -> Nat:
    return sum(0 if D2_dig(i, j) == 0 else 2 ** j for j in range(D2_n(i) + 2))
def D2_a(i: Nat) -> Nat:
    return lowest(64, D2_nz(i)) % 64
@table(3)
def D2_len(i: Nat) -> Nat:
    return highest(64, D2_nz(i)) - D2_a(i)
@table(3)
def D2_lo(i: Nat) -> Nat:
    return D2_cut(i) + D2_a(i)
@table(3, 32)
def D2(i: Nat, j: Nat) -> Real:
    return D2_dig(i, D2_a(i) + j) if j < D2_len(i) else real(0)
@table(3)
def D2_val(i: Nat) -> Real:
    return sum(D2(i, j) * pw(D2_lo(i) + j) for j in range(D2_len(i)))
@table(3)
def D2_rad(i: Nat) -> Real:
    return perr(D1_val(i // 2), D1_rad(i // 2), sum(abs(D1(i // 2, a)) for a in range(D1_len(i // 2))), E13_val(i + 1 - 2 * (i % 2), 1 - i % 2), E13_rad(i + 1 - 2 * (i % 2), 1 - i % 2), sum(abs(E13(i + 1 - 2 * (i % 2), 1 - i % 2, a)) for a in range(E13_len(i + 1 - 2 * (i % 2), 1 - i % 2))), D1_lo(i // 2) + E13_lo(i + 1 - 2 * (i % 2), 1 - i % 2), D1_len(i // 2) + E13_len(i + 1 - 2 * (i % 2), 1 - i % 2), D2_cut(i), D2_n(i)) + abs(sum(real(0) if D2_a(i) <= j and j < D2_a(i) + D2_len(i) else D2_dig(i, j) * pw(D2_cut(i) + j) for j in range(D2_n(i) + 2)))
# Left out here: 442 repetitive lines, which define D3_cut, D3_n, D3_raw, D3_car, D3_dig, D3_nz, D3_a, D3_len, D3_lo, D3, D3_val, D3_rad and more.

@table(NN + 1)
def PY_cut(i: Nat) -> Nat:
    return 7929
@table(NN + 1)
def PY_n(i: Nat) -> Nat:
    return min((7958) - PY_cut(i), 29)
@table(NN + 1, 31)
def PY_raw(i: Nat, j: Nat) -> Real:
    return sum(hint(208 + k, (PY_cut(i) + j + LZ + 1 - (hlo(208 + k) + LZ)) - 1 + a) * (xpow(i, k)) for k in range(HH + 1) for a in range(min(hlen(208 + k), (PY_cut(i) + j + LZ + 1 - (hlo(208 + k) + LZ))) - ((PY_cut(i) + j + LZ + 1 - (hlo(208 + k) + LZ)) - 1))) if j < PY_n(i) else real(0)
@table(NN + 1, 31)
def PY_car(i: Nat, j: Nat) -> Real:
    return carry(PY_raw(i, j), real(0) if j == 0 else PY_raw(i, j - 1)) if j <= PY_n(i) else real(0)
def PY_dig(i: Nat, j: Nat) -> Real:
    return PY_raw(i, j) - PY_car(i, j) * LB + (real(0) if j == 0 else PY_car(i, j - 1))
@table(NN + 1)
def PY_nz(i: Nat) -> Nat:
    return sum(0 if PY_dig(i, j) == 0 else 2 ** j for j in range(PY_n(i) + 2))
def PY_a(i: Nat) -> Nat:
    return lowest(64, PY_nz(i)) % 64
@table(NN + 1)
def PY_len(i: Nat) -> Nat:
    return highest(64, PY_nz(i)) - PY_a(i)
@table(NN + 1)
def PY_lo(i: Nat) -> Nat:
    return PY_cut(i) + PY_a(i)
@table(NN + 1, 31)
def PY(i: Nat, j: Nat) -> Real:
    return PY_dig(i, PY_a(i) + j) if j < PY_len(i) else real(0)
@table(NN + 1)
def PY_val(i: Nat) -> Real:
    return sum(PY(i, j) * pw(PY_lo(i) + j) for j in range(PY_len(i)))
@table(NN + 1)
def PY_rad(i: Nat) -> Real:
    return sum(perr(hval(208 + k), real(0), sum(abs(hint(208 + k, a)) for a in range(hlen(208 + k))), (xpow(i, k)), real(0), size1((xpow(i, k))), hlo(208 + k) + LZ, hlen(208 + k) + 1, PY_cut(i), PY_n(i)) for k in range(HH + 1)) + abs(sum(real(0) if PY_a(i) <= j and j < PY_a(i) + PY_len(i) else PY_dig(i, j) * pw(PY_cut(i) + j) for j in range(PY_n(i) + 2)))
@table(NN + 1)
def DL_cut(i: Nat) -> Nat:
    return 12657
@table(NN + 1)
def DL_n(i: Nat) -> Nat:
    return min((12688) - DL_cut(i), 31)
@table(NN + 1, 33)
def DL_raw(i: Nat, j: Nat) -> Real:
    return sum(D15(i, (DL_cut(i) + j + LZ + 1 - (D15_lo(i) + PY_lo(i))) - PY_len(i) + a) * PY(i, min(PY_len(i), (DL_cut(i) + j + LZ + 1 - (D15_lo(i) + PY_lo(i)))) - 1 - a)  for a in range(min(D15_len(i), (DL_cut(i) + j + LZ + 1 - (D15_lo(i) + PY_lo(i)))) - ((DL_cut(i) + j + LZ + 1 - (D15_lo(i) + PY_lo(i))) - PY_len(i)))) if j < DL_n(i) else real(0)
@table(NN + 1, 33)
def DL_car(i: Nat, j: Nat) -> Real:
    return carry(DL_raw(i, j), real(0) if j == 0 else DL_raw(i, j - 1)) if j <= DL_n(i) else real(0)
def DL_dig(i: Nat, j: Nat) -> Real:
    return DL_raw(i, j) - DL_car(i, j) * LB + (real(0) if j == 0 else DL_car(i, j - 1))
@table(NN + 1)
def DL_nz(i: Nat) -> Nat:
    return sum(0 if DL_dig(i, j) == 0 else 2 ** j for j in range(DL_n(i) + 2))
def DL_a(i: Nat) -> Nat:
    return lowest(64, DL_nz(i)) % 64
@table(NN + 1)
def DL_len(i: Nat) -> Nat:
    return highest(64, DL_nz(i)) - DL_a(i)
@table(NN + 1)
def DL_lo(i: Nat) -> Nat:
    return DL_cut(i) + DL_a(i)
@table(NN + 1, 33)
def DL(i: Nat, j: Nat) -> Real:
    return DL_dig(i, DL_a(i) + j) if j < DL_len(i) else real(0)
@table(NN + 1)
def DL_val(i: Nat) -> Real:
    return sum(DL(i, j) * pw(DL_lo(i) + j) for j in range(DL_len(i)))
@table(NN + 1)
def DL_rad(i: Nat) -> Real:
    return perr(D15_val(i), D15_rad(i), sum(abs(D15(i, a)) for a in range(D15_len(i))), PY_val(i), PY_rad(i), sum(abs(PY(i, a)) for a in range(PY_len(i))), D15_lo(i) + PY_lo(i), D15_len(i) + PY_len(i), DL_cut(i), DL_n(i)) + abs(sum(real(0) if DL_a(i) <= j and j < DL_a(i) + DL_len(i) else DL_dig(i, j) * pw(DL_cut(i) + j) for j in range(DL_n(i) + 2)))
@table(NN // 32 + 1)
def OA_cut(i: Nat) -> Nat:
    return 12657
@table(NN // 32 + 1)
def OA_n(i: Nat) -> Nat:
    return min((12688) - OA_cut(i), 31)
@table(NN // 32 + 1, 33)
def OA_raw(i: Nat, j: Nat) -> Real:
    return sum(DL(32 * i + k, (OA_cut(i) + j + LZ + 1 - (DL_lo(32 * i + k) + LZ)) - 1 + a) * (real(1)) for k in range(min(32 * (i + 1), NN + 1) - 32 * i) for a in range(min(DL_len(32 * i + k), (OA_cut(i) + j + LZ + 1 - (DL_lo(32 * i + k) + LZ))) - ((OA_cut(i) + j + LZ + 1 - (DL_lo(32 * i + k) + LZ)) - 1))) if j < OA_n(i) else real(0)
@table(NN // 32 + 1, 33)
def OA_car(i: Nat, j: Nat) -> Real:
    return carry(OA_raw(i, j), real(0) if j == 0 else OA_raw(i, j - 1)) if j <= OA_n(i) else real(0)
def OA_dig(i: Nat, j: Nat) -> Real:
    return OA_raw(i, j) - OA_car(i, j) * LB + (real(0) if j == 0 else OA_car(i, j - 1))
@table(NN // 32 + 1)
def OA_nz(i: Nat) -> Nat:
    return sum(0 if OA_dig(i, j) == 0 else 2 ** j for j in range(OA_n(i) + 2))
def OA_a(i: Nat) -> Nat:
    return lowest(64, OA_nz(i)) % 64
@table(NN // 32 + 1)
def OA_len(i: Nat) -> Nat:
    return highest(64, OA_nz(i)) - OA_a(i)
@table(NN // 32 + 1)
def OA_lo(i: Nat) -> Nat:
    return OA_cut(i) + OA_a(i)
@table(NN // 32 + 1, 33)
def OA(i: Nat, j: Nat) -> Real:
    return OA_dig(i, OA_a(i) + j) if j < OA_len(i) else real(0)
@table(NN // 32 + 1)
def OA_val(i: Nat) -> Real:
    return sum(OA(i, j) * pw(OA_lo(i) + j) for j in range(OA_len(i)))
@table(NN // 32 + 1)
def OA_rad(i: Nat) -> Real:
    return sum(perr(DL_val(32 * i + k), DL_rad(32 * i + k), sum(abs(DL(32 * i + k, a)) for a in range(DL_len(32 * i + k))), (real(1)), real(0), size1((real(1))), DL_lo(32 * i + k) + LZ, DL_len(32 * i + k) + 1, OA_cut(i), OA_n(i)) for k in range(min(32 * (i + 1), NN + 1) - 32 * i)) + abs(sum(real(0) if OA_a(i) <= j and j < OA_a(i) + OA_len(i) else OA_dig(i, j) * pw(OA_cut(i) + j) for j in range(OA_n(i) + 2)))
@table(NN // 32 + 3)
def OB_cut(i: Nat) -> Nat:
    return 12657
@table(NN // 32 + 3)
def OB_n(i: Nat) -> Nat:
    return min((12688) - OB_cut(i), 31)
@table(NN // 32 + 3, 33)
def OB_raw(i: Nat, j: Nat) -> Real:
    return sum(OA(i + k, (OB_cut(i) + j + LZ + 1 - (OA_lo(i + k) + LZ)) - 1 + a) * (real(1)) for k in range(NN // 32 + 1 - i) for a in range(min(OA_len(i + k), (OB_cut(i) + j + LZ + 1 - (OA_lo(i + k) + LZ))) - ((OB_cut(i) + j + LZ + 1 - (OA_lo(i + k) + LZ)) - 1))) if j < OB_n(i) else real(0)
@table(NN // 32 + 3, 33)
def OB_car(i: Nat, j: Nat) -> Real:
    return carry(OB_raw(i, j), real(0) if j == 0 else OB_raw(i, j - 1)) if j <= OB_n(i) else real(0)
def OB_dig(i: Nat, j: Nat) -> Real:
    return OB_raw(i, j) - OB_car(i, j) * LB + (real(0) if j == 0 else OB_car(i, j - 1))
@table(NN // 32 + 3)
def OB_nz(i: Nat) -> Nat:
    return sum(0 if OB_dig(i, j) == 0 else 2 ** j for j in range(OB_n(i) + 2))
def OB_a(i: Nat) -> Nat:
    return lowest(64, OB_nz(i)) % 64
@table(NN // 32 + 3)
def OB_len(i: Nat) -> Nat:
    return highest(64, OB_nz(i)) - OB_a(i)
@table(NN // 32 + 3)
def OB_lo(i: Nat) -> Nat:
    return OB_cut(i) + OB_a(i)
@table(NN // 32 + 3, 33)
def OB(i: Nat, j: Nat) -> Real:
    return OB_dig(i, OB_a(i) + j) if j < OB_len(i) else real(0)
@table(NN // 32 + 3)
def OB_val(i: Nat) -> Real:
    return sum(OB(i, j) * pw(OB_lo(i) + j) for j in range(OB_len(i)))
@table(NN // 32 + 3)
def OB_rad(i: Nat) -> Real:
    return sum(perr(OA_val(i + k), OA_rad(i + k), sum(abs(OA(i + k, a)) for a in range(OA_len(i + k))), (real(1)), real(0), size1((real(1))), OA_lo(i + k) + LZ, OA_len(i + k) + 1, OB_cut(i), OB_n(i)) for k in range(NN // 32 + 1 - i)) + abs(sum(real(0) if OB_a(i) <= j and j < OB_a(i) + OB_len(i) else OB_dig(i, j) * pw(OB_cut(i) + j) for j in range(OB_n(i) + 2)))
@table(NN + 2)
def OM_cut(i: Nat) -> Nat:
    return 12657
@table(NN + 2)
def OM_n(i: Nat) -> Nat:
    return min((12688) - OM_cut(i), 31)
@table(NN + 2, 33)
def OM_raw(i: Nat, j: Nat) -> Real:
    return sum(DL(i + k, (OM_cut(i) + j + LZ + 1 - (DL_lo(i + k) + LZ)) - 1 + a) * (real(1)) for k in range(min(32 * (i // 32 + 1), NN + 1) - i) for a in range(min(DL_len(i + k), (OM_cut(i) + j + LZ + 1 - (DL_lo(i + k) + LZ))) - ((OM_cut(i) + j + LZ + 1 - (DL_lo(i + k) + LZ)) - 1))) + sum(OB(i // 32 + 1, (OM_cut(i) + j + LZ + 1 - (OB_lo(i // 32 + 1) + LZ)) - 1 + a) * (real(1))  for a in range(min(OB_len(i // 32 + 1), (OM_cut(i) + j + LZ + 1 - (OB_lo(i // 32 + 1) + LZ))) - ((OM_cut(i) + j + LZ + 1 - (OB_lo(i // 32 + 1) + LZ)) - 1))) if j < OM_n(i) else real(0)
@table(NN + 2, 33)
def OM_car(i: Nat, j: Nat) -> Real:
    return carry(OM_raw(i, j), real(0) if j == 0 else OM_raw(i, j - 1)) if j <= OM_n(i) else real(0)
def OM_dig(i: Nat, j: Nat) -> Real:
    return OM_raw(i, j) - OM_car(i, j) * LB + (real(0) if j == 0 else OM_car(i, j - 1))
@table(NN + 2)
def OM_nz(i: Nat) -> Nat:
    return sum(0 if OM_dig(i, j) == 0 else 2 ** j for j in range(OM_n(i) + 2))
def OM_a(i: Nat) -> Nat:
    return lowest(64, OM_nz(i)) % 64
@table(NN + 2)
def OM_len(i: Nat) -> Nat:
    return highest(64, OM_nz(i)) - OM_a(i)
@table(NN + 2)
def OM_lo(i: Nat) -> Nat:
    return OM_cut(i) + OM_a(i)
@table(NN + 2, 33)
def OM(i: Nat, j: Nat) -> Real:
    return OM_dig(i, OM_a(i) + j) if j < OM_len(i) else real(0)
@table(NN + 2)
def OM_val(i: Nat) -> Real:
    return sum(OM(i, j) * pw(OM_lo(i) + j) for j in range(OM_len(i)))
@table(NN + 2)
def OM_rad(i: Nat) -> Real:
    return sum(perr(DL_val(i + k), DL_rad(i + k), sum(abs(DL(i + k, a)) for a in range(DL_len(i + k))), (real(1)), real(0), size1((real(1))), DL_lo(i + k) + LZ, DL_len(i + k) + 1, OM_cut(i), OM_n(i)) for k in range(min(32 * (i // 32 + 1), NN + 1) - i)) + perr(OB_val(i // 32 + 1), OB_rad(i // 32 + 1), sum(abs(OB(i // 32 + 1, a)) for a in range(OB_len(i // 32 + 1))), (real(1)), real(0), size1((real(1))), OB_lo(i // 32 + 1) + LZ, OB_len(i // 32 + 1) + 1, OM_cut(i), OM_n(i)) + abs(sum(real(0) if OM_a(i) <= j and j < OM_a(i) + OM_len(i) else OM_dig(i, j) * pw(OM_cut(i) + j) for j in range(OM_n(i) + 2)))
# 3. The weights give the right sum at the first HH nodes. By their form, they then do so at all NN nodes.
def cpos(i: Nat) -> Nat:
    return min(32 * i, NN)
def sn(n: Nat) -> Real:
    return real(n) + 1 if n % 2 == 0 else -(real(n) + 1)
def pden(r: Nat, n: Nat) -> Real:
    return (4 * real(HH) * (real(n) + 1)) ** 2 - (2 * real(r) + 1) ** 2
def nodal(r: Nat) -> Real:
    @table(1024)
    def cden(i: Nat) -> Real:
        return prod(pden(r, cpos(i) + k) for k in range(cpos(i + 1) - cpos(i)))
    @table(523, 32)
    def cof(i: Nat, k: Nat) -> Real:
        return cden(i) * (32 * real(HH) ** 2 * sn(cpos(i) + k)) / pden(r, cpos(i) + k)
    @table(1024, 3)
    def C0_cut(i: Nat, e: Nat) -> Nat:
        return 12657 if e == 2 else LZ
    @table(1024, 3)
    def C0_n(i: Nat, e: Nat) -> Nat:
        return min((12688 if e == 2 else LZ + 1) - C0_cut(i, e), 31)
    @table(1024, 3, 33)
    def C0_raw(i: Nat, e: Nat, j: Nat) -> Real:
        return sum((cden(i)) * (real(1)) for k in range(0 if e == 2 else 1) for a in range(min(1, (C0_cut(i, e) + j + LZ + 1 - (LZ + LZ))) - ((C0_cut(i, e) + j + LZ + 1 - (LZ + LZ)) - 1))) + sum(OM(cpos(i) + k + 1, (C0_cut(i, e) + j + LZ + 1 - (OM_lo(cpos(i) + k + 1) + LZ)) - 1 + a) * (cof(i, k)) for k in range(cpos(i + 1) - cpos(i) if e == 2 else 0) for a in range(min(OM_len(cpos(i) + k + 1), (C0_cut(i, e) + j + LZ + 1 - (OM_lo(cpos(i) + k + 1) + LZ))) - ((C0_cut(i, e) + j + LZ + 1 - (OM_lo(cpos(i) + k + 1) + LZ)) - 1))) if j < C0_n(i, e) else real(0)
    @table(1024, 3, 33)
    def C0_car(i: Nat, e: Nat, j: Nat) -> Real:
        return carry(C0_raw(i, e, j), real(0) if j == 0 else C0_raw(i, e, j - 1)) if j <= C0_n(i, e) else real(0)
    def C0_dig(i: Nat, e: Nat, j: Nat) -> Real:
        return C0_raw(i, e, j) - C0_car(i, e, j) * LB + (real(0) if j == 0 else C0_car(i, e, j - 1))
    @table(1024, 3)
    def C0_nz(i: Nat, e: Nat) -> Nat:
        return sum(0 if C0_dig(i, e, j) == 0 else 2 ** j for j in range(C0_n(i, e) + 2))
    def C0_a(i: Nat, e: Nat) -> Nat:
        return lowest(64, C0_nz(i, e)) % 64
    @table(1024, 3)
    def C0_len(i: Nat, e: Nat) -> Nat:
        return highest(64, C0_nz(i, e)) - C0_a(i, e)
    @table(1024, 3)
    def C0_lo(i: Nat, e: Nat) -> Nat:
        return C0_cut(i, e) + C0_a(i, e)
    @table(1024, 3, 33)
    def C0(i: Nat, e: Nat, j: Nat) -> Real:
        return C0_dig(i, e, C0_a(i, e) + j) if j < C0_len(i, e) else real(0)
    @table(1024, 3)
    def C0_val(i: Nat, e: Nat) -> Real:
        return sum(C0(i, e, j) * pw(C0_lo(i, e) + j) for j in range(C0_len(i, e)))
    @table(1024, 3)
    def C0_rad(i: Nat, e: Nat) -> Real:
        return sum(perr((cden(i)), real(0), size1((cden(i))), (real(1)), real(0), size1((real(1))), LZ + LZ, 1 + 1, C0_cut(i, e), C0_n(i, e)) for k in range(0 if e == 2 else 1)) + sum(perr(OM_val(cpos(i) + k + 1), OM_rad(cpos(i) + k + 1), sum(abs(OM(cpos(i) + k + 1, a)) for a in range(OM_len(cpos(i) + k + 1))), (cof(i, k)), real(0), size1((cof(i, k))), OM_lo(cpos(i) + k + 1) + LZ, OM_len(cpos(i) + k + 1) + 1, C0_cut(i, e), C0_n(i, e)) for k in range(cpos(i + 1) - cpos(i) if e == 2 else 0)) + abs(sum(real(0) if C0_a(i, e) <= j and j < C0_a(i, e) + C0_len(i, e) else C0_dig(i, e, j) * pw(C0_cut(i, e) + j) for j in range(C0_n(i, e) + 2)))
    @table(512, 3)
    def C1_cut(i: Nat, e: Nat) -> Nat:
        return max(min(C0_lo(2 * i, e if 0 == 0 else 0) + C0_lo(2 * i + 1, min(e, 1) if 0 == 0 else 2), C0_lo(2 * i, e if ((2 if e == 2 else 1) - 1) == 0 else 0) + C0_lo(2 * i + 1, min(e, 1) if ((2 if e == 2 else 1) - 1) == 0 else 2)) - LZ, (max(C0_lo(2 * i, e if 0 == 0 else 0) + C0_len(2 * i, e if 0 == 0 else 0) + C0_lo(2 * i + 1, min(e, 1) if 0 == 0 else 2) + C0_len(2 * i + 1, min(e, 1) if 0 == 0 else 2), C0_lo(2 * i, e if ((2 if e == 2 else 1) - 1) == 0 else 0) + C0_len(2 * i, e if ((2 if e == 2 else 1) - 1) == 0 else 0) + C0_lo(2 * i + 1, min(e, 1) if ((2 if e == 2 else 1) - 1) == 0 else 2) + C0_len(2 * i + 1, min(e, 1) if ((2 if e == 2 else 1) - 1) == 0 else 2)) - LZ - 1) - 31)
    @table(512, 3)
    def C1_n(i: Nat, e: Nat) -> Nat:
        return min(((max(C0_lo(2 * i, e if 0 == 0 else 0) + C0_len(2 * i, e if 0 == 0 else 0) + C0_lo(2 * i + 1, min(e, 1) if 0 == 0 else 2) + C0_len(2 * i + 1, min(e, 1) if 0 == 0 else 2), C0_lo(2 * i, e if ((2 if e == 2 else 1) - 1) == 0 else 0) + C0_len(2 * i, e if ((2 if e == 2 else 1) - 1) == 0 else 0) + C0_lo(2 * i + 1, min(e, 1) if ((2 if e == 2 else 1) - 1) == 0 else 2) + C0_len(2 * i + 1, min(e, 1) if ((2 if e == 2 else 1) - 1) == 0 else 2)) - LZ - 1)) - C1_cut(i, e), 31)
    @table(512, 3, 33)
    def C1_raw(i: Nat, e: Nat, j: Nat) -> Real:
        return sum(C0(2 * i, e if k == 0 else 0, (C1_cut(i, e) + j + LZ + 1 - (C0_lo(2 * i, e if k == 0 else 0) + C0_lo(2 * i + 1, min(e, 1) if k == 0 else 2))) - C0_len(2 * i + 1, min(e, 1) if k == 0 else 2) + a) * C0(2 * i + 1, min(e, 1) if k == 0 else 2, min(C0_len(2 * i + 1, min(e, 1) if k == 0 else 2), (C1_cut(i, e) + j + LZ + 1 - (C0_lo(2 * i, e if k == 0 else 0) + C0_lo(2 * i + 1, min(e, 1) if k == 0 else 2)))) - 1 - a) for k in range(2 if e == 2 else 1) for a in range(min(C0_len(2 * i, e if k == 0 else 0), (C1_cut(i, e) + j + LZ + 1 - (C0_lo(2 * i, e if k == 0 else 0) + C0_lo(2 * i + 1, min(e, 1) if k == 0 else 2)))) - ((C1_cut(i, e) + j + LZ + 1 - (C0_lo(2 * i, e if k == 0 else 0) + C0_lo(2 * i + 1, min(e, 1) if k == 0 else 2))) - C0_len(2 * i + 1, min(e, 1) if k == 0 else 2)))) if j < C1_n(i, e) else real(0)
    @table(512, 3, 33)
    def C1_car(i: Nat, e: Nat, j: Nat) -> Real:
        return carry(C1_raw(i, e, j), real(0) if j == 0 else C1_raw(i, e, j - 1)) if j <= C1_n(i, e) else real(0)
    def C1_dig(i: Nat, e: Nat, j: Nat) -> Real:
        return C1_raw(i, e, j) - C1_car(i, e, j) * LB + (real(0) if j == 0 else C1_car(i, e, j - 1))
    @table(512, 3)
    def C1_nz(i: Nat, e: Nat) -> Nat:
        return sum(0 if C1_dig(i, e, j) == 0 else 2 ** j for j in range(C1_n(i, e) + 2))
    def C1_a(i: Nat, e: Nat) -> Nat:
        return lowest(64, C1_nz(i, e)) % 64
    @table(512, 3)
    def C1_len(i: Nat, e: Nat) -> Nat:
        return highest(64, C1_nz(i, e)) - C1_a(i, e)
    @table(512, 3)
    def C1_lo(i: Nat, e: Nat) -> Nat:
        return C1_cut(i, e) + C1_a(i, e)
    @table(512, 3, 33)
    def C1(i: Nat, e: Nat, j: Nat) -> Real:
        return C1_dig(i, e, C1_a(i, e) + j) if j < C1_len(i, e) else real(0)
    @table(512, 3)
    def C1_val(i: Nat, e: Nat) -> Real:
        return sum(C1(i, e, j) * pw(C1_lo(i, e) + j) for j in range(C1_len(i, e)))
    @table(512, 3)
    def C1_rad(i: Nat, e: Nat) -> Real:
        return sum(perr(C0_val(2 * i, e if k == 0 else 0), C0_rad(2 * i, e if k == 0 else 0), sum(abs(C0(2 * i, e if k == 0 else 0, a)) for a in range(C0_len(2 * i, e if k == 0 else 0))), C0_val(2 * i + 1, min(e, 1) if k == 0 else 2), C0_rad(2 * i + 1, min(e, 1) if k == 0 else 2), sum(abs(C0(2 * i + 1, min(e, 1) if k == 0 else 2, a)) for a in range(C0_len(2 * i + 1, min(e, 1) if k == 0 else 2))), C0_lo(2 * i, e if k == 0 else 0) + C0_lo(2 * i + 1, min(e, 1) if k == 0 else 2), C0_len(2 * i, e if k == 0 else 0) + C0_len(2 * i + 1, min(e, 1) if k == 0 else 2), C1_cut(i, e), C1_n(i, e)) for k in range(2 if e == 2 else 1)) + abs(sum(real(0) if C1_a(i, e) <= j and j < C1_a(i, e) + C1_len(i, e) else C1_dig(i, e, j) * pw(C1_cut(i, e) + j) for j in range(C1_n(i, e) + 2)))
    @table(256, 3)
    def C2_cut(i: Nat, e: Nat) -> Nat:
        return max(min(C1_lo(2 * i, e if 0 == 0 else 0) + C1_lo(2 * i + 1, min(e, 1) if 0 == 0 else 2), C1_lo(2 * i, e if ((2 if e == 2 else 1) - 1) == 0 else 0) + C1_lo(2 * i + 1, min(e, 1) if ((2 if e == 2 else 1) - 1) == 0 else 2)) - LZ, (max(C1_lo(2 * i, e if 0 == 0 else 0) + C1_len(2 * i, e if 0 == 0 else 0) + C1_lo(2 * i + 1, min(e, 1) if 0 == 0 else 2) + C1_len(2 * i + 1, min(e, 1) if 0 == 0 else 2), C1_lo(2 * i, e if ((2 if e == 2 else 1) - 1) == 0 else 0) + C1_len(2 * i, e if ((2 if e == 2 else 1) - 1) == 0 else 0) + C1_lo(2 * i + 1, min(e, 1) if ((2 if e == 2 else 1) - 1) == 0 else 2) + C1_len(2 * i + 1, min(e, 1) if ((2 if e == 2 else 1) - 1) == 0 else 2)) - LZ - 1) - 31)
    @table(256, 3)
    def C2_n(i: Nat, e: Nat) -> Nat:
        return min(((max(C1_lo(2 * i, e if 0 == 0 else 0) + C1_len(2 * i, e if 0 == 0 else 0) + C1_lo(2 * i + 1, min(e, 1) if 0 == 0 else 2) + C1_len(2 * i + 1, min(e, 1) if 0 == 0 else 2), C1_lo(2 * i, e if ((2 if e == 2 else 1) - 1) == 0 else 0) + C1_len(2 * i, e if ((2 if e == 2 else 1) - 1) == 0 else 0) + C1_lo(2 * i + 1, min(e, 1) if ((2 if e == 2 else 1) - 1) == 0 else 2) + C1_len(2 * i + 1, min(e, 1) if ((2 if e == 2 else 1) - 1) == 0 else 2)) - LZ - 1)) - C2_cut(i, e), 31)
    @table(256, 3, 33)
    def C2_raw(i: Nat, e: Nat, j: Nat) -> Real:
        return sum(C1(2 * i, e if k == 0 else 0, (C2_cut(i, e) + j + LZ + 1 - (C1_lo(2 * i, e if k == 0 else 0) + C1_lo(2 * i + 1, min(e, 1) if k == 0 else 2))) - C1_len(2 * i + 1, min(e, 1) if k == 0 else 2) + a) * C1(2 * i + 1, min(e, 1) if k == 0 else 2, min(C1_len(2 * i + 1, min(e, 1) if k == 0 else 2), (C2_cut(i, e) + j + LZ + 1 - (C1_lo(2 * i, e if k == 0 else 0) + C1_lo(2 * i + 1, min(e, 1) if k == 0 else 2)))) - 1 - a) for k in range(2 if e == 2 else 1) for a in range(min(C1_len(2 * i, e if k == 0 else 0), (C2_cut(i, e) + j + LZ + 1 - (C1_lo(2 * i, e if k == 0 else 0) + C1_lo(2 * i + 1, min(e, 1) if k == 0 else 2)))) - ((C2_cut(i, e) + j + LZ + 1 - (C1_lo(2 * i, e if k == 0 else 0) + C1_lo(2 * i + 1, min(e, 1) if k == 0 else 2))) - C1_len(2 * i + 1, min(e, 1) if k == 0 else 2)))) if j < C2_n(i, e) else real(0)
    @table(256, 3, 33)
    def C2_car(i: Nat, e: Nat, j: Nat) -> Real:
        return carry(C2_raw(i, e, j), real(0) if j == 0 else C2_raw(i, e, j - 1)) if j <= C2_n(i, e) else real(0)
    def C2_dig(i: Nat, e: Nat, j: Nat) -> Real:
        return C2_raw(i, e, j) - C2_car(i, e, j) * LB + (real(0) if j == 0 else C2_car(i, e, j - 1))
    @table(256, 3)
    def C2_nz(i: Nat, e: Nat) -> Nat:
        return sum(0 if C2_dig(i, e, j) == 0 else 2 ** j for j in range(C2_n(i, e) + 2))
    def C2_a(i: Nat, e: Nat) -> Nat:
        return lowest(64, C2_nz(i, e)) % 64
    @table(256, 3)
    def C2_len(i: Nat, e: Nat) -> Nat:
        return highest(64, C2_nz(i, e)) - C2_a(i, e)
    @table(256, 3)
    def C2_lo(i: Nat, e: Nat) -> Nat:
        return C2_cut(i, e) + C2_a(i, e)
    @table(256, 3, 33)
    def C2(i: Nat, e: Nat, j: Nat) -> Real:
        return C2_dig(i, e, C2_a(i, e) + j) if j < C2_len(i, e) else real(0)
    @table(256, 3)
    def C2_val(i: Nat, e: Nat) -> Real:
        return sum(C2(i, e, j) * pw(C2_lo(i, e) + j) for j in range(C2_len(i, e)))
    @table(256, 3)
    def C2_rad(i: Nat, e: Nat) -> Real:
        return sum(perr(C1_val(2 * i, e if k == 0 else 0), C1_rad(2 * i, e if k == 0 else 0), sum(abs(C1(2 * i, e if k == 0 else 0, a)) for a in range(C1_len(2 * i, e if k == 0 else 0))), C1_val(2 * i + 1, min(e, 1) if k == 0 else 2), C1_rad(2 * i + 1, min(e, 1) if k == 0 else 2), sum(abs(C1(2 * i + 1, min(e, 1) if k == 0 else 2, a)) for a in range(C1_len(2 * i + 1, min(e, 1) if k == 0 else 2))), C1_lo(2 * i, e if k == 0 else 0) + C1_lo(2 * i + 1, min(e, 1) if k == 0 else 2), C1_len(2 * i, e if k == 0 else 0) + C1_len(2 * i + 1, min(e, 1) if k == 0 else 2), C2_cut(i, e), C2_n(i, e)) for k in range(2 if e == 2 else 1)) + abs(sum(real(0) if C2_a(i, e) <= j and j < C2_a(i, e) + C2_len(i, e) else C2_dig(i, e, j) * pw(C2_cut(i, e) + j) for j in range(C2_n(i, e) + 2)))
    @table(128, 3)
    def C3_cut(i: Nat, e: Nat) -> Nat:
        return max(min(C2_lo(2 * i, e if 0 == 0 else 0) + C2_lo(2 * i + 1, min(e, 1) if 0 == 0 else 2), C2_lo(2 * i, e if ((2 if e == 2 else 1) - 1) == 0 else 0) + C2_lo(2 * i + 1, min(e, 1) if ((2 if e == 2 else 1) - 1) == 0 else 2)) - LZ, (max(C2_lo(2 * i, e if 0 == 0 else 0) + C2_len(2 * i, e if 0 == 0 else 0) + C2_lo(2 * i + 1, min(e, 1) if 0 == 0 else 2) + C2_len(2 * i + 1, min(e, 1) if 0 == 0 else 2), C2_lo(2 * i, e if ((2 if e == 2 else 1) - 1) == 0 else 0) + C2_len(2 * i, e if ((2 if e == 2 else 1) - 1) == 0 else 0) + C2_lo(2 * i + 1, min(e, 1) if ((2 if e == 2 else 1) - 1) == 0 else 2) + C2_len(2 * i + 1, min(e, 1) if ((2 if e == 2 else 1) - 1) == 0 else 2)) - LZ - 1) - 31)
    @table(128, 3)
    def C3_n(i: Nat, e: Nat) -> Nat:
        return min(((max(C2_lo(2 * i, e if 0 == 0 else 0) + C2_len(2 * i, e if 0 == 0 else 0) + C2_lo(2 * i + 1, min(e, 1) if 0 == 0 else 2) + C2_len(2 * i + 1, min(e, 1) if 0 == 0 else 2), C2_lo(2 * i, e if ((2 if e == 2 else 1) - 1) == 0 else 0) + C2_len(2 * i, e if ((2 if e == 2 else 1) - 1) == 0 else 0) + C2_lo(2 * i + 1, min(e, 1) if ((2 if e == 2 else 1) - 1) == 0 else 2) + C2_len(2 * i + 1, min(e, 1) if ((2 if e == 2 else 1) - 1) == 0 else 2)) - LZ - 1)) - C3_cut(i, e), 31)
    @table(128, 3, 33)
    def C3_raw(i: Nat, e: Nat, j: Nat) -> Real:
        return sum(C2(2 * i, e if k == 0 else 0, (C3_cut(i, e) + j + LZ + 1 - (C2_lo(2 * i, e if k == 0 else 0) + C2_lo(2 * i + 1, min(e, 1) if k == 0 else 2))) - C2_len(2 * i + 1, min(e, 1) if k == 0 else 2) + a) * C2(2 * i + 1, min(e, 1) if k == 0 else 2, min(C2_len(2 * i + 1, min(e, 1) if k == 0 else 2), (C3_cut(i, e) + j + LZ + 1 - (C2_lo(2 * i, e if k == 0 else 0) + C2_lo(2 * i + 1, min(e, 1) if k == 0 else 2)))) - 1 - a) for k in range(2 if e == 2 else 1) for a in range(min(C2_len(2 * i, e if k == 0 else 0), (C3_cut(i, e) + j + LZ + 1 - (C2_lo(2 * i, e if k == 0 else 0) + C2_lo(2 * i + 1, min(e, 1) if k == 0 else 2)))) - ((C3_cut(i, e) + j + LZ + 1 - (C2_lo(2 * i, e if k == 0 else 0) + C2_lo(2 * i + 1, min(e, 1) if k == 0 else 2))) - C2_len(2 * i + 1, min(e, 1) if k == 0 else 2)))) if j < C3_n(i, e) else real(0)
    @table(128, 3, 33)
    def C3_car(i: Nat, e: Nat, j: Nat) -> Real:
        return carry(C3_raw(i, e, j), real(0) if j == 0 else C3_raw(i, e, j - 1)) if j <= C3_n(i, e) else real(0)
    … (20 more lines like those above)
    def C3_rad(i: Nat, e: Nat) -> Real:
        return sum(perr(C2_val(2 * i, e if k == 0 else 0), C2_rad(2 * i, e if k == 0 else 0), sum(abs(C2(2 * i, e if k == 0 else 0, a)) for a in range(C2_len(2 * i, e if k == 0 else 0))), C2_val(2 * i + 1, min(e, 1) if k == 0 else 2), C2_rad(2 * i + 1, min(e, 1) if k == 0 else 2), sum(abs(C2(2 * i + 1, min(e, 1) if k == 0 else 2, a)) for a in range(C2_len(2 * i + 1, min(e, 1) if k == 0 else 2))), C2_lo(2 * i, e if k == 0 else 0) + C2_lo(2 * i + 1, min(e, 1) if k == 0 else 2), C2_len(2 * i, e if k == 0 else 0) + C2_len(2 * i + 1, min(e, 1) if k == 0 else 2), C3_cut(i, e), C3_n(i, e)) for k in range(2 if e == 2 else 1)) + abs(sum(real(0) if C3_a(i, e) <= j and j < C3_a(i, e) + C3_len(i, e) else C3_dig(i, e, j) * pw(C3_cut(i, e) + j) for j in range(C3_n(i, e) + 2)))
    @table(64, 3)
    def C4_cut(i: Nat, e: Nat) -> Nat:
        return max(min(C3_lo(2 * i, e if 0 == 0 else 0) + C3_lo(2 * i + 1, min(e, 1) if 0 == 0 else 2), C3_lo(2 * i, e if ((2 if e == 2 else 1) - 1) == 0 else 0) + C3_lo(2 * i + 1, min(e, 1) if ((2 if e == 2 else 1) - 1) == 0 else 2)) - LZ, (max(C3_lo(2 * i, e if 0 == 0 else 0) + C3_len(2 * i, e if 0 == 0 else 0) + C3_lo(2 * i + 1, min(e, 1) if 0 == 0 else 2) + C3_len(2 * i + 1, min(e, 1) if 0 == 0 else 2), C3_lo(2 * i, e if ((2 if e == 2 else 1) - 1) == 0 else 0) + C3_len(2 * i, e if ((2 if e == 2 else 1) - 1) == 0 else 0) + C3_lo(2 * i + 1, min(e, 1) if ((2 if e == 2 else 1) - 1) == 0 else 2) + C3_len(2 * i + 1, min(e, 1) if ((2 if e == 2 else 1) - 1) == 0 else 2)) - LZ - 1) - 31)
    … (234 more lines like those above)
        return sum(perr(C9_val(2 * i, e if k == 0 else 0), C9_rad(2 * i, e if k == 0 else 0), sum(abs(C9(2 * i, e if k == 0 else 0, a)) for a in range(C9_len(2 * i, e if k == 0 else 0))), C9_val(2 * i + 1, min(e, 1) if k == 0 else 2), C9_rad(2 * i + 1, min(e, 1) if k == 0 else 2), sum(abs(C9(2 * i + 1, min(e, 1) if k == 0 else 2, a)) for a in range(C9_len(2 * i + 1, min(e, 1) if k == 0 else 2))), C9_lo(2 * i, e if k == 0 else 0) + C9_lo(2 * i + 1, min(e, 1) if k == 0 else 2), C9_len(2 * i, e if k == 0 else 0) + C9_len(2 * i + 1, min(e, 1) if k == 0 else 2), C10_cut(i, e), C10_n(i, e)) for k in range(2 if e == 2 else 1)) + abs(sum(real(0) if C10_a(i, e) <= j and j < C10_a(i, e) + C10_len(i, e) else C10_dig(i, e, j) * pw(C10_cut(i, e) + j) for j in range(C10_n(i, e) + 2)))
    @table(1)
    def CT_cut(i: Nat) -> Nat:
        return 12657
    @table(1)
    def CT_n(i: Nat) -> Nat:
        return min((12688) - CT_cut(i), 31)
    @table(1, 33)
    def CT_raw(i: Nat, j: Nat) -> Real:
        return sum(OM(0, (CT_cut(i) + j + LZ + 1 - (OM_lo(0) + hlo(2 * r))) - hlen(2 * r) + a) * hint(2 * r, min(hlen(2 * r), (CT_cut(i) + j + LZ + 1 - (OM_lo(0) + hlo(2 * r)))) - 1 - a)  for a in range(min(OM_len(0), (CT_cut(i) + j + LZ + 1 - (OM_lo(0) + hlo(2 * r)))) - ((CT_cut(i) + j + LZ + 1 - (OM_lo(0) + hlo(2 * r))) - hlen(2 * r)))) + sum(OM(0, (CT_cut(i) + j + LZ + 1 - (OM_lo(0) + hlo(2 * r + 1))) - hlen(2 * r + 1) + a) * hint(2 * r + 1, min(hlen(2 * r + 1), (CT_cut(i) + j + LZ + 1 - (OM_lo(0) + hlo(2 * r + 1)))) - 1 - a)  for a in range(min(OM_len(0), (CT_cut(i) + j + LZ + 1 - (OM_lo(0) + hlo(2 * r + 1)))) - ((CT_cut(i) + j + LZ + 1 - (OM_lo(0) + hlo(2 * r + 1))) - hlen(2 * r + 1)))) if j < CT_n(i) else real(0)
    @table(1, 33)
    def CT_car(i: Nat, j: Nat) -> Real:
        return carry(CT_raw(i, j), real(0) if j == 0 else CT_raw(i, j - 1)) if j <= CT_n(i) else real(0)
    def CT_dig(i: Nat, j: Nat) -> Real:
        return CT_raw(i, j) - CT_car(i, j) * LB + (real(0) if j == 0 else CT_car(i, j - 1))
    @table(1)
    def CT_nz(i: Nat) -> Nat:
        return sum(0 if CT_dig(i, j) == 0 else 2 ** j for j in range(CT_n(i) + 2))
    def CT_a(i: Nat) -> Nat:
        return lowest(64, CT_nz(i)) % 64
    @table(1)
    def CT_len(i: Nat) -> Nat:
        return highest(64, CT_nz(i)) - CT_a(i)
    @table(1)
    def CT_lo(i: Nat) -> Nat:
        return CT_cut(i) + CT_a(i)
    @table(1, 33)
    def CT(i: Nat, j: Nat) -> Real:
        return CT_dig(i, CT_a(i) + j) if j < CT_len(i) else real(0)
    @table(1)
    def CT_val(i: Nat) -> Real:
        return sum(CT(i, j) * pw(CT_lo(i) + j) for j in range(CT_len(i)))
    @table(1)
    def CT_rad(i: Nat) -> Real:
        return perr(OM_val(0), OM_rad(0), sum(abs(OM(0, a)) for a in range(OM_len(0))), hval(2 * r), EPS1, sum(abs(hint(2 * r, a)) for a in range(hlen(2 * r))), OM_lo(0) + hlo(2 * r), OM_len(0) + hlen(2 * r), CT_cut(i), CT_n(i)) + perr(OM_val(0), OM_rad(0), sum(abs(OM(0, a)) for a in range(OM_len(0))), hval(2 * r + 1), EPS1, sum(abs(hint(2 * r + 1, a)) for a in range(hlen(2 * r + 1))), OM_lo(0) + hlo(2 * r + 1), OM_len(0) + hlen(2 * r + 1), CT_cut(i), CT_n(i)) + abs(sum(real(0) if CT_a(i) <= j and j < CT_a(i) + CT_len(i) else CT_dig(i, j) * pw(CT_cut(i) + j) for j in range(CT_n(i) + 2)))
    @table(1)
    def CD_cut(i: Nat) -> Nat:
        return max(min(C10_lo(0, 1) + CT_lo(0), C10_lo(0, 2) + LZ) - LZ, (max(C10_lo(0, 1) + C10_len(0, 1) + CT_lo(0) + CT_len(0), C10_lo(0, 2) + C10_len(0, 2) + LZ + 1) - LZ - 1) - 31)
    @table(1)
    def CD_n(i: Nat) -> Nat:
        return min(((max(C10_lo(0, 1) + C10_len(0, 1) + CT_lo(0) + CT_len(0), C10_lo(0, 2) + C10_len(0, 2) + LZ + 1) - LZ - 1)) - CD_cut(i), 31)
    @table(1, 33)
    def CD_raw(i: Nat, j: Nat) -> Real:
        return sum(C10(0, 1, (CD_cut(i) + j + LZ + 1 - (C10_lo(0, 1) + CT_lo(0))) - CT_len(0) + a) * CT(0, min(CT_len(0), (CD_cut(i) + j + LZ + 1 - (C10_lo(0, 1) + CT_lo(0)))) - 1 - a)  for a in range(min(C10_len(0, 1), (CD_cut(i) + j + LZ + 1 - (C10_lo(0, 1) + CT_lo(0)))) - ((CD_cut(i) + j + LZ + 1 - (C10_lo(0, 1) + CT_lo(0))) - CT_len(0)))) + sum(C10(0, 2, (CD_cut(i) + j + LZ + 1 - (C10_lo(0, 2) + LZ)) - 1 + a) * (-real(1))  for a in range(min(C10_len(0, 2), (CD_cut(i) + j + LZ + 1 - (C10_lo(0, 2) + LZ))) - ((CD_cut(i) + j + LZ + 1 - (C10_lo(0, 2) + LZ)) - 1))) if j < CD_n(i) else real(0)
    @table(1, 33)
    def CD_car(i: Nat, j: Nat) -> Real:
        return carry(CD_raw(i, j), real(0) if j == 0 else CD_raw(i, j - 1)) if j <= CD_n(i) else real(0)
    def CD_dig(i: Nat, j: Nat) -> Real:
        return CD_raw(i, j) - CD_car(i, j) * LB + (real(0) if j == 0 else CD_car(i, j - 1))
    @table(1)
    def CD_nz(i: Nat) -> Nat:
        return sum(0 if CD_dig(i, j) == 0 else 2 ** j for j in range(CD_n(i) + 2))
    def CD_a(i: Nat) -> Nat:
        return lowest(64, CD_nz(i)) % 64
    @table(1)
    def CD_len(i: Nat) -> Nat:
        return highest(64, CD_nz(i)) - CD_a(i)
    @table(1)
    def CD_lo(i: Nat) -> Nat:
        return CD_cut(i) + CD_a(i)
    @table(1, 33)
    def CD(i: Nat, j: Nat) -> Real:
        return CD_dig(i, CD_a(i) + j) if j < CD_len(i) else real(0)
    @table(1)
    def CD_val(i: Nat) -> Real:
        return sum(CD(i, j) * pw(CD_lo(i) + j) for j in range(CD_len(i)))
    @table(1)
    def CD_rad(i: Nat) -> Real:
        return perr(C10_val(0, 1), C10_rad(0, 1), sum(abs(C10(0, 1, a)) for a in range(C10_len(0, 1))), CT_val(0), CT_rad(0), sum(abs(CT(0, a)) for a in range(CT_len(0))), C10_lo(0, 1) + CT_lo(0), C10_len(0, 1) + CT_len(0), CD_cut(i), CD_n(i)) + perr(C10_val(0, 2), C10_rad(0, 2), sum(abs(C10(0, 2, a)) for a in range(C10_len(0, 2))), (-real(1)), real(0), size1((-real(1))), C10_lo(0, 2) + LZ, C10_len(0, 2) + 1, CD_cut(i), CD_n(i)) + abs(sum(real(0) if CD_a(i) <= j and j < CD_a(i) + CD_len(i) else CD_dig(i, j) * pw(CD_cut(i) + j) for j in range(CD_n(i) + 2)))
    return EPS2 * (abs(C10_val(0, 1)) - C10_rad(0, 1)) - (abs(CD_val(0)) + CD_rad(0)) - (abs(C10_val(0, 0)) + C10_rad(0, 0)) * 0
assert all(0 < nodal(r) for r in range(HH))
# 4. The exact coefficients CO of the power series for each term.
def wmul(k: Nat) -> Real:
    return prod(real((4 * (k - k % 64 + j) + 2) * TA) if j < k % 64 else real(4 * (k - k % 64 + j + 1)) for j in range(64))
def wden(k: Nat) -> Real:
    return 2 * real(k) + 2
def wnum(k: Nat) -> Real:
    return -((2 * real(k) + 1) * TA)
@table(KK + 1)
def wu(i: Nat) -> Real:
    return wmul(i)
@table(KK + 1)
def WA_cut(i: Nat) -> Nat:
    return max(hlo(377 + i // 64) + LZ - LZ, (hlo(377 + i // 64) + hlen(377 + i // 64) + LZ + 1 - LZ - 1) - 8)
@table(KK + 1)
def WA_n(i: Nat) -> Nat:
    return min(((hlo(377 + i // 64) + hlen(377 + i // 64) + LZ + 1 - LZ - 1)) - WA_cut(i), 8)
@table(KK + 1, 10)
def WA_raw(i: Nat, j: Nat) -> Real:
    return sum(hint(377 + i // 64, (WA_cut(i) + j + LZ + 1 - (hlo(377 + i // 64) + LZ)) - 1 + a) * (wu(i))  for a in range(min(hlen(377 + i // 64), (WA_cut(i) + j + LZ + 1 - (hlo(377 + i // 64) + LZ))) - ((WA_cut(i) + j + LZ + 1 - (hlo(377 + i // 64) + LZ)) - 1))) if j < WA_n(i) else real(0)
@table(KK + 1, 10)
def WA_car(i: Nat, j: Nat) -> Real:
    return carry(WA_raw(i, j), real(0) if j == 0 else WA_raw(i, j - 1)) if j <= WA_n(i) else real(0)
def WA_dig(i: Nat, j: Nat) -> Real:
    return WA_raw(i, j) - WA_car(i, j) * LB + (real(0) if j == 0 else WA_car(i, j - 1))
@table(KK + 1)
def WA_nz(i: Nat) -> Nat:
    return sum(0 if WA_dig(i, j) == 0 else 2 ** j for j in range(WA_n(i) + 2))
def WA_a(i: Nat) -> Nat:
    return lowest(64, WA_nz(i)) % 64
@table(KK + 1)
def WA_len(i: Nat) -> Nat:
    return highest(64, WA_nz(i)) - WA_a(i)
@table(KK + 1)
def WA_lo(i: Nat) -> Nat:
    return WA_cut(i) + WA_a(i)
@table(KK + 1, 10)
def WA(i: Nat, j: Nat) -> Real:
    return WA_dig(i, WA_a(i) + j) if j < WA_len(i) else real(0)
@table(KK + 1)
def WA_val(i: Nat) -> Real:
    return sum(WA(i, j) * pw(WA_lo(i) + j) for j in range(WA_len(i)))
@table(KK + 1)
def WA_rad(i: Nat) -> Real:
    return perr(hval(377 + i // 64), real(0), sum(abs(hint(377 + i // 64, a)) for a in range(hlen(377 + i // 64))), (wu(i)), real(0), size1((wu(i))), hlo(377 + i // 64) + LZ, hlen(377 + i // 64) + 1, WA_cut(i), WA_n(i)) + abs(sum(real(0) if WA_a(i) <= j and j < WA_a(i) + WA_len(i) else WA_dig(i, j) * pw(WA_cut(i) + j) for j in range(WA_n(i) + 2)))
@table(KK)
def WC_cut(i: Nat) -> Nat:
    return max(min(WA_lo(i + 1) + LZ, WA_lo(i) + LZ) - LZ, (max(WA_lo(i + 1) + WA_len(i + 1) + LZ + 1, WA_lo(i) + WA_len(i) + LZ + 1) - LZ - 1) - 9)
@table(KK)
def WC_n(i: Nat) -> Nat:
    return min(((max(WA_lo(i + 1) + WA_len(i + 1) + LZ + 1, WA_lo(i) + WA_len(i) + LZ + 1) - LZ - 1)) - WC_cut(i), 9)
@table(KK, 11)
def WC_raw(i: Nat, j: Nat) -> Real:
    return sum(WA(i + 1, (WC_cut(i) + j + LZ + 1 - (WA_lo(i + 1) + LZ)) - 1 + a) * (wden(i))  for a in range(min(WA_len(i + 1), (WC_cut(i) + j + LZ + 1 - (WA_lo(i + 1) + LZ))) - ((WC_cut(i) + j + LZ + 1 - (WA_lo(i + 1) + LZ)) - 1))) + sum(WA(i, (WC_cut(i) + j + LZ + 1 - (WA_lo(i) + LZ)) - 1 + a) * (wnum(i))  for a in range(min(WA_len(i), (WC_cut(i) + j + LZ + 1 - (WA_lo(i) + LZ))) - ((WC_cut(i) + j + LZ + 1 - (WA_lo(i) + LZ)) - 1))) if j < WC_n(i) else real(0)
@table(KK, 11)
def WC_car(i: Nat, j: Nat) -> Real:
    return carry(WC_raw(i, j), real(0) if j == 0 else WC_raw(i, j - 1)) if j <= WC_n(i) else real(0)
def WC_dig(i: Nat, j: Nat) -> Real:
    return WC_raw(i, j) - WC_car(i, j) * LB + (real(0) if j == 0 else WC_car(i, j - 1))
@table(KK)
def WC_nz(i: Nat) -> Nat:
    return sum(0 if WC_dig(i, j) == 0 else 2 ** j for j in range(WC_n(i) + 2))
def WC_a(i: Nat) -> Nat:
    return lowest(64, WC_nz(i)) % 64
@table(KK)
def WC_len(i: Nat) -> Nat:
    return highest(64, WC_nz(i)) - WC_a(i)
@table(KK)
def WC_lo(i: Nat) -> Nat:
    return WC_cut(i) + WC_a(i)
@table(KK, 11)
def WC(i: Nat, j: Nat) -> Real:
    return WC_dig(i, WC_a(i) + j) if j < WC_len(i) else real(0)
@table(KK)
def WC_val(i: Nat) -> Real:
    return sum(WC(i, j) * pw(WC_lo(i) + j) for j in range(WC_len(i)))
@table(KK)
def WC_rad(i: Nat) -> Real:
    return perr(WA_val(i + 1), real(0), sum(abs(WA(i + 1, a)) for a in range(WA_len(i + 1))), (wden(i)), real(0), size1((wden(i))), WA_lo(i + 1) + LZ, WA_len(i + 1) + 1, WC_cut(i), WC_n(i)) + perr(WA_val(i), real(0), sum(abs(WA(i, a)) for a in range(WA_len(i))), (wnum(i)), real(0), size1((wnum(i))), WA_lo(i) + LZ, WA_len(i) + 1, WC_cut(i), WC_n(i)) + abs(sum(real(0) if WC_a(i) <= j and j < WC_a(i) + WC_len(i) else WC_dig(i, j) * pw(WC_cut(i) + j) for j in range(WC_n(i) + 2)))
@table(KK)
def CO_cut(i: Nat) -> Nat:
    return max(WA_lo(i) + WA_lo(i) - LZ, (WA_lo(i) + WA_len(i) + WA_lo(i) + WA_len(i) - LZ - 1) - 16)
@table(KK)
def CO_n(i: Nat) -> Nat:
    return min(((WA_lo(i) + WA_len(i) + WA_lo(i) + WA_len(i) - LZ - 1)) - CO_cut(i), 16)
@table(KK, 18)
def CO_raw(i: Nat, j: Nat) -> Real:
    return sum(WA(i, (CO_cut(i) + j + LZ + 1 - (WA_lo(i) + WA_lo(i))) - WA_len(i) + a) * WA(i, min(WA_len(i), (CO_cut(i) + j + LZ + 1 - (WA_lo(i) + WA_lo(i)))) - 1 - a)  for a in range(min(WA_len(i), (CO_cut(i) + j + LZ + 1 - (WA_lo(i) + WA_lo(i)))) - ((CO_cut(i) + j + LZ + 1 - (WA_lo(i) + WA_lo(i))) - WA_len(i)))) if j < CO_n(i) else real(0)
@table(KK, 18)
def CO_car(i: Nat, j: Nat) -> Real:
    return carry(CO_raw(i, j), real(0) if j == 0 else CO_raw(i, j - 1)) if j <= CO_n(i) else real(0)
def CO_dig(i: Nat, j: Nat) -> Real:
    return CO_raw(i, j) - CO_car(i, j) * LB + (real(0) if j == 0 else CO_car(i, j - 1))
@table(KK)
def CO_nz(i: Nat) -> Nat:
    return sum(0 if CO_dig(i, j) == 0 else 2 ** j for j in range(CO_n(i) + 2))
def CO_a(i: Nat) -> Nat:
    return lowest(64, CO_nz(i)) % 64
@table(KK)
def CO_len(i: Nat) -> Nat:
    return highest(64, CO_nz(i)) - CO_a(i)
@table(KK)
def CO_lo(i: Nat) -> Nat:
    return CO_cut(i) + CO_a(i)
@table(KK, 18)
def CO(i: Nat, j: Nat) -> Real:
    return CO_dig(i, CO_a(i) + j) if j < CO_len(i) else real(0)
@table(KK)
def CO_val(i: Nat) -> Real:
    return sum(CO(i, j) * pw(CO_lo(i) + j) for j in range(CO_len(i)))
@table(KK)
def CO_rad(i: Nat) -> Real:
    return perr(WA_val(i), real(0), sum(abs(WA(i, a)) for a in range(WA_len(i))), WA_val(i), real(0), sum(abs(WA(i, a)) for a in range(WA_len(i))), WA_lo(i) + WA_lo(i), WA_len(i) + WA_len(i), CO_cut(i), CO_n(i)) + abs(sum(real(0) if CO_a(i) <= j and j < CO_a(i) + CO_len(i) else CO_dig(i, j) * pw(CO_cut(i) + j) for j in range(CO_n(i) + 2)))
assert all(WC_rad(k) == 0 and WC_val(k) == 0 and CO_rad(k) == 0 for k in range(KK))
assert all(4 * (7 * gleaf(n)) <= KK for n in range(NN))

# 5. The weighted sum of the terms, a chunk at a time.
def horner(m: Nat, k: Nat, p: Nat, y: Real) -> Real:
    return real(0) if m == 0 else horner(m - 1, k, p, y) * y + CO(k + m - 1, p - CO_lo(k + m - 1)) if CO_lo(k + m - 1) <= p and p < CO_lo(k + m - 1) + CO_len(k + m - 1) else horner(m - 1, k, p, y) * y
def psum(y: Real, k: Nat) -> Real:
    return sum(CO_val(j) / y ** (j + 1) for j in range(k))
def herr(cut: Nat, n: Nat, m: Nat, k: Nat, y: Real) -> Real:
    return real(0) if sum(0 if cut <= CO_lo(k + j) and CO_lo(k + j) + CO_len(k + j) <= cut + n else 1 for j in range(m)) == 0 else abs(y ** (k + m) * (psum(y, k + m) - psum(y, k)) - sum(horner(m, k, cut + j, y) * pw(cut + j) for j in range(n)))
def edge(c: Nat) -> Nat:
    return min(N0 + c * 149, NN)
def yy(n: Nat) -> Real:
    return -((real(n) + 1) * TB) ** 2
def gtail(n: Nat) -> Real:
    return abs(WA_val(0) ** 2 / yy(n) * (real(TA) ** 2 / yy(n)) ** (4 * (7 * gleaf(n))))
def chunk(c: Nat) -> Real:
    @table(edge(c + 1) - edge(c), 28)
    def V_cut(i: Nat, l: Nat) -> Nat:
        return min(CO_lo(l * gleaf(edge(c) + i)), CO_lo((l + 1) * gleaf(edge(c) + i) - 1)) - 1
    @table(edge(c + 1) - edge(c), 28)
    def V_n(i: Nat, l: Nat) -> Nat:
        return min(max(CO_lo(l * gleaf(edge(c) + i)) + CO_len(l * gleaf(edge(c) + i)), CO_lo((l + 1) * gleaf(edge(c) + i) - 1) + CO_len((l + 1) * gleaf(edge(c) + i) - 1)) + 1 - V_cut(i, l), 18)
    @table(edge(c + 1) - edge(c), 28, 20)
    def V_raw(i: Nat, l: Nat, j: Nat) -> Real:
        return horner(gleaf(edge(c) + i), l * gleaf(edge(c) + i), V_cut(i, l) + j, yy(edge(c) + i)) if j < V_n(i, l) else real(0)
    @table(edge(c + 1) - edge(c), 28, 20)
    def V_car(i: Nat, l: Nat, j: Nat) -> Real:
        return carry(V_raw(i, l, j), real(0) if j == 0 else V_raw(i, l, j - 1)) if j <= V_n(i, l) else real(0)
    def V_dig(i: Nat, l: Nat, j: Nat) -> Real:
        return V_raw(i, l, j) - V_car(i, l, j) * LB + (real(0) if j == 0 else V_car(i, l, j - 1))
    @table(edge(c + 1) - edge(c), 28)
    def V_nz(i: Nat, l: Nat) -> Nat:
        return sum(0 if V_dig(i, l, j) == 0 else 2 ** j for j in range(V_n(i, l) + 2))
    def V_a(i: Nat, l: Nat) -> Nat:
        return lowest(64, V_nz(i, l)) % 64
    @table(edge(c + 1) - edge(c), 28)
    def V_len(i: Nat, l: Nat) -> Nat:
        return highest(64, V_nz(i, l)) - V_a(i, l)
    @table(edge(c + 1) - edge(c), 28)
    def V_lo(i: Nat, l: Nat) -> Nat:
        return V_cut(i, l) + V_a(i, l)
    @table(edge(c + 1) - edge(c), 28, 20)
    def V(i: Nat, l: Nat, j: Nat) -> Real:
        return V_dig(i, l, V_a(i, l) + j) if j < V_len(i, l) else real(0)
    @table(edge(c + 1) - edge(c), 28)
    def V_val(i: Nat, l: Nat) -> Real:
        return sum(V(i, l, j) * pw(V_lo(i, l) + j) for j in range(V_len(i, l)))
    @table(edge(c + 1) - edge(c), 28)
    def V_rad(i: Nat, l: Nat) -> Real:
        return herr(V_cut(i, l), V_n(i, l), gleaf(edge(c) + i), l * gleaf(edge(c) + i), yy(edge(c) + i)) + abs(sum(real(0) if V_a(i, l) <= j and j < V_a(i, l) + V_len(i, l) else V_dig(i, l, j) * pw(V_cut(i, l) + j) for j in range(V_n(i, l) + 2)))
    @table(edge(c + 1) - edge(c), 3)
    def ypow(i: Nat, l: Nat) -> Real:
        return (yy(edge(c) + i) ** gleaf(edge(c) + i)) ** l
    @table(edge(c + 1) - edge(c), 3)
    def Y2_cut(i: Nat, l: Nat) -> Nat:
        return max(LZ + LZ - LZ, (LZ + 1 + LZ + 1 - LZ - 1) - 1)
    @table(edge(c + 1) - edge(c), 3)
    def Y2_n(i: Nat, l: Nat) -> Nat:
        return min(((LZ + 1 + LZ + 1 - LZ - 1)) - Y2_cut(i, l), 1)
    @table(edge(c + 1) - edge(c), 3, 3)
    def Y2_raw(i: Nat, l: Nat, j: Nat) -> Real:
        return sum((ypow(i, l)) * (real(1))  for a in range(min(1, (Y2_cut(i, l) + j + LZ + 1 - (LZ + LZ))) - ((Y2_cut(i, l) + j + LZ + 1 - (LZ + LZ)) - 1))) if j < Y2_n(i, l) else real(0)
    @table(edge(c + 1) - edge(c), 3, 3)
    def Y2_car(i: Nat, l: Nat, j: Nat) -> Real:
        return carry(Y2_raw(i, l, j), real(0) if j == 0 else Y2_raw(i, l, j - 1)) if j <= Y2_n(i, l) else real(0)
    def Y2_dig(i: Nat, l: Nat, j: Nat) -> Real:
        return Y2_raw(i, l, j) - Y2_car(i, l, j) * LB + (real(0) if j == 0 else Y2_car(i, l, j - 1))
    @table(edge(c + 1) - edge(c), 3)
    def Y2_nz(i: Nat, l: Nat) -> Nat:
        return sum(0 if Y2_dig(i, l, j) == 0 else 2 ** j for j in range(Y2_n(i, l) + 2))
    def Y2_a(i: Nat, l: Nat) -> Nat:
        return lowest(64, Y2_nz(i, l)) % 64
    @table(edge(c + 1) - edge(c), 3)
    def Y2_len(i: Nat, l: Nat) -> Nat:
        return highest(64, Y2_nz(i, l)) - Y2_a(i, l)
    @table(edge(c + 1) - edge(c), 3)
    def Y2_lo(i: Nat, l: Nat) -> Nat:
        return Y2_cut(i, l) + Y2_a(i, l)
    @table(edge(c + 1) - edge(c), 3, 3)
    def Y2(i: Nat, l: Nat, j: Nat) -> Real:
        return Y2_dig(i, l, Y2_a(i, l) + j) if j < Y2_len(i, l) else real(0)
    @table(edge(c + 1) - edge(c), 3)
    def Y2_val(i: Nat, l: Nat) -> Real:
        return sum(Y2(i, l, j) * pw(Y2_lo(i, l) + j) for j in range(Y2_len(i, l)))
    @table(edge(c + 1) - edge(c), 3)
    def Y2_rad(i: Nat, l: Nat) -> Real:
        return perr((ypow(i, l)), real(0), size1((ypow(i, l))), (real(1)), real(0), size1((real(1))), LZ + LZ, 1 + 1, Y2_cut(i, l), Y2_n(i, l)) + abs(sum(real(0) if Y2_a(i, l) <= j and j < Y2_a(i, l) + Y2_len(i, l) else Y2_dig(i, l, j) * pw(Y2_cut(i, l) + j) for j in range(Y2_n(i, l) + 2)))
    @table(edge(c + 1) - edge(c), 5)
    def Y4_cut(i: Nat, l: Nat) -> Nat:
        return max(Y2_lo(i, min(l, 2)) + Y2_lo(i, l - 2) - LZ, (Y2_lo(i, min(l, 2)) + Y2_len(i, min(l, 2)) + Y2_lo(i, l - 2) + Y2_len(i, l - 2) - LZ - 1) - 6)
    @table(edge(c + 1) - edge(c), 5)
    def Y4_n(i: Nat, l: Nat) -> Nat:
        return min(((Y2_lo(i, min(l, 2)) + Y2_len(i, min(l, 2)) + Y2_lo(i, l - 2) + Y2_len(i, l - 2) - LZ - 1)) - Y4_cut(i, l), 6)
    @table(edge(c + 1) - edge(c), 5, 8)
    def Y4_raw(i: Nat, l: Nat, j: Nat) -> Real:
        return sum(Y2(i, min(l, 2), (Y4_cut(i, l) + j + LZ + 1 - (Y2_lo(i, min(l, 2)) + Y2_lo(i, l - 2))) - Y2_len(i, l - 2) + a) * Y2(i, l - 2, min(Y2_len(i, l - 2), (Y4_cut(i, l) + j + LZ + 1 - (Y2_lo(i, min(l, 2)) + Y2_lo(i, l - 2)))) - 1 - a)  for a in range(min(Y2_len(i, min(l, 2)), (Y4_cut(i, l) + j + LZ + 1 - (Y2_lo(i, min(l, 2)) + Y2_lo(i, l - 2)))) - ((Y4_cut(i, l) + j + LZ + 1 - (Y2_lo(i, min(l, 2)) + Y2_lo(i, l - 2))) - Y2_len(i, l - 2)))) if j < Y4_n(i, l) else real(0)
    @table(edge(c + 1) - edge(c), 5, 8)
    def Y4_car(i: Nat, l: Nat, j: Nat) -> Real:
        return carry(Y4_raw(i, l, j), real(0) if j == 0 else Y4_raw(i, l, j - 1)) if j <= Y4_n(i, l) else real(0)
    def Y4_dig(i: Nat, l: Nat, j: Nat) -> Real:
        return Y4_raw(i, l, j) - Y4_car(i, l, j) * LB + (real(0) if j == 0 else Y4_car(i, l, j - 1))
    @table(edge(c + 1) - edge(c), 5)
    def Y4_nz(i: Nat, l: Nat) -> Nat:
        return sum(0 if Y4_dig(i, l, j) == 0 else 2 ** j for j in range(Y4_n(i, l) + 2))
    def Y4_a(i: Nat, l: Nat) -> Nat:
        return lowest(64, Y4_nz(i, l)) % 64
    @table(edge(c + 1) - edge(c), 5)
    def Y4_len(i: Nat, l: Nat) -> Nat:
        return highest(64, Y4_nz(i, l)) - Y4_a(i, l)
    @table(edge(c + 1) - edge(c), 5)
    def Y4_lo(i: Nat, l: Nat) -> Nat:
        return Y4_cut(i, l) + Y4_a(i, l)
    @table(edge(c + 1) - edge(c), 5, 8)
    def Y4(i: Nat, l: Nat, j: Nat) -> Real:
        return Y4_dig(i, l, Y4_a(i, l) + j) if j < Y4_len(i, l) else real(0)
    @table(edge(c + 1) - edge(c), 5)
    def Y4_val(i: Nat, l: Nat) -> Real:
        return sum(Y4(i, l, j) * pw(Y4_lo(i, l) + j) for j in range(Y4_len(i, l)))
    @table(edge(c + 1) - edge(c), 5)
    def Y4_rad(i: Nat, l: Nat) -> Real:
        return perr(Y2_val(i, min(l, 2)), Y2_rad(i, min(l, 2)), sum(abs(Y2(i, min(l, 2), a)) for a in range(Y2_len(i, min(l, 2)))), Y2_val(i, l - 2), Y2_rad(i, l - 2), sum(abs(Y2(i, l - 2, a)) for a in range(Y2_len(i, l - 2))), Y2_lo(i, min(l, 2)) + Y2_lo(i, l - 2), Y2_len(i, min(l, 2)) + Y2_len(i, l - 2), Y4_cut(i, l), Y4_n(i, l)) + abs(sum(real(0) if Y4_a(i, l) <= j and j < Y4_a(i, l) + Y4_len(i, l) else Y4_dig(i, l, j) * pw(Y4_cut(i, l) + j) for j in range(Y4_n(i, l) + 2)))
    @table(edge(c + 1) - edge(c), 8)
    def Y8_cut(i: Nat, l: Nat) -> Nat:
        return max(Y4_lo(i, min(l, 4)) + Y4_lo(i, l - 4) - LZ, (Y4_lo(i, min(l, 4)) + Y4_len(i, min(l, 4)) + Y4_lo(i, l - 4) + Y4_len(i, l - 4) - LZ - 1) - 10)
    @table(edge(c + 1) - edge(c), 8)
    def Y8_n(i: Nat, l: Nat) -> Nat:
        return min(((Y4_lo(i, min(l, 4)) + Y4_len(i, min(l, 4)) + Y4_lo(i, l - 4) + Y4_len(i, l - 4) - LZ - 1)) - Y8_cut(i, l), 10)
    @table(edge(c + 1) - edge(c), 8, 12)
    def Y8_raw(i: Nat, l: Nat, j: Nat) -> Real:
        return sum(Y4(i, min(l, 4), (Y8_cut(i, l) + j + LZ + 1 - (Y4_lo(i, min(l, 4)) + Y4_lo(i, l - 4))) - Y4_len(i, l - 4) + a) * Y4(i, l - 4, min(Y4_len(i, l - 4), (Y8_cut(i, l) + j + LZ + 1 - (Y4_lo(i, min(l, 4)) + Y4_lo(i, l - 4)))) - 1 - a)  for a in range(min(Y4_len(i, min(l, 4)), (Y8_cut(i, l) + j + LZ + 1 - (Y4_lo(i, min(l, 4)) + Y4_lo(i, l - 4)))) - ((Y8_cut(i, l) + j + LZ + 1 - (Y4_lo(i, min(l, 4)) + Y4_lo(i, l - 4))) - Y4_len(i, l - 4)))) if j < Y8_n(i, l) else real(0)
    @table(edge(c + 1) - edge(c), 8, 12)
    def Y8_car(i: Nat, l: Nat, j: Nat) -> Real:
        return carry(Y8_raw(i, l, j), real(0) if j == 0 else Y8_raw(i, l, j - 1)) if j <= Y8_n(i, l) else real(0)
    def Y8_dig(i: Nat, l: Nat, j: Nat) -> Real:
        return Y8_raw(i, l, j) - Y8_car(i, l, j) * LB + (real(0) if j == 0 else Y8_car(i, l, j - 1))
    @table(edge(c + 1) - edge(c), 8)
    def Y8_nz(i: Nat, l: Nat) -> Nat:
        return sum(0 if Y8_dig(i, l, j) == 0 else 2 ** j for j in range(Y8_n(i, l) + 2))
    def Y8_a(i: Nat, l: Nat) -> Nat:
        return lowest(64, Y8_nz(i, l)) % 64
    @table(edge(c + 1) - edge(c), 8)
    def Y8_len(i: Nat, l: Nat) -> Nat:
        return highest(64, Y8_nz(i, l)) - Y8_a(i, l)
    @table(edge(c + 1) - edge(c), 8)
    def Y8_lo(i: Nat, l: Nat) -> Nat:
        return Y8_cut(i, l) + Y8_a(i, l)
    @table(edge(c + 1) - edge(c), 8, 12)
    def Y8(i: Nat, l: Nat, j: Nat) -> Real:
        return Y8_dig(i, l, Y8_a(i, l) + j) if j < Y8_len(i, l) else real(0)
    @table(edge(c + 1) - edge(c), 8)
    def Y8_val(i: Nat, l: Nat) -> Real:
        return sum(Y8(i, l, j) * pw(Y8_lo(i, l) + j) for j in range(Y8_len(i, l)))
    @table(edge(c + 1) - edge(c), 8)
    def Y8_rad(i: Nat, l: Nat) -> Real:
        return perr(Y4_val(i, min(l, 4)), Y4_rad(i, min(l, 4)), sum(abs(Y4(i, min(l, 4), a)) for a in range(Y4_len(i, min(l, 4)))), Y4_val(i, l - 4), Y4_rad(i, l - 4), sum(abs(Y4(i, l - 4, a)) for a in range(Y4_len(i, l - 4))), Y4_lo(i, min(l, 4)) + Y4_lo(i, l - 4), Y4_len(i, min(l, 4)) + Y4_len(i, l - 4), Y8_cut(i, l), Y8_n(i, l)) + abs(sum(real(0) if Y8_a(i, l) <= j and j < Y8_a(i, l) + Y8_len(i, l) else Y8_dig(i, l, j) * pw(Y8_cut(i, l) + j) for j in range(Y8_n(i, l) + 2)))
    @table(edge(c + 1) - edge(c), 4)
    def T_cut(i: Nat, l: Nat) -> Nat:
        return max(min(V_lo(i, l * 7 + 0) + Y8_lo(i, 7 - 1 - 0), V_lo(i, l * 7 + ((7) - 1)) + Y8_lo(i, 7 - 1 - ((7) - 1))) - LZ, (max(V_lo(i, l * 7 + 0) + V_len(i, l * 7 + 0) + Y8_lo(i, 7 - 1 - 0) + Y8_len(i, 7 - 1 - 0), V_lo(i, l * 7 + ((7) - 1)) + V_len(i, l * 7 + ((7) - 1)) + Y8_lo(i, 7 - 1 - ((7) - 1)) + Y8_len(i, 7 - 1 - ((7) - 1))) - LZ - 1) - 34)
    @table(edge(c + 1) - edge(c), 4)
    def T_n(i: Nat, l: Nat) -> Nat:
        return min(((max(V_lo(i, l * 7 + 0) + V_len(i, l * 7 + 0) + Y8_lo(i, 7 - 1 - 0) + Y8_len(i, 7 - 1 - 0), V_lo(i, l * 7 + ((7) - 1)) + V_len(i, l * 7 + ((7) - 1)) + Y8_lo(i, 7 - 1 - ((7) - 1)) + Y8_len(i, 7 - 1 - ((7) - 1))) - LZ - 1)) - T_cut(i, l), 34)
    @table(edge(c + 1) - edge(c), 4, 36)
    def T_raw(i: Nat, l: Nat, j: Nat) -> Real:
        return sum(V(i, l * 7 + k, (T_cut(i, l) + j + LZ + 1 - (V_lo(i, l * 7 + k) + Y8_lo(i, 7 - 1 - k))) - Y8_len(i, 7 - 1 - k) + a) * Y8(i, 7 - 1 - k, min(Y8_len(i, 7 - 1 - k), (T_cut(i, l) + j + LZ + 1 - (V_lo(i, l * 7 + k) + Y8_lo(i, 7 - 1 - k)))) - 1 - a) for k in range(7) for a in range(min(V_len(i, l * 7 + k), (T_cut(i, l) + j + LZ + 1 - (V_lo(i, l * 7 + k) + Y8_lo(i, 7 - 1 - k)))) - ((T_cut(i, l) + j + LZ + 1 - (V_lo(i, l * 7 + k) + Y8_lo(i, 7 - 1 - k))) - Y8_len(i, 7 - 1 - k)))) if j < T_n(i, l) else real(0)
    @table(edge(c + 1) - edge(c), 4, 36)
    def T_car(i: Nat, l: Nat, j: Nat) -> Real:
        return carry(T_raw(i, l, j), real(0) if j == 0 else T_raw(i, l, j - 1)) if j <= T_n(i, l) else real(0)
    def T_dig(i: Nat, l: Nat, j: Nat) -> Real:
        return T_raw(i, l, j) - T_car(i, l, j) * LB + (real(0) if j == 0 else T_car(i, l, j - 1))
    @table(edge(c + 1) - edge(c), 4)
    def T_nz(i: Nat, l: Nat) -> Nat:
        return sum(0 if T_dig(i, l, j) == 0 else 2 ** j for j in range(T_n(i, l) + 2))
    def T_a(i: Nat, l: Nat) -> Nat:
        return lowest(64, T_nz(i, l)) % 64
    @table(edge(c + 1) - edge(c), 4)
    def T_len(i: Nat, l: Nat) -> Nat:
        return highest(64, T_nz(i, l)) - T_a(i, l)
    @table(edge(c + 1) - edge(c), 4)
    def T_lo(i: Nat, l: Nat) -> Nat:
        return T_cut(i, l) + T_a(i, l)
    @table(edge(c + 1) - edge(c), 4, 36)
    def T(i: Nat, l: Nat, j: Nat) -> Real:
        return T_dig(i, l, T_a(i, l) + j) if j < T_len(i, l) else real(0)
    @table(edge(c + 1) - edge(c), 4)
    def T_val(i: Nat, l: Nat) -> Real:
        return sum(T(i, l, j) * pw(T_lo(i, l) + j) for j in range(T_len(i, l)))
    @table(edge(c + 1) - edge(c), 4)
    def T_rad(i: Nat, l: Nat) -> Real:
        return sum(perr(V_val(i, l * 7 + k), V_rad(i, l * 7 + k), sum(abs(V(i, l * 7 + k, a)) for a in range(V_len(i, l * 7 + k))), Y8_val(i, 7 - 1 - k), Y8_rad(i, 7 - 1 - k), sum(abs(Y8(i, 7 - 1 - k, a)) for a in range(Y8_len(i, 7 - 1 - k))), V_lo(i, l * 7 + k) + Y8_lo(i, 7 - 1 - k), V_len(i, l * 7 + k) + Y8_len(i, 7 - 1 - k), T_cut(i, l), T_n(i, l)) for k in range(7)) + abs(sum(real(0) if T_a(i, l) <= j and j < T_a(i, l) + T_len(i, l) else T_dig(i, l, j) * pw(T_cut(i, l) + j) for j in range(T_n(i, l) + 2)))
    @table(edge(c + 1) - edge(c))
    def yinv(i: Nat) -> Real:
        return 1 / (yy(edge(c) + i) ** gleaf(edge(c) + i)) ** 7
    @table(edge(c + 1) - edge(c))
    def Z0_lo(i: Nat) -> Nat:
        return 2 * LZ - (Y8_lo(i, 7) + Y8_len(i, 7)) - 1
    def Z0_len(i: Nat) -> Nat:
        return 2
    @table(edge(c + 1) - edge(c))
    def zhigh(i: Nat) -> Real:
        return chop(yinv(i) / pw(Z0_lo(i) + 1))
    @table(edge(c + 1) - edge(c), 2)
    def Z0(i: Nat, j: Nat) -> Real:
        return zhigh(i) if j == 1 else chop(yinv(i) / pw(Z0_lo(i)) - zhigh(i) * LB)
    @table(edge(c + 1) - edge(c))
    def Z0_val(i: Nat) -> Real:
        return sum(Z0(i, j) * pw(Z0_lo(i) + j) for j in range(Z0_len(i)))
    @table(edge(c + 1) - edge(c))
    def Z0_rad(i: Nat) -> Real:
        return abs(yinv(i) - Z0_val(i))
    @table(edge(c + 1) - edge(c))
    def R0_cut(i: Nat) -> Nat:
        return max(min(Y8_lo(i, 7) + Z0_lo(i), LZ + LZ) - LZ, 12683)
    @table(edge(c + 1) - edge(c))
    def R0_n(i: Nat) -> Nat:
        return min((LZ + 1) - R0_cut(i), 5)
    @table(edge(c + 1) - edge(c), 7)
    def R0_raw(i: Nat, j: Nat) -> Real:
        return sum((-Y8(i, 7, (R0_cut(i) + j + LZ + 1 - (Y8_lo(i, 7) + Z0_lo(i))) - Z0_len(i) + a)) * Z0(i, min(Z0_len(i), (R0_cut(i) + j + LZ + 1 - (Y8_lo(i, 7) + Z0_lo(i)))) - 1 - a)  for a in range(min(Y8_len(i, 7), (R0_cut(i) + j + LZ + 1 - (Y8_lo(i, 7) + Z0_lo(i)))) - ((R0_cut(i) + j + LZ + 1 - (Y8_lo(i, 7) + Z0_lo(i))) - Z0_len(i)))) + sum((real(1)) * (real(1))  for a in range(min(1, (R0_cut(i) + j + LZ + 1 - (LZ + LZ))) - ((R0_cut(i) + j + LZ + 1 - (LZ + LZ)) - 1))) if j < R0_n(i) else real(0)
    @table(edge(c + 1) - edge(c), 7)
    def R0_car(i: Nat, j: Nat) -> Real:
        return carry(R0_raw(i, j), real(0) if j == 0 else R0_raw(i, j - 1)) if j <= R0_n(i) else real(0)
    def R0_dig(i: Nat, j: Nat) -> Real:
        return R0_raw(i, j) - R0_car(i, j) * LB + (real(0) if j == 0 else R0_car(i, j - 1))
    @table(edge(c + 1) - edge(c))
    def R0_nz(i: Nat) -> Nat:
        return sum(0 if R0_dig(i, j) == 0 else 2 ** j for j in range(R0_n(i) + 2))
    def R0_a(i: Nat) -> Nat:
        return lowest(64, R0_nz(i)) % 64
    @table(edge(c + 1) - edge(c))
    def R0_len(i: Nat) -> Nat:
        return highest(64, R0_nz(i)) - R0_a(i)
    @table(edge(c + 1) - edge(c))
    def R0_lo(i: Nat) -> Nat:
        return R0_cut(i) + R0_a(i)
    @table(edge(c + 1) - edge(c), 7)
    def R0(i: Nat, j: Nat) -> Real:
        return R0_dig(i, R0_a(i) + j) if j < R0_len(i) else real(0)
    @table(edge(c + 1) - edge(c))
    def R0_val(i: Nat) -> Real:
        return sum(R0(i, j) * pw(R0_lo(i) + j) for j in range(R0_len(i)))
    @table(edge(c + 1) - edge(c))
    def R0_rad(i: Nat) -> Real:
        return perr((-Y8_val(i, 7)), Y8_rad(i, 7), sum(abs((-Y8(i, 7, a))) for a in range(Y8_len(i, 7))), Z0_val(i), real(0), sum(abs(Z0(i, a)) for a in range(Z0_len(i))), Y8_lo(i, 7) + Z0_lo(i), Y8_len(i, 7) + Z0_len(i), R0_cut(i), R0_n(i)) + perr((real(1)), real(0), size1((real(1))), (real(1)), real(0), size1((real(1))), LZ + LZ, 1 + 1, R0_cut(i), R0_n(i)) + abs(sum(real(0) if R0_a(i) <= j and j < R0_a(i) + R0_len(i) else R0_dig(i, j) * pw(R0_cut(i) + j) for j in range(R0_n(i) + 2)))
    @table(edge(c + 1) - edge(c))
    def Z1_cut(i: Nat) -> Nat:
        return max(min(Z0_lo(i) + LZ, R0_lo(i) + Z0_lo(i)) - LZ, (max(Z0_lo(i) + Z0_len(i) + LZ + 1, R0_lo(i) + R0_len(i) + Z0_lo(i) + Z0_len(i)) - LZ - 1) - 4)
    @table(edge(c + 1) - edge(c))
    def Z1_n(i: Nat) -> Nat:
        return min(((max(Z0_lo(i) + Z0_len(i) + LZ + 1, R0_lo(i) + R0_len(i) + Z0_lo(i) + Z0_len(i)) - LZ - 1)) - Z1_cut(i), 4)
    @table(edge(c + 1) - edge(c), 6)
    def Z1_raw(i: Nat, j: Nat) -> Real:
        return sum(Z0(i, (Z1_cut(i) + j + LZ + 1 - (Z0_lo(i) + LZ)) - 1 + a) * (real(1))  for a in range(min(Z0_len(i), (Z1_cut(i) + j + LZ + 1 - (Z0_lo(i) + LZ))) - ((Z1_cut(i) + j + LZ + 1 - (Z0_lo(i) + LZ)) - 1))) + sum(R0(i, (Z1_cut(i) + j + LZ + 1 - (R0_lo(i) + Z0_lo(i))) - Z0_len(i) + a) * Z0(i, min(Z0_len(i), (Z1_cut(i) + j + LZ + 1 - (R0_lo(i) + Z0_lo(i)))) - 1 - a)  for a in range(min(R0_len(i), (Z1_cut(i) + j + LZ + 1 - (R0_lo(i) + Z0_lo(i)))) - ((Z1_cut(i) + j + LZ + 1 - (R0_lo(i) + Z0_lo(i))) - Z0_len(i)))) if j < Z1_n(i) else real(0)
    @table(edge(c + 1) - edge(c), 6)
    def Z1_car(i: Nat, j: Nat) -> Real:
        return carry(Z1_raw(i, j), real(0) if j == 0 else Z1_raw(i, j - 1)) if j <= Z1_n(i) else real(0)
    def Z1_dig(i: Nat, j: Nat) -> Real:
        return Z1_raw(i, j) - Z1_car(i, j) * LB + (real(0) if j == 0 else Z1_car(i, j - 1))
    @table(edge(c + 1) - edge(c))
    def Z1_nz(i: Nat) -> Nat:
        return sum(0 if Z1_dig(i, j) == 0 else 2 ** j for j in range(Z1_n(i) + 2))
    def Z1_a(i: Nat) -> Nat:
        return lowest(64, Z1_nz(i)) % 64
    @table(edge(c + 1) - edge(c))
    def Z1_len(i: Nat) -> Nat:
        return highest(64, Z1_nz(i)) - Z1_a(i)
    @table(edge(c + 1) - edge(c))
    def Z1_lo(i: Nat) -> Nat:
        return Z1_cut(i) + Z1_a(i)
    @table(edge(c + 1) - edge(c), 6)
    def Z1(i: Nat, j: Nat) -> Real:
        return Z1_dig(i, Z1_a(i) + j) if j < Z1_len(i) else real(0)
    @table(edge(c + 1) - edge(c))
    def Z1_val(i: Nat) -> Real:
        return sum(Z1(i, j) * pw(Z1_lo(i) + j) for j in range(Z1_len(i)))
    @table(edge(c + 1) - edge(c))
    def Z1_rad(i: Nat) -> Real:
        return perr(Z0_val(i), real(0), sum(abs(Z0(i, a)) for a in range(Z0_len(i))), (real(1)), real(0), size1((real(1))), Z0_lo(i) + LZ, Z0_len(i) + 1, Z1_cut(i), Z1_n(i)) + perr(R0_val(i), R0_rad(i), sum(abs(R0(i, a)) for a in range(R0_len(i))), Z0_val(i), Z0_rad(i), sum(abs(Z0(i, a)) for a in range(Z0_len(i))), R0_lo(i) + Z0_lo(i), R0_len(i) + Z0_len(i), Z1_cut(i), Z1_n(i)) + abs(sum(real(0) if Z1_a(i) <= j and j < Z1_a(i) + Z1_len(i) else Z1_dig(i, j) * pw(Z1_cut(i) + j) for j in range(Z1_n(i) + 2)))
    @table(edge(c + 1) - edge(c))
    def R1_cut(i: Nat) -> Nat:
        return max(min(Y8_lo(i, 7) + Z1_lo(i), LZ + LZ) - LZ, 12681)
    @table(edge(c + 1) - edge(c))
    def R1_n(i: Nat) -> Nat:
        return min((LZ + 1) - R1_cut(i), 7)
    @table(edge(c + 1) - edge(c), 9)
    def R1_raw(i: Nat, j: Nat) -> Real:
        return sum((-Y8(i, 7, (R1_cut(i) + j + LZ + 1 - (Y8_lo(i, 7) + Z1_lo(i))) - Z1_len(i) + a)) * Z1(i, min(Z1_len(i), (R1_cut(i) + j + LZ + 1 - (Y8_lo(i, 7) + Z1_lo(i)))) - 1 - a)  for a in range(min(Y8_len(i, 7), (R1_cut(i) + j + LZ + 1 - (Y8_lo(i, 7) + Z1_lo(i)))) - ((R1_cut(i) + j + LZ + 1 - (Y8_lo(i, 7) + Z1_lo(i))) - Z1_len(i)))) + sum((real(1)) * (real(1))  for a in range(min(1, (R1_cut(i) + j + LZ + 1 - (LZ + LZ))) - ((R1_cut(i) + j + LZ + 1 - (LZ + LZ)) - 1))) if j < R1_n(i) else real(0)
    @table(edge(c + 1) - edge(c), 9)
    def R1_car(i: Nat, j: Nat) -> Real:
        return carry(R1_raw(i, j), real(0) if j == 0 else R1_raw(i, j - 1)) if j <= R1_n(i) else real(0)
    def R1_dig(i: Nat, j: Nat) -> Real:
        return R1_raw(i, j) - R1_car(i, j) * LB + (real(0) if j == 0 else R1_car(i, j - 1))
    @table(edge(c + 1) - edge(c))
    def R1_nz(i: Nat) -> Nat:
        return sum(0 if R1_dig(i, j) == 0 else 2 ** j for j in range(R1_n(i) + 2))
    def R1_a(i: Nat) -> Nat:
        return lowest(64, R1_nz(i)) % 64
    @table(edge(c + 1) - edge(c))
    def R1_len(i: Nat) -> Nat:
        return highest(64, R1_nz(i)) - R1_a(i)
    @table(edge(c + 1) - edge(c))
    def R1_lo(i: Nat) -> Nat:
        return R1_cut(i) + R1_a(i)
    @table(edge(c + 1) - edge(c), 9)
    def R1(i: Nat, j: Nat) -> Real:
        return R1_dig(i, R1_a(i) + j) if j < R1_len(i) else real(0)
    @table(edge(c + 1) - edge(c))
    def R1_val(i: Nat) -> Real:
        return sum(R1(i, j) * pw(R1_lo(i) + j) for j in range(R1_len(i)))
    @table(edge(c + 1) - edge(c))
    def R1_rad(i: Nat) -> Real:
        return perr((-Y8_val(i, 7)), Y8_rad(i, 7), sum(abs((-Y8(i, 7, a))) for a in range(Y8_len(i, 7))), Z1_val(i), real(0), sum(abs(Z1(i, a)) for a in range(Z1_len(i))), Y8_lo(i, 7) + Z1_lo(i), Y8_len(i, 7) + Z1_len(i), R1_cut(i), R1_n(i)) + perr((real(1)), real(0), size1((real(1))), (real(1)), real(0), size1((real(1))), LZ + LZ, 1 + 1, R1_cut(i), R1_n(i)) + abs(sum(real(0) if R1_a(i) <= j and j < R1_a(i) + R1_len(i) else R1_dig(i, j) * pw(R1_cut(i) + j) for j in range(R1_n(i) + 2)))
    @table(edge(c + 1) - edge(c))
    def Z2_cut(i: Nat) -> Nat:
        return max(min(Z1_lo(i) + LZ, R1_lo(i) + Z1_lo(i)) - LZ, (max(Z1_lo(i) + Z1_len(i) + LZ + 1, R1_lo(i) + R1_len(i) + Z1_lo(i) + Z1_len(i)) - LZ - 1) - 6)
    @table(edge(c + 1) - edge(c))
    def Z2_n(i: Nat) -> Nat:
        return min(((max(Z1_lo(i) + Z1_len(i) + LZ + 1, R1_lo(i) + R1_len(i) + Z1_lo(i) + Z1_len(i)) - LZ - 1)) - Z2_cut(i), 6)
    @table(edge(c + 1) - edge(c), 8)
    def Z2_raw(i: Nat, j: Nat) -> Real:
        return sum(Z1(i, (Z2_cut(i) + j + LZ + 1 - (Z1_lo(i) + LZ)) - 1 + a) * (real(1))  for a in range(min(Z1_len(i), (Z2_cut(i) + j + LZ + 1 - (Z1_lo(i) + LZ))) - ((Z2_cut(i) + j + LZ + 1 - (Z1_lo(i) + LZ)) - 1))) + sum(R1(i, (Z2_cut(i) + j + LZ + 1 - (R1_lo(i) + Z1_lo(i))) - Z1_len(i) + a) * Z1(i, min(Z1_len(i), (Z2_cut(i) + j + LZ + 1 - (R1_lo(i) + Z1_lo(i)))) - 1 - a)  for a in range(min(R1_len(i), (Z2_cut(i) + j + LZ + 1 - (R1_lo(i) + Z1_lo(i)))) - ((Z2_cut(i) + j + LZ + 1 - (R1_lo(i) + Z1_lo(i))) - Z1_len(i)))) if j < Z2_n(i) else real(0)
    @table(edge(c + 1) - edge(c), 8)
    def Z2_car(i: Nat, j: Nat) -> Real:
        return carry(Z2_raw(i, j), real(0) if j == 0 else Z2_raw(i, j - 1)) if j <= Z2_n(i) else real(0)
    def Z2_dig(i: Nat, j: Nat) -> Real:
        return Z2_raw(i, j) - Z2_car(i, j) * LB + (real(0) if j == 0 else Z2_car(i, j - 1))
    @table(edge(c + 1) - edge(c))
    def Z2_nz(i: Nat) -> Nat:
        return sum(0 if Z2_dig(i, j) == 0 else 2 ** j for j in range(Z2_n(i) + 2))
    def Z2_a(i: Nat) -> Nat:
        return lowest(64, Z2_nz(i)) % 64
    @table(edge(c + 1) - edge(c))
    def Z2_len(i: Nat) -> Nat:
        return highest(64, Z2_nz(i)) - Z2_a(i)
    @table(edge(c + 1) - edge(c))
    def Z2_lo(i: Nat) -> Nat:
        return Z2_cut(i) + Z2_a(i)
    @table(edge(c + 1) - edge(c), 8)
    def Z2(i: Nat, j: Nat) -> Real:
        return Z2_dig(i, Z2_a(i) + j) if j < Z2_len(i) else real(0)
    @table(edge(c + 1) - edge(c))
    def Z2_val(i: Nat) -> Real:
        return sum(Z2(i, j) * pw(Z2_lo(i) + j) for j in range(Z2_len(i)))
    @table(edge(c + 1) - edge(c))
    def Z2_rad(i: Nat) -> Real:
        return perr(Z1_val(i), real(0), sum(abs(Z1(i, a)) for a in range(Z1_len(i))), (real(1)), real(0), size1((real(1))), Z1_lo(i) + LZ, Z1_len(i) + 1, Z2_cut(i), Z2_n(i)) + perr(R1_val(i), R1_rad(i), sum(abs(R1(i, a)) for a in range(R1_len(i))), Z1_val(i), Z1_rad(i), sum(abs(Z1(i, a)) for a in range(Z1_len(i))), R1_lo(i) + Z1_lo(i), R1_len(i) + Z1_len(i), Z2_cut(i), Z2_n(i)) + abs(sum(real(0) if Z2_a(i) <= j and j < Z2_a(i) + Z2_len(i) else Z2_dig(i, j) * pw(Z2_cut(i) + j) for j in range(Z2_n(i) + 2)))
    @table(edge(c + 1) - edge(c))
    def R2_cut(i: Nat) -> Nat:
        return max(min(Y8_lo(i, 7) + Z2_lo(i), LZ + LZ) - LZ, 12678)
    @table(edge(c + 1) - edge(c))
    def R2_n(i: Nat) -> Nat:
        return min((LZ + 1) - R2_cut(i), 10)
    @table(edge(c + 1) - edge(c), 12)
    def R2_raw(i: Nat, j: Nat) -> Real:
        return sum((-Y8(i, 7, (R2_cut(i) + j + LZ + 1 - (Y8_lo(i, 7) + Z2_lo(i))) - Z2_len(i) + a)) * Z2(i, min(Z2_len(i), (R2_cut(i) + j + LZ + 1 - (Y8_lo(i, 7) + Z2_lo(i)))) - 1 - a)  for a in range(min(Y8_len(i, 7), (R2_cut(i) + j + LZ + 1 - (Y8_lo(i, 7) + Z2_lo(i)))) - ((R2_cut(i) + j + LZ + 1 - (Y8_lo(i, 7) + Z2_lo(i))) - Z2_len(i)))) + sum((real(1)) * (real(1))  for a in range(min(1, (R2_cut(i) + j + LZ + 1 - (LZ + LZ))) - ((R2_cut(i) + j + LZ + 1 - (LZ + LZ)) - 1))) if j < R2_n(i) else real(0)
    @table(edge(c + 1) - edge(c), 12)
    def R2_car(i: Nat, j: Nat) -> Real:
        return carry(R2_raw(i, j), real(0) if j == 0 else R2_raw(i, j - 1)) if j <= R2_n(i) else real(0)
    def R2_dig(i: Nat, j: Nat) -> Real:
        return R2_raw(i, j) - R2_car(i, j) * LB + (real(0) if j == 0 else R2_car(i, j - 1))
    @table(edge(c + 1) - edge(c))
    def R2_nz(i: Nat) -> Nat:
        return sum(0 if R2_dig(i, j) == 0 else 2 ** j for j in range(R2_n(i) + 2))
    def R2_a(i: Nat) -> Nat:
        return lowest(64, R2_nz(i)) % 64
    @table(edge(c + 1) - edge(c))
    def R2_len(i: Nat) -> Nat:
        return highest(64, R2_nz(i)) - R2_a(i)
    @table(edge(c + 1) - edge(c))
    def R2_lo(i: Nat) -> Nat:
        return R2_cut(i) + R2_a(i)
    @table(edge(c + 1) - edge(c), 12)
    def R2(i: Nat, j: Nat) -> Real:
        return R2_dig(i, R2_a(i) + j) if j < R2_len(i) else real(0)
    @table(edge(c + 1) - edge(c))
    def R2_val(i: Nat) -> Real:
        return sum(R2(i, j) * pw(R2_lo(i) + j) for j in range(R2_len(i)))
    @table(edge(c + 1) - edge(c))
    def R2_rad(i: Nat) -> Real:
        return perr((-Y8_val(i, 7)), Y8_rad(i, 7), sum(abs((-Y8(i, 7, a))) for a in range(Y8_len(i, 7))), Z2_val(i), real(0), sum(abs(Z2(i, a)) for a in range(Z2_len(i))), Y8_lo(i, 7) + Z2_lo(i), Y8_len(i, 7) + Z2_len(i), R2_cut(i), R2_n(i)) + perr((real(1)), real(0), size1((real(1))), (real(1)), real(0), size1((real(1))), LZ + LZ, 1 + 1, R2_cut(i), R2_n(i)) + abs(sum(real(0) if R2_a(i) <= j and j < R2_a(i) + R2_len(i) else R2_dig(i, j) * pw(R2_cut(i) + j) for j in range(R2_n(i) + 2)))
    @table(edge(c + 1) - edge(c))
    def Z3_cut(i: Nat) -> Nat:
        return max(min(Z2_lo(i) + LZ, R2_lo(i) + Z2_lo(i)) - LZ, (max(Z2_lo(i) + Z2_len(i) + LZ + 1, R2_lo(i) + R2_len(i) + Z2_lo(i) + Z2_len(i)) - LZ - 1) - 9)
    @table(edge(c + 1) - edge(c))
    def Z3_n(i: Nat) -> Nat:
        return min(((max(Z2_lo(i) + Z2_len(i) + LZ + 1, R2_lo(i) + R2_len(i) + Z2_lo(i) + Z2_len(i)) - LZ - 1)) - Z3_cut(i), 9)
    @table(edge(c + 1) - edge(c), 11)
    def Z3_raw(i: Nat, j: Nat) -> Real:
        return sum(Z2(i, (Z3_cut(i) + j + LZ + 1 - (Z2_lo(i) + LZ)) - 1 + a) * (real(1))  for a in range(min(Z2_len(i), (Z3_cut(i) + j + LZ + 1 - (Z2_lo(i) + LZ))) - ((Z3_cut(i) + j + LZ + 1 - (Z2_lo(i) + LZ)) - 1))) + sum(R2(i, (Z3_cut(i) + j + LZ + 1 - (R2_lo(i) + Z2_lo(i))) - Z2_len(i) + a) * Z2(i, min(Z2_len(i), (Z3_cut(i) + j + LZ + 1 - (R2_lo(i) + Z2_lo(i)))) - 1 - a)  for a in range(min(R2_len(i), (Z3_cut(i) + j + LZ + 1 - (R2_lo(i) + Z2_lo(i)))) - ((Z3_cut(i) + j + LZ + 1 - (R2_lo(i) + Z2_lo(i))) - Z2_len(i)))) if j < Z3_n(i) else real(0)
    @table(edge(c + 1) - edge(c), 11)
    def Z3_car(i: Nat, j: Nat) -> Real:
        return carry(Z3_raw(i, j), real(0) if j == 0 else Z3_raw(i, j - 1)) if j <= Z3_n(i) else real(0)
    def Z3_dig(i: Nat, j: Nat) -> Real:
        return Z3_raw(i, j) - Z3_car(i, j) * LB + (real(0) if j == 0 else Z3_car(i, j - 1))
    @table(edge(c + 1) - edge(c))
    def Z3_nz(i: Nat) -> Nat:
        return sum(0 if Z3_dig(i, j) == 0 else 2 ** j for j in range(Z3_n(i) + 2))
    def Z3_a(i: Nat) -> Nat:
        return lowest(64, Z3_nz(i)) % 64
    @table(edge(c + 1) - edge(c))
    def Z3_len(i: Nat) -> Nat:
        return highest(64, Z3_nz(i)) - Z3_a(i)
    @table(edge(c + 1) - edge(c))
    def Z3_lo(i: Nat) -> Nat:
        return Z3_cut(i) + Z3_a(i)
    @table(edge(c + 1) - edge(c), 11)
    def Z3(i: Nat, j: Nat) -> Real:
        return Z3_dig(i, Z3_a(i) + j) if j < Z3_len(i) else real(0)
    @table(edge(c + 1) - edge(c))
    def Z3_val(i: Nat) -> Real:
        return sum(Z3(i, j) * pw(Z3_lo(i) + j) for j in range(Z3_len(i)))
    @table(edge(c + 1) - edge(c))
    def Z3_rad(i: Nat) -> Real:
        return perr(Z2_val(i), real(0), sum(abs(Z2(i, a)) for a in range(Z2_len(i))), (real(1)), real(0), size1((real(1))), Z2_lo(i) + LZ, Z2_len(i) + 1, Z3_cut(i), Z3_n(i)) + perr(R2_val(i), R2_rad(i), sum(abs(R2(i, a)) for a in range(R2_len(i))), Z2_val(i), Z2_rad(i), sum(abs(Z2(i, a)) for a in range(Z2_len(i))), R2_lo(i) + Z2_lo(i), R2_len(i) + Z2_len(i), Z3_cut(i), Z3_n(i)) + abs(sum(real(0) if Z3_a(i) <= j and j < Z3_a(i) + Z3_len(i) else Z3_dig(i, j) * pw(Z3_cut(i) + j) for j in range(Z3_n(i) + 2)))
    @table(edge(c + 1) - edge(c))
    def R3_cut(i: Nat) -> Nat:
        return max(min(Y8_lo(i, 7) + Z3_lo(i), LZ + LZ) - LZ, 12671)
    … (133 more lines like those above)
    @table(edge(c + 1) - edge(c))
    def U0_cut(i: Nat) -> Nat:
        return max(OM_lo(edge(c) + i + 1) + LZ - LZ, (OM_lo(edge(c) + i + 1) + OM_len(edge(c) + i + 1) + LZ + 1 - LZ - 1) - 32)
    @table(edge(c + 1) - edge(c))
    def U0_n(i: Nat) -> Nat:
        return min(((OM_lo(edge(c) + i + 1) + OM_len(edge(c) + i + 1) + LZ + 1 - LZ - 1)) - U0_cut(i), 32)
    @table(edge(c + 1) - edge(c), 34)
    def U0_raw(i: Nat, j: Nat) -> Real:
        return sum(OM(edge(c) + i + 1, (U0_cut(i) + j + LZ + 1 - (OM_lo(edge(c) + i + 1) + LZ)) - 1 + a) * (sn(edge(c) + i) * yy(edge(c) + i))  for a in range(min(OM_len(edge(c) + i + 1), (U0_cut(i) + j + LZ + 1 - (OM_lo(edge(c) + i + 1) + LZ))) - ((U0_cut(i) + j + LZ + 1 - (OM_lo(edge(c) + i + 1) + LZ)) - 1))) if j < U0_n(i) else real(0)
    @table(edge(c + 1) - edge(c), 34)
    def U0_car(i: Nat, j: Nat) -> Real:
        return carry(U0_raw(i, j), real(0) if j == 0 else U0_raw(i, j - 1)) if j <= U0_n(i) else real(0)
    def U0_dig(i: Nat, j: Nat) -> Real:
        return U0_raw(i, j) - U0_car(i, j) * LB + (real(0) if j == 0 else U0_car(i, j - 1))
    @table(edge(c + 1) - edge(c))
    def U0_nz(i: Nat) -> Nat:
        return sum(0 if U0_dig(i, j) == 0 else 2 ** j for j in range(U0_n(i) + 2))
    def U0_a(i: Nat) -> Nat:
        return lowest(64, U0_nz(i)) % 64
    @table(edge(c + 1) - edge(c))
    def U0_len(i: Nat) -> Nat:
        return highest(64, U0_nz(i)) - U0_a(i)
    @table(edge(c + 1) - edge(c))
    def U0_lo(i: Nat) -> Nat:
        return U0_cut(i) + U0_a(i)
    @table(edge(c + 1) - edge(c), 34)
    def U0(i: Nat, j: Nat) -> Real:
        return U0_dig(i, U0_a(i) + j) if j < U0_len(i) else real(0)
    @table(edge(c + 1) - edge(c))
    def U0_val(i: Nat) -> Real:
        return sum(U0(i, j) * pw(U0_lo(i) + j) for j in range(U0_len(i)))
    @table(edge(c + 1) - edge(c))
    def U0_rad(i: Nat) -> Real:
        return perr(OM_val(edge(c) + i + 1), OM_rad(edge(c) + i + 1), sum(abs(OM(edge(c) + i + 1, a)) for a in range(OM_len(edge(c) + i + 1))), (sn(edge(c) + i) * yy(edge(c) + i)), real(0), size1((sn(edge(c) + i) * yy(edge(c) + i))), OM_lo(edge(c) + i + 1) + LZ, OM_len(edge(c) + i + 1) + 1, U0_cut(i), U0_n(i)) + abs(sum(real(0) if U0_a(i) <= j and j < U0_a(i) + U0_len(i) else U0_dig(i, j) * pw(U0_cut(i) + j) for j in range(U0_n(i) + 2)))
    @table(edge(c + 1) - edge(c))
    def U1_cut(i: Nat) -> Nat:
        return 25343 - (T_lo(i, 0) + T_len(i, 0))
    @table(edge(c + 1) - edge(c))
    def U1_n(i: Nat) -> Nat:
        return min(((U0_lo(i) + U0_len(i) + Z5_lo(i) + Z5_len(i) - LZ - 1)) - U1_cut(i), 32)
    @table(edge(c + 1) - edge(c), 34)
    def U1_raw(i: Nat, j: Nat) -> Real:
        return sum(U0(i, (U1_cut(i) + j + LZ + 1 - (U0_lo(i) + Z5_lo(i))) - Z5_len(i) + a) * Z5(i, min(Z5_len(i), (U1_cut(i) + j + LZ + 1 - (U0_lo(i) + Z5_lo(i)))) - 1 - a)  for a in range(min(U0_len(i), (U1_cut(i) + j + LZ + 1 - (U0_lo(i) + Z5_lo(i)))) - ((U1_cut(i) + j + LZ + 1 - (U0_lo(i) + Z5_lo(i))) - Z5_len(i)))) if j < U1_n(i) else real(0)
    @table(edge(c + 1) - edge(c), 34)
    def U1_car(i: Nat, j: Nat) -> Real:
        return carry(U1_raw(i, j), real(0) if j == 0 else U1_raw(i, j - 1)) if j <= U1_n(i) else real(0)
    def U1_dig(i: Nat, j: Nat) -> Real:
        return U1_raw(i, j) - U1_car(i, j) * LB + (real(0) if j == 0 else U1_car(i, j - 1))
    @table(edge(c + 1) - edge(c))
    def U1_nz(i: Nat) -> Nat:
        return sum(0 if U1_dig(i, j) == 0 else 2 ** j for j in range(U1_n(i) + 2))
    def U1_a(i: Nat) -> Nat:
        return lowest(64, U1_nz(i)) % 64
    @table(edge(c + 1) - edge(c))
    def U1_len(i: Nat) -> Nat:
        return highest(64, U1_nz(i)) - U1_a(i)
    @table(edge(c + 1) - edge(c))
    def U1_lo(i: Nat) -> Nat:
        return U1_cut(i) + U1_a(i)
    @table(edge(c + 1) - edge(c), 34)
    def U1(i: Nat, j: Nat) -> Real:
        return U1_dig(i, U1_a(i) + j) if j < U1_len(i) else real(0)
    @table(edge(c + 1) - edge(c))
    def U1_val(i: Nat) -> Real:
        return sum(U1(i, j) * pw(U1_lo(i) + j) for j in range(U1_len(i)))
    @table(edge(c + 1) - edge(c))
    def U1_rad(i: Nat) -> Real:
        return perr(U0_val(i), U0_rad(i), sum(abs(U0(i, a)) for a in range(U0_len(i))), Z5_val(i), Z5_rad(i), sum(abs(Z5(i, a)) for a in range(Z5_len(i))), U0_lo(i) + Z5_lo(i), U0_len(i) + Z5_len(i), U1_cut(i), U1_n(i)) + abs(sum(real(0) if U1_a(i) <= j and j < U1_a(i) + U1_len(i) else U1_dig(i, j) * pw(U1_cut(i) + j) for j in range(U1_n(i) + 2)))
    @table(1)
    def A1_cut(i: Nat) -> Nat:
        return 12657
    @table(1)
    def A1_n(i: Nat) -> Nat:
        return min((12688) - A1_cut(i), 31)
    @table(1, 33)
    def A1_raw(i: Nat, j: Nat) -> Real:
        return sum(U1(k, (A1_cut(i) + j + LZ + 1 - (U1_lo(k) + T_lo(k, 0))) - T_len(k, 0) + a) * T(k, 0, min(T_len(k, 0), (A1_cut(i) + j + LZ + 1 - (U1_lo(k) + T_lo(k, 0)))) - 1 - a) for k in range(edge(c + 1) - edge(c)) for a in range(min(U1_len(k), (A1_cut(i) + j + LZ + 1 - (U1_lo(k) + T_lo(k, 0)))) - ((A1_cut(i) + j + LZ + 1 - (U1_lo(k) + T_lo(k, 0))) - T_len(k, 0)))) if j < A1_n(i) else real(0)
    @table(1, 33)
    def A1_car(i: Nat, j: Nat) -> Real:
        return carry(A1_raw(i, j), real(0) if j == 0 else A1_raw(i, j - 1)) if j <= A1_n(i) else real(0)
    def A1_dig(i: Nat, j: Nat) -> Real:
        return A1_raw(i, j) - A1_car(i, j) * LB + (real(0) if j == 0 else A1_car(i, j - 1))
    @table(1)
    def A1_nz(i: Nat) -> Nat:
        return sum(0 if A1_dig(i, j) == 0 else 2 ** j for j in range(A1_n(i) + 2))
    def A1_a(i: Nat) -> Nat:
        return lowest(64, A1_nz(i)) % 64
    @table(1)
    def A1_len(i: Nat) -> Nat:
        return highest(64, A1_nz(i)) - A1_a(i)
    @table(1)
    def A1_lo(i: Nat) -> Nat:
        return A1_cut(i) + A1_a(i)
    @table(1, 33)
    def A1(i: Nat, j: Nat) -> Real:
        return A1_dig(i, A1_a(i) + j) if j < A1_len(i) else real(0)
    @table(1)
    def A1_val(i: Nat) -> Real:
        return sum(A1(i, j) * pw(A1_lo(i) + j) for j in range(A1_len(i)))
    @table(1)
    def A1_rad(i: Nat) -> Real:
        return sum(perr(U1_val(k), U1_rad(k), sum(abs(U1(k, a)) for a in range(U1_len(k))), T_val(k, 0), T_rad(k, 0), sum(abs(T(k, 0, a)) for a in range(T_len(k, 0))), U1_lo(k) + T_lo(k, 0), U1_len(k) + T_len(k, 0), A1_cut(i), A1_n(i)) for k in range(edge(c + 1) - edge(c))) + abs(sum(real(0) if A1_a(i) <= j and j < A1_a(i) + A1_len(i) else A1_dig(i, j) * pw(A1_cut(i) + j) for j in range(A1_n(i) + 2)))
    @table(edge(c + 1) - edge(c))
    def U2_cut(i: Nat) -> Nat:
        return 25343 - (T_lo(i, 1) + T_len(i, 1))
    @table(edge(c + 1) - edge(c))
    def U2_n(i: Nat) -> Nat:
        return min(((U1_lo(i) + U1_len(i) + Z5_lo(i) + Z5_len(i) - LZ - 1)) - U2_cut(i), 32)
    @table(edge(c + 1) - edge(c), 34)
    def U2_raw(i: Nat, j: Nat) -> Real:
        return sum(U1(i, (U2_cut(i) + j + LZ + 1 - (U1_lo(i) + Z5_lo(i))) - Z5_len(i) + a) * Z5(i, min(Z5_len(i), (U2_cut(i) + j + LZ + 1 - (U1_lo(i) + Z5_lo(i)))) - 1 - a)  for a in range(min(U1_len(i), (U2_cut(i) + j + LZ + 1 - (U1_lo(i) + Z5_lo(i)))) - ((U2_cut(i) + j + LZ + 1 - (U1_lo(i) + Z5_lo(i))) - Z5_len(i)))) if j < U2_n(i) else real(0)
    @table(edge(c + 1) - edge(c), 34)
    def U2_car(i: Nat, j: Nat) -> Real:
        return carry(U2_raw(i, j), real(0) if j == 0 else U2_raw(i, j - 1)) if j <= U2_n(i) else real(0)
    def U2_dig(i: Nat, j: Nat) -> Real:
        return U2_raw(i, j) - U2_car(i, j) * LB + (real(0) if j == 0 else U2_car(i, j - 1))
    @table(edge(c + 1) - edge(c))
    def U2_nz(i: Nat) -> Nat:
        return sum(0 if U2_dig(i, j) == 0 else 2 ** j for j in range(U2_n(i) + 2))
    def U2_a(i: Nat) -> Nat:
        return lowest(64, U2_nz(i)) % 64
    @table(edge(c + 1) - edge(c))
    def U2_len(i: Nat) -> Nat:
        return highest(64, U2_nz(i)) - U2_a(i)
    @table(edge(c + 1) - edge(c))
    def U2_lo(i: Nat) -> Nat:
        return U2_cut(i) + U2_a(i)
    @table(edge(c + 1) - edge(c), 34)
    def U2(i: Nat, j: Nat) -> Real:
        return U2_dig(i, U2_a(i) + j) if j < U2_len(i) else real(0)
    @table(edge(c + 1) - edge(c))
    def U2_val(i: Nat) -> Real:
        return sum(U2(i, j) * pw(U2_lo(i) + j) for j in range(U2_len(i)))
    @table(edge(c + 1) - edge(c))
    def U2_rad(i: Nat) -> Real:
        return perr(U1_val(i), U1_rad(i), sum(abs(U1(i, a)) for a in range(U1_len(i))), Z5_val(i), Z5_rad(i), sum(abs(Z5(i, a)) for a in range(Z5_len(i))), U1_lo(i) + Z5_lo(i), U1_len(i) + Z5_len(i), U2_cut(i), U2_n(i)) + abs(sum(real(0) if U2_a(i) <= j and j < U2_a(i) + U2_len(i) else U2_dig(i, j) * pw(U2_cut(i) + j) for j in range(U2_n(i) + 2)))
    @table(1)
    def A2_cut(i: Nat) -> Nat:
        return 12657
    @table(1)
    def A2_n(i: Nat) -> Nat:
        return min((12688) - A2_cut(i), 31)
    @table(1, 33)
    def A2_raw(i: Nat, j: Nat) -> Real:
        return sum(A1(0, (A2_cut(i) + j + LZ + 1 - (A1_lo(0) + LZ)) - 1 + a) * (real(1))  for a in range(min(A1_len(0), (A2_cut(i) + j + LZ + 1 - (A1_lo(0) + LZ))) - ((A2_cut(i) + j + LZ + 1 - (A1_lo(0) + LZ)) - 1))) + sum(U2(k, (A2_cut(i) + j + LZ + 1 - (U2_lo(k) + T_lo(k, 1))) - T_len(k, 1) + a) * T(k, 1, min(T_len(k, 1), (A2_cut(i) + j + LZ + 1 - (U2_lo(k) + T_lo(k, 1)))) - 1 - a) for k in range(edge(c + 1) - edge(c)) for a in range(min(U2_len(k), (A2_cut(i) + j + LZ + 1 - (U2_lo(k) + T_lo(k, 1)))) - ((A2_cut(i) + j + LZ + 1 - (U2_lo(k) + T_lo(k, 1))) - T_len(k, 1)))) if j < A2_n(i) else real(0)
    @table(1, 33)
    def A2_car(i: Nat, j: Nat) -> Real:
        return carry(A2_raw(i, j), real(0) if j == 0 else A2_raw(i, j - 1)) if j <= A2_n(i) else real(0)
    def A2_dig(i: Nat, j: Nat) -> Real:
        return A2_raw(i, j) - A2_car(i, j) * LB + (real(0) if j == 0 else A2_car(i, j - 1))
    @table(1)
    def A2_nz(i: Nat) -> Nat:
        return sum(0 if A2_dig(i, j) == 0 else 2 ** j for j in range(A2_n(i) + 2))
    def A2_a(i: Nat) -> Nat:
        return lowest(64, A2_nz(i)) % 64
    @table(1)
    def A2_len(i: Nat) -> Nat:
        return highest(64, A2_nz(i)) - A2_a(i)
    @table(1)
    def A2_lo(i: Nat) -> Nat:
        return A2_cut(i) + A2_a(i)
    @table(1, 33)
    def A2(i: Nat, j: Nat) -> Real:
        return A2_dig(i, A2_a(i) + j) if j < A2_len(i) else real(0)
    @table(1)
    def A2_val(i: Nat) -> Real:
        return sum(A2(i, j) * pw(A2_lo(i) + j) for j in range(A2_len(i)))
    @table(1)
    def A2_rad(i: Nat) -> Real:
        return perr(A1_val(0), A1_rad(0), sum(abs(A1(0, a)) for a in range(A1_len(0))), (real(1)), real(0), size1((real(1))), A1_lo(0) + LZ, A1_len(0) + 1, A2_cut(i), A2_n(i)) + sum(perr(U2_val(k), U2_rad(k), sum(abs(U2(k, a)) for a in range(U2_len(k))), T_val(k, 1), T_rad(k, 1), sum(abs(T(k, 1, a)) for a in range(T_len(k, 1))), U2_lo(k) + T_lo(k, 1), U2_len(k) + T_len(k, 1), A2_cut(i), A2_n(i)) for k in range(edge(c + 1) - edge(c))) + abs(sum(real(0) if A2_a(i) <= j and j < A2_a(i) + A2_len(i) else A2_dig(i, j) * pw(A2_cut(i) + j) for j in range(A2_n(i) + 2)))
    @table(edge(c + 1) - edge(c))
    def U3_cut(i: Nat) -> Nat:
        return 25343 - (T_lo(i, 2) + T_len(i, 2))
    @table(edge(c + 1) - edge(c))
    def U3_n(i: Nat) -> Nat:
        return min(((U2_lo(i) + U2_len(i) + Z5_lo(i) + Z5_len(i) - LZ - 1)) - U3_cut(i), 32)
    @table(edge(c + 1) - edge(c), 34)
    def U3_raw(i: Nat, j: Nat) -> Real:
        return sum(U2(i, (U3_cut(i) + j + LZ + 1 - (U2_lo(i) + Z5_lo(i))) - Z5_len(i) + a) * Z5(i, min(Z5_len(i), (U3_cut(i) + j + LZ + 1 - (U2_lo(i) + Z5_lo(i)))) - 1 - a)  for a in range(min(U2_len(i), (U3_cut(i) + j + LZ + 1 - (U2_lo(i) + Z5_lo(i)))) - ((U3_cut(i) + j + LZ + 1 - (U2_lo(i) + Z5_lo(i))) - Z5_len(i)))) if j < U3_n(i) else real(0)
    @table(edge(c + 1) - edge(c), 34)
    def U3_car(i: Nat, j: Nat) -> Real:
        return carry(U3_raw(i, j), real(0) if j == 0 else U3_raw(i, j - 1)) if j <= U3_n(i) else real(0)
    … (20 more lines like those above)
    def U3_rad(i: Nat) -> Real:
        return perr(U2_val(i), U2_rad(i), sum(abs(U2(i, a)) for a in range(U2_len(i))), Z5_val(i), Z5_rad(i), sum(abs(Z5(i, a)) for a in range(Z5_len(i))), U2_lo(i) + Z5_lo(i), U2_len(i) + Z5_len(i), U3_cut(i), U3_n(i)) + abs(sum(real(0) if U3_a(i) <= j and j < U3_a(i) + U3_len(i) else U3_dig(i, j) * pw(U3_cut(i) + j) for j in range(U3_n(i) + 2)))
    @table(1)
    def A3_cut(i: Nat) -> Nat:
        return 12657
    @table(1)
    def A3_n(i: Nat) -> Nat:
        return min((12688) - A3_cut(i), 31)
    @table(1, 33)
    def A3_raw(i: Nat, j: Nat) -> Real:
        return sum(A2(0, (A3_cut(i) + j + LZ + 1 - (A2_lo(0) + LZ)) - 1 + a) * (real(1))  for a in range(min(A2_len(0), (A3_cut(i) + j + LZ + 1 - (A2_lo(0) + LZ))) - ((A3_cut(i) + j + LZ + 1 - (A2_lo(0) + LZ)) - 1))) + sum(U3(k, (A3_cut(i) + j + LZ + 1 - (U3_lo(k) + T_lo(k, 2))) - T_len(k, 2) + a) * T(k, 2, min(T_len(k, 2), (A3_cut(i) + j + LZ + 1 - (U3_lo(k) + T_lo(k, 2)))) - 1 - a) for k in range(edge(c + 1) - edge(c)) for a in range(min(U3_len(k), (A3_cut(i) + j + LZ + 1 - (U3_lo(k) + T_lo(k, 2)))) - ((A3_cut(i) + j + LZ + 1 - (U3_lo(k) + T_lo(k, 2))) - T_len(k, 2)))) if j < A3_n(i) else real(0)
    @table(1, 33)
    def A3_car(i: Nat, j: Nat) -> Real:
        return carry(A3_raw(i, j), real(0) if j == 0 else A3_raw(i, j - 1)) if j <= A3_n(i) else real(0)
    def A3_dig(i: Nat, j: Nat) -> Real:
        return A3_raw(i, j) - A3_car(i, j) * LB + (real(0) if j == 0 else A3_car(i, j - 1))
    @table(1)
    def A3_nz(i: Nat) -> Nat:
        return sum(0 if A3_dig(i, j) == 0 else 2 ** j for j in range(A3_n(i) + 2))
    def A3_a(i: Nat) -> Nat:
        return lowest(64, A3_nz(i)) % 64
    @table(1)
    def A3_len(i: Nat) -> Nat:
        return highest(64, A3_nz(i)) - A3_a(i)
    @table(1)
    def A3_lo(i: Nat) -> Nat:
        return A3_cut(i) + A3_a(i)
    @table(1, 33)
    def A3(i: Nat, j: Nat) -> Real:
        return A3_dig(i, A3_a(i) + j) if j < A3_len(i) else real(0)
    @table(1)
    def A3_val(i: Nat) -> Real:
        return sum(A3(i, j) * pw(A3_lo(i) + j) for j in range(A3_len(i)))
    @table(1)
    def A3_rad(i: Nat) -> Real:
        return perr(A2_val(0), A2_rad(0), sum(abs(A2(0, a)) for a in range(A2_len(0))), (real(1)), real(0), size1((real(1))), A2_lo(0) + LZ, A2_len(0) + 1, A3_cut(i), A3_n(i)) + sum(perr(U3_val(k), U3_rad(k), sum(abs(U3(k, a)) for a in range(U3_len(k))), T_val(k, 2), T_rad(k, 2), sum(abs(T(k, 2, a)) for a in range(T_len(k, 2))), U3_lo(k) + T_lo(k, 2), U3_len(k) + T_len(k, 2), A3_cut(i), A3_n(i)) for k in range(edge(c + 1) - edge(c))) + abs(sum(real(0) if A3_a(i) <= j and j < A3_a(i) + A3_len(i) else A3_dig(i, j) * pw(A3_cut(i) + j) for j in range(A3_n(i) + 2)))
    @table(edge(c + 1) - edge(c))
    def U4_cut(i: Nat) -> Nat:
        return 25343 - (T_lo(i, 3) + T_len(i, 3))
    … (38 more lines like those above)
    def A4_raw(i: Nat, j: Nat) -> Real:
        return sum(A3(0, (A4_cut(i) + j + LZ + 1 - (A3_lo(0) + LZ)) - 1 + a) * (real(1))  for a in range(min(A3_len(0), (A4_cut(i) + j + LZ + 1 - (A3_lo(0) + LZ))) - ((A4_cut(i) + j + LZ + 1 - (A3_lo(0) + LZ)) - 1))) + sum(U4(k, (A4_cut(i) + j + LZ + 1 - (U4_lo(k) + T_lo(k, 3))) - T_len(k, 3) + a) * T(k, 3, min(T_len(k, 3), (A4_cut(i) + j + LZ + 1 - (U4_lo(k) + T_lo(k, 3)))) - 1 - a) for k in range(edge(c + 1) - edge(c)) for a in range(min(U4_len(k), (A4_cut(i) + j + LZ + 1 - (U4_lo(k) + T_lo(k, 3)))) - ((A4_cut(i) + j + LZ + 1 - (U4_lo(k) + T_lo(k, 3))) - T_len(k, 3)))) if j < A4_n(i) else real(0)
    @table(1, 33)
    def A4_car(i: Nat, j: Nat) -> Real:
        return carry(A4_raw(i, j), real(0) if j == 0 else A4_raw(i, j - 1)) if j <= A4_n(i) else real(0)
    … (20 more lines like those above)
    def A4_rad(i: Nat) -> Real:
        return perr(A3_val(0), A3_rad(0), sum(abs(A3(0, a)) for a in range(A3_len(0))), (real(1)), real(0), size1((real(1))), A3_lo(0) + LZ, A3_len(0) + 1, A4_cut(i), A4_n(i)) + sum(perr(U4_val(k), U4_rad(k), sum(abs(U4(k, a)) for a in range(U4_len(k))), T_val(k, 3), T_rad(k, 3), sum(abs(T(k, 3, a)) for a in range(T_len(k, 3))), U4_lo(k) + T_lo(k, 3), U4_len(k) + T_len(k, 3), A4_cut(i), A4_n(i)) for k in range(edge(c + 1) - edge(c))) + abs(sum(real(0) if A4_a(i) <= j and j < A4_a(i) + A4_len(i) else A4_dig(i, j) * pw(A4_cut(i) + j) for j in range(A4_n(i) + 2)))
    @table(1)
    def AS_cut(i: Nat) -> Nat:
        return 12657
    @table(1)
    def AS_n(i: Nat) -> Nat:
        return min((12688) - AS_cut(i), 31)
    @table(1, 33)
    def AS_raw(i: Nat, j: Nat) -> Real:
        return sum(A4(0, (AS_cut(i) + j + LZ + 1 - (A4_lo(0) + LZ)) - 1 + a) * (real(1))  for a in range(min(A4_len(0), (AS_cut(i) + j + LZ + 1 - (A4_lo(0) + LZ))) - ((AS_cut(i) + j + LZ + 1 - (A4_lo(0) + LZ)) - 1))) + sum(U0(k, (AS_cut(i) + j + LZ + 1 - (U0_lo(k) + LZ)) - 0 + a) * real(0) for k in range(edge(c + 1) - edge(c)) for a in range(min(U0_len(k), (AS_cut(i) + j + LZ + 1 - (U0_lo(k) + LZ))) - ((AS_cut(i) + j + LZ + 1 - (U0_lo(k) + LZ)) - 0))) if j < AS_n(i) else real(0)
    @table(1, 33)
    def AS_car(i: Nat, j: Nat) -> Real:
        return carry(AS_raw(i, j), real(0) if j == 0 else AS_raw(i, j - 1)) if j <= AS_n(i) else real(0)
    def AS_dig(i: Nat, j: Nat) -> Real:
        return AS_raw(i, j) - AS_car(i, j) * LB + (real(0) if j == 0 else AS_car(i, j - 1))
    @table(1)
    def AS_nz(i: Nat) -> Nat:
        return sum(0 if AS_dig(i, j) == 0 else 2 ** j for j in range(AS_n(i) + 2))
    def AS_a(i: Nat) -> Nat:
        return lowest(64, AS_nz(i)) % 64
    @table(1)
    def AS_len(i: Nat) -> Nat:
        return highest(64, AS_nz(i)) - AS_a(i)
    @table(1)
    def AS_lo(i: Nat) -> Nat:
        return AS_cut(i) + AS_a(i)
    @table(1, 33)
    def AS(i: Nat, j: Nat) -> Real:
        return AS_dig(i, AS_a(i) + j) if j < AS_len(i) else real(0)
    @table(1)
    def AS_val(i: Nat) -> Real:
        return sum(AS(i, j) * pw(AS_lo(i) + j) for j in range(AS_len(i)))
    @table(1)
    def AS_rad(i: Nat) -> Real:
        return perr(A4_val(0), A4_rad(0), sum(abs(A4(0, a)) for a in range(A4_len(0))), (real(1)), real(0), size1((real(1))), A4_lo(0) + LZ, A4_len(0) + 1, AS_cut(i), AS_n(i)) + sum(perr(U0_val(k), U0_rad(k), sum(abs(U0(k, a)) for a in range(U0_len(k))), real(0), gtail(edge(c) + k), sum(abs(real(0)) for a in range(0)), U0_lo(k) + LZ, U0_len(k) + 0, AS_cut(i), AS_n(i)) for k in range(edge(c + 1) - edge(c))) + abs(sum(real(0) if AS_a(i) <= j and j < AS_a(i) + AS_len(i) else AS_dig(i, j) * pw(AS_cut(i) + j) for j in range(AS_n(i) + 2)))
    @table(1)
    def AD_cut(i: Nat) -> Nat:
        return 12657
    @table(1)
    def AD_n(i: Nat) -> Nat:
        return min((12688) - AD_cut(i), 31)
    @table(1, 33)
    def AD_raw(i: Nat, j: Nat) -> Real:
        return sum(CO(0, (AD_cut(i) + j + LZ + 1 - (CO_lo(0) + hlo(265 + c))) - hlen(265 + c) + a) * hint(265 + c, min(hlen(265 + c), (AD_cut(i) + j + LZ + 1 - (CO_lo(0) + hlo(265 + c)))) - 1 - a)  for a in range(min(CO_len(0), (AD_cut(i) + j + LZ + 1 - (CO_lo(0) + hlo(265 + c)))) - ((AD_cut(i) + j + LZ + 1 - (CO_lo(0) + hlo(265 + c))) - hlen(265 + c)))) + sum(AS(0, (AD_cut(i) + j + LZ + 1 - (AS_lo(0) + LZ)) - 1 + a) * (-real(1))  for a in range(min(AS_len(0), (AD_cut(i) + j + LZ + 1 - (AS_lo(0) + LZ))) - ((AD_cut(i) + j + LZ + 1 - (AS_lo(0) + LZ)) - 1))) if j < AD_n(i) else real(0)
    @table(1, 33)
    def AD_car(i: Nat, j: Nat) -> Real:
        return carry(AD_raw(i, j), real(0) if j == 0 else AD_raw(i, j - 1)) if j <= AD_n(i) else real(0)
    def AD_dig(i: Nat, j: Nat) -> Real:
        return AD_raw(i, j) - AD_car(i, j) * LB + (real(0) if j == 0 else AD_car(i, j - 1))
    @table(1)
    def AD_nz(i: Nat) -> Nat:
        return sum(0 if AD_dig(i, j) == 0 else 2 ** j for j in range(AD_n(i) + 2))
    def AD_a(i: Nat) -> Nat:
        return lowest(64, AD_nz(i)) % 64
    @table(1)
    def AD_len(i: Nat) -> Nat:
        return highest(64, AD_nz(i)) - AD_a(i)
    @table(1)
    def AD_lo(i: Nat) -> Nat:
        return AD_cut(i) + AD_a(i)
    @table(1, 33)
    def AD(i: Nat, j: Nat) -> Real:
        return AD_dig(i, AD_a(i) + j) if j < AD_len(i) else real(0)
    @table(1)
    def AD_val(i: Nat) -> Real:
        return sum(AD(i, j) * pw(AD_lo(i) + j) for j in range(AD_len(i)))
    @table(1)
    def AD_rad(i: Nat) -> Real:
        return perr(CO_val(0), CO_rad(0), sum(abs(CO(0, a)) for a in range(CO_len(0))), hval(265 + c), real(0), sum(abs(hint(265 + c, a)) for a in range(hlen(265 + c))), CO_lo(0) + hlo(265 + c), CO_len(0) + hlen(265 + c), AD_cut(i), AD_n(i)) + perr(AS_val(0), AS_rad(0), sum(abs(AS(0, a)) for a in range(AS_len(0))), (-real(1)), real(0), size1((-real(1))), AS_lo(0) + LZ, AS_len(0) + 1, AD_cut(i), AD_n(i)) + abs(sum(real(0) if AD_a(i) <= j and j < AD_a(i) + AD_len(i) else AD_dig(i, j) * pw(AD_cut(i) + j) for j in range(AD_n(i) + 2)))
    return EPS3 * (abs(CO_val(0)) - CO_rad(0)) - (abs(AD_val(0)) + AD_rad(0)) - 0
assert all(0 < chunk(c) for c in range(NC))
# 6. The total, the error of the interpolation, and the answer.
def answer(j: Nat) -> Real:
    return real(686066975015118803251416…(2456 characters)) if j == 0 else real(166020120411905666998723…(2456 characters)) if j == 1 else real(108729337381704991738810…(2457 characters)) if j == 2 else real(227786081263696489545575…(2457 characters)) if j == 3 else real(852370531913025914237981…(2456 characters)) if j == 4 else real(171804352905201695008168…(2457 characters)) if j == 5 else real(233900306329907578913435…(2457 characters)) if j == 6 else real(261696370638108695656071…(2456 characters)) if j == 7 else real(772046891089427228760832…(2456 characters)) if j == 8 else real(598776072950706834229666…(2456 characters)) if j == 9 else real(220382083581331547399978…(2457 characters)) if j == 10 else real(216348818047711380434331…(2457 characters)) if j == 11 else real(3920928082464646050858… (the rest is unrolled code or a table)
AL = LZ - FL
AV = sum(answer(j) * pw(AL + j) for j in range(FL))
def node(m: Nat) -> Real:
    return (2 * real(m) + 1) / (4 * real(HH))
LEB = NN * (prod(1 + node(NN) ** 2 / (real(j) + 1) ** 2 for j in range(NN)) * (prod(TT ** 2 + node(j) ** 2 for j in range(NN)) / TT ** 2 * (4 * real(HH) ** 2) ** (NN - 1) / (factorial(2 * NN - 1) / real(2) ** (2 * NN - 1) / (2 * real(NN)))))
REM = prod((TT ** 2 + node(j) ** 2) / (real(j) + 1) ** 2 for j in range(NN)) * (2 + real(NN) ** 3 * 2)
def total(z: Nat) -> Real:
    @table(N0)
    def SM_cut(i: Nat) -> Nat:
        return 12657
    @table(N0)
    def SM_n(i: Nat) -> Nat:
        return min((12688) - SM_cut(i), 31)
    @table(N0, 33)
    def SM_raw(i: Nat, j: Nat) -> Real:
        return sum(hint(2 * HH + 2 * i, (SM_cut(i) + j + LZ + 1 - (hlo(2 * HH + 2 * i) + hlo(2 * HH + 2 * i + 1))) - hlen(2 * HH + 2 * i + 1) + a) * hint(2 * HH + 2 * i + 1, min(hlen(2 * HH + 2 * i + 1), (SM_cut(i) + j + LZ + 1 - (hlo(2 * HH + 2 * i) + hlo(2 * HH + 2 * i + 1)))) - 1 - a)  for a in range(min(hlen(2 * HH + 2 * i), (SM_cut(i) + j + LZ + 1 - (hlo(2 * HH + 2 * i) + hlo(2 * HH + 2 * i + 1)))) - ((SM_cut(i) + j + LZ + 1 - (hlo(2 * HH + 2 * i) + hlo(2 * HH + 2 * i + 1))) - hlen(2 * HH + 2 * i + 1)))) if j < SM_n(i) else real(0)
    @table(N0, 33)
    def SM_car(i: Nat, j: Nat) -> Real:
        return carry(SM_raw(i, j), real(0) if j == 0 else SM_raw(i, j - 1)) if j <= SM_n(i) else real(0)
    def SM_dig(i: Nat, j: Nat) -> Real:
        return SM_raw(i, j) - SM_car(i, j) * LB + (real(0) if j == 0 else SM_car(i, j - 1))
    @table(N0)
    def SM_nz(i: Nat) -> Nat:
        return sum(0 if SM_dig(i, j) == 0 else 2 ** j for j in range(SM_n(i) + 2))
    def SM_a(i: Nat) -> Nat:
        return lowest(64, SM_nz(i)) % 64
    @table(N0)
    def SM_len(i: Nat) -> Nat:
        return highest(64, SM_nz(i)) - SM_a(i)
    @table(N0)
    def SM_lo(i: Nat) -> Nat:
        return SM_cut(i) + SM_a(i)
    @table(N0, 33)
    def SM(i: Nat, j: Nat) -> Real:
        return SM_dig(i, SM_a(i) + j) if j < SM_len(i) else real(0)
    @table(N0)
    def SM_val(i: Nat) -> Real:
        return sum(SM(i, j) * pw(SM_lo(i) + j) for j in range(SM_len(i)))
    @table(N0)
    def SM_rad(i: Nat) -> Real:
        return perr(hval(2 * HH + 2 * i), EPS1, sum(abs(hint(2 * HH + 2 * i, a)) for a in range(hlen(2 * HH + 2 * i))), hval(2 * HH + 2 * i + 1), EPS1, sum(abs(hint(2 * HH + 2 * i + 1, a)) for a in range(hlen(2 * HH + 2 * i + 1))), hlo(2 * HH + 2 * i) + hlo(2 * HH + 2 * i + 1), hlen(2 * HH + 2 * i) + hlen(2 * HH + 2 * i + 1), SM_cut(i), SM_n(i)) + abs(sum(real(0) if SM_a(i) <= j and j < SM_a(i) + SM_len(i) else SM_dig(i, j) * pw(SM_cut(i) + j) for j in range(SM_n(i) + 2)))
    @table(N0)
    def SU_cut(i: Nat) -> Nat:
        return 12657
    @table(N0)
    def SU_n(i: Nat) -> Nat:
        return min((12688) - SU_cut(i), 31)
    @table(N0, 33)
    def SU_raw(i: Nat, j: Nat) -> Real:
        return sum(OM(i + 1, (SU_cut(i) + j + LZ + 1 - (OM_lo(i + 1) + LZ)) - 1 + a) * (sn(i))  for a in range(min(OM_len(i + 1), (SU_cut(i) + j + LZ + 1 - (OM_lo(i + 1) + LZ))) - ((SU_cut(i) + j + LZ + 1 - (OM_lo(i + 1) + LZ)) - 1))) if j < SU_n(i) else real(0)
    @table(N0, 33)
    def SU_car(i: Nat, j: Nat) -> Real:
        return carry(SU_raw(i, j), real(0) if j == 0 else SU_raw(i, j - 1)) if j <= SU_n(i) else real(0)
    def SU_dig(i: Nat, j: Nat) -> Real:
        return SU_raw(i, j) - SU_car(i, j) * LB + (real(0) if j == 0 else SU_car(i, j - 1))
    @table(N0)
    def SU_nz(i: Nat) -> Nat:
        return sum(0 if SU_dig(i, j) == 0 else 2 ** j for j in range(SU_n(i) + 2))
    def SU_a(i: Nat) -> Nat:
        return lowest(64, SU_nz(i)) % 64
    @table(N0)
    def SU_len(i: Nat) -> Nat:
        return highest(64, SU_nz(i)) - SU_a(i)
    @table(N0)
    def SU_lo(i: Nat) -> Nat:
        return SU_cut(i) + SU_a(i)
    @table(N0, 33)
    def SU(i: Nat, j: Nat) -> Real:
        return SU_dig(i, SU_a(i) + j) if j < SU_len(i) else real(0)
    @table(N0)
    def SU_val(i: Nat) -> Real:
        return sum(SU(i, j) * pw(SU_lo(i) + j) for j in range(SU_len(i)))
    @table(N0)
    def SU_rad(i: Nat) -> Real:
        return perr(OM_val(i + 1), OM_rad(i + 1), sum(abs(OM(i + 1, a)) for a in range(OM_len(i + 1))), (sn(i)), real(0), size1((sn(i))), OM_lo(i + 1) + LZ, OM_len(i + 1) + 1, SU_cut(i), SU_n(i)) + abs(sum(real(0) if SU_a(i) <= j and j < SU_a(i) + SU_len(i) else SU_dig(i, j) * pw(SU_cut(i) + j) for j in range(SU_n(i) + 2)))
    @table(1)
    def SS_cut(i: Nat) -> Nat:
        return 12657
    @table(1)
    def SS_n(i: Nat) -> Nat:
        return min((12688) - SS_cut(i), 31)
    @table(1, 33)
    def SS_raw(i: Nat, j: Nat) -> Real:
        return sum(SU(k, (SS_cut(i) + j + LZ + 1 - (SU_lo(k) + SM_lo(k))) - SM_len(k) + a) * SM(k, min(SM_len(k), (SS_cut(i) + j + LZ + 1 - (SU_lo(k) + SM_lo(k)))) - 1 - a) for k in range(N0) for a in range(min(SU_len(k), (SS_cut(i) + j + LZ + 1 - (SU_lo(k) + SM_lo(k)))) - ((SS_cut(i) + j + LZ + 1 - (SU_lo(k) + SM_lo(k))) - SM_len(k)))) + sum(hint(265 + k, (SS_cut(i) + j + LZ + 1 - (hlo(265 + k) + LZ)) - 1 + a) * (real(1)) for k in range(NC) for a in range(min(hlen(265 + k), (SS_cut(i) + j + LZ + 1 - (hlo(265 + k) + LZ))) - ((SS_cut(i) + j + LZ + 1 - (hlo(265 + k) + LZ)) - 1))) if j < SS_n(i) else real(0)
    @table(1, 33)
    def SS_car(i: Nat, j: Nat) -> Real:
        return carry(SS_raw(i, j), real(0) if j == 0 else SS_raw(i, j - 1)) if j <= SS_n(i) else real(0)
    def SS_dig(i: Nat, j: Nat) -> Real:
        return SS_raw(i, j) - SS_car(i, j) * LB + (real(0) if j == 0 else SS_car(i, j - 1))
    @table(1)
    def SS_nz(i: Nat) -> Nat:
        return sum(0 if SS_dig(i, j) == 0 else 2 ** j for j in range(SS_n(i) + 2))
    def SS_a(i: Nat) -> Nat:
        return lowest(64, SS_nz(i)) % 64
    @table(1)
    def SS_len(i: Nat) -> Nat:
        return highest(64, SS_nz(i)) - SS_a(i)
    @table(1)
    def SS_lo(i: Nat) -> Nat:
        return SS_cut(i) + SS_a(i)
    @table(1, 33)
    def SS(i: Nat, j: Nat) -> Real:
        return SS_dig(i, SS_a(i) + j) if j < SS_len(i) else real(0)
    @table(1)
    def SS_val(i: Nat) -> Real:
        return sum(SS(i, j) * pw(SS_lo(i) + j) for j in range(SS_len(i)))
    @table(1)
    def SS_rad(i: Nat) -> Real:
        return sum(perr(SU_val(k), SU_rad(k), sum(abs(SU(k, a)) for a in range(SU_len(k))), SM_val(k), SM_rad(k), sum(abs(SM(k, a)) for a in range(SM_len(k))), SU_lo(k) + SM_lo(k), SU_len(k) + SM_len(k), SS_cut(i), SS_n(i)) for k in range(N0)) + sum(perr(hval(265 + k), EPS3, sum(abs(hint(265 + k, a)) for a in range(hlen(265 + k))), (real(1)), real(0), size1((real(1))), hlo(265 + k) + LZ, hlen(265 + k) + 1, SS_cut(i), SS_n(i)) for k in range(NC)) + abs(sum(real(0) if SS_a(i) <= j and j < SS_a(i) + SS_len(i) else SS_dig(i, j) * pw(SS_cut(i) + j) for j in range(SS_n(i) + 2)))
    @table(1)
    def FD_cut(i: Nat) -> Nat:
        return 12657
    @table(1)
    def FD_n(i: Nat) -> Nat:
        return min((12688) - FD_cut(i), 31)
    @table(1, 33)
    def FD_raw(i: Nat, j: Nat) -> Real:
        return sum(OM(0, (FD_cut(i) + j + LZ + 1 - (OM_lo(0) + AL)) - FL + a) * answer(min(FL, (FD_cut(i) + j + LZ + 1 - (OM_lo(0) + AL))) - 1 - a)  for a in range(min(OM_len(0), (FD_cut(i) + j + LZ + 1 - (OM_lo(0) + AL))) - ((FD_cut(i) + j + LZ + 1 - (OM_lo(0) + AL)) - FL))) + sum((-OM(k + 1, (FD_cut(i) + j + LZ + 1 - (OM_lo(k + 1) + LZ)) - 1 + a)) * (sn(k)) for k in range(NN) for a in range(min(OM_len(k + 1), (FD_cut(i) + j + LZ + 1 - (OM_lo(k + 1) + LZ))) - ((FD_cut(i) + j + LZ + 1 - (OM_lo(k + 1) + LZ)) - 1))) + sum(SS(0, (FD_cut(i) + j + LZ + 1 - (SS_lo(0) + LZ)) - 1 + a) * (real(1))  for a in range(min(SS_len(0), (FD_cut(i) + j + LZ + 1 - (SS_lo(0) + LZ))) - ((FD_cut(i) + j + LZ + 1 - (SS_lo(0) + LZ)) - 1))) if j < FD_n(i) else real(0)
    @table(1, 33)
    def FD_car(i: Nat, j: Nat) -> Real:
        return carry(FD_raw(i, j), real(0) if j == 0 else FD_raw(i, j - 1)) if j <= FD_n(i) else real(0)
    def FD_dig(i: Nat, j: Nat) -> Real:
        return FD_raw(i, j) - FD_car(i, j) * LB + (real(0) if j == 0 else FD_car(i, j - 1))
    @table(1)
    def FD_nz(i: Nat) -> Nat:
        return sum(0 if FD_dig(i, j) == 0 else 2 ** j for j in range(FD_n(i) + 2))
    def FD_a(i: Nat) -> Nat:
        return lowest(64, FD_nz(i)) % 64
    @table(1)
    def FD_len(i: Nat) -> Nat:
        return highest(64, FD_nz(i)) - FD_a(i)
    @table(1)
    def FD_lo(i: Nat) -> Nat:
        return FD_cut(i) + FD_a(i)
    @table(1, 33)
    def FD(i: Nat, j: Nat) -> Real:
        return FD_dig(i, FD_a(i) + j) if j < FD_len(i) else real(0)
    @table(1)
    def FD_val(i: Nat) -> Real:
        return sum(FD(i, j) * pw(FD_lo(i) + j) for j in range(FD_len(i)))
    @table(1)
    def FD_rad(i: Nat) -> Real:
        return perr(OM_val(0), OM_rad(0), sum(abs(OM(0, a)) for a in range(OM_len(0))), AV, real(0), sum(abs(answer(a)) for a in range(FL)), OM_lo(0) + AL, OM_len(0) + FL, FD_cut(i), FD_n(i)) + sum(perr((-OM_val(k + 1)), OM_rad(k + 1), sum(abs((-OM(k + 1, a))) for a in range(OM_len(k + 1))), (sn(k)), real(0), size1((sn(k))), OM_lo(k + 1) + LZ, OM_len(k + 1) + 1, FD_cut(i), FD_n(i)) for k in range(NN)) + perr(SS_val(0), SS_rad(0), sum(abs(SS(0, a)) for a in range(SS_len(0))), (real(1)), real(0), size1((real(1))), SS_lo(0) + LZ, SS_len(0) + 1, FD_cut(i), FD_n(i)) + abs(sum(real(0) if FD_a(i) <= j and j < FD_a(i) + FD_len(i) else FD_dig(i, j) * pw(FD_cut(i) + j) for j in range(FD_n(i) + 2)))
    return EPS4 * (abs(OM_val(0)) - OM_rad(0)) - (abs(FD_val(0)) + FD_rad(0)) - TT ** 2 * (EPS2 * LEB + (abs(OM_val(0)) + OM_rad(0)) * REM)
assert 0 < total(0)
```

The certificate's arrays, by value or by size: hlo: 694; hlen: 694; hoff: 695; hneg: 694; hword: 2995485; sleaves: 208; sleaf: 208; gleaf: 16736.

## Proof

Comments that start with `-->` or `/->` are Lean's own output: what is new in the first goal and its hypotheses before the next tactic, apart from very long entries. In them, … is a subterm that hasn't changed since that goal or hypothesis was last shown.

```lean
/-! ## The spin part of the nested Bethe vector -/
namespace LW
noncomputable section
open Finset Filter Topology Complex

variable {M : ℕ} (Λ : Fin M → ℝ)

def qq (α : Fin M) (s : ℂ) : ℂ := 1 / (Λ α - s - I)
def pp (α : Fin M) (s : ℂ) : ℂ := -(Λ α - s + I) / (Λ α - s - I)
def ff (α β : Fin M) : ℂ := (Λ α - Λ β + 2 * I) / (Λ α - Λ β)

def Phi : List (ℂ × Fin 2) → Finset (Fin M) → ℂ
  | [], S => if S = ∅ then 1 else 0
  | m :: l, S => if m.2 = 0 then (∏ α ∈ S, pp Λ α m.1) * Phi l S else
      ∑ α ∈ S, qq Λ α m.1 * (∏ β ∈ S.erase α, pp Λ β m.1) * (∏ β ∈ S.erase α, ff Λ α β) * Phi l (S.erase α)

lemma Phi0 (s : ℂ) (l S) : Phi Λ ((s, 0) :: l) S = (∏ α ∈ S, pp Λ α s) * Phi Λ l S := by simp [Phi]
lemma Phi1 (s : ℂ) (l S) : Phi Λ ((s, 1) :: l) S =
    ∑ α ∈ S, qq Λ α s * (∏ β ∈ S.erase α, pp Λ β s) * (∏ β ∈ S.erase α, ff Λ α β) * Phi Λ l (S.erase α) := by
  simp [Phi]

lemma fin2 (σ : Fin 2) : σ = 0 ∨ σ = 1 := by omega

lemma den_ne {s : ℂ} (hs : s.im ≠ -1) (x : ℝ) : (x : ℂ) - s - I ≠ 0 := by
  intro h; have := congrArg im h; simp at this; apply hs; /-> h : ↑x - s - I = 0;  this : -s.im - 1 = 0  ⊢ s.im = -1 -/ linarith

lemma sum_erase_comm {ι : Type} [DecidableEq ι] (S : Finset ι) (f : ι → ι → ℂ) :
    ∑ a ∈ S, ∑ b ∈ S.erase a, f a b = ∑ a ∈ S, ∑ b ∈ S.erase a, f b a :=
  sum_comm' (by intro a b; simp only [mem_erase]; /-> a b : ι  ⊢ a ∈ S ∧ b ≠ a ∧ b ∈ S ↔ (a ≠ b ∧ a ∈ S) ∧ b ∈ S -/ tauto)

lemma sum_erase_symm {ι : Type} [DecidableEq ι] (S : Finset ι) (f g : ι → ι → ℂ)
    (h : ∀ a ∈ S, ∀ b ∈ S.erase a, f a b + f b a = g a b + g b a) :
    ∑ a ∈ S, ∑ b ∈ S.erase a, f a b = ∑ a ∈ S, ∑ b ∈ S.erase a, g a b := by
  have h1 := sum_congr rfl fun a ha => sum_congr rfl (h a ha)
  --> h1 : ∑ a ∈ S, ∑ x ∈ S.erase a, (f a x + f x a) = ∑ a ∈ S, ∑ x ∈ S.erase a, (g a x + g x a)
  simp only [sum_add_distrib] at h1
  --> h1 : ∑ x ∈ S, ∑ x_1 ∈ S.erase x, f x x_1 + ∑ x ∈ S, ∑ x_1 ∈ S.erase x, f x_1 x = ∑ x ∈ S, ∑ x_1 ∈ S.erase x, g x x_1 + ∑ x ∈ S, ∑ x_1 ∈ S.erase x, g x_1 x
  linear_combination (h1 + sum_erase_comm S f - sum_erase_comm S g) / 2

variable {Λ}

lemma Phi_exch (hΛ : Function.Injective Λ) {s t : ℂ} (hs : s.im ≠ -1) (ht : t.im ≠ -1) (σ τ : Fin 2)
    (l u : List (ℂ × Fin 2)) (S : Finset (Fin M)) :
    (s - t - 2 * I) * (Phi Λ (u ++ (t, σ) :: (s, τ) :: l) S - Phi Λ (u ++ (s, σ) :: (t, τ) :: l) S) =
      (if σ = τ then 0 else t - s) * (Phi Λ (u ++ (s, σ) :: (t, τ) :: l) S + Phi Λ (u ++ (s, τ) :: (t, σ) :: l) S) := by
  induction u generalizing S with
  | cons m u ih =>
    --> m : ℂ × Fin 2
    --> ih : ∀ (S : Finset (Fin M)), (s - t - 2 * I) * (Phi Λ (u ++ (t, σ) :: (s, τ) :: l) S - Phi Λ (u ++ (s, σ) :: (t, τ) :: l) S) = (if σ = τ then 0 else t - s) * (Phi Λ (u ++ (s, σ) :: (t, τ) :: l) S + Phi Λ (u ++ (s, τ) :: (t, σ) :: l) S)
    --> ⊢ (s - t - 2 * I) * (Phi Λ (m :: u ++ (t, σ) :: (s, τ) :: l) S - Phi Λ (m :: u ++ (s, σ) :: (t, τ) :: l) S) = (if σ = τ then 0 else t - s) * (Phi Λ (m :: u ++ (s, σ) :: (t, τ) :: l) S + Phi Λ (m :: u ++ (s, τ) :: (t, σ) :: l) S)
    obtain ⟨r, ρ⟩ := m
    --> r : ℂ;  ρ : Fin 2
    --> ⊢ (s - t - 2 * I) * (Phi Λ ((r, ρ) :: u ++ (t, σ) :: (s, τ) :: l) S - Phi Λ ((r, ρ) :: u ++ (s, σ) :: (t, τ) :: l) S) = (if σ = τ then 0 else t - s) * (Phi Λ ((r, ρ) :: u ++ (s, σ) :: (t, τ) :: l) S + Phi Λ ((r, ρ) :: u ++ (s, τ) :: (t, σ) :: l) S)
    rcases fin2 ρ with rfl | rfl
    --> ⊢ (s - t - 2 * I) * (Phi Λ ((r, 0) :: u ++ (t, σ) :: (s, τ) :: l) S - Phi Λ ((r, 0) :: u ++ (s, σ) :: (t, τ) :: l) S) = (if σ = τ then 0 else t - s) * (Phi Λ ((r, 0) :: u ++ (s, σ) :: (t, τ) :: l) S + Phi Λ ((r, 0) :: u ++ (s, τ) :: (t, σ) :: l) S)
    · simp only [List.cons_append, Phi0]
      --> ⊢ (s - t - 2 * I) * ((∏ α ∈ S, pp Λ α r) * Phi Λ (u ++ (t, σ) :: (s, τ) :: l) S - (∏ α ∈ S, pp Λ α r) * Phi Λ (u ++ (s, σ) :: (t, τ) :: l) S) = (if σ = τ then 0 else t - s) * ((∏ α ∈ S, pp Λ α r) * Phi Λ (u ++ (s, σ) :: (t, τ) :: l) S + (∏ α ∈ S, pp Λ α r) * Phi Λ (u ++ (s, τ) :: (t, σ) :: l) S)
      linear_combination (∏ α ∈ S, pp Λ α r) * ih S
    --> ⊢ (s - t - 2 * I) * (Phi Λ ((r, 1) :: u ++ (t, σ) :: (s, τ) :: l) S - Phi Λ ((r, 1) :: u ++ (s, σ) :: (t, τ) :: l) S) = (if σ = τ then 0 else t - s) * (Phi Λ ((r, 1) :: u ++ (s, σ) :: (t, τ) :: l) S + Phi Λ ((r, 1) :: u ++ (s, τ) :: (t, σ) :: l) S)
    · simp only [List.cons_append, Phi1, ← sum_sub_distrib, ← sum_add_distrib, mul_sum]
      refine sum_congr rfl fun α _ => ?_
      --> α : Fin M;  x✝ : α ∈ S  ⊢ (long)
      linear_combination (qq Λ α r * (∏ β ∈ S.erase α, pp Λ β r) * (∏ β ∈ S.erase α, ff Λ α β)) * ih (S.erase α)
  | nil =>
    --> ⊢ (s - t - 2 * I) * (Phi Λ ([] ++ (t, σ) :: (s, τ) :: l) S - Phi Λ ([] ++ (s, σ) :: (t, τ) :: l) S) = (if σ = τ then 0 else t - s) * (Phi Λ ([] ++ (s, σ) :: (t, τ) :: l) S + Phi Λ ([] ++ (s, τ) :: (t, σ) :: l) S)
    simp only [List.nil_append]
    --> ⊢ (s - t - 2 * I) * (Phi Λ ((t, σ) :: (s, τ) :: l) S - Phi Λ ((s, σ) :: (t, τ) :: l) S) = (if σ = τ then 0 else t - s) * (Phi Λ ((s, σ) :: (t, τ) :: l) S + Phi Λ ((s, τ) :: (t, σ) :: l) S)
    have d1 := den_ne hs
    --> d1 : ∀ (x : ℝ), ↑x - s - I ≠ 0
    have d2 := den_ne ht
    --> d2 : ∀ (x : ℝ), ↑x - t - I ≠ 0
    rcases fin2 σ with rfl | rfl <;> rcases fin2 τ with rfl | rfl
    --> ⊢ (s - t - 2 * I) * (Phi Λ ((t, 0) :: (s, 0) :: l) S - Phi Λ ((s, 0) :: (t, 0) :: l) S) = (if 0 = 0 then 0 else t - s) * (Phi Λ ((s, 0) :: (t, 0) :: l) S + Phi Λ ((s, 0) :: (t, 0) :: l) S)
    · simp only [Phi0, if_true]; /-> ⊢ (s - t - 2 * I) * ((∏ α ∈ S, pp Λ α t) * ((∏ α ∈ S, pp Λ α s) * Phi Λ l S) - (∏ α ∈ S, pp Λ α s) * ((∏ α ∈ S, pp Λ α t) * Phi Λ l S)) = 0 * ((∏ α ∈ S, pp Λ α s) * ((∏ α ∈ S, pp Λ α t) * Phi Λ l S) + (∏ α ∈ S, pp Λ α s) * ((∏ α ∈ S, pp Λ α t) * Phi Λ l S)) -/ ring
    --> ⊢ (s - t - 2 * I) * (Phi Λ ((t, 0) :: (s, 1) :: l) S - Phi Λ ((s, 0) :: (t, 1) :: l) S) = (if 0 = 1 then 0 else t - s) * (Phi Λ ((s, 0) :: (t, 1) :: l) S + Phi Λ ((s, 1) :: (t, 0) :: l) S)
    iterate 2
      rw [if_neg (by decide)]
      simp only [Phi0, Phi1, mul_sum, ← sum_sub_distrib, ← sum_add_distrib]
      refine sum_congr rfl fun α hα => ?_
      simp only [← mul_prod_erase S _ hα]
      generalize ∏ β ∈ S.erase α, pp Λ β s = A
      generalize ∏ β ∈ S.erase α, pp Λ β t = B
      have := d1 (Λ α); have := d2 (Λ α)
      simp only [pp, qq]; field_simp; ring
    --> ⊢ (s - t - 2 * I) * (Phi Λ ((t, 1) :: (s, 1) :: l) S - Phi Λ ((s, 1) :: (t, 1) :: l) S) = (if 1 = 1 then 0 else t - s) * (Phi Λ ((s, 1) :: (t, 1) :: l) S + Phi Λ ((s, 1) :: (t, 1) :: l) S)
    · rw [if_pos rfl, zero_mul]
      --> ⊢ (s - t - 2 * I) * (Phi Λ ((t, 1) :: (s, 1) :: l) S - Phi Λ ((s, 1) :: (t, 1) :: l) S) = 0
      apply mul_eq_zero_of_right
      --> ⊢ Phi Λ ((t, 1) :: (s, 1) :: l) S - Phi Λ ((s, 1) :: (t, 1) :: l) S = 0
      rw [sub_eq_zero]
      --> ⊢ Phi Λ ((t, 1) :: (s, 1) :: l) S = Phi Λ ((s, 1) :: (t, 1) :: l) S
      simp only [Phi1, mul_sum]
      apply sum_erase_symm
      intro a ha b hb
      --> a : Fin M;  ha : a ∈ S;  b : Fin M;  hb : b ∈ S.erase a  ⊢ (long)
      have hab : a ∈ S.erase b := by simp only [mem_erase] at *; /-> hb : b ≠ a ∧ b ∈ S  ⊢ a ≠ b ∧ a ∈ S -/ tauto
      simp only [← mul_prod_erase (S.erase a) _ hb, ← mul_prod_erase (S.erase b) _ hab]
      rw [erase_right_comm (a := b)]
      generalize (S.erase a).erase b = T
      --> T : Finset (Fin M)  ⊢ (long)
      have key : qq Λ a t * pp Λ b t * ff Λ a b * qq Λ b s + qq Λ b t * pp Λ a t * ff Λ b a * qq Λ a s =
          qq Λ a s * pp Λ b s * ff Λ a b * qq Λ b t + qq Λ b s * pp Λ a s * ff Λ b a * qq Λ a t := by
        have := d1 (Λ a); have := d2 (Λ a); have := d1 (Λ b); have := d2 (Λ b)
        --> this✝² : ↑(Λ a) - s - I ≠ 0;  this✝¹ : ↑(Λ a) - t - I ≠ 0;  this✝ : ↑(Λ b) - s - I ≠ 0
        --> this : ↑(Λ b) - t - I ≠ 0
        have h : (Λ a : ℂ) ≠ Λ b := by exact_mod_cast hΛ.ne (ne_of_mem_erase hab)
        have := sub_ne_zero.2 h; have := sub_ne_zero.2 h.symm
        --> this✝ : ↑(Λ a) - ↑(Λ b) ≠ 0;  this : ↑(Λ b) - ↑(Λ a) ≠ 0
        simp only [pp, qq, ff]; field_simp; /-> ⊢ -((↑(Λ b) - t + I) * (↑(Λ a) - ↑(Λ b) + I * 2) * (↑(Λ b) - ↑(Λ a)) * (↑(Λ a) - s - I)) + -((↑(Λ a) - ↑(Λ b)) * (↑(Λ b) - s - I) * (↑(Λ a) - t + I) * (↑(Λ b) - ↑(Λ a) + I * 2)) = -((↑(Λ a) - t - I) * (↑(Λ a) - ↑(Λ b) + I * 2) * (↑(Λ b) - ↑(Λ a)) * (↑(Λ b) - s + I)) + -((↑(Λ b) - t - I) * (↑(Λ a) - ↑(Λ b)) * (↑(Λ b) - ↑(Λ a) + I * 2) * (↑(Λ a) - s + I)) -/ ring
      linear_combination key * ((∏ β ∈ T, pp Λ β s) * (∏ β ∈ T, pp Λ β t) * (∏ β ∈ T, ff Λ a β) * (∏ β ∈ T, ff Λ b β) * Phi Λ l T)

lemma Phi_snoc0 (s : ℂ) (l S) : Phi Λ (l ++ [(s, 0)]) S = Phi Λ l S := by
  induction l generalizing S with
  --> ⊢ Phi Λ ([] ++ [(s, 0)]) S = Phi Λ [] S
  | nil => by_cases h : S = ∅ <;> simp [Phi, h]
  --> m : ℂ × Fin 2;  ih : ∀ (S : Finset (Fin M)), Phi Λ (l ++ [(s, 0)]) S = Phi Λ l S
  --> ⊢ Phi Λ (m :: l ++ [(s, 0)]) S = Phi Λ (m :: l) S
  | cons m l ih => simp only [List.cons_append, Phi, ih]

lemma Phi_snoc1 (s : ℂ) (l : List (ℂ × Fin 2)) (S) : Phi Λ (l ++ [(s, 1)]) S =
    ∑ α ∈ S, qq Λ α s * (l.map fun m => pp Λ α m.1).prod * (∏ β ∈ S.erase α, ff Λ β α) * Phi Λ l (S.erase α) := by
  induction l generalizing S with
  | nil =>
    --> ⊢ Phi Λ ([] ++ [(s, 1)]) S = ∑ α ∈ S, (qq Λ α s * (List.map (fun m => pp Λ α m.1) []).prod * ∏ β ∈ S.erase α, ff Λ β α) * Phi Λ [] (S.erase α)
    rw [List.nil_append, Phi1]
    --> ⊢ ∑ α ∈ S, ((qq Λ α s * ∏ β ∈ S.erase α, pp Λ β s) * ∏ β ∈ S.erase α, ff Λ α β) * Phi Λ [] (S.erase α) = …
    refine sum_congr rfl fun α _ => ?_
    --> α : Fin M;  x✝ : α ∈ S
    --> ⊢ ((qq Λ α s * ∏ β ∈ S.erase α, pp Λ β s) * ∏ β ∈ S.erase α, ff Λ α β) * Phi Λ [] (S.erase α) = (qq Λ α s * (List.map (fun m => pp Λ α m.1) []).prod * ∏ β ∈ S.erase α, ff Λ β α) * Phi Λ [] (S.erase α)
    by_cases h : S.erase α = ∅
    --> h : S.erase α = ∅
    · rw [h]; /-> ⊢ ((qq Λ α s * ∏ β ∈ ∅, pp Λ β s) * ∏ β ∈ ∅, ff Λ α β) * Phi Λ [] ∅ = (… * ∏ β ∈ ∅, ff Λ β α) * Phi Λ [] ∅ -/ simp
    --> h : ¬S.erase α = ∅
    · simp only [Phi, if_neg h, mul_zero]
  | cons m l ih =>
    --> m : ℂ × Fin 2
    --> ih : ∀ (S : Finset (Fin M)), Phi Λ (l ++ [(s, 1)]) S = ∑ α ∈ S, (qq Λ α s * (List.map (fun m => pp Λ α m.1) l).prod * ∏ β ∈ S.erase α, ff Λ β α) * Phi Λ l (S.erase α)
    --> ⊢ Phi Λ (m :: l ++ [(s, 1)]) S = ∑ α ∈ S, (qq Λ α s * (List.map (fun m => pp Λ α m.1) (m :: l)).prod * ∏ β ∈ S.erase α, ff Λ β α) * Phi Λ (m :: l) (S.erase α)
    obtain ⟨r, ρ⟩ := m
    --> r : ℂ;  ρ : Fin 2
    --> ⊢ Phi Λ ((r, ρ) :: l ++ [(s, 1)]) S = ∑ α ∈ S, (qq Λ α s * (List.map (fun m => pp Λ α m.1) ((r, ρ) :: l)).prod * ∏ β ∈ S.erase α, ff Λ β α) * Phi Λ ((r, ρ) :: l) (S.erase α)
    rcases fin2 ρ with rfl | rfl
    --> ⊢ Phi Λ ((r, 0) :: l ++ [(s, 1)]) S = ∑ α ∈ S, (qq Λ α s * (List.map (fun m => pp Λ α m.1) ((r, 0) :: l)).prod * ∏ β ∈ S.erase α, ff Λ β α) * Phi Λ ((r, 0) :: l) (S.erase α)
    · simp only [List.cons_append, Phi0, ih, mul_sum, List.map_cons, List.prod_cons]
      --> ⊢ ∑ i ∈ S, (∏ α ∈ S, pp Λ α r) * ((qq Λ i s * (List.map (fun m => pp Λ i m.1) l).prod * ∏ β ∈ S.erase i, ff Λ β i) * Phi Λ l (S.erase i)) = ∑ x ∈ S, (qq Λ x s * (pp Λ x r * (List.map (fun m => pp Λ x m.1) l).prod) * ∏ β ∈ S.erase x, ff Λ β x) * ((∏ α ∈ S.erase x, pp Λ α r) * Phi Λ l (S.erase x))
      refine sum_congr rfl fun α hα => ?_
      --> α : Fin M;  hα : α ∈ S
      --> ⊢ (∏ α ∈ S, pp Λ α r) * ((qq Λ α s * (List.map (fun m => pp Λ α m.1) l).prod * ∏ β ∈ S.erase α, ff Λ β α) * Phi Λ l (S.erase α)) = (qq Λ α s * (pp Λ α r * (List.map (fun m => pp Λ α m.1) l).prod) * ∏ β ∈ S.erase α, ff Λ β α) * ((∏ α ∈ S.erase α, pp Λ α r) * Phi Λ l (S.erase α))
      rw [← mul_prod_erase S _ hα]; /-> ⊢ (pp Λ α r * ∏ x ∈ S.erase α, pp Λ x r) * … = … -/ ring
    --> ⊢ Phi Λ ((r, 1) :: l ++ [(s, 1)]) S = ∑ α ∈ S, (qq Λ α s * (List.map (fun m => pp Λ α m.1) ((r, 1) :: l)).prod * ∏ β ∈ S.erase α, ff Λ β α) * Phi Λ ((r, 1) :: l) (S.erase α)
    · simp only [List.cons_append, Phi1, ih, mul_sum, List.map_cons, List.prod_cons]
      rw [sum_erase_comm]
      refine sum_congr rfl fun a ha => sum_congr rfl fun b hb => ?_
      --> a : Fin M;  ha : a ∈ S;  b : Fin M;  hb : b ∈ S.erase a
      --> ⊢ ((qq Λ b r * ∏ β ∈ S.erase b, pp Λ β r) * ∏ β ∈ S.erase b, ff Λ b β) * ((qq Λ a s * (List.map (fun m => pp Λ a m.1) l).prod * ∏ β ∈ (S.erase b).erase a, ff Λ β a) * Phi Λ l ((S.erase b).erase a)) = (qq Λ a s * (pp Λ a r * (List.map (fun m => pp Λ a m.1) l).prod) * ∏ β ∈ S.erase a, ff Λ β a) * (((qq Λ b r * ∏ β ∈ (S.erase a).erase b, pp Λ β r) * ∏ β ∈ (S.erase a).erase b, ff Λ b β) * Phi Λ l ((S.erase a).erase b))
      have hab : a ∈ S.erase b := by simp only [mem_erase] at *; tauto
      simp only [← mul_prod_erase (S.erase a) _ hb, ← mul_prod_erase (S.erase b) _ hab]
      --> ⊢ qq Λ b r * (pp Λ a r * ∏ β ∈ (S.erase b).erase a, pp Λ β r) * (ff Λ b a * ∏ β ∈ (S.erase b).erase a, ff Λ b β) * … = … * (ff Λ b a * ∏ β ∈ (S.erase a).erase b, ff Λ β a) * …
      rw [erase_right_comm (a := b)]; /-> ⊢ qq Λ b r * (pp Λ a r * ∏ β ∈ (S.erase a).erase b, pp Λ β r) * (ff Λ b a * ∏ β ∈ (S.erase a).erase b, ff Λ b β) * ((… * ∏ β ∈ (S.erase a).erase b, ff Λ β a) * Phi Λ l ((S.erase a).erase b)) = … -/ ring

lemma Phi_cyc (m : ℂ × Fin 2) (l : List (ℂ × Fin 2))
    (h : ∀ α, ((m :: l).map fun m => pp Λ α m.1).prod * ∏ β ∈ univ.erase α, ff Λ β α = ∏ β ∈ univ.erase α, ff Λ α β) :
    Phi Λ (m :: l) univ = (∏ α, pp Λ α m.1) * Phi Λ (l ++ [m]) univ := by
  obtain ⟨r, ρ⟩ := m
  --> r : ℂ;  ρ : Fin 2
  --> h : ∀ (α : Fin M), (List.map (fun m => pp Λ α m.1) ((r, ρ) :: l)).prod * ∏ β ∈ univ.erase α, ff Λ β α = ∏ β ∈ univ.erase α, ff Λ α β
  --> ⊢ Phi Λ ((r, ρ) :: l) univ = (∏ α, pp Λ α (r, ρ).1) * Phi Λ (l ++ [(r, ρ)]) univ
  rcases fin2 ρ with rfl | rfl
  --> h : ∀ (α : Fin M), (List.map (fun m => pp Λ α m.1) ((r, 0) :: l)).prod * ∏ β ∈ univ.erase α, ff Λ β α = ∏ β ∈ univ.erase α, ff Λ α β
  --> ⊢ Phi Λ ((r, 0) :: l) univ = (∏ α, pp Λ α (r, 0).1) * Phi Λ (l ++ [(r, 0)]) univ
  · rw [Phi0, Phi_snoc0]
  --> h : ∀ (α : Fin M), (List.map (fun m => pp Λ α m.1) ((r, 1) :: l)).prod * ∏ β ∈ univ.erase α, ff Λ β α = ∏ β ∈ univ.erase α, ff Λ α β
  --> ⊢ Phi Λ ((r, 1) :: l) univ = (∏ α, pp Λ α (r, 1).1) * Phi Λ (l ++ [(r, 1)]) univ
  · rw [Phi1, Phi_snoc1, mul_sum]
    --> ⊢ ∑ α, ((qq Λ α r * ∏ β ∈ univ.erase α, pp Λ β r) * ∏ β ∈ univ.erase α, ff Λ α β) * Phi Λ l (univ.erase α) = ∑ i, (∏ α, pp Λ α (r, 1).1) * ((qq Λ i r * (List.map (fun m => pp Λ i m.1) l).prod * ∏ β ∈ univ.erase i, ff Λ β i) * Phi Λ l (univ.erase i))
    refine sum_congr rfl fun α hα => ?_
    --> α : Fin M;  hα : α ∈ univ
    --> ⊢ … = (∏ α, pp Λ α (r, 1).1) * ((qq Λ α r * (List.map (fun m => pp Λ α m.1) l).prod * ∏ β ∈ univ.erase α, ff Λ β α) * Phi Λ l (univ.erase α))
    rw [← h α, ← mul_prod_erase univ _ hα]
    --> ⊢ … * ((List.map (fun m => pp Λ α m.1) ((r, 1) :: l)).prod * ∏ β ∈ univ.erase α, ff Λ β α) * Phi Λ l (univ.erase α) = (pp Λ α (r, 1).1 * ∏ x ∈ univ.erase α, pp Λ x (r, 1).1) * …
    simp only [List.map_cons, List.prod_cons]; /-> ⊢ … * (pp Λ α r * … * ∏ β ∈ univ.erase α, ff Λ β α) * Phi Λ l (univ.erase α) = (pp Λ α r * ∏ β ∈ univ.erase α, pp Λ β r) * ((qq Λ α r * (List.map (fun m => pp Λ α m.1) l).prod * ∏ β ∈ univ.erase α, ff Λ β α) * Phi Λ l (univ.erase α)) -/ ring

lemma Phi_analytic {𝕜 E : Type} [NontriviallyNormedField 𝕜] [NormedAlgebra 𝕜 ℂ] [NormedAddCommGroup E]
    [NormedSpace 𝕜 E] {J : Type} (Λ : E → Fin M → ℝ) (s : E → J → ℂ) (x : E)
    (hΛ : ∀ α, AnalyticAt 𝕜 (fun y => (Λ y α : ℂ)) x) (hs : ∀ j, AnalyticAt 𝕜 (fun y => s y j) x)
    (hi : Function.Injective (Λ x)) (him : ∀ j, (s x j).im ≠ -1) (l : List (J × Fin 2)) (S) :
    AnalyticAt 𝕜 (fun y => Phi (Λ y) (l.map fun m => (s y m.1, m.2)) S) x := by
  have hp : ∀ α j, AnalyticAt 𝕜 (fun y => pp (Λ y) α (s y j)) x := fun α j =>
    (((hΛ α).sub (hs j)).add analyticAt_const).neg.div (((hΛ α).sub (hs j)).sub analyticAt_const) (den_ne (him j) _)
  have hq : ∀ α j, AnalyticAt 𝕜 (fun y => qq (Λ y) α (s y j)) x := fun α j =>
    analyticAt_const.div (((hΛ α).sub (hs j)).sub analyticAt_const) (den_ne (him j) _)
  have hf : ∀ α β, α ≠ β → AnalyticAt 𝕜 (fun y => ff (Λ y) α β) x := fun α β h =>
    (((hΛ α).sub (hΛ β)).add analyticAt_const).div ((hΛ α).sub (hΛ β))
      (sub_ne_zero.2 (by exact_mod_cast hi.ne h))
  induction l generalizing S with
  --> ⊢ AnalyticAt 𝕜 (fun y => Phi (Λ y) (List.map (fun m => (s y m.1, m.2)) []) S) x
  | nil => simp only [List.map_nil, Phi]; /-> ⊢ AnalyticAt 𝕜 (fun y => if S = ∅ then 1 else 0) x -/ exact analyticAt_const
  | cons m l ih =>
    --> m : J × Fin 2
    --> ih : ∀ (S : Finset (Fin M)), AnalyticAt 𝕜 (fun y => Phi (Λ y) (List.map (fun m => (s y m.1, m.2)) l) S) x
    --> ⊢ AnalyticAt 𝕜 (fun y => Phi (Λ y) (List.map (fun m => (s y m.1, m.2)) (m :: l)) S) x
    obtain ⟨r, ρ⟩ := m
    --> r : J;  ρ : Fin 2
    --> ⊢ AnalyticAt 𝕜 (fun y => Phi (Λ y) (List.map (fun m => (s y m.1, m.2)) ((r, ρ) :: l)) S) x
    rcases fin2 ρ with rfl | rfl
    --> ⊢ AnalyticAt 𝕜 (fun y => Phi (Λ y) (List.map (fun m => (s y m.1, m.2)) ((r, 0) :: l)) S) x
    · simp only [List.map_cons, Phi0]
      --> ⊢ AnalyticAt 𝕜 (fun y => (∏ α ∈ S, pp (Λ y) α (s y r)) * Phi (Λ y) (List.map (fun m => (s y m.1, m.2)) l) S) x
      exact (analyticAt_fun_prod _ fun α _ => hp α r).mul (ih S)
    --> ⊢ AnalyticAt 𝕜 (fun y => Phi (Λ y) (List.map (fun m => (s y m.1, m.2)) ((r, 1) :: l)) S) x
    · simp only [List.map_cons, Phi1]
      --> ⊢ AnalyticAt 𝕜 (fun y => ∑ α ∈ S, ((qq (Λ y) α (s y r) * ∏ β ∈ S.erase α, pp (Λ y) β (s y r)) * ∏ β ∈ S.erase α, ff (Λ y) α β) * Phi (Λ y) (List.map (fun m => (s y m.1, m.2)) l) (S.erase α)) x
      exact analyticAt_fun_sum _ fun α _ => (((hq α r).mul (analyticAt_fun_prod _ fun α _ => hp α r)).mul
        (analyticAt_fun_prod _ fun β hβ => hf α β (ne_of_mem_erase hβ).symm)).mul (ih _)

/-! ### The homogeneous Bethe vector does not vanish -/

def Lead (d : ℕ) (f : ℂ → ℂ) (c : ℂ) : Prop :=
  ∃ g : ℂ → ℂ, AnalyticAt ℂ g 0 ∧ g 0 = c ∧ ∀ᶠ t in 𝓝 0, f t = t ^ d * g t

lemma Lead.uniq {d f c c'} (h : Lead d f c) (h' : Lead d f c') : c = c' := by
  obtain ⟨g, hg, rfl, e⟩ := h
  --> g : ℂ → ℂ;  hg : AnalyticAt ℂ g 0;  e : ∀ᶠ (t : ℂ) in 𝓝 0, f t = t ^ d * g t  ⊢ g 0 = c'
  obtain ⟨g', hg', rfl, e'⟩ := h'
  --> g' : ℂ → ℂ;  hg' : AnalyticAt ℂ g' 0;  e' : ∀ᶠ (t : ℂ) in 𝓝 0, f t = t ^ d * g' t  ⊢ g 0 = g' 0
  refine tendsto_nhds_unique_of_eventuallyEq (l := 𝓝[≠] (0 : ℂ)) (hg.continuousAt.mono_left nhdsWithin_le_nhds)
    (hg'.continuousAt.mono_left nhdsWithin_le_nhds) ?_
  --> ⊢ g =ᶠ[𝓝[≠] 0] g'
  filter_upwards [nhdsWithin_le_nhds e, nhdsWithin_le_nhds e', self_mem_nhdsWithin] with t h1 h2 h3
  --> t : ℂ;  h1 : f t = t ^ d * g t;  h2 : f t = t ^ d * g' t;  h3 : t ∈ {0}ᶜ  ⊢ g t = g' t
  exact mul_left_cancel₀ (pow_ne_zero d h3) (h1.symm.trans h2)

lemma Lead.succ {d f} (h : Lead d f 0) : ∃ c, Lead (d + 1) f c := by
  obtain ⟨g, ⟨p, hp⟩, h0, e⟩ := h
  --> g : ℂ → ℂ;  p : FormalMultilinearSeries ℂ ℂ ℂ;  hp : HasFPowerSeriesAt g p 0;  h0 : g 0 = 0
  --> e : ∀ᶠ (t : ℂ) in 𝓝 0, f t = t ^ d * g t
  refine ⟨_, dslope g 0, ⟨_, hp.has_fpower_series_dslope_fslope⟩, rfl, e.mono fun t ht => ?_⟩
  --> t : ℂ;  ht : f t = t ^ d * g t  ⊢ f t = t ^ (d + 1) * dslope g 0 t
  have := sub_smul_dslope g 0 t
  --> this : (t - 0) • dslope g 0 t = g t - g 0
  simp only [h0, sub_zero, smul_eq_mul] at this
  --> this : t * dslope g 0 t = g t
  rw [ht, ← this]; /-> ⊢ t ^ d * (t * dslope g 0 t) = t ^ (d + 1) * dslope g 0 t -/ ring

lemma Lead.zero (d) : Lead d (fun _ => 0) 0 := ⟨fun _ => 0, analyticAt_const, rfl, by simp⟩

lemma Lead.add {d f f' c c'} (h : Lead d f c) (h' : Lead d f' c') : Lead d (fun t => f t + f' t) (c + c') := by
  obtain ⟨g, hg, rfl, e⟩ := h
  --> g : ℂ → ℂ;  hg : AnalyticAt ℂ g 0;  e : ∀ᶠ (t : ℂ) in 𝓝 0, f t = t ^ d * g t
  --> ⊢ Lead d (fun t => f t + f' t) (g 0 + c')
  obtain ⟨g', hg', rfl, e'⟩ := h'
  --> g' : ℂ → ℂ;  hg' : AnalyticAt ℂ g' 0;  e' : ∀ᶠ (t : ℂ) in 𝓝 0, f' t = t ^ d * g' t
  --> ⊢ Lead d (fun t => f t + f' t) (g 0 + g' 0)
  exact ⟨fun t => g t + g' t, hg.add hg', rfl, by filter_upwards [e, e'] with t h1 h2; rw [h1, h2]; /-> t : ℂ;  h1 : f t = t ^ d * g t;  h2 : f' t = t ^ d * g' t  ⊢ t ^ d * g t + t ^ d * g' t = t ^ d * (g t + g' t) -/ ring⟩

lemma Lead.mul {d f c} {k : ℂ → ℂ} (h : Lead d f c) (hk : AnalyticAt ℂ k 0) :
    Lead d (fun t => f t * k t) (c * k 0) := by
  obtain ⟨g, hg, rfl, e⟩ := h
  --> g : ℂ → ℂ;  hg : AnalyticAt ℂ g 0;  e : ∀ᶠ (t : ℂ) in 𝓝 0, f t = t ^ d * g t
  --> ⊢ Lead d (fun t => f t * k t) (g 0 * k 0)
  exact ⟨fun t => g t * k t, hg.mul hk, rfl, by filter_upwards [e] with t h1; rw [h1]; /-> t : ℂ;  h1 : f t = t ^ d * g t  ⊢ t ^ d * g t * k t = t ^ d * (g t * k t) -/ ring⟩

lemma Lead.congr {d f f' c c'} (h : Lead d f c) (hf : ∀ᶠ t in 𝓝 0, f' t = f t) (hc : c = c') : Lead d f' c' := by
  obtain ⟨g, hg, rfl, e⟩ := h
  --> g : ℂ → ℂ;  hg : AnalyticAt ℂ g 0;  e : ∀ᶠ (t : ℂ) in 𝓝 0, f t = t ^ d * g t;  hc : g 0 = c'
  exact ⟨g, hg, hc, by filter_upwards [e, hf] with t h1 h2; /-> t : ℂ;  h1 : f t = t ^ d * g t;  h2 : f' t = f t  ⊢ f' t = t ^ d * g t -/ rw [h2, h1]⟩

lemma Lead.sum {ι : Type} (S : Finset ι) {d} {f : ι → ℂ → ℂ} {c : ι → ℂ} (h : ∀ i, Lead d (f i) (c i)) :
    Lead d (fun t => ∑ i ∈ S, f i t) (∑ i ∈ S, c i) := by
  induction S using Finset.cons_induction with
  --> ⊢ Lead d (fun t => ∑ i ∈ ∅, f i t) (∑ i ∈ ∅, c i)
  | empty => simpa using Lead.zero d
  --> a : ι;  ha : a ∉ S;  ih : Lead d (fun t => ∑ i ∈ S, f i t) (∑ i ∈ S, c i)
  --> ⊢ Lead d (fun t => ∑ i ∈ cons a S ha, f i t) (∑ i ∈ cons a S ha, c i)
  | cons a S ha ih => simpa only [sum_cons] using (h a).add ih

lemma Lead.scale {d f c} (h : Lead d f c) (w : ℂ) : Lead d (fun t => f (t * w)) (w ^ d * c) := by
  obtain ⟨g, hg, rfl, e⟩ := h
  --> g : ℂ → ℂ;  hg : AnalyticAt ℂ g 0;  e : ∀ᶠ (t : ℂ) in 𝓝 0, f t = t ^ d * g t
  --> ⊢ Lead d (fun t => f (t * w)) (w ^ d * g 0)
  have h1 : AnalyticAt ℂ (fun t : ℂ => t * w) 0 := by fun_prop
  refine ⟨fun t => w ^ d * g (t * w), analyticAt_const.mul (hg.comp_of_eq h1 (by simp)), by simp, ?_⟩
  --> ⊢ ∀ᶠ (t : ℂ) in 𝓝 0, (fun t => f (t * w)) t = t ^ d * (fun t => w ^ d * g (t * w)) t
  have h2 : Tendsto (fun t : ℂ => t * w) (𝓝 0) (𝓝 0) := by simpa using h1.continuousAt.tendsto
  filter_upwards [h2.eventually e] with t ht
  --> t : ℂ;  ht : f (t * w) = (t * w) ^ d * g (t * w)  ⊢ f (t * w) = t ^ d * (w ^ d * g (t * w))
  rw [ht]; /-> ⊢ (t * w) ^ d * g (t * w) = t ^ d * (w ^ d * g (t * w)) -/ ring

lemma lead_perm {d : ℕ} {cs cs' : List ℂ} (hp : cs.Perm cs') :
    ∀ (G : List (ℂ × Fin 2) → ℂ → ℂ) (c : List (Fin 2) → ℂ),
    (∀ u a b σ τ l, ∃ k : ℂ → ℂ, AnalyticAt ℂ k 0 ∧ k 0 = 0 ∧ ∀ᶠ t in 𝓝 0,
      G (u ++ (b, σ) :: (a, τ) :: l) t = G (u ++ (a, σ) :: (b, τ) :: l) t +
        (G (u ++ (a, σ) :: (b, τ) :: l) t + G (u ++ (a, τ) :: (b, σ) :: l) t) * k t) →
    (∀ w, w.length = cs.length → Lead d (G (cs.zip w)) (c w)) →
    ∀ w, w.length = cs'.length → Lead d (G (cs'.zip w)) (c w) := by
  induction hp with
  --> ⊢ ∀ (G : List (ℂ × Fin 2) → ℂ → ℂ) (c : List (Fin 2) → ℂ), … → (∀ (w : List (Fin 2)), w.length = [].length → Lead d (G ([].zip w)) (c w)) → ∀ (w : List (Fin 2)), w.length = [].length → Lead d (G ([].zip w)) (c w)
  | nil => exact fun _ _ _ h => h
  --> a✝¹ : l₁✝.Perm l₂✝;  a✝ : l₂✝.Perm l₃✝
  --> ⊢ ∀ (G : List (ℂ × Fin 2) → ℂ → ℂ) (c : List (Fin 2) → ℂ), … → (∀ (w : List (Fin 2)), w.length = l₁✝.length → Lead d (G (l₁✝.zip w)) (c w)) → ∀ (w : List (Fin 2)), w.length = l₃✝.length → Lead d (G (l₃✝.zip w)) (c w)
  | trans _ _ h1 h2 => exact fun G c hG h => h2 G c hG (h1 G c hG h)
  | cons a _ ih =>
    --> a : ℂ;  a✝ : l₁✝.Perm l₂✝
    --> ⊢ ∀ (G : List (ℂ × Fin 2) → ℂ → ℂ) (c : List (Fin 2) → ℂ), … → (∀ (w : List (Fin 2)), w.length = (a :: l₁✝).length → Lead d (G ((a :: l₁✝).zip w)) (c w)) → ∀ (w : List (Fin 2)), w.length = (a :: l₂✝).length → Lead d (G ((a :: l₂✝).zip w)) (c w)
    rintro G c hG h (_ | ⟨σ, w⟩) hw
    --> G : List (ℂ × Fin 2) → ℂ → ℂ;  c : List (Fin 2) → ℂ
    --> hG : ∀ (u : List (ℂ × Fin 2)) (a b : ℂ) (σ τ : Fin 2) (l : List (ℂ × Fin 2)), ∃ k, AnalyticAt ℂ k 0 ∧ k 0 = 0 ∧ ∀ᶠ (t : ℂ) in 𝓝 0, G (u ++ (b, σ) :: (a, τ) :: l) t = G (u ++ (a, σ) :: (b, τ) :: l) t + (G (u ++ (a, σ) :: (b, τ) :: l) t + G (u ++ (a, τ) :: (b, σ) :: l) t) * k t
    --> h : ∀ (w : List (Fin 2)), w.length = (a :: l₁✝).length → Lead d (G ((a :: l₁✝).zip w)) (c w)
    --> hw : [].length = (a :: l₂✝).length  ⊢ Lead d (G ((a :: l₂✝).zip [])) (c [])
    · simp at hw
    --> G : List (ℂ × Fin 2) → ℂ → ℂ;  c : List (Fin 2) → ℂ
    --> hG : ∀ (u : List (ℂ × Fin 2)) (a b : ℂ) (σ τ : Fin 2) (l : List (ℂ × Fin 2)), ∃ k, AnalyticAt ℂ k 0 ∧ k 0 = 0 ∧ ∀ᶠ (t : ℂ) in 𝓝 0, G (u ++ (b, σ) :: (a, τ) :: l) t = G (u ++ (a, σ) :: (b, τ) :: l) t + (G (u ++ (a, σ) :: (b, τ) :: l) t + G (u ++ (a, τ) :: (b, σ) :: l) t) * k t
    --> h : ∀ (w : List (Fin 2)), w.length = (a :: l₁✝).length → Lead d (G ((a :: l₁✝).zip w)) (c w)
    --> σ : Fin 2;  w : List (Fin 2);  hw : (σ :: w).length = (a :: l₂✝).length
    --> ⊢ Lead d (G ((a :: l₂✝).zip (σ :: w))) (c (σ :: w))
    exact ih (fun l => G ((a, σ) :: l)) (fun w => c (σ :: w)) (fun u => hG ((a, σ) :: u))
      (fun w hw => h (σ :: w) (by simpa using hw)) w (by simpa using hw)
  | swap b a l =>
    --> b a : ℂ;  l : List ℂ
    --> ⊢ ∀ (G : List (ℂ × Fin 2) → ℂ → ℂ) (c : List (Fin 2) → ℂ), … → (∀ (w : List (Fin 2)), w.length = (a :: b :: l).length → Lead d (G ((a :: b :: l).zip w)) (c w)) → ∀ (w : List (Fin 2)), w.length = (b :: a :: l).length → Lead d (G ((b :: a :: l).zip w)) (c w)
    rintro G c hG h (_ | ⟨σ, _ | ⟨τ, w⟩⟩) hw
    --> G : List (ℂ × Fin 2) → ℂ → ℂ;  c : List (Fin 2) → ℂ
    --> hG : ∀ (u : List (ℂ × Fin 2)) (a b : ℂ) (σ τ : Fin 2) (l : List (ℂ × Fin 2)), ∃ k, AnalyticAt ℂ k 0 ∧ k 0 = 0 ∧ ∀ᶠ (t : ℂ) in 𝓝 0, G (u ++ (b, σ) :: (a, τ) :: l) t = G (u ++ (a, σ) :: (b, τ) :: l) t + (G (u ++ (a, σ) :: (b, τ) :: l) t + G (u ++ (a, τ) :: (b, σ) :: l) t) * k t
    --> h : ∀ (w : List (Fin 2)), w.length = (a :: b :: l).length → Lead d (G ((a :: b :: l).zip w)) (c w)
    --> hw : [].length = (b :: a :: l).length  ⊢ Lead d (G ((b :: a :: l).zip [])) (c [])
    · simp at hw
    --> G : List (ℂ × Fin 2) → ℂ → ℂ;  c : List (Fin 2) → ℂ
    --> hG : ∀ (u : List (ℂ × Fin 2)) (a b : ℂ) (σ τ : Fin 2) (l : List (ℂ × Fin 2)), ∃ k, AnalyticAt ℂ k 0 ∧ k 0 = 0 ∧ ∀ᶠ (t : ℂ) in 𝓝 0, G (u ++ (b, σ) :: (a, τ) :: l) t = G (u ++ (a, σ) :: (b, τ) :: l) t + (G (u ++ (a, σ) :: (b, τ) :: l) t + G (u ++ (a, τ) :: (b, σ) :: l) t) * k t
    --> h : ∀ (w : List (Fin 2)), w.length = (a :: b :: l).length → Lead d (G ((a :: b :: l).zip w)) (c w)
    --> σ : Fin 2;  hw : [σ].length = (b :: a :: l).length  ⊢ Lead d (G ((b :: a :: l).zip [σ])) (c [σ])
    · simp at hw
    --> G : List (ℂ × Fin 2) → ℂ → ℂ;  c : List (Fin 2) → ℂ
    --> hG : ∀ (u : List (ℂ × Fin 2)) (a b : ℂ) (σ τ : Fin 2) (l : List (ℂ × Fin 2)), ∃ k, AnalyticAt ℂ k 0 ∧ k 0 = 0 ∧ ∀ᶠ (t : ℂ) in 𝓝 0, G (u ++ (b, σ) :: (a, τ) :: l) t = G (u ++ (a, σ) :: (b, τ) :: l) t + (G (u ++ (a, σ) :: (b, τ) :: l) t + G (u ++ (a, τ) :: (b, σ) :: l) t) * k t
    --> h : ∀ (w : List (Fin 2)), w.length = (a :: b :: l).length → Lead d (G ((a :: b :: l).zip w)) (c w)
    --> σ τ : Fin 2;  w : List (Fin 2);  hw : (σ :: τ :: w).length = (b :: a :: l).length
    --> ⊢ Lead d (G ((b :: a :: l).zip (σ :: τ :: w))) (c (σ :: τ :: w))
    obtain ⟨k, hk, k0, e⟩ := hG [] a b σ τ (l.zip w)
    --> k : ℂ → ℂ;  hk : AnalyticAt ℂ k 0;  k0 : k 0 = 0
    --> e : ∀ᶠ (t : ℂ) in 𝓝 0, G ([] ++ (b, σ) :: (a, τ) :: l.zip w) t = G ([] ++ (a, σ) :: (b, τ) :: l.zip w) t + (G ([] ++ (a, σ) :: (b, τ) :: l.zip w) t + G ([] ++ (a, τ) :: (b, σ) :: l.zip w) t) * k t
    have h1 := h (σ :: τ :: w) hw
    --> h1 : Lead d (G ((a :: b :: l).zip (σ :: τ :: w))) (c (σ :: τ :: w))
    have h2 := h (τ :: σ :: w) hw
    --> h2 : Lead d (G ((a :: b :: l).zip (τ :: σ :: w))) (c (τ :: σ :: w))
    exact (h1.add ((h1.add h2).mul hk)).congr e (by simp [k0])

lemma ev_im (a : ℂ) : ∀ᶠ t : ℂ in 𝓝 0, (t * a).im ≠ -1 :=
  (by fun_prop : Continuous fun t : ℂ => (t * a).im).continuousAt.eventually_ne (by simp)

lemma Phi_line (hΛ : Function.Injective Λ) (l : List (ℂ × Fin 2)) (S) :
    AnalyticAt ℂ (fun t : ℂ => Phi Λ (l.map fun m => (t * m.1, m.2)) S) 0 :=
  Phi_analytic (fun _ => Λ) (fun t a => t * a) 0 (fun _ => analyticAt_const) (fun _ => by fun_prop) hΛ (by simp) l S

lemma zip_zero (cs : List ℂ) (w : List (Fin 2)) (h : w.length = cs.length) :
    (cs.zip w).map (fun m => ((0 : ℂ), m.2)) = w.map fun σ => (0, σ) := by
  conv_rhs => rw [← List.map_snd_zip (l₁ := cs) h.le, List.map_map]
  --> ⊢ List.map (fun m => (0, m.2)) (cs.zip w) = List.map ((fun σ => (0, σ)) ∘ Prod.snd) (cs.zip w)
  rfl

lemma lead_roots (hΛ : Function.Injective Λ) (n : ℕ) (v : Finset (Fin M) → ℂ)
    (hv : ∀ w : List (Fin 2), w.length = n + 1 → ∑ S, v S * Phi Λ (w.map fun σ => (0, σ)) S = 0) :
    ∃ cs : List ℂ, cs.length = n ∧ ∀ d ≤ n, ∀ w : List (Fin 2), w.length = n + 1 →
      Lead d (fun t => ∑ S, v S * Phi Λ (((1 :: cs).zip w).map fun m => (t * m.1, m.2)) S) 0 := by
  obtain ⟨z, hz⟩ : ∃ z : ℂ, IsPrimitiveRoot z (n + 1) := ⟨_, isPrimitiveRoot_exp _ (by simp)⟩
  obtain ⟨cs, hl, hp⟩ : ∃ cs : List ℂ, cs.length = n ∧ (1 :: cs).Perm ((1 :: cs).map (z * ·)) := by
    refine ⟨(List.range n).map fun i => z ^ (i + 1), by simp, ?_⟩
    --> ⊢ (1 :: List.map (fun i => z ^ (i + 1)) (List.range n)).Perm (List.map (fun x => z * x) (1 :: List.map (fun i => z ^ (i + 1)) (List.range n)))
    have : 1 :: (List.range n).map (fun i => z ^ (i + 1)) = (List.range (n + 1)).map (z ^ ·) := by
      simp [List.range_succ_eq_map]
    conv_rhs => rw [this, List.range_succ]
    --> ⊢ … (List.map (fun x => z * x) (List.map (fun x => z ^ x) (List.range n ++ [n])))
    simp only [List.map_append, List.map_map, Function.comp_def, ← pow_succ', List.map_cons, List.map_nil, hz.pow_eq_one]
    --> ⊢ … (List.map (fun i => z ^ (i + 1)) (List.range n) ++ [1])
    exact (List.perm_append_singleton _ _).symm
  refine ⟨cs, hl, ?_⟩
  --> ⊢ ∀ d ≤ n, ∀ (w : List (Fin 2)), w.length = n + 1 → Lead d (fun t => ∑ S, v S * Phi Λ (List.map (fun m => (t * m.1, m.2)) ((1 :: cs).zip w)) S) 0
  have hl' : (1 :: cs).length = n + 1 := by simp [hl]
  generalize 1 :: cs = cs at hp hl'
  --> hl : cs✝.length = n;  hp : cs.Perm (List.map (fun x => z * x) cs);  hl' : cs.length = n + 1
  --> ⊢ ∀ d ≤ n, ∀ (w : List (Fin 2)), w.length = n + 1 → Lead d (fun t => ∑ S, v S * Phi Λ (List.map (fun m => (t * m.1, m.2)) (cs.zip w)) S) 0
  intro d
  --> d : ℕ
  --> ⊢ d ≤ n → ∀ (w : List (Fin 2)), w.length = n + 1 → Lead d (fun t => ∑ S, v S * Phi Λ (List.map (fun m => (t * m.1, m.2)) (cs.zip w)) S) 0
  induction d with
  | zero =>
    --> ⊢ 0 ≤ n → ∀ (w : List (Fin 2)), w.length = n + 1 → Lead 0 … 0
    intro _ w hw
    --> a✝ : 0 ≤ n;  w : List (Fin 2);  hw : w.length = n + 1
    refine ⟨_, analyticAt_fun_sum univ fun S _ => (analyticAt_const (v := v S)).fun_mul (Phi_line hΛ (cs.zip w) S), ?_, by simp⟩
    --> ⊢ ∑ c, v c * Phi Λ (List.map (fun m => (0 * m.1, m.2)) (cs.zip w)) c = 0
    simp only [zero_mul, zip_zero cs w (by omega), hv w hw]
  | succ d ih =>
    --> ih : d ≤ n → ∀ (w : List (Fin 2)), w.length = n + 1 → Lead d (fun t => ∑ S, v S * Phi Λ (List.map (fun m => (t * m.1, m.2)) (cs.zip w)) S) 0
    --> ⊢ d + 1 ≤ n → ∀ (w : List (Fin 2)), w.length = n + 1 → Lead (d + 1) … 0
    intro hd w hw
    --> hd : d + 1 ≤ n;  w : List (Fin 2);  hw : w.length = n + 1
    choose! c hc using fun w hw => (ih (by omega) w hw).succ
    --> c : List (Fin 2) → ℂ
    --> hc : ∀ (w : List (Fin 2)), w.length = n + 1 → Lead (d + 1) (fun t => ∑ S, v S * Phi Λ (List.map (fun m => (t * m.1, m.2)) (cs.zip w)) S) (c w)
    have h1 := lead_perm hp (fun l t => ∑ S, v S * Phi Λ (l.map fun m => (t * m.1, m.2)) S) c ?_
      (fun w hw => hc w (by omega)) w (by simp; /-> ⊢ w.length = cs.length -/ omega)
    --> h1 : Lead (d + 1) (fun t => ∑ S, v S * Phi Λ (List.map (fun m => (t * m.1, m.2)) ((List.map (fun x => z * x) cs).zip w)) S) (c w)
    · have h2 := (hc w hw).scale z
      --> h2 : Lead (d + 1) (fun t => ∑ S, v S * Phi Λ (List.map (fun m => (t * z * m.1, m.2)) (cs.zip w)) S) (z ^ (d + 1) * c w)
      simp only [List.zip_map_left, List.map_map, Function.comp_def, Prod.map_fst, Prod.map_snd, id, mul_assoc] at h1 h2
      --> h1 : Lead (d + 1) (fun t => ∑ x, v x * Phi Λ (List.map (fun x => (t * (z * x.1), x.2)) (cs.zip w)) x) (c w)
      --> h2 : Lead (d + 1) (fun t => ∑ x, v x * Phi Λ (List.map (fun m => (t * (z * m.1), m.2)) (cs.zip w)) x) (z ^ (d + 1) * c w)
      have h3 := h1.uniq h2
      --> h3 : c w = z ^ (d + 1) * c w
      have h4 := hz.pow_ne_one_of_pos_of_lt (l := d + 1) (by omega) (by omega)
      --> h4 : z ^ (d + 1) ≠ 1
      have : c w = 0 := mul_left_cancel₀ (sub_ne_zero.2 h4) (by linear_combination -h3)
      exact this ▸ hc w hw
    · intro u a b σ τ l
      --> u : List (ℂ × Fin 2);  a b : ℂ;  σ τ : Fin 2;  l : List (ℂ × Fin 2)
      --> ⊢ ∃ k, AnalyticAt ℂ k 0 ∧ k 0 = 0 ∧ ∀ᶠ (t : ℂ) in 𝓝 0, ∑ S, v S * Phi Λ (List.map (fun m => (t * m.1, m.2)) (u ++ (b, σ) :: (a, τ) :: l)) S = ∑ S, v S * Phi Λ (List.map (fun m => (t * m.1, m.2)) (u ++ (a, σ) :: (b, τ) :: l)) S + (∑ S, v S * Phi Λ (List.map (fun m => (t * m.1, m.2)) (u ++ (a, σ) :: (b, τ) :: l)) S + ∑ S, v S * Phi Λ (List.map (fun m => (t * m.1, m.2)) (u ++ (a, τ) :: (b, σ) :: l)) S) * k t
      have hd : AnalyticAt ℂ (fun t : ℂ => t * a - t * b - 2 * I) 0 := by fun_prop
      refine ⟨fun t => (if σ = τ then 0 else t * b - t * a) / (t * a - t * b - 2 * I),
        AnalyticAt.div (by split_ifs <;> fun_prop) hd (by simp), by simp, ?_⟩
      --> ⊢ ∀ᶠ (t : ℂ) in 𝓝 0, … = … + … * (fun t => (if σ = τ then 0 else t * b - t * a) / (t * a - t * b - 2 * I)) t
      filter_upwards [ev_im a, ev_im b, hd.continuousAt.eventually_ne (y := 0) (by simp)] with t ha hb h0
      --> t : ℂ;  ha : (t * a).im ≠ -1;  hb : (t * b).im ≠ -1;  h0 : t * a - t * b - 2 * I ≠ 0
      --> ⊢ … = … + … * (… / (t * a - t * b - 2 * I))
      simp only [← sum_add_distrib, sum_mul, List.map_append, List.map_cons]
      refine sum_congr rfl fun S _ => ?_
      --> S : Finset (Fin M);  x✝ : S ∈ univ  ⊢ (long)
      have := Phi_exch hΛ ha hb σ τ (l.map fun m => (t * m.1, m.2)) (u.map fun m => (t * m.1, m.2)) S
      rw [← sub_eq_iff_eq_add', ← mul_div_assoc, eq_div_iff h0]
      linear_combination v S * this

lemma lead_cauchy (hΛ : Function.Injective Λ) (c : Fin M → ℂ)
    (h : ∀ d < M, Lead d (fun t => ∑ α, c α * qq Λ α t) 0) : c = 0 := by
  have hq : ∀ α, AnalyticAt ℂ (qq Λ α) 0 := fun α =>
    analyticAt_const.div (by fun_prop) (den_ne (by simp) _)
  have k1 : ∀ d < M, (∀ᶠ t in 𝓝 0, ∑ α, c α * qq Λ α t = t ^ d * ∑ α, c α * qq Λ α 0 ^ d * qq Λ α t) →
      ∑ α, c α * qq Λ α 0 ^ d * qq Λ α 0 = 0 := fun d hd e =>
    Lead.uniq ⟨_, analyticAt_fun_sum _ fun α _ => analyticAt_const.fun_mul (hq α), rfl, e⟩ (h d hd)
  have k2 : ∀ d < M, ∀ᶠ t in 𝓝 0, ∑ α, c α * qq Λ α t = t ^ d * ∑ α, c α * qq Λ α 0 ^ d * qq Λ α t := by
    intro d
    --> d : ℕ  ⊢ d < M → ∀ᶠ (t : ℂ) in 𝓝 0, ∑ α, c α * qq Λ α t = t ^ d * ∑ α, c α * qq Λ α 0 ^ d * qq Λ α t
    induction d with
    --> ⊢ 0 < M → ∀ᶠ (t : ℂ) in 𝓝 0, ∑ α, c α * qq Λ α t = t ^ 0 * ∑ α, c α * qq Λ α 0 ^ 0 * qq Λ α t
    | zero => simp
    | succ d ih =>
      --> ih : d < M → ∀ᶠ (t : ℂ) in 𝓝 0, ∑ α, c α * qq Λ α t = t ^ d * ∑ α, c α * qq Λ α 0 ^ d * qq Λ α t
      --> ⊢ d + 1 < M → ∀ᶠ (t : ℂ) in 𝓝 0, ∑ α, c α * qq Λ α t = t ^ (d + 1) * ∑ α, c α * qq Λ α 0 ^ (d + 1) * qq Λ α t
      intro hd
      --> hd : d + 1 < M
      filter_upwards [ih (by omega), ev_im 1] with t ht h1
      --> t : ℂ;  ht : ∑ α, c α * qq Λ α t = t ^ d * ∑ α, c α * qq Λ α 0 ^ d * qq Λ α t;  h1 : (t * 1).im ≠ -1
      rw [ht, ← sub_zero (∑ α, _), ← k1 d (by omega) (ih (by omega)), ← sum_sub_distrib,
        k1 d (by omega) (ih (by omega)), mul_sum, mul_sum]
      --> ⊢ ∑ i, t ^ d * (c i * qq Λ i 0 ^ d * qq Λ i t - c i * qq Λ i 0 ^ d * qq Λ i 0) = ∑ i, t ^ (d + 1) * (c i * qq Λ i 0 ^ (d + 1) * qq Λ i t)
      refine sum_congr rfl fun α _ => ?_
      --> α : Fin M;  x✝ : α ∈ univ
      --> ⊢ t ^ d * (c α * qq Λ α 0 ^ d * qq Λ α t - c α * qq Λ α 0 ^ d * qq Λ α 0) = t ^ (d + 1) * (c α * qq Λ α 0 ^ (d + 1) * qq Λ α t)
      have : qq Λ α t - qq Λ α 0 = t * qq Λ α 0 * qq Λ α t := by
        have := den_ne (s := t) (by simpa using h1) (Λ α); have := den_ne (s := 0) (by simp) (Λ α)
        --> this✝ : ↑(Λ α) - t - I ≠ 0;  this : ↑(Λ α) - 0 - I ≠ 0
        simp only [qq]; field_simp; /-> ⊢ ↑(Λ α) - 0 - I - (↑(Λ α) - t - I) = t -/ ring
      linear_combination t ^ d * c α * qq Λ α 0 ^ d * this
  have := Matrix.eq_zero_of_forall_pow_sum_mul_pow_eq_zero (f := fun α => qq Λ α 0) (v := fun α => c α * qq Λ α 0)
    (fun a b h => hΛ (by simpa [qq] using h)) (fun d => by simpa only [mul_right_comm] using k1 d d.2 (k2 d d.2))
  --> this : (fun α => c α * qq Λ α 0) = 0
  funext α
  --> α : Fin M  ⊢ c α = 0 α
  exact (mul_eq_zero.1 (congrFun this α)).resolve_right (one_div_ne_zero (den_ne (by simp) _))

lemma Phi_indep (hΛ : Function.Injective Λ) (m : ℕ) : ∀ v : Finset (Fin M) → ℂ, (∀ S, #S ≠ m → v S = 0) →
    (∀ w : List (Fin 2), w.length = M + m → ∑ S, v S * Phi Λ (w.map fun σ => (0, σ)) S = 0) → ∀ S, v S = 0 := by
  induction m with
  | zero =>
    --> ⊢ ∀ (v : Finset (Fin M) → ℂ), (∀ (S : Finset (Fin M)), #S ≠ 0 → v S = 0) → (∀ (w : List (Fin 2)), w.length = M + 0 → …) → ∀ (S : Finset (Fin M)), v S = 0
    intro v h1 h2 S
    --> v : Finset (Fin M) → ℂ;  h1 : ∀ (S : Finset (Fin M)), #S ≠ 0 → v S = 0
    --> h2 : ∀ (w : List (Fin 2)), w.length = M + 0 → ∑ S, v S * Phi Λ (List.map (fun σ => (0, σ)) w) S = 0
    --> S : Finset (Fin M)
    by_cases hS : S = ∅
    --> hS : S = ∅
    · have := h2 (List.replicate M 0) (by simp)
      --> this : ∑ S, v S * Phi Λ (List.map (fun σ => (0, σ)) (List.replicate M 0)) S = 0
      rw [sum_eq_single ∅ (fun S _ h => by rw [h1 S (by simpa), zero_mul]) (by simp)] at this
      --> this : v ∅ * Phi Λ (List.map (fun σ => (0, σ)) (List.replicate M 0)) ∅ = 0
      have h3 : ∀ n, Phi Λ (List.replicate n (0, 0)) ∅ = 1 := fun n => by
        --> n : ℕ  ⊢ Phi Λ (List.replicate n (0, 0)) ∅ = 1
        induction n <;> simp [List.replicate_succ, Phi, *]
      simpa [hS, h3] using this
    --> hS : ¬S = ∅
    · exact h1 S (by simpa)
  | succ m ih =>
    --> ih : ∀ (v : Finset (Fin M) → ℂ), (∀ (S : Finset (Fin M)), #S ≠ m → v S = 0) → (∀ (w : List (Fin 2)), w.length = M + m → ∑ S, v S * Phi Λ (List.map (fun σ => (0, σ)) w) S = 0) → ∀ (S : Finset (Fin M)), v S = 0
    --> ⊢ ∀ (v : Finset (Fin M) → ℂ), (∀ (S : Finset (Fin M)), #S ≠ m + 1 → v S = 0) → (∀ (w : List (Fin 2)), w.length = M + (m + 1) → …) → ∀ (S : Finset (Fin M)), v S = 0
    intro v h1 h2
    --> v : Finset (Fin M) → ℂ;  h1 : ∀ (S : Finset (Fin M)), #S ≠ m + 1 → v S = 0
    --> h2 : ∀ (w : List (Fin 2)), w.length = M + (m + 1) → ∑ S, v S * Phi Λ (List.map (fun σ => (0, σ)) w) S = 0
    obtain ⟨cs, hl, hcs⟩ := lead_roots hΛ (M + m) v h2
    --> cs : List ℂ;  hl : cs.length = M + m
    --> hcs : ∀ d ≤ M + m, ∀ (w : List (Fin 2)), w.length = M + m + 1 → Lead d (fun t => ∑ S, v S * Phi Λ (List.map (fun m => (t * m.1, m.2)) ((1 :: cs).zip w)) S) 0
    let c : Finset (Fin M) → Fin M → ℂ := fun S α => if α ∉ S then v (insert α S) * ∏ β ∈ S, ff Λ α β else 0
    let B : Finset (Fin M) → ℂ → ℂ := fun S t => (∑ α, c S α * qq Λ α t) * ∏ β ∈ S, pp Λ β t
    have hB : ∀ t l, ∑ S, v S * Phi Λ ((t, 1) :: l) S = ∑ S, B S t * Phi Λ l S := by
      intro t l
      --> t : ℂ;  l : List (ℂ × Fin 2)
      simp only [B, c, Phi1, mul_sum, sum_mul, ite_mul, zero_mul, ← sum_filter]
      --> ⊢ ∑ x, ∑ i ∈ x, v x * (((qq Λ i t * ∏ β ∈ x.erase i, pp Λ β t) * ∏ β ∈ x.erase i, ff Λ i β) * Phi Λ l (x.erase i)) = ∑ x, ∑ i with i ∉ x, ((v (insert i x) * ∏ β ∈ x, ff Λ i β) * qq Λ i t * ∏ β ∈ x, pp Λ β t) * Phi Λ l x
      rw [sum_sigma', sum_sigma']
      --> ⊢ ∑ x ∈ univ.sigma fun x => x, v x.fst * (((qq Λ x.snd t * ∏ β ∈ x.fst.erase x.snd, pp Λ β t) * ∏ β ∈ x.fst.erase x.snd, ff Λ x.snd β) * Phi Λ l (x.fst.erase x.snd)) = ∑ x ∈ univ.sigma fun x => {a | a ∉ x}, ((v (insert x.snd x.fst) * ∏ β ∈ x.fst, ff Λ x.snd β) * qq Λ x.snd t * ∏ β ∈ x.fst, pp Λ β t) * Phi Λ l x.fst
      refine sum_bij' (fun x _ => ⟨x.1.erase x.2, x.2⟩) (fun x _ => ⟨insert x.2 x.1, x.2⟩) (by simp) (by simp) ?_ ?_ ?_
      --> ⊢ ∀ a ∈ univ.sigma fun x => x, ⟨insert ⟨a.fst.erase a.snd, a.snd⟩.snd ⟨a.fst.erase a.snd, a.snd⟩.fst, ⟨a.fst.erase a.snd, a.snd⟩.snd⟩ = a
      · rintro ⟨S, α⟩ h; simp at h; /-> S : Finset (Fin M);  α : Fin M;  h : α ∈ S  ⊢ ⟨insert ⟨⟨S, α⟩.fst.erase ⟨S, α⟩.snd, ⟨S, α⟩.snd⟩.snd ⟨⟨S, α⟩.fst.erase ⟨S, α⟩.snd, ⟨S, α⟩.snd⟩.fst, ⟨⟨S, α⟩.fst.erase ⟨S, α⟩.snd, ⟨S, α⟩.snd⟩.snd⟩ = ⟨S, α⟩ -/ simp [h]
      --> ⊢ ∀ a ∈ univ.sigma fun x => {a | a ∉ x}, ⟨⟨insert a.snd a.fst, a.snd⟩.fst.erase ⟨insert a.snd a.fst, a.snd⟩.snd, ⟨insert a.snd a.fst, a.snd⟩.snd⟩ = a
      · rintro ⟨S, α⟩ h; simp at h; /-> S : Finset (Fin M);  α : Fin M;  h : α ∉ S  ⊢ ⟨⟨insert ⟨S, α⟩.snd ⟨S, α⟩.fst, ⟨S, α⟩.snd⟩.fst.erase ⟨insert ⟨S, α⟩.snd ⟨S, α⟩.fst, ⟨S, α⟩.snd⟩.snd, ⟨insert ⟨S, α⟩.snd ⟨S, α⟩.fst, ⟨S, α⟩.snd⟩.snd⟩ = ⟨S, α⟩ -/ simp [h]
      · rintro ⟨S, α⟩ h; simp at h; simp only [insert_erase h]; /-> S : Finset (Fin M);  α : Fin M;  h : α ∈ S  ⊢ v S * (((qq Λ α t * ∏ β ∈ S.erase α, pp Λ β t) * ∏ x ∈ S.erase α, ff Λ α x) * Phi Λ l (S.erase α)) = ((v S * ∏ x ∈ S.erase α, ff Λ α x) * qq Λ α t * ∏ β ∈ S.erase α, pp Λ β t) * Phi Λ l (S.erase α) -/ ring
    have step : ∀ d ≤ M, (∀ S, ∃ c, Lead d (B S) c) → ∀ S, Lead d (B S) 0 := by
      intro d hd h
      --> d : ℕ;  hd : d ≤ M;  h : ∀ (S : Finset (Fin M)), ∃ c, Lead d (B S) c
      choose v' hv' using h
      --> v' : Finset (Fin M) → ℂ;  hv' : ∀ (S : Finset (Fin M)), Lead d (B S) (v' S)
      suffices ∀ S, v' S = 0 from fun S => this S ▸ hv' S
      refine ih v' (fun S hS => (hv' S).uniq ((Lead.zero d).congr (.of_forall fun t => ?_) rfl)) fun w hw => ?_
      --> S : Finset (Fin M);  hS : #S ≠ m;  t : ℂ  ⊢ B S t = 0
      · refine mul_eq_zero_of_left (sum_eq_zero fun α _ => ?_) _
        --> α : Fin M;  x✝ : α ∈ univ  ⊢ c S α * qq Λ α t = 0
        by_cases hα : α ∈ S
        --> hα : α ∈ S
        · simp [c, hα]
        --> hα : α ∉ S
        · simp [c, h1 (insert α S) (by rw [card_insert_of_notMem hα]; /-> ⊢ #S + 1 ≠ m + 1 -/ omega)]
      --> w : List (Fin 2);  hw : w.length = M + m  ⊢ ∑ S, v' S * Phi Λ (List.map (fun σ => (0, σ)) w) S = 0
      · have h3 := hcs d (by omega) (1 :: w) (by simp [hw])
        --> h3 : Lead d (fun t => ∑ S, v S * Phi Λ (List.map (fun m => (t * m.1, m.2)) ((1 :: cs).zip (1 :: w))) S) 0
        simp only [List.zip_cons_cons, List.map_cons, mul_one, hB] at h3
        --> h3 : Lead d (fun t => ∑ S, B S t * Phi Λ (List.map (fun m => (t * m.1, m.2)) (cs.zip w)) S) 0
        have h4 := (Lead.sum univ fun S => (hv' S).mul (Phi_line hΛ (cs.zip w) S)).uniq h3
        --> h4 : ∑ i, v' i * Phi Λ (List.map (fun m => (0 * m.1, m.2)) (cs.zip w)) i = 0
        simpa only [zero_mul, zip_zero cs w (by omega)] using h4
    have hp : ∀ S, AnalyticAt ℂ (fun t => ∏ β ∈ S, pp Λ β t) 0 := fun S => analyticAt_fun_prod _ fun α _ =>
      AnalyticAt.div (by fun_prop) (by fun_prop) (den_ne (by simp) _)
    have hq : ∀ α, AnalyticAt ℂ (qq Λ α) 0 := fun α =>
      analyticAt_const.div (by fun_prop) (den_ne (by simp) _)
    have all : ∀ d ≤ M, ∀ S, Lead d (B S) 0 := by
      intro d
      --> d : ℕ  ⊢ d ≤ M → ∀ (S : Finset (Fin M)), Lead d (B S) 0
      induction d with
      --> ⊢ 0 ≤ M → ∀ (S : Finset (Fin M)), Lead 0 (B S) 0
      | zero => exact fun h => step 0 h fun S => ⟨_, B S,
          (analyticAt_fun_sum _ fun α _ => analyticAt_const.fun_mul (hq α)).fun_mul (hp S), rfl, by simp⟩
      --> ih : d ≤ M → ∀ (S : Finset (Fin M)), Lead d (B S) 0
      --> ⊢ d + 1 ≤ M → ∀ (S : Finset (Fin M)), Lead (d + 1) (B S) 0
      | succ d ih => exact fun h => step _ h fun S => (ih (by omega) S).succ
    intro S
    --> S : Finset (Fin M)
    rcases S.eq_empty_or_nonempty with rfl | ⟨α, hα⟩
    --> ⊢ v ∅ = 0
    · exact h1 _ (by simp)
    --> α : Fin M;  hα : α ∈ S
    have p0 : ∏ β ∈ S.erase α, pp Λ β 0 ≠ 0 := prod_ne_zero_iff.2 fun β _ =>
      div_ne_zero (by simp [Complex.ext_iff]) (den_ne (by simp) _)
    have := lead_cauchy hΛ (c (S.erase α)) fun d hd => ((all d hd.le (S.erase α)).mul ((hp _).inv p0)).congr
      (((hp _).continuousAt.eventually_ne p0).mono fun t ht => (mul_inv_cancel_right₀ ht _).symm) (zero_mul _)
    --> this : c (S.erase α) = 0
    have := congrFun this α
    --> this : c (S.erase α) α = 0 α
    simp only [c, notMem_erase, not_false_eq_true, if_true, insert_erase hα, Pi.zero_apply] at this
    --> this : v S * ∏ β ∈ S.erase α, ff Λ α β = 0
    refine (mul_eq_zero.1 this).resolve_right (prod_ne_zero_iff.2 fun β hβ => div_ne_zero (by simp [Complex.ext_iff]) ?_)
    --> β : Fin M;  hβ : β ∈ S.erase α  ⊢ ↑(Λ α) - ↑(Λ β) ≠ 0
    exact sub_ne_zero.2 (by exact_mod_cast hΛ.ne (ne_of_mem_erase hβ).symm)

lemma Phi_ne (hΛ : Function.Injective Λ) :
    ∃ w : List (Fin 2), w.length = 2 * M ∧ Phi Λ (w.map fun σ => (0, σ)) univ ≠ 0 := by
  by_contra! h
  --> h : ∀ (w : List (Fin 2)), w.length = 2 * M → Phi Λ (List.map (fun σ => (0, σ)) w) univ = 0  ⊢ False
  have := Phi_indep hΛ M (fun S => if S = univ then 1 else 0) (fun S hS => if_neg (by rintro rfl; /-> hS : #univ ≠ M -/ simp at hS))
    (fun w hw => by simpa using h w (by omega)) univ
  --> this : (if univ = univ then 1 else 0) = 0
  simp at this

end
end LW
/-! ## Continuation: analytic paths of solutions, and Perron–Frobenius along a path -/
namespace LW
noncomputable section
open Filter Topology Set

theorem exists_path {E : Type} [NormedAddCommGroup E] [NormedSpace ℝ E] [FiniteDimensional ℝ E]
    (F : ℝ × E → E) (O : Set (ℝ × E)) (hO : IsOpen O) (T : ℝ) (hT : 0 ≤ T)
    (hF : ∀ p : ℝ × E, p.1 ∈ Icc 0 T → ContDiffAt ℝ ⊤ F p)
    (hJ : ∀ p : ℝ × E, p.1 ∈ Icc 0 T → p ∈ O → F p = 0 → ∀ d,
      HasDerivAt (fun e : ℝ => F (p.1, p.2 + e • d)) 0 0 → d = 0)
    (hK : ∀ a > 0, IsCompact {p : ℝ × E | p.1 ∈ Icc a T ∧ p ∈ O ∧ F p = 0})
    (x0 : E) (h0 : (0, x0) ∈ O) (h1 : F (0, x0) = 0) :
    ∃ γ : ℝ → E, γ 0 = x0 ∧ ∀ t ∈ Icc 0 T, AnalyticAt ℝ γ t ∧ (t, γ t) ∈ O ∧ F (t, γ t) = 0 := by
  let Q : (ℝ → E) → ℝ → Prop := fun γ t => ∀ᶠ s in 𝓝 t, AnalyticAt ℝ γ s ∧ (s, γ s) ∈ O ∧ F (s, γ s) = 0
  have Qc : ∀ γ γ' t, Q γ t → γ =ᶠ[𝓝 t] γ' → Q γ' t := fun γ γ' t h e => by
    --> γ γ' : ℝ → E;  t : ℝ;  h : Q γ t;  e : γ =ᶠ[𝓝 t] γ'  ⊢ Q γ' t
    filter_upwards [h, e, e.eventuallyEq_nhds] with s h e1 e2
    --> s : ℝ;  h : AnalyticAt ℝ γ s ∧ (s, γ s) ∈ O ∧ F (s, γ s) = 0;  e1 : γ s = γ' s;  e2 : γ =ᶠ[𝓝 s] γ'
    --> ⊢ AnalyticAt ℝ γ' s ∧ (s, γ' s) ∈ O ∧ F (s, γ' s) = 0
    exact ⟨h.1.congr e2, e1 ▸ h.2⟩
  have loc : ∀ p : ℝ × E, p.1 ∈ Icc 0 T → p ∈ O → F p = 0 →
      ∃ g, g p.1 = p.2 ∧ Q g p.1 ∧ ∀ᶠ v in 𝓝 p, F v = 0 → g v.1 = v.2 := by
    intro p hp ho hz
    --> p : ℝ × E;  hp : p.1 ∈ Icc 0 T;  ho : p ∈ O;  hz : F p = 0
    have c := hF p hp
    --> c : ContDiffAt ℝ ⊤ F p
    have inj : Function.Injective (fderiv ℝ F p ∘L .inr ℝ ℝ E) := by
      rw [injective_iff_map_eq_zero]
      --> ⊢ ∀ (a : E), (fderiv ℝ F p ∘SL ContinuousLinearMap.inr ℝ ℝ E) a = 0 → a = 0
      intro d hd
      --> d : E;  hd : (fderiv ℝ F p ∘SL ContinuousLinearMap.inr ℝ ℝ E) d = 0  ⊢ d = 0
      refine hJ p hp ho hz d ?_
      --> ⊢ HasDerivAt (fun e => F (p.1, p.2 + e • d)) 0 0
      have h2 : HasDerivAt (fun e : ℝ => (p.1, p.2 + e • d)) ((0 : ℝ), d) 0 :=
        (hasDerivAt_const _ _).prodMk (by simpa using ((hasDerivAt_id (0 : ℝ)).smul_const d).const_add p.2)
      exact ((c.differentiableAt (by simp)).hasFDerivAt.comp_hasDerivAt_of_eq 0 h2 (by simp)).congr_deriv hd
    have inv : (fderiv ℝ F p ∘L .inr ℝ ℝ E).IsInvertible :=
      ⟨(LinearEquiv.ofInjectiveEndo (fderiv ℝ F p ∘L .inr ℝ ℝ E).toLinearMap inj).toContinuousLinearEquiv, by ext; /-> ⊢ ↑(LinearEquiv.ofInjectiveEndo (↑(fderiv ℝ F p ∘SL ContinuousLinearMap.inr ℝ ℝ E)) inj).toContinuousLinearEquiv x✝ = (fderiv ℝ F p ∘SL ContinuousLinearMap.inr ℝ ℝ E) x✝ -/ rfl⟩
    have n0 : (⊤ : WithTop ℕ∞) ≠ 0 := by simp
    have a1 := c.implicitFunction_apply_self n0 inv
    --> a1 : c.implicitFunction n0 inv p.1 = p.2
    have a2 := (c.contDiffAt_implicitFunction n0 inv).analyticAt
    --> a2 : AnalyticAt ℝ (c.implicitFunction n0 inv) p.1
    refine ⟨c.implicitFunction n0 inv, a1, ?_, ?_⟩
    --> ⊢ Q (c.implicitFunction n0 inv) p.1
    · filter_upwards [a2.eventually_analyticAt, c.eventually_apply_implicitFunction n0 inv,
        (continuousAt_id.prodMk a2.continuousAt).eventually_mem (hO.mem_nhds (by simpa [a1]))] with s b1 b2 b3
      --> s : ℝ;  b1 : AnalyticAt ℝ (c.implicitFunction n0 inv) s
      --> b2 : F (s, c.implicitFunction n0 inv s) = F p;  b3 : (id s, c.implicitFunction n0 inv s) ∈ O
      --> ⊢ AnalyticAt ℝ (c.implicitFunction n0 inv) s ∧ (s, c.implicitFunction n0 inv s) ∈ O ∧ F (s, c.implicitFunction n0 inv s) = 0
      exact ⟨b1, b3, b2.trans hz⟩
    --> ⊢ ∀ᶠ (v : ℝ × E) in 𝓝 p, F v = 0 → c.implicitFunction n0 inv v.1 = v.2
    · filter_upwards [c.eventually_apply_eq_iff_implicitFunction n0 inv] with v hv h
      --> v : ℝ × E;  hv : F v = F p ↔ c.implicitFunction n0 inv v.1 = v.2;  h : F v = 0
      exact hv.1 (by rw [h, hz])
  let R : ℝ → Prop := fun a => ∃ γ, γ 0 = x0 ∧ ∀ t ∈ Icc 0 a, Q γ t
  suffices R T by obtain ⟨γ, h, h'⟩ := this; /-> γ : ℝ → E;  h : γ 0 = x0;  h' : ∀ t ∈ Icc 0 T, Q γ t -/ exact ⟨γ, h, fun t ht => (h' t ht).self_of_nhds⟩
  have R0 : R 0 := by
    obtain ⟨g, a, b, -⟩ := loc (0, x0) ⟨le_rfl, hT⟩ h0 h1
    --> g : ℝ → E;  a : g (0, x0).1 = (0, x0).2;  b : Q g (0, x0).1
    exact ⟨g, a, fun t ht => by rwa [le_antisymm ht.2 ht.1]⟩
  have Rm : ∀ a b, a ≤ b → R b → R a := fun a b h ⟨γ, h1, h2⟩ => ⟨γ, h1, fun t ht => h2 t ⟨ht.1, ht.2.trans h⟩⟩
  have Ro : ∀ a ≥ 0, R a → ∃ b > a, R b := by
    rintro a ha ⟨γ, h1, h2⟩
    --> a : ℝ;  ha : a ≥ 0;  γ : ℝ → E;  h1 : γ 0 = x0;  h2 : ∀ t ∈ Icc 0 a, Q γ t
    obtain ⟨e, he, h3⟩ := Metric.eventually_nhds_iff.1 (h2 a ⟨ha, le_rfl⟩).eventually_nhds
    --> e : ℝ;  he : e > 0
    --> h3 : ∀ ⦃y : ℝ⦄, dist y a < e → ∀ᶠ (x : ℝ) in 𝓝 y, AnalyticAt ℝ γ x ∧ (x, γ x) ∈ O ∧ F (x, γ x) = 0
    refine ⟨a + e / 2, by linarith, γ, h1, fun t ht => ?_⟩
    --> t : ℝ;  ht : t ∈ Icc 0 (a + e / 2)  ⊢ Q γ t
    rcases le_total t a with h | h
    --> h : t ≤ a
    · exact h2 t ⟨ht.1, h⟩
    --> h : a ≤ t
    · exact h3 (abs_lt.2 ⟨by linarith, by linarith [ht.2]⟩)
  by_contra hn
  --> hn : ¬R T  ⊢ False
  have ub : ∀ a ∈ {a | R a}, a ≤ T := fun a ha => not_lt.1 fun h => hn (Rm _ _ h.le ha)
  have bd : BddAbove {a | R a} := ⟨T, ub⟩
  set a := sSup {a | R a}
  have aT : a ≤ T := csSup_le ⟨0, R0⟩ ub
  have a0 : 0 < a := by obtain ⟨b, h, hb⟩ := Ro 0 le_rfl R0; /-> b : ℝ;  h : b > 0;  hb : R b -/ exact h.trans_le (le_csSup bd hb)
  suffices R a by obtain ⟨b, h, hb⟩ := Ro a a0.le this; /-> this : R a;  b : ℝ;  h : b > a;  hb : R b -/ exact absurd (le_csSup bd hb) (not_le.2 h)
  let Z : Set (ℝ × E) := {p | p.1 ∈ Ico (a / 2) a ∧ ∃ γ, γ 0 = x0 ∧ (∀ t ∈ Icc 0 p.1, Q γ t) ∧ γ p.1 = p.2}
  have cK := hK (a / 2) (by linarith)
  --> cK : IsCompact {p | p.1 ∈ Icc (a / 2) T ∧ p ∈ O ∧ F p = 0}
  have sub : closure Z ⊆ _ := closure_minimal (by
    --> ⊢ Z ⊆ {p | p.1 ∈ Icc (a / 2) T ∧ p ∈ O ∧ F p = 0}
    rintro ⟨t, x⟩ ⟨ht, γ, -, h, e⟩
    --> t : ℝ;  x : E;  ht : (t, x).1 ∈ Ico (a / 2) a;  γ : ℝ → E;  h : ∀ t_1 ∈ Icc 0 (t, x).1, Q γ t_1
    --> e : γ (t, x).1 = (t, x).2  ⊢ (t, x) ∈ {p | p.1 ∈ Icc (a / 2) T ∧ p ∈ O ∧ F p = 0}
    simp only at e ht h; subst e
    --> ht : t ∈ Ico (a / 2) a;  h : ∀ t_1 ∈ Icc 0 t, Q γ t_1
    --> ⊢ (t, γ t) ∈ {p | p.1 ∈ Icc (a / 2) T ∧ p ∈ O ∧ F p = 0}
    exact ⟨⟨ht.1, by linarith [ht.2]⟩, (h t ⟨by linarith [ht.1], le_rfl⟩).self_of_nhds.2⟩) cK.isClosed
  --> sub : closure[instTopologicalSpaceProd] Z ⊆ {p | p.1 ∈ Icc (a / 2) T ∧ p ∈ O ∧ F p = 0}
  have : closure (Ico (a / 2) a) ⊆ Prod.fst '' closure Z := closure_minimal (fun t ht => by
    --> t : ℝ;  ht : t ∈ Ico (a / 2) a  ⊢ t ∈ Prod.fst '' closure[instTopologicalSpaceProd] Z
    obtain ⟨b, hb, h⟩ := exists_lt_of_lt_csSup ⟨0, R0⟩ ht.2
    --> b : ℝ;  hb : b ∈ {a | R a};  h : t < b
    obtain ⟨γ, h1, h2⟩ := Rm _ _ h.le hb
    --> γ : ℝ → E;  h1 : γ 0 = x0;  h2 : ∀ t_1 ∈ Icc 0 t, Q γ t_1
    exact ⟨(t, γ t), subset_closure ⟨ht, γ, h1, h2, rfl⟩, rfl⟩)
    ((cK.of_isClosed_subset isClosed_closure sub).image continuous_fst).isClosed
  rw [closure_Ico (by linarith)] at this
  --> this : Icc (a / 2) a ⊆ Prod.fst '' closure[instTopologicalSpaceProd] Z
  obtain ⟨p, hp, pa⟩ := this ⟨by linarith, le_rfl⟩
  --> p : ℝ × E;  hp : p ∈ closure[instTopologicalSpaceProd] Z;  pa : p.1 = a
  obtain ⟨g, -, g1, g2⟩ := loc p (pa ▸ ⟨a0.le, aT⟩) (sub hp).2.1 (sub hp).2.2
  --> g : ℝ → E;  g1 : Q g p.1;  g2 : ∀ᶠ (v : ℝ × E) in 𝓝 p, F v = 0 → g v.1 = v.2
  obtain ⟨e, he, h3⟩ := Metric.eventually_nhds_iff.1 g1.eventually_nhds
  --> e : ℝ;  he : e > 0
  --> h3 : ∀ ⦃y : ℝ⦄, dist y p.1 < e → ∀ᶠ (x : ℝ) in 𝓝 y, AnalyticAt ℝ g x ∧ (x, g x) ∈ O ∧ F (x, g x) = 0
  obtain ⟨⟨b, x⟩, ⟨hb, γ, γ0, γ1, γ2⟩, q1, q2⟩ := ((mem_closure_iff_frequently.1 hp).and_eventually
    (g2.eventually_nhds.and (continuous_fst.continuousAt.eventually (lt_mem_nhds (by linarith : p.1 - e < p.1))))).exists
  --> b : ℝ;  x : E;  hb : (b, x).1 ∈ Ico (a / 2) a;  γ : ℝ → E;  γ0 : γ 0 = x0
  --> γ1 : ∀ t ∈ Icc 0 (b, x).1, Q γ t;  γ2 : γ (b, x).1 = (b, x).2
  --> q1 : ∀ᶠ (x : ℝ × E) in 𝓝 (b, x), F x = 0 → g x.1 = x.2;  q2 : p.1 - e < (b, x).1
  simp only at γ2 hb q2 γ1; subst γ2
  --> hb : b ∈ Ico (a / 2) a;  γ1 : ∀ t ∈ Icc 0 b, Q γ t;  q2 : p.1 - e < b
  --> q1 : ∀ᶠ (x : ℝ × E) in 𝓝 (b, γ b), F x = 0 → g x.1 = x.2
  have b0 : 0 ≤ b := by linarith [hb.1]
  refine ⟨fun t => if t ≤ b then γ t else g t, by simp [b0, γ0], fun t ht => ?_⟩
  --> t : ℝ;  ht : t ∈ Icc 0 a  ⊢ Q (fun t => if t ≤ b then γ t else g t) t
  rcases lt_trichotomy t b with h | rfl | h
  --> h : t < b
  · exact Qc _ _ _ (γ1 t ⟨ht.1, h.le⟩) ((eventually_lt_nhds h).mono fun s hs => (if_pos hs.le).symm)
  --> hb : t ∈ Ico (a / 2) a;  γ1 : ∀ t_1 ∈ Icc 0 t, Q γ t_1;  q2 : p.1 - e < t
  --> q1 : ∀ᶠ (x : ℝ × E) in 𝓝 (t, γ t), F x = 0 → g x.1 = x.2;  b0 : 0 ≤ t
  --> ⊢ Q (fun t_1 => if t_1 ≤ t then γ t_1 else g t_1) t
  · have q := γ1 t ⟨ht.1, le_rfl⟩
    --> q : Q γ t
    refine Qc _ _ _ q ?_
    --> ⊢ γ =ᶠ[𝓝 t] fun t_1 => if t_1 ≤ t then γ t_1 else g t_1
    filter_upwards [q, (continuousAt_id.prodMk q.self_of_nhds.1.continuousAt).eventually q1] with s h1 h2
    --> s : ℝ;  h1 : AnalyticAt ℝ γ s ∧ (s, γ s) ∈ O ∧ F (s, γ s) = 0
    --> h2 : F (id s, γ s) = 0 → g (id s) = γ s  ⊢ γ s = if s ≤ t then γ s else g s
    have : g s = γ s := h2 h1.2.2
    simp [this]
  --> h : b < t
  · exact Qc _ _ _ (h3 (abs_lt.2 ⟨by linarith, by linarith [ht.2]⟩))
      ((eventually_gt_nhds h).mono fun s hs => (if_neg (not_le.2 hs)).symm)

theorem perron_path {X : Type} (S : Finset X) (T : ℝ) (Sol : ℝ → (X → ℝ) → Prop) (ψ : ℝ → X → ℝ)
    (hc : IsClosed {p : ℝ × (X → ℝ) | Sol p.1 p.2})
    (hlin : ∀ t v w (a b : ℝ), Sol t v → Sol t w → Sol t fun x => a * v x + b * w x)
    (hsupp : ∀ t v, Sol t v → ∀ x ∉ S, v x = 0)
    (hirr : ∀ t ∈ Ioo 0 T, ∀ v, Sol t v → (∀ x, 0 ≤ v x) → ∀ x ∈ S, v x = 0 → ∀ y ∈ S, v y = 0)
    (han : ∀ t ∈ Ioc 0 T, ∀ x, AnalyticAt ℝ (ψ · x) t) (hne : ∃ t ∈ Ioc 0 T, ∃ x, ψ t x ≠ 0)
    (hsol : ∀ t ∈ Ioo 0 T, Sol t (ψ t)) (h0 : ∀ᶠ t in 𝓝[>] 0, (∀ x, 0 ≤ ψ t x) ∨ ∀ x, ψ t x ≤ 0) :
    ∀ t ∈ Ioo 0 T, ∃ v, Sol t v ∧ (∀ x ∈ S, 0 < v x) ∧ ∃ c, ∀ x, ψ t x = c * v x := by
  obtain ⟨t1, ht1, x1, hx1⟩ := hne
  --> t1 : ℝ;  ht1 : t1 ∈ Ioc 0 T;  x1 : X;  hx1 : ψ t1 x1 ≠ 0
  have fr : ∀ t ∈ Ioo 0 T, ∃ᶠ s in 𝓝 t, ψ s x1 ≠ 0 ∧ s ∈ Ioo 0 T := fun t ht =>
    Frequently.and_eventually (fun h => hx1 (AnalyticOnNhd.eqOn_zero_of_preconnected_of_eventuallyEq_zero (𝕜 := ℝ) (f := (ψ · x1))
      (fun t ht => han t ht x1) isPreconnected_Ioc (Ioo_subset_Ioc_self ht) (h.mono fun s hs => not_not.1 hs) ht1))
      (Ioo_mem_nhds ht.1 ht.2)
  let A : Set (X → ℝ) → Set ℝ := fun C => {t | ∃ v ∈ C, Sol t v ∧ ∑ x ∈ S, |v x| = 1}
  have cl : ∀ C, IsClosed C → IsClosed (A C) := by
    intro C hC
    --> C : Set (X → ℝ);  hC : IsClosed C
    let K := Icc (-1 : X → ℝ) 1
    have : CompactSpace K := isCompact_iff_compactSpace.1 isCompact_Icc
    have c2 : Continuous fun p : ℝ × K => p.2.1 := by fun_prop
    have := isClosedMap_fst_of_compactSpace {p : ℝ × K | p.2.1 ∈ C ∧ Sol p.1 p.2.1 ∧ ∑ x ∈ S, |p.2.1 x| = 1}
      ((hC.preimage c2).inter ((hc.preimage (continuous_fst.prodMk c2)).inter (isClosed_eq
        (continuous_finset_sum _ fun x _ => ((continuous_apply x).comp c2).abs) continuous_const)))
    --> this : IsClosed (Prod.fst '' {p | ↑p.2 ∈ C ∧ Sol p.1 ↑p.2 ∧ ∑ x ∈ S, |↑p.2 x| = 1})
    convert this
    --> ⊢ A C = Prod.fst '' {p | ↑p.2 ∈ C ∧ Sol p.1 ↑p.2 ∧ ∑ x ∈ S, |↑p.2 x| = 1}
    ext t
    --> t : ℝ  ⊢ t ∈ A C ↔ t ∈ Prod.fst '' {p | ↑p.2 ∈ C ∧ Sol p.1 ↑p.2 ∧ ∑ x ∈ S, |↑p.2 x| = 1}
    refine ⟨fun ⟨v, h⟩ => ?_, fun ⟨p, h, e⟩ => ⟨p.2.1, e ▸ h⟩⟩
    --> x✝ : t ∈ A C;  v : X → ℝ;  h : v ∈ C ∧ Sol t v ∧ ∑ x ∈ S, |v x| = 1
    --> ⊢ t ∈ Prod.fst '' {p | ↑p.2 ∈ C ∧ Sol p.1 ↑p.2 ∧ ∑ x ∈ S, |↑p.2 x| = 1}
    have : ∀ x, |v x| ≤ 1 := fun x => by
      --> x : X  ⊢ |v x| ≤ 1
      by_cases hx : x ∈ S
      --> hx : x ∈ S
      · exact h.2.2 ▸ Finset.single_le_sum (f := fun x => |v x|) (fun _ _ => abs_nonneg _) hx
      --> hx : x ∉ S
      · simp [hsupp t v h.2.1 x hx]
    exact ⟨(t, ⟨v, fun x => (abs_le.1 (this x)).1, fun x => (abs_le.1 (this x)).2⟩), h, rfl⟩
  have smul : ∀ t v (a : ℝ), Sol t v → Sol t fun x => a * v x := fun t v a h => by simpa using hlin t v v a 0 h h
  have nrm : ∀ t v, Sol t v → v x1 ≠ 0 → ∃ a > 0, ∑ x ∈ S, |a * v x| = 1 := fun t v h h1 => by
    --> t : ℝ;  v : X → ℝ;  h : Sol t v;  h1 : v x1 ≠ 0  ⊢ ∃ a > 0, ∑ x ∈ S, |a * v x| = 1
    have : 0 < ∑ x ∈ S, |v x| := Finset.sum_pos' (fun _ _ => abs_nonneg _)
      ⟨x1, by_contra fun hx => h1 (hsupp t v h _ hx), abs_pos.2 h1⟩
    refine ⟨_, inv_pos.2 this, ?_⟩
    --> ⊢ ∑ x ∈ S, |(∑ x ∈ S, |v x|)⁻¹ * v x| = 1
    simp only [abs_mul, abs_of_pos (inv_pos.2 this), ← Finset.mul_sum, inv_mul_cancel₀ this.ne']
  have ex : ∀ t ∈ Ioo 0 T, t ∈ A univ := fun t ht => (cl _ isClosed_univ).closure_subset <|
    mem_closure_iff_frequently.2 <| (fr t ht).mono fun s hs => by
      --> t : ℝ;  ht : t ∈ Ioo 0 T;  s : ℝ;  hs : ψ s x1 ≠ 0 ∧ s ∈ Ioo 0 T  ⊢ s ∈ A univ
      obtain ⟨a, -, ha⟩ := nrm s _ (hsol s hs.2) hs.1
      --> a : ℝ;  ha : ∑ x ∈ S, |a * ψ s x| = 1
      exact ⟨_, trivial, smul s _ a (hsol s hs.2), ha⟩
  let P : Set (X → ℝ) := Ici 0
  let N : Set (X → ℝ) := ⋃ x ∈ S, ⋃ y ∈ S, {v | v x * v y ≤ 0}
  have key : ∀ t ∈ Ioo 0 T, t ∈ A P → ∃ v, Sol t v ∧ (∀ x ∈ S, 0 < v x) ∧ ∀ w, Sol t w → ∃ c, ∀ x, w x = c * v x := by
    rintro t ht ⟨v, v0, hv, v1⟩
    --> t : ℝ;  ht : t ∈ Ioo 0 T;  v : X → ℝ;  v0 : v ∈ P;  hv : Sol t v;  v1 : ∑ x ∈ S, |v x| = 1
    have pos : ∀ x ∈ S, 0 < v x := fun x hx => (v0 x).lt_of_ne' fun h => by
      --> x : X;  hx : x ∈ S;  h : v x = 0 x  ⊢ False
      rw [Finset.sum_eq_zero fun y hy => by simp [hirr t ht v hv v0 x hx h y hy]] at v1; /-> v1 : 0 = 1 -/ simp at v1
    refine ⟨v, hv, pos, fun w hw => ?_⟩
    --> w : X → ℝ;  hw : Sol t w
    obtain ⟨x, hx, hm⟩ := S.exists_min_image (fun x => w x / v x) (Finset.nonempty_of_sum_ne_zero (v1 ▸ one_ne_zero))
    --> x : X;  hx : x ∈ S;  hm : ∀ x' ∈ S, w x / v x ≤ w x' / v x'
    refine ⟨w x / v x, fun y => ?_⟩
    --> y : X  ⊢ w y = w x / v x * v y
    by_cases hy : y ∈ S
    swap; /-> hy : y ∉ S -/ simp [hsupp t v hv y hy, hsupp t w hw y hy]
    --> hy : y ∈ S
    have := hirr t ht _ (hlin t w v 1 (-(w x / v x)) hw hv) (fun y => by
      --> hy : y✝ ∈ S  ⊢ 0 ≤ 1 * w y + -(w x / v x) * v y
      by_cases hy : y ∈ S
      --> hy : y ∈ S
      · linarith [(le_div_iff₀ (pos y hy)).1 (hm y hy)]
      --> hy : y ∉ S
      · simp [hsupp t v hv y hy, hsupp t w hw y hy]) x hx (by have := pos x hx; field_simp; ring) y hy
    --> this : 1 * w y + -(w x / v x) * v y = 0
    linarith
  have cN : IsClosed N := isClosed_biUnion_finset fun x _ => isClosed_biUnion_finset fun y _ =>
    isClosed_le (by fun_prop) continuous_const
  have disj : ∀ t ∈ Ioo 0 T, t ∈ A P → t ∉ A N := by
    rintro t ht h ⟨w, hN, hw, w1⟩
    --> t : ℝ;  ht : t ∈ Ioo 0 T;  h : t ∈ A P;  w : X → ℝ;  hN : w ∈ N;  hw : Sol t w
    --> w1 : ∑ x ∈ S, |w x| = 1  ⊢ False
    obtain ⟨v, -, pos, h⟩ := key t ht h
    --> v : X → ℝ;  pos : ∀ x ∈ S, 0 < v x;  h : ∀ (w : X → ℝ), Sol t w → ∃ c, ∀ (x : X), w x = c * v x
    obtain ⟨c, hc⟩ := h w hw
    --> c : ℝ;  hc : ∀ (x : X), w x = c * v x
    simp only [N, mem_iUnion, mem_setOf_eq, hc] at hN w1
    --> hN : ∃ i, ∃ (_ : i ∈ S), ∃ i_1, ∃ (_ : i_1 ∈ S), c * v i * (c * v i_1) ≤ 0
    --> w1 : ∑ x ∈ S, |c * v x| = 1
    obtain ⟨x, hx, y, hy, h⟩ := hN
    --> x : X;  hx : x ∈ S;  y : X;  hy : y ∈ S;  h : c * v x * (c * v y) ≤ 0
    have : c ≠ 0 := by rintro rfl; /-> hc : ∀ (x : X), w x = 0 * v x;  w1 : ∑ x ∈ S, |0 * v x| = 1;  h : 0 * v x * (0 * v y) ≤ 0  ⊢ False -/ simp at w1
    have := pos x hx; have := pos y hy
    --> this✝ : 0 < v x;  this : 0 < v y
    have : 0 < c ^ 2 * v x * v y := by positivity
    linarith
  have := isPreconnected_iff_subset_of_disjoint_closed.1 (isPreconnected_Ioo (a := 0) (b := T)) _ _
    (cl P isClosed_Ici) (cl N cN) (fun t ht => by
      --> t : ℝ;  ht : t ∈ Ioo 0 T  ⊢ t ∈ A P ∪ A N
      obtain ⟨v, -, hv, v1⟩ := ex t ht
      --> v : X → ℝ;  hv : Sol t v;  v1 : ∑ x ∈ S, |v x| = 1
      by_cases h1 : ∀ x, 0 ≤ v x
      --> h1 : ∀ (x : X), 0 ≤ v x
      · exact .inl ⟨v, h1, hv, v1⟩
      --> h1 : ¬∀ (x : X), 0 ≤ v x
      by_cases h2 : ∀ x, 0 ≤ -1 * v x
      --> h2 : ∀ (x : X), 0 ≤ -1 * v x
      · exact .inl ⟨_, h2, smul t v _ hv, by simpa using v1⟩
      --> h2 : ¬∀ (x : X), 0 ≤ -1 * v x
      push Not at h1 h2
      --> h1 : ∃ x, v x < 0;  h2 : ∃ x, -1 * v x < 0
      obtain ⟨x, hx⟩ := h1; obtain ⟨y, hy⟩ := h2
      --> x : X;  hx : v x < 0;  y : X;  hy : -1 * v y < 0
      refine .inr ⟨v, ?_, hv, v1⟩
      --> ⊢ v ∈ N
      simp only [N, mem_iUnion, mem_setOf_eq]
      --> ⊢ ∃ i, ∃ (_ : i ∈ S), ∃ i_1, ∃ (_ : i_1 ∈ S), v i * v i_1 ≤ 0
      exact ⟨x, by_contra fun h => by linarith [hsupp t v hv x h], y, by_contra fun h => by linarith [hsupp t v hv y h], by nlinarith⟩)
    (eq_empty_of_forall_notMem fun t h => disj t h.1 h.2.1 h.2.2)
  --> this : Ioo 0 T ⊆ A P ∨ Ioo 0 T ⊆ A N
  rcases this with h | h
  --> h : Ioo 0 T ⊆ A P
  · intro t ht
    --> t : ℝ;  ht : t ∈ Ioo 0 T
    obtain ⟨v, a, b, c⟩ := key t ht (h ht)
    --> v : X → ℝ;  a : Sol t v;  b : ∀ x ∈ S, 0 < v x
    --> c : ∀ (w : X → ℝ), Sol t w → ∃ c, ∀ (x : X), w x = c * v x
    exact ⟨v, a, b, c _ (hsol t ht)⟩
  --> h : Ioo 0 T ⊆ A N
  exfalso
  --> ⊢ False
  obtain ⟨t, h1, ht⟩ := ((eventually_eventually_nhdsWithin.2 h0).and (Ioo_mem_nhdsGT (ht1.1.trans_le ht1.2))).exists
  --> t : ℝ;  h1 : ∀ᶠ (x : ℝ) in 𝓝[Ioi 0] t, (∀ (x_1 : X), 0 ≤ ψ x x_1) ∨ ∀ (x_1 : X), ψ x x_1 ≤ 0
  --> ht : 0 < t ∧ t < T
  rw [nhdsWithin_eq_nhds.2 (Ioi_mem_nhds ht.1)] at h1
  --> h1 : ∀ᶠ (x : ℝ) in 𝓝 t, (∀ (x_1 : X), 0 ≤ ψ x x_1) ∨ ∀ (x_1 : X), ψ x x_1 ≤ 0
  obtain ⟨s, ⟨s1, hs⟩, s2⟩ := ((fr t ht).and_eventually h1).exists
  --> s : ℝ;  s2 : (∀ (x : X), 0 ≤ ψ s x) ∨ ∀ (x : X), ψ s x ≤ 0;  s1 : ψ s x1 ≠ 0;  hs : s ∈ Ioo 0 T
  obtain ⟨a, a0, ha⟩ := nrm s _ (hsol s hs) s1
  --> a : ℝ;  a0 : a > 0;  ha : ∑ x ∈ S, |a * ψ s x| = 1
  refine disj s hs ?_ (h hs)
  --> ⊢ s ∈ A P
  rcases s2 with s2 | s2
  --> s2 : ∀ (x : X), 0 ≤ ψ s x
  · exact ⟨_, fun x => mul_nonneg a0.le (s2 x), smul s _ a (hsol s hs), ha⟩
  --> s2 : ∀ (x : X), ψ s x ≤ 0
  · exact ⟨_, fun x => mul_nonneg_of_nonpos_of_nonpos (by linarith) (s2 x), smul s _ (-a) (hsol s hs), by simpa using ha⟩

end
end LW
/-! ## Positive weights attached to the spin rapidities -/
namespace LW
noncomputable section
open Finset Filter Topology MeasureTheory
open Complex (I)
open scoped Real

def Lor (v x : ℝ) : ℝ := v / (x ^ 2 + v ^ 2)

lemma Lor_pos {v : ℝ} (h : 0 < v) (x) : 0 < Lor v x := by unfold Lor; /-> ⊢ 0 < v / (x ^ 2 + v ^ 2) -/ positivity
lemma Lor_le {v : ℝ} (h : 0 < v) (x) : Lor v x ≤ 1 / v := by
  unfold Lor; rw [div_le_div_iff₀ (by positivity) h]; /-> ⊢ v * v ≤ 1 * (x ^ 2 + v ^ 2) -/ nlinarith [sq_nonneg x]
lemma Lor_comm (v x y : ℝ) : Lor v (x - y) = Lor v (y - x) := by unfold Lor; /-> ⊢ v / ((x - y) ^ 2 + v ^ 2) = v / ((y - x) ^ 2 + v ^ 2) -/ ring
lemma Lor_cont {v : ℝ} (h : 0 < v) : Continuous (Lor v) :=
  continuous_const.div (by fun_prop) fun x => by positivity
@[fun_prop] lemma Lor_cont1 : Continuous (Lor 1) := Lor_cont one_pos

lemma atan_deriv {f : ℝ → ℝ} {f' x v : ℝ} (h : HasDerivAt f f' x) (hv : v ≠ 0) :
    HasDerivAt (fun x => Real.arctan (f x / v)) (Lor v (f x) * f') x :=
  (h.div_const v).arctan.congr_deriv (by unfold Lor; field_simp; /-> ⊢ f' * (f x ^ 2 + v ^ 2) = (v ^ 2 + f x ^ 2) * f' -/ ring)
lemma atan_deriv1 {f : ℝ → ℝ} {f' x : ℝ} (h : HasDerivAt f f' x) :
    HasDerivAt (fun x => Real.arctan (f x)) (Lor 1 (f x) * f') x := by simpa using atan_deriv h one_ne_zero

lemma Lor_one (x : ℝ) : Lor 1 x = (1 + x ^ 2)⁻¹ := by unfold Lor; /-> ⊢ 1 / (x ^ 2 + 1 ^ 2) = (1 + x ^ 2)⁻¹ -/ ring
lemma Lor_int (a : ℝ) : Integrable fun x => Lor 1 (x - a) := by
  simp only [Lor_one]; /-> ⊢ Integrable (fun x => (1 + (x - a) ^ 2)⁻¹) volume -/ exact integrable_inv_one_add_sq.comp_sub_right a
lemma Lor_int2 (a b : ℝ) : Integrable fun x => Lor 1 (x - a) * Lor 1 (x - b) :=
  (Lor_int b).bdd_mul (c := 1) (by fun_prop : Continuous _).aestronglyMeasurable (.of_forall fun x => by
    --> ⊢ ‖Lor 1 (x - a)‖ ≤ 1
    simpa [abs_of_pos (Lor_pos one_pos _)] using Lor_le one_pos (x - a))

lemma poisson (a b : ℝ) : ∫ x, Lor 1 (x - a) * Lor 1 (x - b) = π * Lor 2 (a - b) := by
  obtain ⟨g, g0, hg, hd⟩ : ∃ g : ℝ → ℝ, g 0 = 0 ∧ ContinuousAt g 0 ∧
      ∀ y, 1 + (a - b) * y ≠ 0 → HasDerivAt g (1 / (1 + (a - b) * y)) y := by
    by_cases h : a - b = 0
    --> h : a - b = 0
    · exact ⟨id, rfl, continuousAt_id, fun y _ => by simpa [h] using hasDerivAt_id y⟩
    --> h : ¬a - b = 0
    refine ⟨fun y => Real.log (1 + (a - b) * y) / (a - b), by simp, by fun_prop (disch := simp), fun y hy => ?_⟩
    --> y : ℝ;  hy : 1 + (a - b) * y ≠ 0
    --> ⊢ HasDerivAt (fun y => Real.log (1 + (a - b) * y) / (a - b)) (1 / (1 + (a - b) * y)) y
    exact (((((hasDerivAt_id' y).const_mul _).const_add 1).log hy).div_const _).congr_deriv (by field_simp)
  let r : ℝ → ℝ := fun x => (2 * (x - a) + (a - b)) / ((x - a) ^ 2 + 1)
  have hr : ∀ l : Filter ℝ, Tendsto (fun x => (x - a)⁻¹) l (𝓝 0) → (∀ᶠ x in l, x ≠ a) →
      Tendsto (fun x => g (r x)) l (𝓝 0) := fun l h1 h2 => by
    --> l : Filter ℝ;  h1 : Tendsto (fun x => (x - a)⁻¹) l (𝓝 0);  h2 : ∀ᶠ (x : ℝ) in l, x ≠ a
    --> ⊢ Tendsto (fun x => g (r x)) l (𝓝 0)
    have := ((by fun_prop (disch := simp) : ContinuousAt (fun y : ℝ => (2 * y + (a - b) * y ^ 2) / (1 + y ^ 2)) 0).tendsto.comp h1)
    --> this : Tendsto ((fun y => (2 * y + (a - b) * y ^ 2) / (1 + y ^ 2)) ∘ fun x => (x - a)⁻¹) l (𝓝 ((2 * 0 + (a - b) * 0 ^ 2) / (1 + 0 ^ 2)))
    refine g0 ▸ hg.tendsto.comp (Tendsto.congr' ?_ (by simpa using this))
    --> ⊢ ((fun y => (2 * y + (a - b) * y ^ 2) / (1 + y ^ 2)) ∘ fun x => (x - a)⁻¹) =ᶠ[l] r
    filter_upwards [h2] with x hx
    --> x : ℝ;  hx : x ≠ a
    --> ⊢ ((fun y => (2 * y + (a - b) * y ^ 2) / (1 + y ^ 2)) ∘ fun x => (x - a)⁻¹) x = r x
    have := sub_ne_zero.2 hx
    --> this : x - a ≠ 0
    simp only [r, Function.comp]; /-> ⊢ (2 * (x - a)⁻¹ + (a - b) * (x - a)⁻¹ ^ 2) / (1 + (x - a)⁻¹ ^ 2) = (2 * (x - a) + (a - b)) / ((x - a) ^ 2 + 1) -/ field_simp
  have t1 : ∀ a : ℝ, Tendsto (fun x : ℝ => x - a) atTop atTop := fun a => tendsto_atTop_add_const_right _ _ tendsto_id
  have t2 : ∀ a : ℝ, Tendsto (fun x : ℝ => x - a) atBot atBot := fun a => tendsto_atBot_add_const_right _ _ tendsto_id
  have a1 := fun a => (tendsto_nhds_of_tendsto_nhdsWithin Real.tendsto_arctan_atTop).comp (t1 a)
  --> a1 : ∀ (a : ℝ), Tendsto (Real.arctan ∘ fun x => x - a) atTop (𝓝 (π / 2))
  have a2 := fun a => (tendsto_nhds_of_tendsto_nhdsWithin Real.tendsto_arctan_atBot).comp (t2 a)
  --> a2 : ∀ (a : ℝ), Tendsto (Real.arctan ∘ fun x => x - a) atBot (𝓝 (-(π / 2)))
  rw [integral_of_hasDerivAt_of_tendsto (f := fun x => (Real.arctan (x - a) + Real.arctan (x - b) + g (r x)) / ((a - b) ^ 2 + 4))
    ?_ (Lor_int2 a b) ((((a2 a).add (a2 b)).add (hr _ (t2 a).inv_tendsto_atBot (eventually_ne_atBot a))).div_const _)
    ((((a1 a).add (a1 b)).add (hr _ (t1 a).inv_tendsto_atTop (eventually_ne_atTop a))).div_const _)]
  --> ⊢ (π / 2 + π / 2 + 0) / ((a - b) ^ 2 + 4) - (-(π / 2) + -(π / 2) + 0) / ((a - b) ^ 2 + 4) = π * Lor 2 (a - b)
  · unfold Lor; /-> ⊢ … = π * (2 / ((a - b) ^ 2 + 2 ^ 2)) -/ ring
  --> ⊢ ∀ (x : ℝ), HasDerivAt (fun x => (Real.arctan (x - a) + Real.arctan (x - b) + g (r x)) / ((a - b) ^ 2 + 4)) (Lor 1 (x - a) * Lor 1 (x - b)) x
  intro x
  --> x : ℝ
  have d := fun a => (hasDerivAt_id' x).sub_const a
  --> d : ∀ (a : ℝ), HasDerivAt (fun x => x - a) 1 x
  have e : 1 + (a - b) * r x = ((x - b) ^ 2 + 1) / ((x - a) ^ 2 + 1) := by simp only [r]; field_simp; /-> ⊢ (x - a) ^ 2 + 1 + (a - b) * (2 * (x - a) + (a - b)) = (x - b) ^ 2 + 1 -/ ring
  have dr : HasDerivAt r _ x := (((d a).const_mul 2).add_const _).fun_div (((d a).fun_pow 2).add_const 1) (by positivity)
  --> dr : HasDerivAt r ((2 * 1 * ((x - a) ^ 2 + 1) - (2 * (x - a) + (a - b)) * (↑2 * (x - a) ^ (2 - 1) * 1)) / ((x - a) ^ 2 + 1) ^ 2) x
  refine ((((d a).arctan.add (d b).arctan).add ((hd (r x) (by rw [e]; positivity)).comp x dr)).div_const _).congr_deriv ?_
  --> ⊢ (1 / (1 + (x - a) ^ 2) * 1 + 1 / (1 + (x - b) ^ 2) * 1 + 1 / (1 + (a - b) * r x) * ((2 * 1 * ((x - a) ^ 2 + 1) - (2 * (x - a) + (a - b)) * (↑2 * (x - a) ^ (2 - 1) * 1)) / ((x - a) ^ 2 + 1) ^ 2)) / ((a - b) ^ 2 + 4) = Lor 1 (x - a) * Lor 1 (x - b)
  rw [e]; unfold Lor; norm_num; field_simp; /-> ⊢ (1 + (x - b) ^ 2 + (1 + (x - a) ^ 2)) * ((x - a) ^ 2 + 1) * ((x - b) ^ 2 + 1) + (1 + (x - a) ^ 2) * (1 + (x - b) ^ 2) * 2 * ((x - a) ^ 2 + 1 - (x - a) * ((x - a) * 2 + (a - b))) = (1 + (x - a) ^ 2) * (1 + (x - b) ^ 2) * ((a - b) ^ 2 + 4) -/ ring

variable {M : ℕ} {Λ W : Fin M → ℝ}

lemma poisson_max {C : ℝ} (h : ∀ x, ∑ β, W β * Lor 1 (x - Λ β) ≤ C) (a : ℝ) : ∑ β, W β * Lor 2 (a - Λ β) ≤ C := by
  have i := fun β (_ : β ∈ univ) => (Lor_int2 a (Λ β)).const_mul (W β)
  --> i : ∀ β ∈ univ, Integrable (fun x => W β * (Lor 1 (x - a) * Lor 1 (x - Λ β))) volume
  have := integral_mono (integrable_finset_sum _ i) ((Lor_int a).mul_const C) fun x => by
    --> x : ℝ  ⊢ ∑ i, W i * (Lor 1 (x - a) * Lor 1 (x - Λ i)) ≤ Lor 1 (x - a) * C
    simp only [mul_left_comm (W _), ← mul_sum]
    --> ⊢ Lor 1 (x - a) * ∑ i, W i * Lor 1 (x - Λ i) ≤ Lor 1 (x - a) * C
    exact mul_le_mul_of_nonneg_left (h x) (Lor_pos one_pos _).le
  --> this : ∫ (x : ℝ), ∑ i, W i * (Lor 1 (x - a) * Lor 1 (x - Λ i)) ≤ ∫ (x : ℝ), Lor 1 (x - a) * C
  simp only [integral_finset_sum _ i, integral_const_mul, poisson, integral_mul_const] at this
  --> this : ∑ x, W x * (π * Lor 2 (a - Λ x)) ≤ (∫ (a_1 : ℝ), Lor 1 (a_1 - a)) * C
  simp only [integral_sub_right_eq_self (Lor 1), mul_left_comm (W _), ← mul_sum] at this
  --> this : π * ∑ i, W i * Lor 2 (a - Λ i) ≤ (∫ (x : ℝ), Lor 1 x ∂volume) * C
  simp only [Lor_one, integral_univ_inv_one_add_sq] at this
  --> this : π * ∑ i, W i * Lor 2 (a - Λ i) ≤ π * C
  exact le_of_mul_le_mul_left this Real.pi_pos

lemma poisson_psd (Λ d : Fin M → ℝ) : 0 ≤ ∑ α, ∑ β, d α * d β * Lor 2 (Λ α - Λ β) := by
  have i := fun (p : Fin M × Fin M) (_ : p ∈ univ) => (Lor_int2 (Λ p.1) (Λ p.2)).const_mul (d p.1 * d p.2)
  --> i : ∀ p ∈ univ, Integrable (fun x => d p.1 * d p.2 * (Lor 1 (x - Λ p.1) * Lor 1 (x - Λ p.2))) volume
  have := integral_finset_sum _ i
  --> this : ∫ (a : ℝ), ∑ i, d i.1 * d i.2 * (Lor 1 (a - Λ i.1) * Lor 1 (a - Λ i.2)) = ∑ i, ∫ (a : ℝ), d i.1 * d i.2 * (Lor 1 (a - Λ i.1) * Lor 1 (a - Λ i.2))
  simp only [integral_const_mul, poisson, Fintype.sum_prod_type, mul_left_comm _ π, ← mul_sum] at this
  --> this : ∫ (a : ℝ), ∑ x, ∑ x_1, d x * d x_1 * (Lor 1 (a - Λ x) * Lor 1 (a - Λ x_1)) = π * ∑ x, ∑ x_1, d x * d x_1 * Lor 2 (Λ x - Λ x_1)
  refine nonneg_of_mul_nonneg_right (this ▸ integral_nonneg fun x => ?_) Real.pi_pos
  --> x : ℝ  ⊢ 0 x ≤ ∑ x_1, ∑ x_2, d x_1 * d x_2 * (Lor 1 (x - Λ x_1) * Lor 1 (x - Λ x_2))
  refine (mul_self_nonneg (∑ α, d α * Lor 1 (x - Λ α))).trans_eq ?_
  --> ⊢ (∑ α, d α * Lor 1 (x - Λ α)) * ∑ α, d α * Lor 1 (x - Λ α) = …
  rw [sum_mul_sum]; /-> ⊢ ∑ i, ∑ j, d i * Lor 1 (x - Λ i) * (d j * Lor 1 (x - Λ j)) = … -/ exact sum_congr rfl fun _ _ => sum_congr rfl fun _ _ => by ring

def Ph (z : ℂ) (θ : ℝ) : Prop := ∃ r : ℝ, 0 < r ∧ z = r * Complex.exp (θ * I)

lemma Ph.mul {z w a b} (h : Ph z a) (h' : Ph w b) : Ph (z * w) (a + b) := by
  obtain ⟨r, hr, rfl⟩ := h; obtain ⟨s, hs, rfl⟩ := h'
  --> r : ℝ;  hr : 0 < r;  s : ℝ;  hs : 0 < s
  --> ⊢ Ph (↑r * Complex.exp (↑a * I) * (↑s * Complex.exp (↑b * I))) (a + b)
  exact ⟨r * s, by positivity, by push_cast; rw [add_mul, Complex.exp_add]; /-> ⊢ ↑r * Complex.exp (↑a * I) * (↑s * Complex.exp (↑b * I)) = ↑r * ↑s * (Complex.exp (↑a * I) * Complex.exp (↑b * I)) -/ ring⟩
lemma Ph.inv {z a} (h : Ph z a) : Ph z⁻¹ (-a) := by
  obtain ⟨r, hr, rfl⟩ := h
  --> r : ℝ;  hr : 0 < r  ⊢ Ph (↑r * Complex.exp (↑a * I))⁻¹ (-a)
  exact ⟨r⁻¹, by positivity, by push_cast; rw [neg_mul, Complex.exp_neg]; /-> ⊢ (↑r * Complex.exp (↑a * I))⁻¹ = (↑r)⁻¹ * (Complex.exp (↑a * I))⁻¹ -/ ring⟩
lemma Ph.prod {ι : Type} (S : Finset ι) {z : ι → ℂ} {a : ι → ℝ} (h : ∀ i ∈ S, Ph (z i) (a i)) :
    Ph (∏ i ∈ S, z i) (∑ i ∈ S, a i) := by
  induction S using Finset.cons_induction with
  --> h : ∀ i ∈ ∅, Ph (z i) (a i)  ⊢ Ph (∏ i ∈ ∅, z i) (∑ i ∈ ∅, a i)
  | empty => exact ⟨1, one_pos, by simp⟩
  --> i : ι;  hi : i ∉ S;  ih : (∀ i ∈ S, Ph (z i) (a i)) → Ph (∏ i ∈ S, z i) (∑ i ∈ S, a i)
  --> h : ∀ i_1 ∈ cons i S hi, Ph (z i_1) (a i_1)  ⊢ Ph (∏ i ∈ cons i S hi, z i) (∑ i ∈ cons i S hi, a i)
  | cons i S hi ih => rw [prod_cons, sum_cons]; /-> ⊢ Ph (z i * ∏ x ∈ S, z x) (a i + ∑ x ∈ S, a x) -/ exact (h i (by simp)).mul (ih fun j hj => h j (by simp [hj]))
lemma Ph.re {z : ℂ} (h : 0 < z.re) : Ph z (Real.arctan (z.im / z.re)) := by
  have : 0 < √(1 + (z.im / z.re) ^ 2) := by positivity
  refine ⟨z.re * √(1 + (z.im / z.re) ^ 2), by positivity, Complex.ext ?_ ?_⟩
  --> ⊢ z.re = (↑(z.re * √(1 + (z.im / z.re) ^ 2)) * Complex.exp (↑(Real.arctan (z.im / z.re)) * I)).re
  · rw [Complex.re_ofReal_mul, Complex.exp_ofReal_mul_I_re, Real.cos_arctan]; /-> ⊢ z.re = z.re * √(1 + (z.im / z.re) ^ 2) * (1 / √(1 + (z.im / z.re) ^ 2)) -/ field_simp
  --> ⊢ z.im = (↑(z.re * √(1 + (z.im / z.re) ^ 2)) * Complex.exp (↑(Real.arctan (z.im / z.re)) * I)).im
  · rw [Complex.im_ofReal_mul, Complex.exp_ofReal_mul_I_im, Real.sin_arctan]; /-> ⊢ z.im = z.re * √(1 + (z.im / z.re) ^ 2) * (z.im / z.re / √(1 + (z.im / z.re) ^ 2)) -/ field_simp
lemma Ph.im {z : ℂ} (h : 0 < z.im) : Ph z (π / 2 - Real.arctan (z.re / z.im)) := by
  have h1 : Ph I (π / 2) := ⟨1, one_pos, by simp⟩
  convert h1.mul (Ph.re (z := -I * z) (by simpa)) using 1
  --> ⊢ z = I * (-I * z)
  · simp [← mul_assoc]
  --> ⊢ π / 2 - Real.arctan (z.re / z.im) = π / 2 + Real.arctan ((-I * z).im / (-I * z).re)
  · simp [neg_div, sub_eq_add_neg]

/-- The spin equations, with driving term `a`. -/
def SpinF (a : ℝ) (Λ : Fin M → ℝ) (α : Fin M) : ℝ :=
  a - ∑ β, Real.arctan ((Λ α - Λ β) / 2) - π * (α - (M - 1) / 2)

structure Wt {J : Type} [Fintype J] (s : J → ℂ) (Λ W : Fin M → ℝ) : Prop where
  card : Fintype.card J = 2 * M
  inj : Function.Injective Λ
  pos : ∀ α, 0 < W α
  eq : ∀ α (e : ℂ), e = I ∨ e = -I → ∏ j, (Λ α + e - s j) = -W α * ∏ β ∈ univ.erase α, ((Λ α + e - Λ β) ^ 2 + 1)

variable {J : Type} [Fintype J] {s : J → ℂ}

lemma exists_Wt (hc : Fintype.card J = 2 * M) (hΛ : StrictMono Λ) (hs : ∀ j, (s j).im < 1)
    (hr : ∀ x, ∏ j, (x - starRingEnd ℂ (s j)) = ∏ j, (x - s j))
    (h : ∀ α, SpinF (∑ j, Real.arctan ((Λ α - (s j).re) / (1 - (s j).im))) Λ α = 0) : ∃ W, Wt s Λ W := by
  have : ∀ α, ∃ w : ℝ, 0 < w ∧ ∏ j, (Λ α + I - s j) = -w * ∏ β ∈ univ.erase α, ((Λ α + I - Λ β) ^ 2 + 1) := by
    intro α
    --> α : Fin M
    have h1 : Ph (∏ j, (Λ α + I - s j)) (∑ j, (π / 2 - Real.arctan ((Λ α - (s j).re) / (1 - (s j).im)))) :=
      Ph.prod _ fun j _ => by simpa using Ph.im (z := Λ α + I - s j) (by simpa using hs j)
    have h2 : Ph (∏ β ∈ univ.erase α, ((Λ α + I - Λ β) ^ 2 + 1))
        (∑ β ∈ univ.erase α, ((if α < β then π else 0) + (π / 2 - Real.arctan ((Λ α - Λ β) / 2)))) := by
      refine Ph.prod _ fun β hβ => ?_
      --> β : Fin M;  hβ : β ∈ univ.erase α
      --> ⊢ Ph ((↑(Λ α) + I - ↑(Λ β)) ^ 2 + 1) ((if α < β then π else 0) + (π / 2 - Real.arctan ((Λ α - Λ β) / 2)))
      rw [show (Λ α + I - Λ β) ^ 2 + 1 = (Λ α - Λ β) * (Λ α - Λ β + 2 * I) by linear_combination Complex.I_sq]
      --> ⊢ Ph ((↑(Λ α) - ↑(Λ β)) * (↑(Λ α) - ↑(Λ β) + 2 * I)) …
      refine Ph.mul ?_ (by simpa using Ph.im (z := Λ α - Λ β + 2 * I) (by simp))
      --> ⊢ Ph (↑(Λ α) - ↑(Λ β)) (if α < β then π else 0)
      split_ifs with hl
      --> hl : α < β  ⊢ Ph (↑(Λ α) - ↑(Λ β)) π
      · exact ⟨Λ β - Λ α, sub_pos.2 (hΛ hl), by simp⟩
      --> hl : ¬α < β  ⊢ Ph (↑(Λ α) - ↑(Λ β)) 0
      · exact ⟨Λ α - Λ β, sub_pos.2 (hΛ (by have := ne_of_mem_erase hβ; omega)), by simp⟩
    have h3 := (show Ph (-1) π from ⟨1, one_pos, by simp⟩).mul h2
    --> h3 : Ph (-1 * ∏ β ∈ univ.erase α, ((↑(Λ α) + I - ↑(Λ β)) ^ 2 + 1)) (π + ∑ β ∈ univ.erase α, ((if α < β then π else 0) + (π / 2 - Real.arctan ((Λ α - Λ β) / 2))))
    have e : π + ∑ β ∈ univ.erase α, ((if α < β then π else 0) + (π / 2 - Real.arctan ((Λ α - Λ β) / 2))) =
        ∑ j, (π / 2 - Real.arctan ((Λ α - (s j).re) / (1 - (s j).im))) := by
      have e1 := h α
      --> e1 : SpinF (∑ j, Real.arctan ((Λ α - (s j).re) / (1 - (s j).im))) Λ α = 0
      have e2 : ((M - 1 - α : ℕ) : ℝ) + 1 + α = M := by norm_cast; /-> ⊢ M - 1 - ↑α + 1 + ↑α = M -/ omega
      rw [sum_erase_eq_sub (mem_univ α)]
      --> ⊢ π + (∑ x, ((if α < x then π else 0) + (π / 2 - Real.arctan ((Λ α - Λ x) / 2))) - ((if α < α then π else 0) + (π / 2 - Real.arctan ((Λ α - Λ α) / 2)))) = …
      simp only [sum_add_distrib, sum_sub_distrib, ← sum_filter, filter_lt_eq_Ioi, sum_const, Fin.card_Ioi, card_univ, hc,
        Fintype.card_fin, nsmul_eq_mul, lt_irrefl, if_false, sub_self, zero_div, Real.arctan_zero, SpinF, Nat.cast_mul] at e1 ⊢
      --> e1 : ∑ j, … - ∑ β, Real.arctan ((Λ α - Λ β) / 2) - π * (↑↑α - (↑M - 1) / 2) = 0
      --> ⊢ π + (↑(M - 1 - ↑α) * π + (↑M * (π / 2) - ∑ x, Real.arctan ((Λ α - Λ x) / 2)) - (0 + (π / 2 - 0))) = ↑2 * ↑M * (π / 2) - ∑ x, Real.arctan ((Λ α - (s x).re) / (1 - (s x).im))
      linear_combination e1 + π * e2
    rw [e] at h3
    --> h3 : Ph … (∑ j, (π / 2 - Real.arctan ((Λ α - (s j).re) / (1 - (s j).im))))
    obtain ⟨r, hr, e1⟩ := h1
    --> r : ℝ;  hr : 0 < r
    --> e1 : ∏ j, (↑(Λ α) + I - s j) = ↑r * Complex.exp (↑(∑ j, (π / 2 - Real.arctan ((Λ α - (s j).re) / (1 - (s j).im)))) * I)
    obtain ⟨q, hq, e2⟩ := h3
    --> q : ℝ;  hq : 0 < q
    --> e2 : -1 * ∏ β ∈ univ.erase α, ((↑(Λ α) + I - ↑(Λ β)) ^ 2 + 1) = ↑q * Complex.exp (↑(∑ j, (π / 2 - Real.arctan ((Λ α - (s j).re) / (1 - (s j).im)))) * I)
    refine ⟨r / q, by positivity, ?_⟩
    --> ⊢ ∏ j, (↑(Λ α) + I - s j) = -↑(r / q) * ∏ β ∈ univ.erase α, ((↑(Λ α) + I - ↑(Λ β)) ^ 2 + 1)
    have : (q : ℂ) ≠ 0 := by exact_mod_cast hq.ne'
    rw [neg_one_mul, neg_eq_iff_eq_neg] at e2
    --> e2 : ∏ β ∈ univ.erase α, ((↑(Λ α) + I - ↑(Λ β)) ^ 2 + 1) = -(↑q * Complex.exp (↑(∑ j, (π / 2 - Real.arctan ((Λ α - (s j).re) / (1 - (s j).im)))) * I))
    rw [e1, e2, Complex.ofReal_div]; /-> ⊢ ↑r * Complex.exp (↑(∑ j, (π / 2 - Real.arctan ((Λ α - (s j).re) / (1 - (s j).im)))) * I) = -(↑r / ↑q) * -(↑q * Complex.exp (↑(∑ j, (π / 2 - Real.arctan ((Λ α - (s j).re) / (1 - (s j).im)))) * I)) -/ field_simp
  choose W h1 h2 using this
  --> W : Fin M → ℝ;  h1 : ∀ (α : Fin M), 0 < W α
  --> h2 : ∀ (α : Fin M), ∏ j, (↑(Λ α) + I - s j) = -↑(W α) * ∏ β ∈ univ.erase α, ((↑(Λ α) + I - ↑(Λ β)) ^ 2 + 1)
  refine ⟨W, hc, hΛ.injective, h1, ?_⟩
  --> ⊢ ∀ (α : Fin M) (e : ℂ), e = I ∨ e = -I → ∏ j, (↑(Λ α) + e - s j) = -↑(W α) * ∏ β ∈ univ.erase α, ((↑(Λ α) + e - ↑(Λ β)) ^ 2 + 1)
  rintro α e (rfl | rfl)
  --> α : Fin M  ⊢ ∏ j, (↑(Λ α) + I - s j) = -↑(W α) * ∏ β ∈ univ.erase α, ((↑(Λ α) + I - ↑(Λ β)) ^ 2 + 1)
  · exact h2 α
  --> α : Fin M
  --> ⊢ ∏ j, (↑(Λ α) + -I - s j) = -↑(W α) * ∏ β ∈ univ.erase α, ((↑(Λ α) + -I - ↑(Λ β)) ^ 2 + 1)
  · rw [← hr]; /-> ⊢ ∏ j, (↑(Λ α) + -I - (starRingEnd ℂ) (s j)) = -↑(W α) * ∏ β ∈ univ.erase α, ((↑(Λ α) + -I - ↑(Λ β)) ^ 2 + 1) -/ simpa using congrArg (starRingEnd ℂ) (h2 α)

open Polynomial in
lemma Wt.poly (h : Wt s Λ W) (x : ℂ) :
    ∏ j, (x - s j) = ∏ β, ((x - Λ β) ^ 2 + 1) - ∑ α, (W α : ℂ) * ∏ β ∈ univ.erase α, ((x - Λ β) ^ 2 + 1) := by
  let q : Fin M → ℂ[X] := fun β => (X - C (Λ β : ℂ)) ^ 2 + 1
  have qm : ∀ β, (q β).Monic := fun β => by simp only [q]; /-> β : Fin M  ⊢ ((X - C ↑(Λ β)) ^ 2 + 1).Monic -/ monicity!
  have qd : ∀ β, (q β).natDegree = 2 := fun β => by simp only [q]; /-> β : Fin M  ⊢ ((X - C ↑(Λ β)) ^ 2 + 1).natDegree = 2 -/ compute_degree!
  have Qm := fun S => monic_prod_of_monic S q fun β _ => qm β
  --> Qm : ∀ (S : Finset (Fin M)), (∏ i ∈ S, q i).Monic
  have Qd : ∀ S, (∏ β ∈ S, q β).degree = (2 * #S : ℕ) := fun S => by
    --> S : Finset (Fin M)  ⊢ (∏ β ∈ S, q β).degree = ↑(2 * #S)
    rw [degree_eq_natDegree (Qm S).ne_zero, natDegree_prod_of_monic _ _ fun β _ => qm β]; /-> ⊢ ↑(∑ i ∈ S, (q i).natDegree) = ↑(2 * #S) -/ simp [qd, mul_comm]
  have pm := monic_prod_of_monic univ _ fun j _ => monic_X_sub_C (s j)
  --> pm : (∏ i, (X - C (s i))).Monic
  have pd : (∏ j, (X - C (s j)) : ℂ[X]).degree = ((2 * M : ℕ) : WithBot ℕ) := by
    rw [degree_eq_natDegree pm.ne_zero]; /-> ⊢ ↑(∏ i, (X - C (s i))).natDegree = ↑(2 * M) -/ simp [h.card]
  have : (∏ j, (X - C (s j)) - ∏ β, q β) + ∑ α, (W α : ℂ) • ∏ β ∈ univ.erase α, q β = 0 := by
    apply eq_zero_of_degree_lt_of_eval_index_eq_zero (univ : Finset (Bool × Fin M)) (v := fun p : Bool × Fin M => (Λ p.2 : ℂ) + if p.1 then I else -I)
    --> ⊢ Set.InjOn (fun p => ↑(Λ p.2) + if p.1 = true then I else -I) ↑univ
    · rintro ⟨a, α⟩ - ⟨b, β⟩ - e
      --> a : Bool;  α : Fin M;  b : Bool;  β : Fin M
      --> e : (fun p => ↑(Λ p.2) + if p.1 = true then I else -I) (a, α) = (fun p => ↑(Λ p.2) + if p.1 = true then I else -I) (b, β)
      --> ⊢ (a, α) = (b, β)
      revert e; /-> ⊢ (fun p => ↑(Λ p.2) + if p.1 = true then I else -I) (a, α) = (fun p => ↑(Λ p.2) + if p.1 = true then I else -I) (b, β) → (a, α) = (b, β) -/ cases a <;> cases b <;> norm_num [Complex.ext_iff, h.inj.eq_iff]
    --> ⊢ (∏ j, (X - C (s j)) - ∏ β, q β + ∑ α, ↑(W α) • ∏ β ∈ univ.erase α, q β).degree < ↑(#univ)
    · rw [show #(univ : Finset (Bool × Fin M)) = 2 * M by simp, ← mem_degreeLT]
      --> ⊢ ∏ j, (X - C (s j)) - ∏ β, q β + ∑ α, ↑(W α) • ∏ β ∈ univ.erase α, q β ∈ ℂ[X]_(2 * M)
      refine add_mem (mem_degreeLT.2 (pd ▸ degree_sub_lt (by simp [pd, Qd]) pm.ne_zero (by rw [pm, Qm]))) ?_
      --> ⊢ ∑ α, ↑(W α) • ∏ β ∈ univ.erase α, q β ∈ ℂ[X]_(2 * M)
      refine sum_mem fun α _ => Submodule.smul_mem _ _ (mem_degreeLT.2 ?_)
      --> α : Fin M;  x✝ : α ∈ univ  ⊢ (∏ β ∈ univ.erase α, q β).degree < ↑(2 * M)
      rw [Qd]; norm_cast; have := α.2; simp; /-> this : ↑α < M  ⊢ 0 < M -/ omega
    --> ⊢ ∀ i ∈ univ, eval (↑(Λ i.2) + if i.1 = true then I else -I) (∏ j, (X - C (s j)) - ∏ β, q β + …) = 0
    · rintro ⟨a, α⟩ -
      --> a : Bool;  α : Fin M  ⊢ eval (↑(Λ (a, α).2) + if (a, α).1 = true then I else -I) … = 0
      have he : (if a then I else -I) = I ∨ (if a then I else -I) = -I := by cases a <;> simp
      simp only; generalize (if a then I else -I) = e at he
      --> e : ℂ;  he : e = I ∨ e = -I
      --> ⊢ eval (↑(Λ α) + e) (∏ j, (X - C (s j)) - ∏ β, q β + ∑ α, ↑(W α) • ∏ β ∈ univ.erase α, q β) = 0
      have z : (Λ α + e - Λ α) ^ 2 + 1 = 0 := by rcases he with rfl | rfl <;> simp
      simp only [eval_add, eval_sub, eval_prod, eval_finset_sum, eval_smul, q, eval_pow, eval_X, eval_C, eval_one, smul_eq_mul]
      --> ⊢ ∏ x, (↑(Λ α) + e - s x) - ∏ x, ((↑(Λ α) + e - ↑(Λ x)) ^ 2 + 1) + ∑ x, ↑(W x) * ∏ x ∈ univ.erase x, ((↑(Λ α) + e - ↑(Λ x)) ^ 2 + 1) = 0
      rw [h.eq α e he, prod_eq_zero (mem_univ α) z, sum_eq_single α (fun β _ hβ => by
        --> β : Fin M;  x✝ : β ∈ univ;  hβ : β ≠ α
        --> ⊢ ↑(W β) * ∏ x ∈ univ.erase β, ((↑(Λ α) + e - ↑(Λ x)) ^ 2 + 1) = 0
        rw [prod_eq_zero (i := α) (by simp [hβ.symm]) z, mul_zero]) (by simp)]
      --> ⊢ -↑(W α) * ∏ β ∈ univ.erase α, ((↑(Λ α) + e - ↑(Λ β)) ^ 2 + 1) - 0 + ↑(W α) * ∏ x ∈ univ.erase α, ((↑(Λ α) + e - ↑(Λ x)) ^ 2 + 1) = 0
      ring
  have := congrArg (eval x) this
  --> this : eval x (∏ j, (X - C (s j)) - ∏ β, q β + ∑ α, ↑(W α) • ∏ β ∈ univ.erase α, q β) = eval x 0
  simp only [eval_add, eval_sub, eval_prod, eval_finset_sum, eval_smul, q, eval_pow, eval_X, eval_C, eval_one, smul_eq_mul, eval_zero] at this
  --> this : ∏ x_1, (x - s x_1) - ∏ x_1, ((x - ↑(Λ x_1)) ^ 2 + 1) + ∑ x_1, ↑(W x_1) * ∏ x_2 ∈ univ.erase x_1, ((x - ↑(Λ x_2)) ^ 2 + 1) = 0
  linear_combination this

lemma sum_prod_erase {ι : Type} [DecidableEq ι] (S : Finset ι) (w q : ι → ℂ) (h : ∀ i ∈ S, q i ≠ 0) :
    ∑ i ∈ S, w i * ∏ j ∈ S.erase i, q j = (∏ j ∈ S, q j) * ∑ i ∈ S, w i / q i := by
  rw [mul_sum]; refine sum_congr rfl fun i hi => ?_
  --> i : ι;  hi : i ∈ S  ⊢ w i * ∏ j ∈ S.erase i, q j = (∏ j ∈ S, q j) * (w i / q i)
  have := h i hi
  --> this : q i ≠ 0
  rw [← mul_prod_erase S q hi]; /-> ⊢ w i * ∏ j ∈ S.erase i, q j = (q i * ∏ x ∈ S.erase i, q x) * (w i / q i) -/ field_simp

lemma Wt.frac (h : Wt s Λ W) (x : ℂ) (hx : ∀ β ∈ univ, (x - Λ β) ^ 2 + 1 ≠ 0) :
    ∏ j, (x - s j) = (∏ β, ((x - Λ β) ^ 2 + 1)) * (1 - ∑ α, W α / ((x - Λ α) ^ 2 + 1)) := by
  rw [h.poly, sum_prod_erase _ _ _ hx]; /-> ⊢ ∏ β, ((x - ↑(Λ β)) ^ 2 + 1) - (∏ j, ((x - ↑(Λ j)) ^ 2 + 1)) * ∑ i, ↑(W i) / ((x - ↑(Λ i)) ^ 2 + 1) = … -/ ring

lemma log_deriv (S : Finset (Fin M)) (g : ℂ → ℂ) (g' x : ℂ) (hg : HasDerivAt g g' x)
    (hx : ∀ β ∈ S, (x - Λ β) ^ 2 + 1 ≠ 0) (h0 : g x ≠ 0)
    (h : ∀ x : ℂ, (∀ β ∈ S, (x - Λ β) ^ 2 + 1 ≠ 0) → ∏ j, (x - s j) = (∏ β ∈ S, ((x - Λ β) ^ 2 + 1)) * g x) :
    (∑ j, 1 / (x - s j) - ∑ β ∈ S, (1 / (x - Λ β - I) + 1 / (x - Λ β + I))) * g x = g' := by
  classical
  have d := fun a => (hasDerivAt_id' x).sub_const a
  --> d : ∀ (a : ℂ), HasDerivAt (fun x => x - a) 1 x
  have d1 := HasDerivAt.fun_finsetProd (u := univ) fun j _ => d (s j)
  --> d1 : HasDerivAt (fun x => ∏ i, (x - s i)) (∑ i, (∏ j ∈ univ.erase i, (x - s j)) • 1) x
  have d2 := (HasDerivAt.fun_finsetProd (u := S) fun β _ => ((d (Λ β)).fun_pow 2).add_const 1).fun_mul hg
  --> d2 : HasDerivAt (fun i => (∏ i_1 ∈ S, ((i - ↑(Λ i_1)) ^ 2 + 1)) * g i) ((∑ i ∈ S, (∏ j ∈ S.erase i, ((x - ↑(Λ j)) ^ 2 + 1)) • (↑2 * (x - ↑(Λ i)) ^ (2 - 1) * 1)) * g x + (∏ i ∈ S, ((x - ↑(Λ i)) ^ 2 + 1)) * g') x
  have e := d1.unique (d2.congr_of_eventuallyEq (((eventually_all_finset S).2 fun β hβ =>
    (by fun_prop : Continuous fun x : ℂ => (x - Λ β) ^ 2 + 1).continuousAt.eventually_ne (hx β hβ)).mono h))
  --> e : ∑ i, (∏ j ∈ univ.erase i, (x - s j)) • 1 = (∑ i ∈ S, (∏ j ∈ S.erase i, ((x - ↑(Λ j)) ^ 2 + 1)) • (↑2 * (x - ↑(Λ i)) ^ (2 - 1) * 1)) * g x + (∏ i ∈ S, ((x - ↑(Λ i)) ^ 2 + 1)) * g'
  have p0 := prod_ne_zero_iff.2 hx
  --> p0 : ∏ x_1 ∈ S, ((x - ↑(Λ x_1)) ^ 2 + 1) ≠ 0
  have s0 := prod_ne_zero_iff.1 (h x hx ▸ mul_ne_zero p0 h0)
  --> s0 : ∀ a ∈ univ, x - s a ≠ 0
  simp only [smul_eq_mul, mul_comm (∏ _ ∈ Finset.erase _ _, _)] at e
  --> e : ∑ x_1, 1 * ∏ j ∈ univ.erase x_1, (x - s j) = (∑ x_1 ∈ S, ↑2 * (x - ↑(Λ x_1)) ^ (2 - 1) * 1 * ∏ j ∈ S.erase x_1, ((x - ↑(Λ j)) ^ 2 + 1)) * g x + (∏ j ∈ S, ((x - ↑(Λ j)) ^ 2 + 1)) * g'
  rw [sum_prod_erase _ _ _ s0, sum_prod_erase _ _ _ hx, h x hx] at e
  --> e : (∏ β ∈ S, ((x - ↑(Λ β)) ^ 2 + 1)) * g x * ∑ i, 1 / (x - s i) = ((∏ j ∈ S, ((x - ↑(Λ j)) ^ 2 + 1)) * ∑ i ∈ S, ↑2 * (x - ↑(Λ i)) ^ (2 - 1) * 1 / ((x - ↑(Λ i)) ^ 2 + 1)) * g x + …
  rw [sum_congr (s₁ := S) rfl (g := fun β => (2 : ℕ) * (x - Λ β) ^ (2 - 1) * 1 / ((x - Λ β) ^ 2 + 1))]
  --> ⊢ (∑ j, 1 / (x - s j) - ∑ β ∈ S, ↑2 * (x - ↑(Λ β)) ^ (2 - 1) * 1 / ((x - ↑(Λ β)) ^ 2 + 1)) * g x = g'
  · exact mul_left_cancel₀ p0 (by linear_combination e)
  --> ⊢ ∀ x_1 ∈ S, 1 / (x - ↑(Λ x_1) - I) + 1 / (x - ↑(Λ x_1) + I) = ↑2 * (x - ↑(Λ x_1)) ^ (2 - 1) * 1 / ((x - ↑(Λ x_1)) ^ 2 + 1)
  intro β hβ
  --> β : Fin M;  hβ : β ∈ S
  --> ⊢ 1 / (x - ↑(Λ β) - I) + 1 / (x - ↑(Λ β) + I) = ↑2 * (x - ↑(Λ β)) ^ (2 - 1) * 1 / ((x - ↑(Λ β)) ^ 2 + 1)
  have h1 := hx β hβ
  --> h1 : (x - ↑(Λ β)) ^ 2 + 1 ≠ 0
  rw [show (x - Λ β) ^ 2 + 1 = (x - Λ β - I) * (x - Λ β + I) by linear_combination Complex.I_sq] at h1 ⊢
  --> h1 : (x - ↑(Λ β) - I) * (x - ↑(Λ β) + I) ≠ 0
  --> ⊢ … = ↑2 * (x - ↑(Λ β)) ^ (2 - 1) * 1 / ((x - ↑(Λ β) - I) * (x - ↑(Λ β) + I))
  obtain ⟨_, _⟩ := mul_ne_zero_iff.1 h1
  --> left✝ : x - ↑(Λ β) - I ≠ 0;  right✝ : x - ↑(Λ β) + I ≠ 0
  field_simp; norm_num; /-> ⊢ x - ↑(Λ β) + (x - ↑(Λ β)) = 2 * (x - ↑(Λ β)) -/ ring

lemma frac_deriv (S : Finset (Fin M)) (x : ℂ) (hx : ∀ β ∈ S, (x - Λ β) ^ 2 + 1 ≠ 0) :
    HasDerivAt (fun x : ℂ => 1 - ∑ α ∈ S, W α / ((x - Λ α) ^ 2 + 1))
      (∑ α ∈ S, W α / ((x - Λ α) ^ 2 + 1) * (2 * (x - Λ α) / ((x - Λ α) ^ 2 + 1))) x := by
  refine ((HasDerivAt.fun_sum fun α hα => (hasDerivAt_const x (W α : ℂ)).fun_div
    ((((hasDerivAt_id' x).sub_const (Λ α : ℂ)).fun_pow 2).add_const 1) (hx α hα)).const_sub 1).congr_deriv ?_
  --> ⊢ -∑ i ∈ S, (0 * ((x - ↑(Λ i)) ^ 2 + 1) - ↑(W i) * (↑2 * (x - ↑(Λ i)) ^ (2 - 1) * 1)) / ((x - ↑(Λ i)) ^ 2 + 1) ^ 2 = ∑ α ∈ S, …
  rw [← sum_neg_distrib]; refine sum_congr rfl fun α hα => ?_
  --> α : Fin M;  hα : α ∈ S
  --> ⊢ -((0 * ((x - ↑(Λ α)) ^ 2 + 1) - ↑(W α) * (↑2 * (x - ↑(Λ α)) ^ (2 - 1) * 1)) / ((x - ↑(Λ α)) ^ 2 + 1) ^ 2) = …
  have := hx α hα
  --> this : (x - ↑(Λ α)) ^ 2 + 1 ≠ 0
  norm_num; /-> ⊢ -(-(↑(W α) * (2 * (x - ↑(Λ α)))) / ((x - ↑(Λ α)) ^ 2 + 1) ^ 2) = … -/ field_simp

lemma im_inv (z : ℂ) : (1 / z).im = -Lor z.im z.re := by
  simp [Lor, Complex.normSq_apply]; /-> ⊢ -z.im / (z.re * z.re + z.im * z.im) = -(z.im / (z.re ^ 2 + z.im ^ 2)) -/ ring

lemma Wt.gaudin (h : Wt s Λ W) (α : Fin M) :
    (∑ j, Lor (1 - (s j).im) (Λ α - (s j).re) - ∑ β, Lor 2 (Λ α - Λ β)) * W α = 2 - ∑ β, W β * Lor 2 (Λ α - Λ β) := by
  have fac : ∀ β, (Λ α + I - Λ β) ^ 2 + 1 = (Λ α - Λ β : ℝ) * (Λ α - Λ β + 2 * I) := fun β => by
    --> β : Fin M  ⊢ (↑(Λ α) + I - ↑(Λ β)) ^ 2 + 1 = ↑(Λ α - Λ β) * (↑(Λ α) - ↑(Λ β) + 2 * I)
    push_cast; /-> ⊢ (↑(Λ α) + I - ↑(Λ β)) ^ 2 + 1 = (↑(Λ α) - ↑(Λ β)) * (↑(Λ α) - ↑(Λ β) + 2 * I) -/ linear_combination Complex.I_sq
  have ne : ∀ β ∈ univ.erase α, Λ α - Λ β ≠ 0 := fun β hβ => sub_ne_zero.2 (h.inj.ne (ne_of_mem_erase hβ).symm)
  have hx : ∀ β ∈ univ.erase α, (Λ α + I - Λ β) ^ 2 + 1 ≠ 0 := fun β hβ => by
    --> β : Fin M;  hβ : β ∈ univ.erase α  ⊢ (↑(Λ α) + I - ↑(Λ β)) ^ 2 + 1 ≠ 0
    rw [fac]; /-> ⊢ ↑(Λ α - Λ β) * (↑(Λ α) - ↑(Λ β) + 2 * I) ≠ 0 -/ exact mul_ne_zero (by exact_mod_cast ne β hβ) (by simp [Complex.ext_iff])
  have := log_deriv (s := s) (univ.erase α) _ _ (Λ α + I)
    ((((((hasDerivAt_id' _).sub_const (Λ α : ℂ)).fun_pow 2).add_const 1).fun_mul (frac_deriv (W := W) _ _ hx)).sub_const (W α : ℂ))
    hx (by simpa using (h.pos α).ne') (fun x hx => by
      --> x : ℂ;  hx : ∀ β ∈ univ.erase α, (x - ↑(Λ β)) ^ 2 + 1 ≠ 0
      --> ⊢ ∏ j, (x - s j) = (∏ β ∈ univ.erase α, ((x - ↑(Λ β)) ^ 2 + 1)) * (((x - ↑(Λ α)) ^ 2 + 1) * (1 - ∑ α ∈ univ.erase α, ↑(W α) / ((x - ↑(Λ α)) ^ 2 + 1)) - ↑(W α))
      rw [h.poly, ← add_sum_erase _ _ (mem_univ α), ← mul_prod_erase _ _ (mem_univ α),
        sum_congr rfl (g := fun β => ((x - Λ α) ^ 2 + 1) * (W β * ∏ γ ∈ (univ.erase α).erase β, ((x - Λ γ) ^ 2 + 1))),
        ← mul_sum, sum_prod_erase _ _ _ hx]
      --> ⊢ ((x - ↑(Λ α)) ^ 2 + 1) * ∏ x_1 ∈ univ.erase α, ((x - ↑(Λ x_1)) ^ 2 + 1) - (↑(W α) * ∏ β ∈ univ.erase α, ((x - ↑(Λ β)) ^ 2 + 1) + ((x - ↑(Λ α)) ^ 2 + 1) * ((∏ j ∈ univ.erase α, ((x - ↑(Λ j)) ^ 2 + 1)) * ∑ i ∈ univ.erase α, ↑(W i) / ((x - ↑(Λ i)) ^ 2 + 1))) = …
      · ring
      --> ⊢ ∀ x_1 ∈ univ.erase α, ↑(W x_1) * ∏ β ∈ univ.erase x_1, ((x - ↑(Λ β)) ^ 2 + 1) = ((x - ↑(Λ α)) ^ 2 + 1) * (↑(W x_1) * ∏ γ ∈ (univ.erase α).erase x_1, ((x - ↑(Λ γ)) ^ 2 + 1))
      intro β hβ
      --> β : Fin M;  hβ : β ∈ univ.erase α
      --> ⊢ ↑(W β) * ∏ β ∈ univ.erase β, ((x - ↑(Λ β)) ^ 2 + 1) = ((x - ↑(Λ α)) ^ 2 + 1) * (↑(W β) * ∏ γ ∈ (univ.erase α).erase β, ((x - ↑(Λ γ)) ^ 2 + 1))
      rw [← mul_prod_erase _ _ (a := α) (by simpa [eq_comm] using hβ), erase_right_comm]; /-> ⊢ ↑(W β) * (((x - ↑(Λ α)) ^ 2 + 1) * ∏ x_1 ∈ (univ.erase α).erase β, ((x - ↑(Λ x_1)) ^ 2 + 1)) = … -/ ring)
  simp only [add_sub_cancel_left, Complex.I_sq, neg_add_cancel, zero_mul, zero_sub, add_zero] at this
  --> this : (∑ j, 1 / (↑(Λ α) + I - s j) - ∑ β ∈ univ.erase α, (1 / (↑(Λ α) + I - ↑(Λ β) - I) + 1 / (↑(Λ α) + I - ↑(Λ β) + I))) * -↑(W α) = ↑2 * I ^ (2 - 1) * 1 * (1 - ∑ α_1 ∈ univ.erase α, ↑(W α_1) / ((↑(Λ α) + I - ↑(Λ α_1)) ^ 2 + 1))
  have e : ∀ β ∈ univ.erase α, (W β / ((Λ α + I - Λ β) ^ 2 + 1)).re = W β * Lor 2 (Λ α - Λ β) / 2 := fun β hβ => by
    --> β : Fin M;  hβ : β ∈ univ.erase α
    --> ⊢ (↑(W β) / ((↑(Λ α) + I - ↑(Λ β)) ^ 2 + 1)).re = W β * Lor 2 (Λ α - Λ β) / 2
    have := ne β hβ
    --> this : Λ α - Λ β ≠ 0
    rw [fac, ← div_div, ← Complex.ofReal_div, div_eq_mul_inv, Complex.re_ofReal_mul]
    --> ⊢ W β / (Λ α - Λ β) * (↑(Λ α) - ↑(Λ β) + 2 * I)⁻¹.re = W β * Lor 2 (Λ α - Λ β) / 2
    simp [Lor, Complex.normSq_apply]; /-> ⊢ W β / (Λ α - Λ β) * ((Λ α - Λ β) / ((Λ α - Λ β) * (Λ α - Λ β) + 2 * 2)) = W β * (2 / ((Λ α - Λ β) ^ 2 + 2 ^ 2)) / 2 -/ field_simp
  have := congrArg Complex.im this
  --> this : (… * -↑(W α)).im = (↑2 * I ^ (2 - 1) * 1 * …).im
  simp only [mul_neg, Complex.neg_im, Complex.im_mul_ofReal, Complex.sub_im, Complex.im_sum, Complex.add_im, im_inv] at this
  --> this : -((∑ x, -Lor ((↑(Λ α)).im + I.im - (s x).im) (↑(Λ α) + I - s x).re - ∑ x ∈ univ.erase α, (-Lor ((↑(Λ α)).im + I.im - (↑(Λ x)).im - I.im) (↑(Λ α) + I - ↑(Λ x) - I).re + -Lor ((↑(Λ α)).im + I.im - (↑(Λ x)).im + I.im) (↑(Λ α) + I - ↑(Λ x) + I).re)) * W α) = …
  simp only [Complex.mul_im, Complex.sub_re, Complex.re_sum, sum_congr rfl e, ← sum_div] at this
  --> this : -((∑ x, -Lor ((↑(Λ α)).im + I.im - (s x).im) ((↑(Λ α) + I).re - (s x).re) - ∑ x ∈ univ.erase α, (-Lor … ((↑(Λ α) + I).re - (↑(Λ x)).re - I.re) + …)) * W α) = (↑2 * I ^ (2 - 1) * 1).re * ….im + ((↑2 * I ^ (2 - 1)).re * Complex.im 1 + ((↑2).re * (I ^ (2 - 1)).im + (↑2).im * (I ^ (2 - 1)).re) * Complex.re 1) * (Complex.re 1 - (∑ i ∈ univ.erase α, W i * Lor 2 (Λ α - Λ i)) / 2)
  have L0 : ∀ x, Lor 0 x = 0 := by simp [Lor]
  norm_num [L0] at this
  --> this : -((-∑ x, Lor (1 - (s x).im) (Λ α - (s x).re) - (Lor 2 0 - ∑ x, Lor 2 (Λ α - Λ x))) * W α) = 2 * (1 - (∑ i, W i * Lor 2 (Λ α - Λ i) - W α * Lor 2 0) / 2)
  linarith

lemma Wt.form (h : Wt s Λ W) {C : ℝ} (hC : ∀ x, ∑ β, W β * Lor 1 (x - Λ β) ≤ C) (d : Fin M → ℝ) :
    (2 - C) * ∑ α, d α ^ 2 / W α ≤
      ∑ α, d α * ((∑ j, Lor (1 - (s j).im) (Λ α - (s j).re)) * d α - ∑ β, Lor 2 (Λ α - Λ β) * (d α - d β)) := by
  refine (le_add_of_nonneg_right (poisson_psd Λ d)).trans ?_
  --> ⊢ (2 - C) * ∑ α, d α ^ 2 / W α + ∑ α, ∑ β, d α * d β * Lor 2 (Λ α - Λ β) ≤ …
  rw [mul_sum, ← sum_add_distrib]
  --> ⊢ ∑ x, ((2 - C) * (d x ^ 2 / W x) + ∑ β, d x * d β * Lor 2 (Λ x - Λ β)) ≤ …
  refine sum_le_sum fun α _ => ?_
  --> α : Fin M;  x✝ : α ∈ univ  ⊢ (2 - C) * (d α ^ 2 / W α) + ∑ β, d α * d β * Lor 2 (Λ α - Λ β) ≤ …
  have h1 : (2 - C) / W α ≤ _ := (div_le_iff₀ (h.pos α)).2 ((sub_le_sub_left (poisson_max hC (Λ α)) 2).trans (h.gaudin α).ge)
  --> h1 : (2 - C) / W α ≤ ∑ j, Lor (1 - (s j).im) (Λ α - (s j).re) - ∑ β, Lor 2 (Λ α - Λ β)
  have e : ∑ β, d α * d β * Lor 2 (Λ α - Λ β) = d α * ∑ β, Lor 2 (Λ α - Λ β) * d β := by
    rw [mul_sum]; /-> ⊢ ∑ β, d α * d β * Lor 2 (Λ α - Λ β) = ∑ i, d α * (Lor 2 (Λ α - Λ i) * d i) -/ exact sum_congr rfl fun _ _ => by ring
  simp only [e, mul_sub (Lor _ _), sum_sub_distrib, ← sum_mul]
  --> ⊢ (2 - C) * (d α ^ 2 / W α) + d α * ∑ β, Lor 2 (Λ α - Λ β) * d β ≤ d α * (… - ((∑ i, Lor 2 (Λ α - Λ i)) * d α - ∑ x, Lor 2 (Λ α - Λ x) * d x))
  linear_combination d α ^ 2 * h1

lemma Wt.real (h : Wt s Λ W) (x r : ℝ) (hr : ∏ j, (x - s j) = r) :
    ∑ β, W β * Lor 1 (x - Λ β) = 1 - r / ∏ β, ((x - Λ β) ^ 2 + 1) := by
  have := h.frac x fun β _ => by norm_cast; /-> β : Fin M;  x✝ : β ∈ univ  ⊢ ¬(x - Λ β) ^ 2 + 1 = 0 -/ positivity
  --> this : ∏ j, (↑x - s j) = (∏ β, ((↑x - ↑(Λ β)) ^ 2 + 1)) * (1 - ∑ α, ↑(W α) / ((↑x - ↑(Λ α)) ^ 2 + 1))
  rw [hr] at this; norm_cast at this
  --> this : r = (∏ x_1, ((x - Λ x_1) ^ 2 + 1)) * (1 - ∑ x_1, W x_1 / ((x - Λ x_1) ^ 2 + 1))
  rw [this, mul_div_cancel_left₀ _ (by positivity)]
  --> ⊢ ∑ β, W β * Lor 1 (x - Λ β) = 1 - (1 - ∑ x_1, W x_1 / ((x - Λ x_1) ^ 2 + 1))
  simp [Lor, div_eq_mul_inv]

lemma Wt.le_one (h : Wt s Λ W) (x r : ℝ) (hr : ∏ j, (x - s j) = r) (h0 : 0 ≤ r) :
    ∑ β, W β * Lor 1 (x - Λ β) ≤ 1 := by
  rw [h.real x r hr]; /-> ⊢ 1 - r / ∏ β, ((x - Λ β) ^ 2 + 1) ≤ 1 -/ exact sub_le_self _ (by positivity)

lemma Wt.zero (h : Wt s Λ W) {d : Fin M → ℝ} (hd : ∑ α, d α ^ 2 / W α ≤ 0) : d = 0 := by
  funext α
  --> α : Fin M  ⊢ d α = 0 α
  have n := fun α (_ : α ∈ univ) => div_nonneg (sq_nonneg (d α)) (h.pos α).le
  --> n : ∀ α ∈ univ, 0 ≤ d α ^ 2 / W α
  simpa [(h.pos α).ne'] using (sum_eq_zero_iff_of_nonneg n).1 (hd.antisymm (sum_nonneg n)) α (mem_univ _)

/-- The inversion relation, with an error that does not grow with the ring. -/
lemma Wt.inversion {s : J → ℝ} (h : Wt (fun j => (s j : ℂ)) Λ W) (hC : ∀ x, ∑ β, W β * Lor 1 (x - Λ β) ≤ 5 / 4)
    (x v : ℝ) (hv : 2 ≤ v) :
    |∑ β, Lor (v - 1) (x - Λ β) + ∑ β, Lor (v + 1) (x - Λ β) - ∑ j, Lor v (x - s j)| ≤ 10 := by
  set z : ℂ := ⟨x, v⟩ with hz
  have n2 : ∀ β, (x - Λ β) ^ 2 + 4 ≤ ‖z - Λ β‖ ^ 2 := fun β => by
    --> β : Fin M  ⊢ (x - Λ β) ^ 2 + 4 ≤ ‖z - ↑(Λ β)‖ ^ 2
    rw [Complex.sq_norm]; simp [Complex.normSq_apply, z]; /-> ⊢ (x - Λ β) ^ 2 + 4 ≤ (x - Λ β) * (x - Λ β) + v * v -/ nlinarith
  have n1 : ∀ β, ‖z - Λ β‖ ^ 2 - 1 ≤ ‖(z - Λ β) ^ 2 + 1‖ := fun β => by
    --> β : Fin M  ⊢ ‖z - ↑(Λ β)‖ ^ 2 - 1 ≤ ‖(z - ↑(Λ β)) ^ 2 + 1‖
    have := norm_sub_norm_le ((z - Λ β) ^ 2) (-1)
    --> this : ‖(z - ↑(Λ β)) ^ 2‖ - ‖-1‖ ≤ ‖(z - ↑(Λ β)) ^ 2 - -1‖
    rwa [norm_pow, norm_neg, norm_one, sub_neg_eq_add] at this
  have n0 : ∀ β, 0 < ‖(z - Λ β) ^ 2 + 1‖ := fun β => by linarith [n1 β, n2 β, sq_nonneg (x - Λ β)]
  have hx : ∀ β ∈ univ, (z - Λ β) ^ 2 + 1 ≠ 0 := fun β _ => norm_pos_iff.1 (n0 β)
  have b1 : ∑ β, ‖W β / ((z - Λ β) ^ 2 + 1)‖ ≤ 5 / 6 := by
    refine le_trans (b := (∑ β, W β * Lor 2 (x - Λ β)) * (2 / 3)) ?_ (by linarith [poisson_max hC x])
    --> ⊢ ∑ β, ‖↑(W β) / ((z - ↑(Λ β)) ^ 2 + 1)‖ ≤ (∑ β, W β * Lor 2 (x - Λ β)) * (2 / 3)
    rw [sum_mul]; refine sum_le_sum fun β _ => ?_
    --> β : Fin M;  x✝ : β ∈ univ  ⊢ ‖↑(W β) / ((z - ↑(Λ β)) ^ 2 + 1)‖ ≤ W β * Lor 2 (x - Λ β) * (2 / 3)
    rw [norm_div, Complex.norm_of_nonneg (h.pos β).le, mul_assoc, ← mul_one_div]
    --> ⊢ W β * (1 / ‖(z - ↑(Λ β)) ^ 2 + 1‖) ≤ W β * (Lor 2 (x - Λ β) * (2 / 3))
    refine mul_le_mul_of_nonneg_left ?_ (h.pos β).le
    --> ⊢ 1 / ‖(z - ↑(Λ β)) ^ 2 + 1‖ ≤ Lor 2 (x - Λ β) * (2 / 3)
    rw [Lor, div_mul_eq_mul_div, div_le_div_iff₀ (n0 β) (by positivity)]
    --> ⊢ 1 * ((x - Λ β) ^ 2 + 2 ^ 2) ≤ 2 * (2 / 3) * ‖(z - ↑(Λ β)) ^ 2 + 1‖
    linarith [n1 β, n2 β, sq_nonneg (x - Λ β)]
  have b2 : 1 / 6 ≤ ‖1 - ∑ β, W β / ((z - Λ β) ^ 2 + 1)‖ := by
    refine le_trans ?_ (norm_sub_norm_le _ _)
    --> ⊢ 1 / 6 ≤ ‖1‖ - ‖∑ β, ↑(W β) / ((z - ↑(Λ β)) ^ 2 + 1)‖
    rw [norm_one]; /-> ⊢ 1 / 6 ≤ 1 - ‖∑ β, ↑(W β) / ((z - ↑(Λ β)) ^ 2 + 1)‖ -/ linarith [(norm_sum_le _ _).trans b1]
  have e := log_deriv (s := fun j => (s j : ℂ)) univ _ _ z (frac_deriv (W := W) _ _ hx) hx
    (norm_pos_iff.1 (by linarith)) h.frac
  --> e : (∑ j, 1 / (z - ↑(s j)) - ∑ β, (1 / (z - ↑(Λ β) - I) + 1 / (z - ↑(Λ β) + I))) * (1 - ∑ α, ↑(W α) / ((z - ↑(Λ α)) ^ 2 + 1)) = ∑ α, ↑(W α) / ((z - ↑(Λ α)) ^ 2 + 1) * (2 * (z - ↑(Λ α)) / ((z - ↑(Λ α)) ^ 2 + 1))
  have b3 : ‖∑ α, W α / ((z - Λ α) ^ 2 + 1) * (2 * (z - Λ α) / ((z - Λ α) ^ 2 + 1))‖ ≤ 5 / 6 * 2 := by
    refine (norm_sum_le _ _).trans (le_trans ?_ (mul_le_mul_of_nonneg_right b1 zero_le_two))
    --> ⊢ ∑ i, ‖↑(W i) / ((z - ↑(Λ i)) ^ 2 + 1) * (2 * (z - ↑(Λ i)) / ((z - ↑(Λ i)) ^ 2 + 1))‖ ≤ (∑ β, ‖↑(W β) / ((z - ↑(Λ β)) ^ 2 + 1)‖) * 2
    rw [sum_mul]; refine sum_le_sum fun β _ => ?_
    --> β : Fin M;  x✝ : β ∈ univ
    --> ⊢ ‖↑(W β) / ((z - ↑(Λ β)) ^ 2 + 1) * (2 * (z - ↑(Λ β)) / ((z - ↑(Λ β)) ^ 2 + 1))‖ ≤ ‖↑(W β) / ((z - ↑(Λ β)) ^ 2 + 1)‖ * 2
    rw [norm_mul]; gcongr
    --> ⊢ ‖2 * (z - ↑(Λ β)) / ((z - ↑(Λ β)) ^ 2 + 1)‖ ≤ 2
    rw [norm_div, div_le_iff₀ (n0 β), norm_mul, Complex.norm_two]
    --> ⊢ 2 * ‖z - ↑(Λ β)‖ ≤ 2 * ‖(z - ↑(Λ β)) ^ 2 + 1‖
    nlinarith [n1 β, n2 β, sq_nonneg (x - Λ β), sq_nonneg (‖z - Λ β‖ - 1)]
  rw [← e, norm_mul] at b3
  --> b3 : ‖∑ j, 1 / (z - ↑(s j)) - ∑ β, (1 / (z - ↑(Λ β) - I) + 1 / (z - ↑(Λ β) + I))‖ * ‖1 - ∑ α, ↑(W α) / ((z - ↑(Λ α)) ^ 2 + 1)‖ ≤ 5 / 6 * 2
  set D := ∑ j, 1 / (z - s j) - ∑ β, (1 / (z - Λ β - I) + 1 / (z - Λ β + I))
  have : |D.im| ≤ 10 := (Complex.abs_im_le_norm D).trans (by nlinarith [norm_nonneg D])
  convert this using 2
  --> ⊢ ∑ β, Lor (v - 1) (x - Λ β) + ∑ β, Lor (v + 1) (x - Λ β) - ∑ j, Lor v (x - s j) = D.im
  simp only [D, Complex.sub_im, Complex.im_sum, Complex.add_im, im_inv]
  --> ⊢ … = ∑ x, -Lor (z.im - (↑(s x)).im) (z - ↑(s x)).re - ∑ x, (-Lor (z.im - (↑(Λ x)).im - I.im) (z - ↑(Λ x) - I).re + -Lor (z.im - (↑(Λ x)).im + I.im) (z - ↑(Λ x) + I).re)
  simp [z, sum_add_distrib]; /-> ⊢ … = -∑ j, Lor v (x - s j) - (-∑ β, Lor (v - 1) (x - Λ β) + -∑ β, Lor (v + 1) (x - Λ β)) -/ ring

lemma SpinF_deriv {a : ℝ → ℝ} {Λ : ℝ → Fin M → ℝ} {a' x : ℝ} {d : Fin M → ℝ} (ha : HasDerivAt a a' x)
    (hΛ : ∀ α, HasDerivAt (fun e => Λ e α) (d α) x) (α : Fin M) :
    HasDerivAt (fun e => SpinF (a e) (Λ e) α) (a' - ∑ β, Lor 2 (Λ x α - Λ x β) * (d α - d β)) x :=
  (ha.fun_sub (HasDerivAt.fun_sum fun β _ => atan_deriv ((hΛ α).fun_sub (hΛ β)) two_ne_zero)).sub_const _

lemma SpinF_inj {a : ℝ} {α β : Fin M} (h : SpinF a Λ α = 0) (h' : SpinF a Λ β = 0) (e : Λ α = Λ β) : α = β := by
  simp only [SpinF, e] at h h'
  --> h' : a - ∑ β_1, Real.arctan ((Λ β - Λ β_1) / 2) - π * (↑↑β - (↑M - 1) / 2) = 0
  --> h : a - ∑ x, Real.arctan ((Λ β - Λ x) / 2) - π * (↑↑α - (↑M - 1) / 2) = 0
  have : (α : ℝ) = β := mul_left_cancel₀ Real.pi_ne_zero (by linarith)
  exact Fin.ext (by exact_mod_cast this)

lemma SpinF_bound {a : ℝ} {α : Fin M} (h : SpinF a Λ α = 0) : |a| ≤ π * M - π / 2 := by
  have : |∑ β, Real.arctan ((Λ α - Λ β) / 2)| ≤ M * (π / 2) := (abs_sum_le_sum_abs _ _).trans <|
    (sum_le_sum fun β _ => abs_le.2 ⟨(Real.neg_pi_div_two_lt_arctan _).le, (Real.arctan_lt_pi_div_two _).le⟩).trans (by simp)
  have h1 : (α : ℝ) + 1 ≤ M := by exact_mod_cast α.2
  have h2 : (0 : ℝ) ≤ α := by positivity
  rw [abs_le] at this ⊢; unfold SpinF at h
  --> h : a - ∑ β, Real.arctan ((Λ α - Λ β) / 2) - π * (↑↑α - (↑M - 1) / 2) = 0
  --> this : -(↑M * (π / 2)) ≤ ∑ β, Real.arctan ((Λ α - Λ β) / 2) ∧ ∑ β, Real.arctan ((Λ α - Λ β) / 2) ≤ ↑M * (π / 2)
  --> ⊢ -(π * ↑M - π / 2) ≤ a ∧ a ≤ π * ↑M - π / 2
  constructor <;> nlinarith [Real.pi_pos]

lemma SpinF_bdd (M : ℕ) : ∃ B : ℝ, 0 < B ∧ ∀ (a : ℝ) (Λ : Fin M → ℝ) α, SpinF a Λ α = 0 → |a| < 2 * M * Real.arctan B := by
  have := ((tendsto_nhds_of_tendsto_nhdsWithin Real.tendsto_arctan_atTop).const_mul (2 * M : ℝ)).eventually
    (lt_mem_nhds (a := π * M - π / 2) (by linarith [Real.pi_pos]))
  --> this : ∀ᶠ (x : ℝ) in atTop, π * ↑M - π / 2 < 2 * ↑M * Real.arctan x
  obtain ⟨B, h1, h2⟩ := (this.and (eventually_gt_atTop 0)).exists
  --> B : ℝ;  h1 : π * ↑M - π / 2 < 2 * ↑M * Real.arctan B;  h2 : 0 < B
  exact ⟨B, h2, fun a Λ α h => (SpinF_bound h).trans_lt h1⟩

lemma isOpen_strictMono : IsOpen {Λ : Fin M → ℝ | StrictMono Λ} := by
  simp only [StrictMono, Set.setOf_forall]
  --> ⊢ IsOpen (⋂ i, ⋂ i_1, ⋂ (_ : i < i_1), {x | x i < x i_1})
  exact isOpen_iInter_of_finite fun a => isOpen_iInter_of_finite fun b => isOpen_iInter_of_finite fun _ =>
    isOpen_lt (continuous_apply a) (continuous_apply b)

end
end LW
/-! ## The Heisenberg limit: a Bethe vector with the Marshall signs, by deforming a product of dimers -/
namespace LW
noncomputable section
open Finset Filter Topology
open Complex (I)
open scoped Real

variable {M : ℕ}

lemma Wt.bethe {J : Type} [Fintype J] {s : J → ℂ} {Λ W : Fin M → ℝ} (h : Wt s Λ W) (hs : ∀ j, (s j).im ≠ -1) (α : Fin M) :
    (∏ j, pp Λ α (s j)) * ∏ β ∈ univ.erase α, ff Λ β α = ∏ β ∈ univ.erase α, ff Λ α β := by
  have e : ∀ j, pp Λ α (s j) = -1 * ((Λ α + I - s j) / (Λ α + -I - s j)) := fun j => by unfold pp; /-> j : J  ⊢ -(↑(Λ α) - s j + I) / (↑(Λ α) - s j - I) = -1 * ((↑(Λ α) + I - s j) / (↑(Λ α) + -I - s j)) -/ ring
  have n : ∏ j, (Λ α + -I - s j) ≠ 0 := prod_ne_zero_iff.2 fun j _ h => den_ne (hs j) (Λ α) (by linear_combination h)
  simp only [e, prod_mul_distrib, prod_div_distrib, prod_const, card_univ, h.card, pow_mul, neg_one_sq, one_pow, one_mul]
  --> ⊢ ((∏ x, (↑(Λ α) + I - s x)) / ∏ x, (↑(Λ α) + -I - s x)) * ∏ β ∈ univ.erase α, ff Λ β α = ∏ β ∈ univ.erase α, ff Λ α β
  rw [div_mul_eq_mul_div, div_eq_iff n, h.eq α I (.inl rfl), h.eq α (-I) (.inr rfl), mul_left_comm, mul_assoc,
    ← prod_mul_distrib, ← prod_mul_distrib]
  --> ⊢ -↑(W α) * ∏ x ∈ univ.erase α, ((↑(Λ α) + I - ↑(Λ x)) ^ 2 + 1) * ff Λ x α = -↑(W α) * ∏ x ∈ univ.erase α, ff Λ α x * ((↑(Λ α) + -I - ↑(Λ x)) ^ 2 + 1)
  congr 1; refine prod_congr rfl fun β hβ => ?_
  --> β : Fin M;  hβ : β ∈ univ.erase α
  --> ⊢ ((↑(Λ α) + I - ↑(Λ β)) ^ 2 + 1) * ff Λ β α = ff Λ α β * ((↑(Λ α) + -I - ↑(Λ β)) ^ 2 + 1)
  have h : (Λ β : ℂ) ≠ Λ α := by exact_mod_cast h.inj.ne (ne_of_mem_erase hβ)
  have := sub_ne_zero.2 h; have := sub_ne_zero.2 h.symm
  --> this✝ : ↑(Λ β) - ↑(Λ α) ≠ 0;  this : ↑(Λ α) - ↑(Λ β) ≠ 0
  rw [show (1 : ℂ) = -I ^ 2 by simp]
  --> ⊢ ((↑(Λ α) + I - ↑(Λ β)) ^ 2 + -I ^ 2) * ff Λ β α = ff Λ α β * ((↑(Λ α) + -I - ↑(Λ β)) ^ 2 + -I ^ 2)
  unfold ff; field_simp; /-> ⊢ … * (↑(Λ β) - ↑(Λ α) + I * 2) * (↑(Λ α) - ↑(Λ β)) = (↑(Λ β) - ↑(Λ α)) * (↑(Λ α) - ↑(Λ β) + I * 2) * … -/ ring

lemma Phi_supp {Λ : Fin M → ℝ} (l : List (ℂ × Fin 2)) (S) (h : (l.map Prod.snd).count 1 ≠ #S) : Phi Λ l S = 0 := by
  induction l generalizing S with
  --> h : List.count 1 (List.map Prod.snd []) ≠ #S  ⊢ Phi Λ [] S = 0
  | nil => rw [Phi, if_neg]; rintro rfl; /-> h : List.count 1 (List.map Prod.snd []) ≠ #∅  ⊢ False -/ simp at h
  | cons m l ih =>
    --> m : ℂ × Fin 2;  ih : ∀ (S : Finset (Fin M)), List.count 1 (List.map Prod.snd l) ≠ #S → Phi Λ l S = 0
    --> h : List.count 1 (List.map Prod.snd (m :: l)) ≠ #S  ⊢ Phi Λ (m :: l) S = 0
    obtain ⟨r, ρ⟩ := m
    --> r : ℂ;  ρ : Fin 2;  h : List.count 1 (List.map Prod.snd ((r, ρ) :: l)) ≠ #S
    --> ⊢ Phi Λ ((r, ρ) :: l) S = 0
    rcases fin2 ρ with rfl | rfl
    --> h : List.count 1 (List.map Prod.snd ((r, 0) :: l)) ≠ #S  ⊢ Phi Λ ((r, 0) :: l) S = 0
    · rw [Phi0, ih S (by simpa using h), mul_zero]
    --> h : List.count 1 (List.map Prod.snd ((r, 1) :: l)) ≠ #S  ⊢ Phi Λ ((r, 1) :: l) S = 0
    · rw [Phi1]; refine sum_eq_zero fun α hα => ?_
      --> α : Fin M;  hα : α ∈ S
      --> ⊢ ((qq Λ α r * ∏ β ∈ S.erase α, pp Λ β r) * ∏ β ∈ S.erase α, ff Λ α β) * Phi Λ l (S.erase α) = 0
      rw [ih _ (by rw [← card_erase_add_one hα] at h; simpa using h), mul_zero]

abbrev Word := List (Fin 2)

lemma count_add (w : Word) : w.count 0 + w.count 1 = w.length := by
  induction w with
  --> ⊢ List.count 0 [] + List.count 1 [] = [].length
  | nil => rfl
  --> σ : Fin 2;  w : List (Fin 2);  ih : List.count 0 w + List.count 1 w = w.length
  --> ⊢ List.count 0 (σ :: w) + List.count 1 (σ :: w) = (σ :: w).length
  | cons σ w ih => rcases fin2 σ with rfl | rfl <;> simp <;> omega

lemma word_perm {w w' : Word} (h : w.length = w'.length) (h' : w.count 1 = w'.count 1) : w.Perm w' := by
  have := count_add w; have := count_add w'
  --> this✝ : List.count 0 w + List.count 1 w = List.length w
  --> this : List.count 0 w' + List.count 1 w' = List.length w'
  refine List.perm_iff_count.2 fun σ => ?_
  --> σ : Fin 2  ⊢ List.count σ w = List.count σ w'
  rcases fin2 σ with rfl | rfl <;> omega

lemma even_ind {P : ℕ → Word → Prop} (h0 : P 0 []) (h : ∀ n σ τ w, w.length = 2 * n → P n w → P (n + 1) (σ :: τ :: w)) :
    ∀ n w, w.length = 2 * n → P n w := by
  intro n
  --> n : ℕ  ⊢ ∀ (w : Word), List.length w = 2 * n → P n w
  induction n with
  --> ⊢ ∀ (w : Word), List.length w = 2 * 0 → P 0 w
  | zero => simpa
  | succ n ih =>
    --> ih : ∀ (w : Word), List.length w = 2 * n → P n w
    --> ⊢ ∀ (w : Word), List.length w = 2 * (n + 1) → P (n + 1) w
    rintro (_ | ⟨σ, _ | ⟨τ, w⟩⟩) hw <;> simp at hw
    --> σ : Fin 2;  hw : 1 = 2 * (n + 1)  ⊢ P (n + 1) [σ]
    · omega
    --> σ τ : Fin 2;  w : List (Fin 2);  hw : w.length + 1 + 1 = 2 * (n + 1)  ⊢ P (n + 1) (σ :: τ :: w)
    · exact h n σ τ w (by omega) (ih w (by omega))

def Dop (b : ℝ) : Word → (Word → ℝ) → ℝ
  | σ :: τ :: l, v => b * Dop b l (fun w => v (σ :: τ :: w)) +
      (if σ = τ then 0 else 1 - b) * (Dop b l (fun w => v (σ :: τ :: w)) + Dop b l (fun w => v (τ :: σ :: w)))
  | l, v => v l

def dimer : Word → Prop
  | σ :: τ :: l => σ ≠ τ ∧ dimer l
  | _ => True

def Dsum : ℕ → (Word → ℝ) → ℝ
  | 0, v => v []
  | n + 1, v => Dsum n (fun w => v (0 :: 1 :: w)) + Dsum n (fun w => v (1 :: 0 :: w))

def stag : Word → ℂ → ℂ → List (ℂ × Fin 2)
  | [], _, _ => []
  | σ :: l, s, t => (s, σ) :: stag l t s

lemma Dop_lin (b x y : ℝ) : ∀ n (w : Word), w.length = 2 * n → ∀ u v : Word → ℝ,
    Dop b w (fun w => x * u w + y * v w) = x * Dop b w u + y * Dop b w v := by
  apply even_ind
  --> ⊢ ∀ (u v : Word → ℝ), (Dop b [] fun w => x * u w + y * v w) = x * Dop b [] u + y * Dop b [] v
  · simp [Dop]
  --> ⊢ ∀ (n : ℕ) (σ τ : Fin 2) (w : Word), List.length w = 2 * n → (∀ (u v : Word → ℝ), …) → ∀ (u v : Word → ℝ), (Dop b (σ :: τ :: w) fun w => x * u w + y * v w) = x * Dop b (σ :: τ :: w) u + y * Dop b (σ :: τ :: w) v
  · intro n σ τ w _ ih u v; simp only [Dop, ih]; /-> n : ℕ;  σ τ : Fin 2;  w : Word;  a✝ : List.length w = 2 * n;  ih : ∀ (u v : Word → ℝ), (Dop b w fun w => x * u w + y * v w) = x * Dop b w u + y * Dop b w v;  u v : Word → ℝ  ⊢ (long) -/ ring

lemma Dop_cont {X : Type} [TopologicalSpace X] {b : X → ℝ} (hb : Continuous b) : ∀ n (w : Word), w.length = 2 * n →
    ∀ v : X → Word → ℝ, (∀ w, Continuous (v · w)) → Continuous fun x => Dop (b x) w (v x) := by
  apply even_ind
  --> ⊢ ∀ (v : X → Word → ℝ), … → Continuous[inst✝, _] fun x => Dop (b x) [] (v x)
  · exact fun v h => h []
  --> ⊢ ∀ (n : ℕ) (σ τ : Fin 2) (w : Word), List.length w = 2 * n → (∀ (v : X → Word → ℝ), …) → ∀ (v : X → Word → ℝ), (∀ (w : Word), Continuous[inst✝, _] fun x => v x w) → Continuous[inst✝, _] fun x => Dop (b x) (σ :: τ :: w) (v x)
  · intro n σ τ w _ ih v h
    --> n : ℕ;  σ τ : Fin 2;  w : Word;  a✝ : List.length w = 2 * n
    --> ih : ∀ (v : X → Word → ℝ), (∀ (w : Word), Continuous[inst✝, _] fun x => v x w) → Continuous[inst✝, _] fun x => Dop (b x) w (v x)
    --> v : X → Word → ℝ;  h : ∀ (w : Word), Continuous[inst✝, _] fun x => v x w
    have := fun σ τ => ih (fun x w => v x (σ :: τ :: w)) fun w => h _
    --> this : ∀ (σ τ : Fin 2), Continuous[inst✝, _] fun x => Dop (b x) w fun w => v x (σ :: τ :: w)
    exact (hb.mul (this σ τ)).add (Continuous.mul (by split_ifs <;> fun_prop) ((this σ τ).add (this τ σ)))

lemma Dop_low {b m : ℝ} (b0 : 0 ≤ b) (b1 : b ≤ 1) (hm : 0 ≤ m) : ∀ n (w : Word), w.length = 2 * n → ∀ v : Word → ℝ,
    (∀ w, v w ≤ m) → Dop b w v ≤ 2 ^ n * m ∧ (¬dimer w → Dop b w v ≤ 2 ^ n * m * b) := by
  apply even_ind
  --> ⊢ ∀ (v : Word → ℝ), (∀ (w : Word), v w ≤ m) → Dop b [] v ≤ 2 ^ 0 * m ∧ (¬dimer [] → Dop b [] v ≤ 2 ^ 0 * m * b)
  · intro v h; /-> v : Word → ℝ;  h : ∀ (w : Word), v w ≤ m -/ simpa [Dop, dimer] using h []
  --> ⊢ ∀ (n : ℕ) (σ τ : Fin 2) (w : Word), List.length w = 2 * n → (∀ (v : Word → ℝ), …) → ∀ (v : Word → ℝ), (∀ (w : Word), v w ≤ m) → Dop b (σ :: τ :: w) v ≤ 2 ^ (n + 1) * m ∧ (¬dimer (σ :: τ :: w) → Dop b (σ :: τ :: w) v ≤ 2 ^ (n + 1) * m * b)
  · intro n σ τ w _ ih v h
    --> n : ℕ;  σ τ : Fin 2;  w : Word;  a✝ : List.length w = 2 * n
    --> ih : ∀ (v : Word → ℝ), (∀ (w : Word), v w ≤ m) → Dop b w v ≤ 2 ^ n * m ∧ (¬dimer w → Dop b w v ≤ 2 ^ n * m * b)
    --> v : Word → ℝ;  h : ∀ (w : Word), v w ≤ m
    obtain ⟨a1, a2⟩ := ih (fun w => v (σ :: τ :: w)) fun w => h _
    --> a1 : (Dop b w fun w => v (σ :: τ :: w)) ≤ 2 ^ n * m
    --> a2 : ¬dimer w → (Dop b w fun w => v (σ :: τ :: w)) ≤ 2 ^ n * m * b
    obtain ⟨c1, c2⟩ := ih (fun w => v (τ :: σ :: w)) fun w => h _
    --> c1 : (Dop b w fun w => v (τ :: σ :: w)) ≤ 2 ^ n * m
    --> c2 : ¬dimer w → (Dop b w fun w => v (τ :: σ :: w)) ≤ 2 ^ n * m * b
    have p1 : 0 ≤ 2 ^ n * m := by positivity
    have p2 : 0 ≤ 2 ^ n * m * b := by positivity
    simp only [Dop, dimer, pow_succ]
    --> ⊢ (b * Dop b w fun w => v (σ :: τ :: w)) + (if σ = τ then 0 else 1 - b) * ((Dop b w fun w => v (σ :: τ :: w)) + Dop b w fun w => v (τ :: σ :: w)) ≤ 2 ^ n * 2 * m ∧ (¬(σ ≠ τ ∧ dimer w) → (b * Dop b w fun w => v (σ :: τ :: w)) + (if σ = τ then 0 else 1 - b) * ((Dop b w fun w => v (σ :: τ :: w)) + Dop b w fun w => v (τ :: σ :: w)) ≤ 2 ^ n * 2 * m * b)
    split_ifs with e
    --> e : σ = τ  ⊢ … + 0 * … ≤ 2 ^ n * 2 * m ∧ (¬(σ ≠ τ ∧ dimer w) → … + 0 * … ≤ 2 ^ n * 2 * m * b)
    · exact ⟨by nlinarith, fun _ => by nlinarith⟩
    --> e : ¬σ = τ
    --> ⊢ … + (1 - b) * … ≤ 2 ^ n * 2 * m ∧ (¬(σ ≠ τ ∧ dimer w) → … + (1 - b) * … ≤ 2 ^ n * 2 * m * b)
    · refine ⟨by nlinarith, fun hd => ?_⟩
      --> hd : ¬(σ ≠ τ ∧ dimer w)
      --> ⊢ (b * Dop b w fun w => v (σ :: τ :: w)) + (1 - b) * ((Dop b w fun w => v (σ :: τ :: w)) + Dop b w fun w => v (τ :: σ :: w)) ≤ 2 ^ n * 2 * m * b
      have hd : ¬dimer w := by tauto
      have := a2 hd; have := c2 hd
      --> this✝ : (Dop b w fun w => v (σ :: τ :: w)) ≤ 2 ^ n * m * b
      --> this : (Dop b w fun w => v (τ :: σ :: w)) ≤ 2 ^ n * m * b
      nlinarith

lemma Dop_neg (b : ℝ) {n} {w : Word} (h : w.length = 2 * n) (v : Word → ℝ) : Dop b w (fun w => -v w) = -Dop b w v := by
  simpa using Dop_lin b (-1) 0 n w h v v

lemma Dop_dimer {b m : ℝ} (b0 : 0 ≤ b) (b1 : b ≤ 1) (hm : 0 ≤ m) : ∀ n (w : Word), w.length = 2 * n → ∀ v : Word → ℝ,
    (∀ w, |v w| ≤ m) → dimer w → |Dop b w v - Dsum n v| ≤ n * (2 ^ n * m * b) := by
  apply even_ind
  --> ⊢ ∀ (v : Word → ℝ), (∀ (w : Word), |v w| ≤ m) → dimer [] → |Dop b [] v - Dsum 0 v| ≤ ↑0 * (2 ^ 0 * m * b)
  · simp [Dop, Dsum]
  --> ⊢ ∀ (n : ℕ) (σ τ : Fin 2) (w : Word), List.length w = 2 * n → (∀ (v : Word → ℝ), …) → ∀ (v : Word → ℝ), (∀ (w : Word), |v w| ≤ m) → dimer (σ :: τ :: w) → |Dop b (σ :: τ :: w) v - Dsum (n + 1) v| ≤ ↑(n + 1) * (2 ^ (n + 1) * m * b)
  · intro n σ τ w hw ih v h hd
    --> n : ℕ;  σ τ : Fin 2;  w : Word;  hw : List.length w = 2 * n
    --> ih : ∀ (v : Word → ℝ), (∀ (w : Word), |v w| ≤ m) → dimer w → |Dop b w v - Dsum n v| ≤ ↑n * (2 ^ n * m * b)
    --> v : Word → ℝ;  h : ∀ (w : Word), |v w| ≤ m;  hd : dimer (σ :: τ :: w)
    have a := ih (fun w => v (σ :: τ :: w)) (fun w => h _) hd.2
    --> a : |(Dop b w fun w => v (σ :: τ :: w)) - Dsum n fun w => v (σ :: τ :: w)| ≤ ↑n * (2 ^ n * m * b)
    have c := ih (fun w => v (τ :: σ :: w)) (fun w => h _) hd.2
    --> c : |(Dop b w fun w => v (τ :: σ :: w)) - Dsum n fun w => v (τ :: σ :: w)| ≤ ↑n * (2 ^ n * m * b)
    have d := (Dop_low b0 b1 hm n w hw (fun w => v (τ :: σ :: w)) fun w => (le_abs_self _).trans (h _)).1
    --> d : (Dop b w fun w => v (τ :: σ :: w)) ≤ 2 ^ n * m
    have e := (Dop_low b0 b1 hm n w hw (fun w => -v (τ :: σ :: w)) fun w => (neg_le_abs _).trans (h _)).1
    --> e : (Dop b w fun w => -v (τ :: σ :: w)) ≤ 2 ^ n * m
    rw [Dop_neg b hw] at e
    --> e : (-Dop b w fun w => v (τ :: σ :: w)) ≤ 2 ^ n * m
    have : Dsum (n + 1) v = Dsum n (fun w => v (σ :: τ :: w)) + Dsum n (fun w => v (τ :: σ :: w)) := by
      have := hd.1
      --> this : σ ≠ τ
      rcases fin2 σ with rfl | rfl <;> rcases fin2 τ with rfl | rfl <;> simp [Dsum, add_comm] at this ⊢
    have p2 : 0 ≤ 2 ^ n * m * b := by positivity
    rw [this, Dop, if_neg hd.1, pow_succ]; push_cast
    --> ⊢ |(b * Dop b w fun w => v (σ :: τ :: w)) + (1 - b) * ((Dop b w fun w => v (σ :: τ :: w)) + Dop b w fun w => v (τ :: σ :: w)) - ((Dsum n fun w => v (σ :: τ :: w)) + Dsum n fun w => v (τ :: σ :: w))| ≤ (↑n + 1) * (2 ^ n * 2 * m * b)
    rw [abs_le] at a c ⊢
    --> a : (-(↑n * (2 ^ n * m * b)) ≤ …) ∧ ((Dop b w fun w => v (σ :: τ :: w)) - Dsum n fun w => v (σ :: τ :: w)) ≤ ↑n * (2 ^ n * m * b)
    --> c : (-(↑n * (2 ^ n * m * b)) ≤ …) ∧ ((Dop b w fun w => v (τ :: σ :: w)) - Dsum n fun w => v (τ :: σ :: w)) ≤ ↑n * (2 ^ n * m * b)
    --> ⊢ -((↑n + 1) * (2 ^ n * 2 * m * b)) ≤ … ∧ (b * Dop b w fun w => v (σ :: τ :: w)) + (1 - b) * ((Dop b w fun w => v (σ :: τ :: w)) + Dop b w fun w => v (τ :: σ :: w)) - ((Dsum n fun w => v (σ :: τ :: w)) + Dsum n fun w => v (τ :: σ :: w)) ≤ (↑n + 1) * (2 ^ n * 2 * m * b)
    constructor <;> linarith [mul_le_mul_of_nonneg_right d b0, mul_le_mul_of_nonneg_right e b0]

lemma Dop_ge {b : ℝ} (b0 : 0 ≤ b) (b1 : b ≤ 1) : ∀ n (w : Word), w.length = 2 * n → ∀ v : Word → ℝ,
    (∀ w, 0 ≤ v w) → b ^ n * v w ≤ Dop b w v := by
  apply even_ind
  --> ⊢ ∀ (v : Word → ℝ), (∀ (w : Word), 0 ≤ v w) → b ^ 0 * v [] ≤ Dop b [] v
  · simp [Dop]
  --> ⊢ ∀ (n : ℕ) (σ τ : Fin 2) (w : Word), List.length w = 2 * n → (∀ (v : Word → ℝ), …) → ∀ (v : Word → ℝ), (∀ (w : Word), 0 ≤ v w) → b ^ (n + 1) * v (σ :: τ :: w) ≤ Dop b (σ :: τ :: w) v
  · intro n σ τ w hw ih v h
    --> n : ℕ;  σ τ : Fin 2;  w : Word;  hw : List.length w = 2 * n
    --> ih : ∀ (v : Word → ℝ), (∀ (w : Word), 0 ≤ v w) → b ^ n * v w ≤ Dop b w v;  v : Word → ℝ
    --> h : ∀ (w : Word), 0 ≤ v w
    have a := fun σ τ => ih (fun w => v (σ :: τ :: w)) (fun w => h _)
    --> a : ∀ (σ τ : Fin 2), b ^ n * v (σ :: τ :: w) ≤ Dop b w fun w => v (σ :: τ :: w)
    have p := fun σ τ => (mul_nonneg (pow_nonneg b0 n) (h _)).trans (a σ τ)
    --> p : ∀ (σ τ : Fin 2), 0 ≤ Dop b w fun w => v (σ :: τ :: w)
    rw [Dop, pow_succ', mul_assoc]
    --> ⊢ b * (b ^ n * v (σ :: τ :: w)) ≤ (b * Dop b w fun w => v (σ :: τ :: w)) + (if σ = τ then 0 else 1 - b) * ((Dop b w fun w => v (σ :: τ :: w)) + Dop b w fun w => v (τ :: σ :: w))
    exact le_add_of_le_of_nonneg (mul_le_mul_of_nonneg_left (a σ τ) b0)
      (mul_nonneg (by split_ifs <;> linarith) (add_nonneg (p _ _) (p _ _)))

def DEig (M : ℕ) (b e : ℝ) (v : Word → ℝ) : Prop := ∀ w : Word, w.length = 2 * M → e * v (w.rotate 1) = Dop b w v

def Harn (M : ℕ) (b : ℝ) (v : Word → ℝ) : Prop :=
  (∀ w : Word, w.length = 2 * M → v w ≤ ((2 - b) / b) ^ M * v (w.rotate 1)) ∧
  ∀ σ τ (w : Word), w.length + 2 = 2 * M → σ ≠ τ →
    v (τ :: σ :: w) ≤ (2 / b * ∑ i ∈ range (M * (2 * M)), ((2 - b) / b) ^ i) * v (σ :: τ :: w)

lemma DEig.harn {b e : ℝ} {v : Word → ℝ} (h : DEig M b e v) (b0 : 0 < b) (b1 : b < 1) (he : e ≤ (2 - b) ^ M)
    (hv : ∀ w, 0 ≤ v w) : Harn M b v := by
  have k : ∀ (w : Word) x, w.length = 2 * M → b ^ M * x ≤ Dop b w v → x ≤ ((2 - b) / b) ^ M * v (w.rotate 1) := fun w x hw hx => by
    --> w : Word;  x : ℝ;  hw : List.length w = 2 * M;  hx : b ^ M * x ≤ Dop b w v
    --> ⊢ x ≤ ((2 - b) / b) ^ M * v (List.rotate w 1)
    rw [div_pow, div_mul_eq_mul_div, le_div_iff₀' (by positivity)]
    --> ⊢ b ^ M * x ≤ (2 - b) ^ M * v (List.rotate w 1)
    exact hx.trans (h w hw ▸ mul_le_mul_of_nonneg_right he (hv _))
  have h1 := fun w hw => k w _ hw (Dop_ge b0.le b1.le M w hw v hv)
  --> h1 : ∀ (w : Word), List.length w = 2 * M → v w ≤ ((2 - b) / b) ^ M * v (List.rotate w 1)
  refine ⟨h1, fun σ τ w hw hne => ?_⟩
  --> σ τ : Fin 2;  w : Word;  hw : List.length w + 2 = 2 * M;  hne : σ ≠ τ
  --> ⊢ v (τ :: σ :: w) ≤ (2 / b * ∑ i ∈ range (M * (2 * M)), ((2 - b) / b) ^ i) * v (σ :: τ :: w)
  have r0 : 0 ≤ ((2 - b) / b) ^ M := pow_nonneg (div_nonneg (by linarith) b0.le) _
  have h2 : ∀ n, v (σ :: τ :: w) + (1 - b) * v (τ :: σ :: w) ≤ (((2 - b) / b) ^ M) ^ (n + 1) * v ((σ :: τ :: w).rotate (n + 1)) := by
    intro n
    --> n : ℕ
    induction n with
    | zero =>
      --> ⊢ v (σ :: τ :: w) + (1 - b) * v (τ :: σ :: w) ≤ (((2 - b) / b) ^ M) ^ (0 + 1) * v ((σ :: τ :: w).rotate (0 + 1))
      rw [zero_add, pow_one]; apply k (σ :: τ :: w) _ hw
      --> ⊢ b ^ M * (v (σ :: τ :: w) + (1 - b) * v (τ :: σ :: w)) ≤ Dop b (σ :: τ :: w) v
      obtain ⟨n, rfl⟩ : ∃ n, M = n + 1 := ⟨M - 1, by omega⟩
      --> ⊢ b ^ (n + 1) * (v (σ :: τ :: w) + (1 - b) * v (τ :: σ :: w)) ≤ Dop b (σ :: τ :: w) v
      have a := fun σ τ => Dop_ge b0.le b1.le n w (by omega) (fun w => v (σ :: τ :: w)) (fun w => hv _)
      --> a : ∀ (σ τ : Fin 2), b ^ n * v (σ :: τ :: w) ≤ Dop b w fun w => v (σ :: τ :: w)
      have b2 : 0 ≤ 1 - b := by linarith
      have := hv (σ :: τ :: w); have := hv (τ :: σ :: w)
      --> this✝ : 0 ≤ v (σ :: τ :: w);  this : 0 ≤ v (τ :: σ :: w)
      have : 0 ≤ b ^ n * (1 - b) * (v (σ :: τ :: w) + (1 - b) * v (τ :: σ :: w)) := by positivity
      rw [Dop, if_neg hne, pow_succ]
      --> ⊢ b ^ n * b * … ≤ (b * Dop b w fun w => v (σ :: τ :: w)) + (1 - b) * ((Dop b w fun w => v (σ :: τ :: w)) + Dop b w fun w => v (τ :: σ :: w))
      linarith [a σ τ, mul_le_mul_of_nonneg_left (a τ σ) b2]
    | succ n ih =>
      --> ih : v (σ :: τ :: w) + (1 - b) * v (τ :: σ :: w) ≤ (((2 - b) / b) ^ M) ^ (n + 1) * v ((σ :: τ :: w).rotate (n + 1))
      --> ⊢ … ≤ (((2 - b) / b) ^ M) ^ (n + 1 + 1) * v ((σ :: τ :: w).rotate (n + 1 + 1))
      rw [pow_succ, mul_assoc, ← List.rotate_rotate]
      --> ⊢ … ≤ (((2 - b) / b) ^ M) ^ (n + 1) * (((2 - b) / b) ^ M * v (((σ :: τ :: w).rotate (n + 1)).rotate 1))
      exact ih.trans (mul_le_mul_of_nonneg_left (h1 _ (by rw [List.length_rotate]; exact hw)) (by positivity))
  have h3 := h2 (w.length + 1)
  --> h3 : v (σ :: τ :: w) + (1 - b) * v (τ :: σ :: w) ≤ (((2 - b) / b) ^ M) ^ (List.length w + 1 + 1) * v ((σ :: τ :: w).rotate (List.length w + 1 + 1))
  rw [show (σ :: τ :: w).rotate (w.length + 1 + 1) = _ from List.rotate_length (σ :: τ :: w), hw, ← pow_mul] at h3
  --> h3 : v (σ :: τ :: w) + (1 - b) * v (τ :: σ :: w) ≤ ((2 - b) / b) ^ (M * (2 * M)) * v (σ :: τ :: w)
  have g := geom_sum_mul ((2 - b) / b) (M * (2 * M))
  --> g : (∑ i ∈ range (M * (2 * M)), ((2 - b) / b) ^ i) * ((2 - b) / b - 1) = ((2 - b) / b) ^ (M * (2 * M)) - 1
  rw [show (2 - b) / b - 1 = 2 / b * (1 - b) by field_simp; ring] at g
  --> g : (∑ i ∈ range (M * (2 * M)), ((2 - b) / b) ^ i) * (2 / b * (1 - b)) = ((2 - b) / b) ^ (M * (2 * M)) - 1
  exact le_of_mul_le_mul_left (by linear_combination h3 - g * v (σ :: τ :: w)) (sub_pos.2 b1)

lemma Harn.pos {b : ℝ} {v : Word → ℝ} (h : Harn M b v) (hv : ∀ w, 0 ≤ v w) {w w' : Word} (hp : w.Perm w')
    (hw : w.length = 2 * M) (h0 : 0 < v w) : 0 < v w' := by
  let P : Word → Prop := fun w => w.length = 2 * M ∧ 0 < v w
  have k : ∀ w w' c, v w ≤ c * v w' → 0 < v w → 0 < v w' := fun w w' c h1 h2 =>
    (hv w').lt_of_ne' fun e => by rw [e] at h1; /-> hp : List.Perm w✝ w'✝;  hw : List.length w✝ = 2 * M;  h0 : 0 < v w✝;  c : ℝ;  h1 : v w ≤ c * 0;  h2 : 0 < v w;  e : v w' = 0  ⊢ False -/ linarith
  have r : ∀ u l : Word, P (u ++ l) → P (l ++ u) := by
    intro u
    --> u : Word  ⊢ ∀ (l : Word), P (u ++ l) → P (l ++ u)
    induction u with
    --> ⊢ ∀ (l : Word), P ([] ++ l) → P (l ++ [])
    | nil => simp
    | cons a u ih =>
      --> a : Fin 2;  u : List (Fin 2);  ih : ∀ (l : Word), P (u ++ l) → P (l ++ u)
      --> ⊢ ∀ (l : Word), P (a :: u ++ l) → P (l ++ a :: u)
      intro l hl
      --> l : Word;  hl : P (a :: u ++ l)
      simpa using ih (l ++ [a]) ⟨by have := hl.1; simp at this ⊢; omega, by simpa using k _ _ _ (h.1 _ hl.1) hl.2⟩
  suffices ∀ u, P (u ++ w) → P (u ++ w') from (this [] ⟨hw, h0⟩).2
  clear hw h0
  induction hp with
  --> ⊢ ∀ (u : Word), P (u ++ []) → P (u ++ [])
  | nil => simp
  --> h : Harn M b✝ v;  l₁✝ l₂✝ l₃✝ : List (Fin 2);  a✝¹ : l₁✝.Perm l₂✝;  a✝ : l₂✝.Perm l₃✝
  --> a : ∀ (u : Word), P (u ++ l₁✝) → P (u ++ l₂✝);  b : ∀ (u : Word), P (u ++ l₂✝) → P (u ++ l₃✝)
  --> ⊢ ∀ (u : Word), P (u ++ l₁✝) → P (u ++ l₃✝)
  | trans _ _ a b => exact fun u h => b u (a u h)
  --> a : Fin 2;  l₁✝ l₂✝ : List (Fin 2);  a✝ : l₁✝.Perm l₂✝
  --> ih : ∀ (u : Word), P (u ++ l₁✝) → P (u ++ l₂✝)  ⊢ ∀ (u : Word), P (u ++ a :: l₁✝) → P (u ++ a :: l₂✝)
  | cons a _ ih => intro u; /-> u : Word -/ simpa using ih (u ++ [a])
  | swap a c l =>
    --> a c : Fin 2;  l : List (Fin 2)  ⊢ ∀ (u : Word), P (u ++ c :: a :: l) → P (u ++ a :: c :: l)
    intro u hu
    --> u : Word;  hu : P (u ++ c :: a :: l)
    by_cases e : a = c
    --> e : a = c
    · subst e; /-> hu : P (u ++ a :: a :: l)  ⊢ P (u ++ a :: a :: l) -/ exact hu
    --> e : ¬a = c
    have := r _ _ hu
    --> this : P (c :: a :: l ++ u)
    exact r _ _ ⟨this.1, k _ _ _ (h.2 a c (l ++ u) this.1 e) this.2⟩

lemma DEig.sign {b e : ℝ} {v : Word → ℝ} (h : DEig M b e v) (b0 : 0 ≤ b) (b1 : b ≤ 1) (he : (2 * M + 1) * 2 ^ M * b < e)
    (S : Finset Word) (hS : ∀ w ∈ S, w.length = 2 * M) (hv : ∀ w ∉ S, v w = 0) : (∀ w, 0 ≤ v w) ∨ ∀ w, v w ≤ 0 := by
  have k : ∀ v, DEig M b e v → (∀ w ∉ S, v w = 0) → (∃ w, 0 < v w) →
      ∃ m > 0, (∀ w, v w ≤ m) ∧ ∃ w : Word, w.length = 2 * M ∧ dimer w ∧ Dop b w v = e * m := by
    rintro v h hv ⟨w0, h0⟩
    --> h✝ : DEig M b e v✝;  hv✝ : ∀ w ∉ S, v✝ w = 0;  w0 : Word;  h0 : 0 < v w0
    have m0 : w0 ∈ S := by_contra fun h => h0.ne' (hv _ h)
    obtain ⟨w1, m1, h1⟩ := S.exists_max_image v ⟨w0, m0⟩
    --> w1 : Word;  m1 : w1 ∈ S;  h1 : ∀ x' ∈ S, v x' ≤ v w1
    have p := h0.trans_le (h1 _ m0)
    --> p : 0 < v w1
    have ub : ∀ w, v w ≤ v w1 := fun w => by by_cases hw : w ∈ S; exact h1 w hw; rw [hv w hw]; /-> w : Word;  hw : w ∉ S  ⊢ 0 ≤ v w1 -/ exact p.le
    obtain ⟨w, rfl⟩ : ∃ w : Word, w.rotate 1 = w1 := ⟨_, List.rotate_eq_iff.2 rfl⟩
    have hw : w.length = 2 * M := by simpa using hS _ m1
    refine ⟨_, p, ub, w, hw, by_contra fun hd => ?_, (h w hw).symm⟩
    --> hd : ¬dimer w  ⊢ False
    have := (Dop_low b0 b1 p.le M w hw v ub).2 hd
    --> this : Dop b w v ≤ 2 ^ M * v (List.rotate w 1) * b
    have : 0 ≤ M * 2 ^ M * b * v (w.rotate 1) := by positivity
    linarith [h w hw, mul_lt_mul_of_pos_right he p]
  by_contra! hn
  --> hn : (∃ w, v w < 0) ∧ ∃ w, 0 < v w  ⊢ False
  obtain ⟨m1, p1, u1, w1, l1, d1, e1⟩ := k v h hv hn.2
  --> m1 : ℝ;  p1 : m1 > 0;  u1 : ∀ (w : Word), v w ≤ m1;  w1 : Word;  l1 : List.length w1 = 2 * M
  --> d1 : dimer w1;  e1 : Dop b w1 v = e * m1
  obtain ⟨m2, p2, u2, w2, l2, d2, e2⟩ := k (fun w => -v w) (fun w hw => by rw [Dop_neg b hw, ← h w hw]; /-> w : Word;  hw : List.length w = 2 * M  ⊢ e * (fun w => -v w) (List.rotate w 1) = -(e * v (List.rotate w 1)) -/ ring)
    (by simpa using hv) (by simpa using hn.1)
  --> m2 : ℝ;  p2 : m2 > 0;  u2 : ∀ (w : Word), -v w ≤ m2;  w2 : Word;  l2 : List.length w2 = 2 * M
  --> d2 : dimer w2;  e2 : (Dop b w2 fun w => -v w) = e * m2
  rw [Dop_neg b l2] at e2
  --> e2 : -Dop b w2 v = e * m2
  have := fun w l => Dop_dimer b0 b1 (add_pos p1 p2).le M w l v fun w => abs_le.2 ⟨by linarith [u2 w], by linarith [u1 w]⟩
  --> this : ∀ (w : Word), List.length w = 2 * M → dimer w → |Dop b w v - Dsum M v| ≤ ↑M * (2 ^ M * (m1 + m2) * b)
  have p3 : 0 ≤ 2 ^ M * b * (m1 + m2) := by positivity
  linarith [(abs_le.1 (this w1 l1 d1)).2, (abs_le.1 (this w2 l2 d2)).1, mul_lt_mul_of_pos_right he (add_pos p1 p2)]

def sSt (M : ℕ) (b : ℝ) (j : Bool × Fin M) : ℂ := ⟨0, if j.1 then 1 - b else b - 1⟩

def FSt (p : ℝ × (Fin M → ℝ)) (α : Fin M) : ℝ :=
  SpinF (M * (Real.arctan (p.2 α) + Real.arctan (p.1 * p.2 α / (2 - p.1)))) (fun α => p.1 * p.2 α) α

lemma FSt_Wt {b : ℝ} {μ : Fin M → ℝ} (b0 : 0 < b) (b1 : b ≤ 1) (hμ : StrictMono μ) (h : FSt (b, μ) = 0) :
    ∃ W, Wt (sSt M b) (fun α => b * μ α) W := by
  refine exists_Wt (by simp) (hμ.const_mul b0) (fun j => by simp only [sSt]; split_ifs <;> linarith) (fun x => ?_) fun α => ?_
  --> x : ℂ  ⊢ ∏ j, (x - (starRingEnd ℂ) (sSt M b j)) = ∏ j, (x - sSt M b j)
  · have : ∀ a : ℝ, starRingEnd ℂ ⟨0, a⟩ = ⟨0, -a⟩ := fun a => rfl
    simp [Fintype.prod_prod_type, sSt, this, mul_comm]
  --> α : Fin M
  --> ⊢ SpinF (∑ j, Real.arctan ((b * μ α - (sSt M b j).re) / (1 - (sSt M b j).im))) (fun α => b * μ α) α = 0
  · refine Eq.trans ?_ (congrFun h α)
    --> ⊢ … = FSt (b, μ) α
    simp [FSt, Fintype.sum_prod_type, sSt, b0.ne', mul_add, show 1 - (b - 1) = 2 - b by ring]

lemma stag_path (M : ℕ) (hM : 0 < M) : ∃ γ : ℝ → Fin M → ℝ, ∀ b ∈ Set.Icc 0 1, AnalyticAt ℝ γ b ∧ StrictMono (γ b) ∧ FSt (b, γ b) = 0 := by
  have M0 : (0 : ℝ) < M := by exact_mod_cast hM
  have cd : ∀ p : ℝ × (Fin M → ℝ), p.1 ∈ Set.Icc 0 1 → ContDiffAt ℝ ⊤ FSt p := fun p hp => by
    --> p : ℝ × (Fin M → ℝ);  hp : p.1 ∈ Set.Icc 0 1  ⊢ ContDiffAt ℝ ⊤ FSt p
    have : 2 - p.1 ≠ 0 := by linarith [hp.2]
    have ar : ∀ {f : ℝ × (Fin M → ℝ) → ℝ}, ContDiffAt ℝ ⊤ f p → ContDiffAt ℝ ⊤ (fun p => Real.arctan (f p)) p :=
      fun h => Real.contDiff_arctan.contDiffAt.comp p h
    refine contDiffAt_pi.2 fun α => ((contDiffAt_const.mul ((ar ?_).add (ar ?_))).sub
      (ContDiffAt.sum fun β _ => ar ?_)).sub contDiffAt_const <;> fun_prop (disch := assumption)
  have rg : ∀ α : Fin M, π * (α - (M - 1) / 2) / M ∈ Set.Ioo (-(π / 2)) (π / 2) := fun α => by
    --> α : Fin M  ⊢ π * (↑↑α - (↑M - 1) / 2) / ↑M ∈ Set.Ioo (-(π / 2)) (π / 2)
    have h1 : (α : ℝ) + 1 ≤ M := by exact_mod_cast α.2
    have h2 : (0 : ℝ) ≤ α := by positivity
    rw [Set.mem_Ioo, lt_div_iff₀ M0, div_lt_iff₀ M0]; /-> ⊢ -(π / 2) * ↑M < π * (↑↑α - (↑M - 1) / 2) ∧ π * (↑↑α - (↑M - 1) / 2) < π / 2 * ↑M -/ constructor <;> nlinarith [Real.pi_pos]
  refine (exists_path FSt {p | StrictMono p.2} (isOpen_strictMono.preimage continuous_snd) 1 zero_le_one cd ?_ ?_
    (fun α : Fin M => Real.tan (π * (α - (M - 1) / 2) / M)) ?_ ?_).imp fun γ h => h.2
  --> ⊢ ∀ (p : ℝ × (Fin M → ℝ)), p.1 ∈ Set.Icc 0 1 → p ∈ {p | StrictMono p.2} → FSt p = 0 → ∀ (d : Fin M → ℝ), HasDerivAt (fun e => FSt (p.1, p.2 + e • d)) 0 0 → d = 0
  · rintro ⟨b, μ⟩ ⟨b0, b1⟩ hμ hF d hd
    --> b : ℝ;  μ : Fin M → ℝ;  b0 : 0 ≤ (b, μ).1;  b1 : (b, μ).1 ≤ 1;  hμ : (b, μ) ∈ {p | StrictMono p.2}
    --> hF : FSt (b, μ) = 0;  d : Fin M → ℝ;  hd : HasDerivAt (fun e => FSt ((b, μ).1, (b, μ).2 + e • d)) 0 0
    simp only at b0 b1 hd
    --> b0 : 0 ≤ b;  b1 : b ≤ 1;  hd : HasDerivAt (fun e => FSt (b, μ + e • d)) 0 0
    have dl : ∀ α, HasDerivAt (fun e : ℝ => (μ + e • d) α) (d α) 0 := fun α => by
      --> α : Fin M  ⊢ HasDerivAt (fun e => (μ + e • d) α) (d α) 0
      simpa using ((hasDerivAt_id' (0 : ℝ)).mul_const (d α)).const_add (μ α)
    have e := fun α => (SpinF_deriv (((atan_deriv1 (dl α)).fun_add (atan_deriv ((dl α).const_mul b)
      (by linarith : 2 - b ≠ 0))).const_mul (M : ℝ)) (fun α => (dl α).const_mul b) α).unique (hasDerivAt_pi.1 hd α)
    --> e : ∀ (α : Fin M), ↑M * (Lor 1 ((μ + 0 • d) α) * d α + Lor (2 - b) (b * (μ + 0 • d) α) * (b * d α)) - ∑ β, Lor 2 (b * (μ + 0 • d) α - b * (μ + 0 • d) β) * (b * d α - b * d β) = 0 α
    simp only [zero_smul, add_zero, Pi.zero_apply] at e
    --> e : ∀ (α : Fin M), ↑M * (Lor 1 (μ α) * d α + Lor (2 - b) (b * μ α) * (b * d α)) - ∑ x, Lor 2 (b * μ α - b * μ x) * (b * d α - b * d x) = 0
    rcases b0.eq_or_lt with rfl | b0
    --> b0 : 0 ≤ 0;  b1 : 0 ≤ 1;  hμ : (0, μ) ∈ {p | StrictMono p.2};  hF : FSt (0, μ) = 0
    --> hd : HasDerivAt (fun e => FSt (0, μ + e • d)) 0 0
    --> e : ∀ (α : Fin M), ↑M * (Lor 1 (μ α) * d α + Lor (2 - 0) (0 * μ α) * (0 * d α)) - ∑ x, Lor 2 (0 * μ α - 0 * μ x) * (0 * d α - 0 * d x) = 0
    · funext α; /-> α : Fin M  ⊢ d α = 0 α -/ simpa [hM.ne', (Lor_pos one_pos _).ne'] using e α
    --> b0 : 0 < b
    obtain ⟨W, hW⟩ := FSt_Wt b0 b1 hμ hF
    --> W : Fin M → ℝ;  hW : Wt (sSt M b) (fun α => b * (b, μ).2 α) W
    have := hW.form (C := 1) (fun x => hW.le_one x ((x ^ 2 + (1 - b) ^ 2) ^ M) (by
      --> x : ℝ  ⊢ ∏ j, (↑x - sSt M b j) = ↑((x ^ 2 + (1 - b) ^ 2) ^ M)
      rw [Complex.ofReal_pow]
      --> ⊢ ∏ j, (↑x - sSt M b j) = ↑(x ^ 2 + (1 - b) ^ 2) ^ M
      rw [Fintype.prod_prod_type_right, ← Fin.prod_const]
      --> ⊢ ∏ y, ∏ x_1, (↑x - sSt M b (x_1, y)) = ∏ _i, ↑(x ^ 2 + (1 - b) ^ 2)
      refine prod_congr rfl fun _ _ => ?_
      --> x✝¹ : Fin M;  x✝ : x✝¹ ∈ univ  ⊢ ∏ x_1, (↑x - sSt M b (x_1, x✝¹)) = ↑(x ^ 2 + (1 - b) ^ 2)
      apply Complex.ext <;> simp [sq, sSt] <;> ring) (by positivity)) fun α => b * d α
    --> this : (2 - 1) * ∑ α, (b * d α) ^ 2 / W α ≤ ∑ α, b * d α * ((∑ j, Lor (1 - (sSt M b j).im) (b * (b, μ).2 α - (sSt M b j).re)) * (b * d α) - ∑ β, Lor 2 (b * (b, μ).2 α - b * (b, μ).2 β) * (b * d α - b * d β))
    have := hW.zero (d := fun α => b * d α) (le_trans (by norm_num) (this.trans (sum_eq_zero fun α _ => mul_eq_zero_of_right _ (by
      --> α : Fin M;  x✝ : α ∈ univ
      --> ⊢ (∑ j, Lor (1 - (sSt M b j).im) (b * (b, μ).2 α - (sSt M b j).re)) * (b * d α) - ∑ β, Lor 2 (b * (b, μ).2 α - b * (b, μ).2 β) * (b * d α - b * d β) = 0
      have : Lor b (b * μ α) * b = Lor 1 (μ α) := by unfold Lor; /-> ⊢ b / ((b * μ α) ^ 2 + b ^ 2) * b = 1 / (μ α ^ 2 + 1 ^ 2) -/ field_simp
      simp [Fintype.sum_prod_type, sSt, show 1 - (b - 1) = 2 - b by ring]
      --> ⊢ (↑M * Lor b (b * μ α) + ↑M * Lor (2 - b) (b * μ α)) * (b * d α) - ∑ x, Lor 2 (b * μ α - b * μ x) * (b * d α - b * d x) = 0
      linear_combination e α + M * d α * this)).le))
    --> this : (fun α => b * d α) = 0
    funext α; simpa [b0.ne'] using congrFun this α
  --> ⊢ ∀ a > 0, IsCompact {p | p.1 ∈ Set.Icc a 1 ∧ p ∈ {p | StrictMono p.2} ∧ FSt p = 0}
  · intro a ha
    --> a : ℝ;  ha : a > 0
    obtain ⟨B, B0, hB⟩ := SpinF_bdd M
    --> B : ℝ;  B0 : 0 < B
    --> hB : ∀ (a : ℝ) (Λ : Fin M → ℝ) (α : Fin M), SpinF a Λ α = 0 → |a| < 2 * ↑M * Real.arctan B
    refine (isCompact_Icc (a := (a, fun _ : Fin M => -(2 * B / a))) (b := (1, fun _ => 2 * B / a))).of_isClosed_subset ?_ ?_
    --> ⊢ IsClosed {p | p.1 ∈ Set.Icc a 1 ∧ p ∈ {p | StrictMono p.2} ∧ FSt p = 0}
    · have c1 : IsClosed {p : ℝ × (Fin M → ℝ) | p.1 ∈ Set.Icc a 1 ∧ Monotone p.2} :=
        (isClosed_Icc.preimage continuous_fst).inter (isClosed_monotone.preimage continuous_snd)
      convert ContinuousOn.preimage_isClosed_of_isClosed (f := FSt)
        (fun p hp => (cd p ⟨ha.le.trans hp.1.1, hp.1.2⟩).continuousAt.continuousWithinAt) c1 (isClosed_singleton (x := 0)) using 1
      --> ⊢ … = {p | p.1 ∈ Set.Icc a 1 ∧ Monotone p.2} ∩ FSt ⁻¹' {0}
      ext p
      --> p : ℝ × (Fin M → ℝ)
      --> ⊢ p ∈ {p | p.1 ∈ Set.Icc a 1 ∧ p ∈ {p | StrictMono p.2} ∧ FSt p = 0} ↔ p ∈ {p | p.1 ∈ Set.Icc a 1 ∧ Monotone p.2} ∩ FSt ⁻¹' {0}
      refine ⟨fun h => ⟨⟨h.1, h.2.1.monotone⟩, h.2.2⟩, fun h => ⟨h.1.1, h.1.2.strictMono_of_injective fun α β e => ?_, h.2⟩⟩
      --> h : p ∈ {p | p.1 ∈ Set.Icc a 1 ∧ Monotone p.2} ∩ FSt ⁻¹' {0};  α β : Fin M;  e : p.2 α = p.2 β
      --> ⊢ α = β
      have h1 := congrFun h.2 α
      --> h1 : FSt p α = 0 α
      simp only [FSt, e] at h1
      --> h1 : SpinF (↑M * (Real.arctan (p.2 β) + Real.arctan (p.1 * p.2 β / (2 - p.1)))) (fun α => p.1 * p.2 α) α = 0 α
      exact SpinF_inj h1 (congrFun h.2 β) (by simp only [e])
    --> ⊢ … ⊆ Set.Icc (a, fun x => -(2 * B / a)) (1, fun x => 2 * B / a)
    · rintro ⟨b, μ⟩ ⟨⟨b0, b1⟩, -, h⟩
      --> b : ℝ;  μ : Fin M → ℝ;  b0 : a ≤ (b, μ).1;  b1 : (b, μ).1 ≤ 1;  h : FSt (b, μ) = 0
      --> ⊢ (b, μ) ∈ Set.Icc (a, fun x => -(2 * B / a)) (1, fun x => 2 * B / a)
      simp only at b0 b1
      --> b0 : a ≤ b;  b1 : b ≤ 1
      have k : ∀ x, M * (Real.arctan x + Real.arctan (b * x / (2 - b))) < 2 * M * Real.arctan B → x ≤ 2 * B / a := fun x h => by
        --> x : ℝ;  h : ↑M * (Real.arctan x + Real.arctan (b * x / (2 - b))) < 2 * ↑M * Real.arctan B
        --> ⊢ x ≤ 2 * B / a
        rw [le_div_iff₀ ha]; by_contra! hx
        --> hx : 2 * B < x * a  ⊢ False
        have x0 : 0 < x := by nlinarith
        have := Real.arctan_strictMono.monotone (show B ≤ x by nlinarith)
        --> this : Real.arctan B ≤ Real.arctan x
        have := Real.arctan_strictMono.monotone (show B ≤ b * x / (2 - b) by rw [le_div_iff₀ (by linarith)]; /-> ⊢ B * (2 - b) ≤ b * x -/ nlinarith)
        --> this : Real.arctan B ≤ Real.arctan (b * x / (2 - b))
        nlinarith
      have := fun α => abs_lt.1 (hB _ _ α (congrFun h α))
      --> this : ∀ (α : Fin M), -(2 * ↑M * Real.arctan B) < ↑M * (Real.arctan ((b, μ).2 α) + Real.arctan ((b, μ).1 * (b, μ).2 α / (2 - (b, μ).1))) ∧ ↑M * (Real.arctan ((b, μ).2 α) + Real.arctan ((b, μ).1 * (b, μ).2 α / (2 - (b, μ).1))) < 2 * ↑M * Real.arctan B
      refine ⟨⟨b0, fun α => neg_le.1 (k _ ?_)⟩, b1, fun α => k _ (this α).2⟩
      --> α : Fin M
      --> ⊢ ↑M * (Real.arctan (-(b, μ).2 α) + Real.arctan (b * -(b, μ).2 α / (2 - b))) < 2 * ↑M * Real.arctan B
      simp only [mul_neg, neg_div, Real.arctan_neg] at this ⊢; /-> this : ∀ (α : Fin M), -(2 * ↑M * Real.arctan B) < ↑M * (Real.arctan (μ α) + Real.arctan (b * μ α / (2 - b))) ∧ ↑M * (Real.arctan (μ α) + Real.arctan (b * μ α / (2 - b))) < 2 * ↑M * Real.arctan B  ⊢ ↑M * (-Real.arctan (μ α) + -Real.arctan (b * μ α / (2 - b))) < 2 * ↑M * Real.arctan B -/ linarith [this α]
  --> ⊢ (0, fun α => Real.tan (π * (↑↑α - (↑M - 1) / 2) / ↑M)) ∈ {p | StrictMono p.2}
  · intro α β h
    --> α β : Fin M;  h : α < β  ⊢ ….2 α < (0, fun α => Real.tan (π * (↑↑α - (↑M - 1) / 2) / ↑M)).2 β
    exact Real.strictMonoOn_tan (rg α) (rg β) (by gcongr; /-> ⊢ ↑α < ↑β -/ exact h)
  --> ⊢ FSt (0, fun α => Real.tan (π * (↑↑α - (↑M - 1) / 2) / ↑M)) = 0
  · funext α
    --> α : Fin M  ⊢ FSt (0, fun α => Real.tan (π * (↑↑α - (↑M - 1) / 2) / ↑M)) α = 0 α
    simp [FSt, SpinF, Real.arctan_tan (rg α).1 (rg α).2]; field_simp; /-> ⊢ π * (↑↑α * 2 - (↑M - 1)) * (1 - 1) = 2 * 0 -/ ring

def lamSt (b : ℝ) (μ : Fin M → ℝ) : ℂ := ∏ α, ((2 - b - b * μ α * I) * (1 + μ α * I)⁻¹)

lemma stag_eig {b : ℝ} {μ : Fin M → ℝ} (hM : 0 < M) (b0 : 0 < b) (b1 : b ≤ 1) (hμ : StrictMono μ) (h : FSt (b, μ) = 0) (c : ℂ) :
    DEig M b ‖lamSt b μ‖ fun w => (c * Phi (fun α => b * μ α) (stag w ((1 - b) * I) ((b - 1) * I)) univ).re := by
  obtain ⟨W, hW⟩ := FSt_Wt b0 b1 hμ h
  --> W : Fin M → ℝ;  hW : Wt (sSt M b) (fun α => b * μ α) W
  set Λ := fun α => b * μ α with hΛ
  --> ⊢ DEig M b ‖lamSt b μ‖ fun w => (c * Phi Λ (stag w ((1 - ↑b) * I) ((↑b - 1) * I)) univ).re
  set s : ℂ := (1 - b) * I with hs
  --> ⊢ DEig M b ‖lamSt b μ‖ fun w => (c * Phi Λ (stag w s ((↑b - 1) * I)) univ).re
  set t : ℂ := (b - 1) * I with ht
  --> ⊢ DEig M b ‖lamSt b μ‖ fun w => (c * Phi Λ (stag w s t) univ).re
  have s1 : s.im ≠ -1 := by simp [s]; /-> ⊢ ¬1 - b = -1 -/ linarith
  have t1 : t.im ≠ -1 := by simp [t]; /-> ⊢ ¬b = 0 -/ linarith
  have re : (‖lamSt b μ‖ : ℂ) = b ^ M * ∏ α, pp Λ α t := by
    have : Ph (lamSt b μ) (∑ α, (-Real.arctan (b * μ α / (2 - b)) + -Real.arctan (μ α))) := Ph.prod _ fun α _ =>
      Ph.mul (by simpa [neg_div] using Ph.re (z := 2 - b - b * μ α * I) (by simp; /-> α : Fin M;  x✝ : α ∈ univ  ⊢ b < 2 -/ linarith))
        (Ph.inv (by simpa using Ph.re (z := 1 + μ α * I) (by simp)))
    have e1 : ∑ α, FSt (b, μ) α = 0 := by simp [h]
    have e2 : ∑ α, ∑ β, Real.arctan ((b * μ α - b * μ β) / 2) = 0 := by
      refine self_eq_neg.1 ?_
      --> ⊢ ∑ α, ∑ β, Real.arctan ((b * μ α - b * μ β) / 2) = -∑ α, ∑ β, Real.arctan ((b * μ α - b * μ β) / 2)
      conv_rhs => rw [sum_comm]
      --> ⊢ ∑ α, ∑ β, Real.arctan ((b * μ α - b * μ β) / 2) = -∑ y, ∑ x, Real.arctan ((b * μ x - b * μ y) / 2)
      simp only [← sum_neg_distrib, ← Real.arctan_neg, ← neg_div, neg_sub]
    have e3 : ∀ M : ℕ, ∑ α : Fin M, (α : ℝ) = M * ((M - 1) / 2) := fun M => by
      --> μ : Fin M✝ → ℝ;  hM : 0 < M✝;  W Λ : Fin M✝ → ℝ;  hW : Wt (sSt M✝ b) Λ W
      --> ⊢ ∑ α, ↑↑α = ↑M * ((↑M - 1) / 2)
      induction M with
      --> μ : Fin M → ℝ;  hM : 0 < M;  W Λ : Fin M → ℝ;  hW : Wt (sSt M b) Λ W
      --> ⊢ ∑ α, ↑↑α = ↑0 * ((↑0 - 1) / 2)
      | zero => simp
      --> μ : Fin M → ℝ;  hM : 0 < M;  W Λ : Fin M → ℝ;  hW : Wt (sSt M b) Λ W;  n : ℕ
      --> ih : ∑ α, ↑↑α = ↑n * ((↑n - 1) / 2)  ⊢ ∑ α, ↑↑α = ↑(n + 1) * ((↑(n + 1) - 1) / 2)
      | succ n ih => simp [Fin.sum_univ_castSucc, ih]; /-> ⊢ ↑n * ((↑n - 1) / 2) + ↑n = (↑n + 1) * (↑n / 2) -/ ring
    simp [FSt, SpinF, e2, ← mul_sum, e3, hM.ne', sum_add_distrib] at e1
    --> e1 : ∑ x, Real.arctan (μ x) + ∑ x, Real.arctan (b * μ x / (2 - b)) = 0
    rw [show ∑ α, (-Real.arctan (b * μ α / (2 - b)) + -Real.arctan (μ α)) = 0 by simp [sum_add_distrib]; linarith] at this
    --> this : Ph (lamSt b μ) 0
    obtain ⟨r, hr, e⟩ := this
    --> r : ℝ;  hr : 0 < r;  e : lamSt b μ = ↑r * Complex.exp (↑0 * I)
    rw [show (‖lamSt b μ‖ : ℂ) = lamSt b μ by simp [e, hr.le], ← Fin.prod_const, ← prod_mul_distrib]
    --> ⊢ lamSt b μ = ∏ x, ↑b * pp Λ x t
    refine prod_congr rfl fun α _ => ?_
    --> α : Fin M;  x✝ : α ∈ univ  ⊢ (2 - ↑b - ↑b * ↑(μ α) * I) * (1 + ↑(μ α) * I)⁻¹ = ↑b * pp Λ α t
    rw [pp, ← mul_div_assoc, ← div_eq_mul_inv, div_eq_div_iff (by simp [Complex.ext_iff]) (den_ne t1 _)]
    --> ⊢ (2 - ↑b - ↑b * ↑(μ α) * I) * (↑(Λ α) - t - I) = ↑b * -(↑(Λ α) - t + I) * (1 + ↑(μ α) * I)
    apply Complex.ext <;> simp [t, Λ] <;> ring
  have k1 : ∀ n (w : Word), w.length = 2 * n → ∀ u, Dop b w (fun w => (c * Phi Λ (u ++ stag w s t) univ).re) =
      b ^ n * (c * Phi Λ (u ++ stag w t s) univ).re := by
    apply even_ind
    --> ⊢ ∀ (u : List (ℂ × Fin 2)), (Dop b [] …) = b ^ 0 * (c * Phi Λ (u ++ stag [] t s) univ).re
    · simp [Dop, stag]
    --> ⊢ ∀ (n : ℕ) (σ τ : Fin 2) (w : Word), List.length w = 2 * n → (∀ (u : List (ℂ × Fin 2)), …) → ∀ (u : List (ℂ × Fin 2)), (Dop b (σ :: τ :: w) fun w => (c * Phi Λ (u ++ stag w s t) univ).re) = b ^ (n + 1) * (c * Phi Λ (u ++ stag (σ :: τ :: w) t s) univ).re
    intro n σ τ w _ ih u
    --> n : ℕ;  σ τ : Fin 2;  w : Word;  a✝ : List.length w = 2 * n
    --> ih : ∀ (u : List (ℂ × Fin 2)), (Dop b w fun w => (c * Phi Λ (u ++ stag w s t) univ).re) = b ^ n * (c * Phi Λ (u ++ stag w t s) univ).re
    --> u : List (ℂ × Fin 2)
    have a := fun σ τ => ih (u ++ [(s, σ), (t, τ)])
    --> a : ∀ (σ τ : Fin 2), (Dop b w fun w => (c * Phi Λ (u ++ [(s, σ), (t, τ)] ++ stag w s t) univ).re) = b ^ n * (c * Phi Λ (u ++ [(s, σ), (t, τ)] ++ stag w t s) univ).re
    simp only [List.append_assoc, List.cons_append, List.nil_append] at a
    --> a : ∀ (σ τ : Fin 2), (Dop b w fun w => (c * Phi Λ (u ++ (s, σ) :: (t, τ) :: stag w s t) univ).re) = b ^ n * (c * Phi Λ (u ++ (s, σ) :: (t, τ) :: stag w t s) univ).re
    simp only [Dop, stag, a]
    --> ⊢ b * (b ^ n * (c * Phi Λ (u ++ (s, σ) :: (t, τ) :: stag w t s) univ).re) + (if σ = τ then 0 else 1 - b) * (b ^ n * (c * Phi Λ (u ++ (s, σ) :: (t, τ) :: stag w t s) univ).re + b ^ n * (c * Phi Λ (u ++ (s, τ) :: (t, σ) :: stag w t s) univ).re) = b ^ (n + 1) * (c * Phi Λ (u ++ (t, σ) :: (s, τ) :: stag w t s) univ).re
    have := Phi_exch hW.inj s1 t1 σ τ (stag w t s) u univ
    --> this : (s - t - 2 * I) * (Phi Λ (u ++ (t, σ) :: (s, τ) :: stag w t s) univ - Phi Λ (u ++ (s, σ) :: (t, τ) :: stag w t s) univ) = (if σ = τ then 0 else t - s) * (Phi Λ (u ++ (s, σ) :: (t, τ) :: stag w t s) univ + Phi Λ (u ++ (s, τ) :: (t, σ) :: stag w t s) univ)
    generalize Phi Λ (u ++ (t, σ) :: (s, τ) :: stag w t s) univ = A at this
    --> A : ℂ;  this : (s - t - 2 * I) * (A - …) = …  ⊢ … = b ^ (n + 1) * (c * A).re
    generalize Phi Λ (u ++ (s, σ) :: (t, τ) :: stag w t s) univ = B at this
    --> B : ℂ;  this : (s - t - 2 * I) * (A - B) = (if σ = τ then 0 else t - s) * (B + …)
    --> ⊢ b * (b ^ n * (c * B).re) + (if σ = τ then 0 else 1 - b) * (b ^ n * (c * B).re + …) = b ^ (n + 1) * (c * A).re
    generalize Phi Λ (u ++ (s, τ) :: (t, σ) :: stag w t s) univ = C at this
    --> C : ℂ;  this : (s - t - 2 * I) * (A - B) = (if σ = τ then 0 else t - s) * (B + C)
    --> ⊢ b * (b ^ n * (c * B).re) + (if σ = τ then 0 else 1 - b) * (b ^ n * (c * B).re + b ^ n * (c * C).re) = b ^ (n + 1) * (c * A).re
    have : b * (c * A) = b * (c * B) + (if σ = τ then 0 else 1 - b : ℝ) * (c * B + c * C) := by
      apply mul_left_cancel₀ Complex.I_ne_zero
      --> ⊢ I * (↑b * (c * A)) = I * (↑b * (c * B) + ↑(if σ = τ then 0 else 1 - b) * (c * B + c * C))
      rw [hs, ht] at this
      --> this : ((1 - ↑b) * I - (↑b - 1) * I - 2 * I) * (A - B) = (if σ = τ then 0 else (↑b - 1) * I - (1 - ↑b) * I) * (B + C)
      split_ifs at this ⊢ <;> push_cast <;> linear_combination -c / 2 * this
    have := congrArg Complex.re this
    --> this : (↑b * (c * A)).re = (↑b * (c * B) + ↑(if σ = τ then 0 else 1 - b) * (c * B + c * C)).re
    simp only [Complex.add_re, Complex.re_ofReal_mul] at this
    --> this : b * (c * A).re = b * (c * B).re + (if σ = τ then 0 else 1 - b) * ((c * B).re + (c * C).re)
    linear_combination -b ^ n * this
  have k2 : ∀ (f : ℂ → ℂ) n (w : Word), w.length = 2 * n → ((stag w t s).map fun m => f m.1).prod = f s ^ n * f t ^ n := by
    intro f; apply even_ind
    --> f : ℂ → ℂ  ⊢ (List.map (fun m => f m.1) (stag [] t s)).prod = f s ^ 0 * f t ^ 0
    · simp [stag]
    --> f : ℂ → ℂ
    --> ⊢ ∀ (n : ℕ) (σ τ : Fin 2) (w : Word), List.length w = 2 * n → … → (List.map (fun m => f m.1) (stag (σ :: τ :: w) t s)).prod = f s ^ (n + 1) * f t ^ (n + 1)
    · intro n σ τ w _ ih; simp [stag, ih]; /-> n : ℕ;  σ τ : Fin 2;  w : Word;  a✝ : List.length w = 2 * n;  ih : (List.map (fun m => f m.1) (stag w t s)).prod = f s ^ n * f t ^ n  ⊢ f t * (f s * (f s ^ n * f t ^ n)) = f s ^ (n + 1) * f t ^ (n + 1) -/ ring
  have k3 : ∀ ρ n (w : Word), w.length = 2 * n → stag (w ++ [ρ]) t s = stag w t s ++ [(t, ρ)] := by
    intro f; apply even_ind
    --> f : Fin 2  ⊢ stag ([] ++ [f]) t s = stag [] t s ++ [(t, f)]
    · simp [stag]
    --> f : Fin 2
    --> ⊢ ∀ (n : ℕ) (σ τ : Fin 2) (w : Word), List.length w = 2 * n → stag (w ++ [f]) t s = stag w t s ++ [(t, f)] → stag (σ :: τ :: w ++ [f]) t s = stag (σ :: τ :: w) t s ++ [(t, f)]
    · intro n σ τ w _ ih; /-> n : ℕ;  σ τ : Fin 2;  w : Word;  a✝ : List.length w = 2 * n;  ih : stag (w ++ [f]) t s = stag w t s ++ [(t, f)] -/ simp [stag, ih]
  intro w hw
  --> w : Word;  hw : List.length w = 2 * M
  --> ⊢ ‖lamSt b μ‖ * (fun w => (c * Phi Λ (stag w s t) univ).re) (List.rotate w 1) = Dop b w …
  refine Eq.trans ?_ (k1 M w hw []).symm
  --> ⊢ … = b ^ M * (c * Phi Λ ([] ++ stag w t s) univ).re
  have be : ∀ α, ((stag w t s).map fun m => pp Λ α m.1).prod * ∏ β ∈ univ.erase α, ff Λ β α = ∏ β ∈ univ.erase α, ff Λ α β := fun α => by
    --> α : Fin M
    --> ⊢ (List.map (fun m => pp Λ α m.1) (stag w t s)).prod * ∏ β ∈ univ.erase α, ff Λ β α = ∏ β ∈ univ.erase α, ff Λ α β
    rw [k2 _ M w hw, ← hW.bethe (fun j => by simp only [sSt]; split_ifs <;> linarith) α]
    --> ⊢ pp Λ α s ^ M * pp Λ α t ^ M * ∏ β ∈ univ.erase α, ff Λ β α = (∏ j, pp Λ α (sSt M b j)) * ∏ β ∈ univ.erase α, ff Λ β α
    simp [Fintype.prod_prod_type, sSt, Complex.mk_eq_add_mul_I, s, t]
  rcases w with _ | ⟨σ, _ | ⟨τ, w⟩⟩ <;> simp only [List.length_cons, List.length_nil] at hw
  --> hw : 0 = 2 * M
  --> be : ∀ (α : Fin M), (List.map (fun m => pp Λ α m.1) (stag [] t s)).prod * ∏ β ∈ univ.erase α, ff Λ β α = ∏ β ∈ univ.erase α, ff Λ α β
  --> ⊢ ‖lamSt b μ‖ * … ([].rotate 1) = b ^ M * (c * Phi Λ ([] ++ stag [] t s) univ).re
  · omega
  --> σ : Fin 2;  hw : 0 + 1 = 2 * M
  --> be : ∀ (α : Fin M), (List.map (fun m => pp Λ α m.1) (stag [σ] t s)).prod * ∏ β ∈ univ.erase α, ff Λ β α = ∏ β ∈ univ.erase α, ff Λ α β
  --> ⊢ ‖lamSt b μ‖ * … ([σ].rotate 1) = b ^ M * (c * Phi Λ ([] ++ stag [σ] t s) univ).re
  · omega
  --> σ τ : Fin 2;  w : List (Fin 2);  hw : w.length + 1 + 1 = 2 * M
  --> be : ∀ (α : Fin M), (List.map (fun m => pp Λ α m.1) (stag (σ :: τ :: w) t s)).prod * ∏ β ∈ univ.erase α, ff Λ β α = ∏ β ∈ univ.erase α, ff Λ α β
  --> ⊢ ‖lamSt b μ‖ * … ((σ :: τ :: w).rotate 1) = b ^ M * (c * Phi Λ ([] ++ stag (σ :: τ :: w) t s) univ).re
  simp only [List.rotate_cons_succ, List.rotate_zero, List.cons_append, stag, k3 σ (M - 1) w (by omega), List.nil_append] at be ⊢
  --> be : ∀ (α : Fin M), (List.map (fun m => pp Λ α m.1) ((t, σ) :: (s, τ) :: stag w t s)).prod * ∏ β ∈ univ.erase α, ff Λ β α = ∏ β ∈ univ.erase α, ff Λ α β
  --> ⊢ ‖lamSt b μ‖ * (c * Phi Λ ((s, τ) :: (stag w t s ++ [(t, σ)])) univ).re = b ^ M * (c * Phi Λ ((t, σ) :: (s, τ) :: stag w t s) univ).re
  rw [Phi_cyc _ _ be, ← Complex.re_ofReal_mul, ← Complex.re_ofReal_mul, re, List.cons_append]
  --> ⊢ ((↑b ^ M * ∏ α, pp Λ α t) * …).re = (↑(b ^ M) * (c * ((∏ α, pp Λ α (t, σ).1) * Phi Λ ((s, τ) :: (stag w t s ++ [(t, σ)])) univ))).re
  congr 1; push_cast; /-> ⊢ (↑b ^ M * ∏ α, pp Λ α t) * … = ↑b ^ M * (c * ((∏ α, pp Λ α t) * …)) -/ ring

theorem heisenberg (M : ℕ) (hM : 0 < M) : ∃ Λ : Fin M → ℝ, StrictMono Λ ∧ (∀ α, SpinF (2 * M * Real.arctan (Λ α)) Λ α = 0) ∧
    ∃ c : ℂ, ∀ w : Word, w.length = 2 * M → w.count 1 = M → 0 < (c * Phi Λ (w.map fun σ => (0, σ)) univ).re := by
  obtain ⟨γ, hγ⟩ := stag_path M hM
  --> γ : ℝ → Fin M → ℝ;  hγ : ∀ b ∈ Set.Icc 0 1, AnalyticAt ℝ γ b ∧ StrictMono (γ b) ∧ FSt (b, γ b) = 0
  obtain ⟨-, g1, g2⟩ := hγ 1 (by simp)
  --> g1 : StrictMono (γ 1);  g2 : FSt (1, γ 1) = 0
  refine ⟨γ 1, g1, fun α => Eq.trans (by norm_num [FSt]; congr 1; ring) (congrFun g2 α), ?_⟩
  --> ⊢ ∃ c, ∀ (w : Word), List.length w = 2 * M → List.count 1 w = M → 0 < (c * Phi (γ 1) (List.map (fun σ => (0, σ)) w) univ).re
  obtain ⟨w0, l0, n0⟩ := Phi_ne g1.injective
  --> w0 : List (Fin 2);  l0 : w0.length = 2 * M;  n0 : Phi (γ 1) (List.map (fun σ => (0, σ)) w0) univ ≠ 0
  have c0 : w0.count 1 = M := by_contra fun h => n0 (Phi_supp _ _ (by simpa [Function.comp_def] using h))
  obtain ⟨c, hc⟩ : ∃ c, c * Phi (γ 1) (w0.map fun σ => (0, σ)) univ = 1 := ⟨_, inv_mul_cancel₀ n0⟩
  refine ⟨c, ?_⟩
  --> ⊢ ∀ (w : Word), List.length w = 2 * M → List.count 1 w = M → 0 < (c * Phi (γ 1) (List.map (fun σ => (0, σ)) w) univ).re
  let ψ : ℝ → Word → ℝ := fun b w => if w.length = 2 * M then
    (c * Phi (fun α => b * γ b α) (stag w ((1 - b) * I) ((b - 1) * I)) univ).re else 0
  have st : ∀ (f : ℂ → ℂ) w s t, (stag w s t).map (fun m => (f m.1, m.2)) = stag w (f s) (f t) := fun f w => by
    --> f : ℂ → ℂ;  w : Word
    --> ⊢ ∀ (s t : ℂ), List.map (fun m => (f m.1, m.2)) (stag w s t) = stag w (f s) (f t)
    induction w <;> simp [stag, *]
  have st0 : ∀ w, stag w 0 0 = w.map fun σ => (0, σ) := fun w => by induction w <;> simp [stag, *]
  have st2 : ∀ w s t, (stag w s t).map Prod.snd = w := fun w => by induction w <;> simp [stag, *]
  have ψ1 : ∀ w : Word, w.length = 2 * M → ψ 1 w = (c * Phi (γ 1) (w.map fun σ => (0, σ)) univ).re := fun w hw => by
    --> w : Word;  hw : List.length w = 2 * M
    --> ⊢ ψ 1 w = (c * Phi (γ 1) (List.map (fun σ => (0, σ)) w) univ).re
    simp [ψ, hw, st0]
  have an : ∀ b ∈ Set.Ioc 0 1, ∀ w, AnalyticAt ℝ (ψ · w) b := fun b hb w => by
    --> b : ℝ;  hb : b ∈ Set.Ioc 0 1;  w : Word  ⊢ AnalyticAt ℝ (fun x => ψ x w) b
    simp only [ψ]; split_ifs
    swap; /-> h✝ : ¬List.length w = 2 * M  ⊢ AnalyticAt ℝ (fun x => 0) b -/ exact analyticAt_const
    --> h✝ : List.length w = 2 * M
    --> ⊢ AnalyticAt ℝ (fun x => (c * Phi (fun α => x * γ x α) (stag w ((1 - ↑x) * I) ((↑x - 1) * I)) univ).re) b
    obtain ⟨a1, a2, -⟩ := hγ b (Set.Ioc_subset_Icc_self hb)
    --> a1 : AnalyticAt ℝ γ b;  a2 : StrictMono (γ b)
    have o : ∀ x, AnalyticAt ℝ Complex.ofReal x := Complex.ofRealCLM.analyticAt
    have := Phi_analytic (𝕜 := ℝ) (fun b α => b * γ b α) (fun (b : ℝ) (e : ℂ) => (if e = 0 then 1 else -1) * (1 - b) * I) b
      (fun α => (o _).comp (analyticAt_id.mul (analyticAt_pi_iff.1 a1 α)))
      (fun e => (analyticAt_const.mul (analyticAt_const.sub (o _))).mul analyticAt_const) (a2.const_mul hb.1).injective
      (fun e => by split_ifs <;> simp <;> linarith [hb.1, hb.2]) (stag w 0 1) univ
    --> this : AnalyticAt ℝ (fun y => Phi (fun α => y * γ y α) (List.map (fun m => ((if m.1 = 0 then 1 else -1) * (1 - ↑y) * I, m.2)) (stag w 0 1)) univ) b
    refine (Complex.reCLM.analyticAt _).comp (analyticAt_const.mul (this.congr (.of_forall fun b => ?_)))
    --> hb : b✝ ∈ Set.Ioc 0 1;  a1 : AnalyticAt ℝ γ b✝;  a2 : StrictMono (γ b✝);  this : AnalyticAt ℝ … b✝
    --> ⊢ (fun y => Phi (fun α => y * γ y α) (List.map (fun m => ((if m.1 = 0 then 1 else -1) * (1 - ↑y) * I, m.2)) (stag w 0 1)) univ) b = Phi (fun α => b * γ b α) (stag w ((1 - ↑b) * I) ((↑b - 1) * I)) univ
    simp only
    --> ⊢ Phi (fun α => b * γ b α) (List.map (fun m => ((if m.1 = 0 then 1 else -1) * (1 - ↑b) * I, m.2)) (stag w 0 1)) univ = …
    rw [st fun e => (if e = 0 then 1 else -1) * (1 - b) * I]; /-> ⊢ Phi (fun α => b * γ b α) (stag w ((if 0 = 0 then 1 else -1) * (1 - ↑b) * I) ((if 1 = 0 then 1 else -1) * (1 - ↑b) * I)) univ = … -/ simp
  let S := w0.permutations.toFinset
  have mS : ∀ w, w ∈ S ↔ w.Perm w0 := by simp [S]
  have lS : ∀ w ∈ S, w.length = 2 * M := fun w hw => ((mS w).1 hw).length_eq.trans l0
  have d0 : ∀ x : ℝ, 1 + x * I ≠ 0 := by simp [Complex.ext_iff]
  obtain ⟨e, ce, he⟩ : ∃ e : ℝ → ℝ, Continuous e ∧ ∀ b ∈ Set.Icc 0 1, e b = ‖lamSt b (γ b)‖ := by
    have : Continuous fun b : ℝ => γ (Set.projIcc 0 1 zero_le_one b) :=
      ContinuousOn.comp_continuous (s := Set.Icc 0 1) (fun b hb => (hγ b hb).1.continuousAt.continuousWithinAt)
        (by fun_prop) fun b => Subtype.prop _
    refine ⟨fun b => ‖lamSt b (γ (Set.projIcc 0 1 zero_le_one b))‖, ?_, fun b hb => by simp [Set.projIcc_of_mem _ hb]⟩
    --> ⊢ Continuous fun b => ‖lamSt b (γ ↑(Set.projIcc 0 1 ⋯ b))‖
    refine (continuous_finset_prod _ fun α _ => ?_).norm
    --> α : Fin M;  x✝ : α ∈ univ
    --> ⊢ Continuous fun b => (2 - ↑b - ↑b * ↑(γ (↑(Set.projIcc 0 1 ⋯ b)) α) * I) * (1 + ↑(γ (↑(Set.projIcc 0 1 ⋯ b)) α) * I)⁻¹
    have := Complex.continuous_ofReal.comp ((continuous_apply α).comp this)
    --> this : Continuous (Complex.ofReal ∘ (fun p => p α) ∘ fun b => γ ↑(Set.projIcc 0 1 ⋯ b))
    exact ((continuous_const.sub Complex.continuous_ofReal).sub ((Complex.continuous_ofReal.mul this).mul continuous_const)).mul
      ((continuous_const.add (this.mul continuous_const)).inv₀ fun b => d0 _)
  have eb : ∀ b ∈ Set.Ioo 0 1, e b ≤ (2 - b) ^ M := fun b hb => by
    --> b : ℝ;  hb : b ∈ Set.Ioo 0 1  ⊢ e b ≤ (2 - b) ^ M
    rw [he b (Set.Ioo_subset_Icc_self hb), lamSt, norm_prod, ← Fin.prod_const]
    --> ⊢ ∏ b_1, ‖(2 - ↑b - ↑b * ↑(γ b b_1) * I) * (1 + ↑(γ b b_1) * I)⁻¹‖ ≤ ∏ _i, (2 - b)
    gcongr with α
    --> α : Fin M;  a✝ : α ∈ univ  ⊢ ‖(2 - ↑b - ↑b * ↑(γ b α) * I) * (1 + ↑(γ b α) * I)⁻¹‖ ≤ 2 - b
    rw [← div_eq_mul_inv, norm_div, div_le_iff₀ (norm_pos_iff.2 (d0 _))]
    --> ⊢ ‖2 - ↑b - ↑b * ↑(γ b α) * I‖ ≤ (2 - b) * ‖1 + ↑(γ b α) * I‖
    refine abs_le_of_sq_le_sq' ?_ (mul_nonneg (by linarith [hb.2]) (norm_nonneg _)) |>.2
    --> ⊢ ‖2 - ↑b - ↑b * ↑(γ b α) * I‖ ^ 2 ≤ ((2 - b) * ‖1 + ↑(γ b α) * I‖) ^ 2
    simp [mul_pow, Complex.sq_norm, Complex.normSq_apply]
    --> ⊢ (2 - b) * (2 - b) + b * γ b α * (b * γ b α) ≤ (2 - b) ^ 2 * (1 + γ b α * γ b α)
    nlinarith [mul_nonneg (sq_nonneg (γ b α)) (sub_nonneg.2 hb.2.le)]
  let Sol : ℝ → (Word → ℝ) → Prop := fun b v => (∀ w ∉ S, v w = 0) ∧ DEig M b (e b) v
  have lin : ∀ t v w (a b : ℝ), Sol t v → Sol t w → Sol t fun x => a * v x + b * w x := fun t v w a b hv hw =>
    ⟨fun x hx => by simp [hv.1 x hx, hw.1 x hx], fun x hx => by rw [Dop_lin _ _ _ M x hx, ← hv.2 x hx, ← hw.2 x hx]; /-> t : ℝ;  v w : Word → ℝ;  a b : ℝ;  hv : Sol t v;  hw : Sol t w;  x : Word;  hx : List.length x = 2 * M  ⊢ e t * (fun x => a * v x + b * w x) (List.rotate x 1) = a * (e t * v (List.rotate x 1)) + b * (e t * w (List.rotate x 1)) -/ ring⟩
  have Dc : ∀ b n (w : Word), w.length = 2 * n → ∀ u v : Word → ℝ, (∀ w : Word, w.length = 2 * n → u w = v w) → Dop b w u = Dop b w v := by
    intro b; apply even_ind
    --> b : ℝ
    --> ⊢ ∀ (u v : Word → ℝ), (∀ (w : Word), List.length w = 2 * 0 → u w = v w) → Dop b [] u = Dop b [] v
    · simp [Dop]
    --> b : ℝ
    --> ⊢ ∀ (n : ℕ) (σ τ : Fin 2) (w : Word), List.length w = 2 * n → (∀ (u v : Word → ℝ), …) → ∀ (u v : Word → ℝ), (∀ (w : Word), List.length w = 2 * (n + 1) → u w = v w) → Dop b (σ :: τ :: w) u = Dop b (σ :: τ :: w) v
    · intro n σ τ w _ ih u v h
      --> n : ℕ;  σ τ : Fin 2;  w : Word;  a✝ : List.length w = 2 * n
      --> ih : ∀ (u v : Word → ℝ), (∀ (w : Word), List.length w = 2 * n → u w = v w) → Dop b w u = Dop b w v
      --> u v : Word → ℝ;  h : ∀ (w : Word), List.length w = 2 * (n + 1) → u w = v w
      have := fun σ τ => ih (fun w => u (σ :: τ :: w)) (fun w => v (σ :: τ :: w)) fun w hw => h _ (by simp; /-> a✝ : List.length w✝ = 2 * n;  ih : ∀ (u v : Word → ℝ), (∀ (w : Word), List.length w = 2 * n → u w = v w) → Dop b w✝ u = Dop b w✝ v;  hw : List.length w = 2 * n  ⊢ List.length w + 1 + 1 = 2 * (n + 1) -/ omega)
      --> this : ∀ (σ τ : Fin 2), (Dop b w fun w => u (σ :: τ :: w)) = Dop b w fun w => v (σ :: τ :: w)
      simp only [Dop, this]
  have sol : ∀ b ∈ Set.Ioo 0 1, Sol b (ψ b) := fun b hb => by
    --> b : ℝ;  hb : b ∈ Set.Ioo 0 1  ⊢ Sol b (ψ b)
    obtain ⟨-, a1, a2⟩ := hγ b (Set.Ioo_subset_Icc_self hb)
    --> a1 : StrictMono (γ b);  a2 : FSt (b, γ b) = 0
    refine ⟨fun w hw => ?_, fun w hw => ?_⟩
    --> w : List (Fin 2);  hw : w ∉ S  ⊢ ψ b w = 0
    · simp only [ψ]; split_ifs with h
      swap; /-> h : ¬w.length = 2 * M  ⊢ 0 = 0 -/ rfl
      --> h : w.length = 2 * M
      --> ⊢ (c * Phi (fun α => b * γ b α) (stag w ((1 - ↑b) * I) ((↑b - 1) * I)) univ).re = 0
      rw [Phi_supp]; /-> ⊢ (c * 0).re = 0 -/ · simp
      --> ⊢ List.count 1 (List.map Prod.snd (stag w ((1 - ↑b) * I) ((↑b - 1) * I))) ≠ #univ
      rw [st2]; /-> ⊢ List.count 1 w ≠ #univ -/ exact fun e => hw ((mS w).2 (word_perm (h.trans l0.symm) (by simpa [c0] using e)))
    --> w : Word;  hw : List.length w = 2 * M  ⊢ e b * ψ b (List.rotate w 1) = Dop b w (ψ b)
    · rw [Dc b M w hw _ _ fun w hw => if_pos hw, ← stag_eig hM hb.1 hb.2.le a1 a2 c w hw, he b (Set.Ioo_subset_Icc_self hb)]
      --> ⊢ ‖lamSt b (γ b)‖ * ψ b (List.rotate w 1) = ‖lamSt b (γ b)‖ * (fun w => (c * Phi (fun α => b * γ b α) (stag w ((1 - ↑b) * I) ((↑b - 1) * I)) univ).re) (List.rotate w 1)
      simp only [ψ, List.length_rotate, if_pos hw]
  have pf := perron_path S 1 Sol ψ ?_ lin (fun _ _ h => h.1) ?_ an ⟨1, by simp, w0, by simp [ψ1 w0 l0, hc]⟩ sol ?_
  rotate_left
  --> ⊢ IsClosed {p | Sol p.1 p.2}
  · simp only [Sol, DEig, Set.setOf_and, Set.setOf_forall]
    --> ⊢ IsClosed ((⋂ i, ⋂ (_ : i ∉ S), {x | x.2 i = 0}) ∩ ⋂ i, ⋂ (_ : List.length i = 2 * M), {x | e x.1 * x.2 (List.rotate i 1) = Dop x.1 i x.2})
    exact (isClosed_iInter fun w => isClosed_iInter fun _ => isClosed_eq (by fun_prop) continuous_const).inter
      (isClosed_iInter fun w => isClosed_iInter fun hw => isClosed_eq (by fun_prop)
        (Dop_cont continuous_fst M w hw _ fun w => by fun_prop))
  --> ⊢ ∀ t ∈ Set.Ioo 0 1, ∀ (v : List (Fin 2) → ℝ), Sol t v → (∀ (x : List (Fin 2)), 0 ≤ v x) → ∀ x ∈ S, v x = 0 → ∀ y ∈ S, v y = 0
  · intro b hb v hv v0 x hx h y hy
    --> b : ℝ;  hb : b ∈ Set.Ioo 0 1;  v : List (Fin 2) → ℝ;  hv : Sol b v
    --> v0 : ∀ (x : List (Fin 2)), 0 ≤ v x;  x : List (Fin 2);  hx : x ∈ S;  h : v x = 0;  y : List (Fin 2)
    --> hy : y ∈ S
    refine by_contra fun hn => ((hv.2.harn hb.1 hb.2 (eb b hb) v0).pos v0 (((mS y).1 hy).trans ((mS x).1 hx).symm) (lS y hy)
      ((v0 y).lt_of_ne' hn)).ne' h
  --> ⊢ ∀ᶠ (t : ℝ) in 𝓝[>] 0, (∀ (x : List (Fin 2)), 0 ≤ ψ t x) ∨ ∀ (x : List (Fin 2)), ψ t x ≤ 0
  · have : ∀ᶠ b in 𝓝 0, (2 * M + 1) * 2 ^ M * b < e b := ContinuousAt.eventually_lt (by fun_prop) ce.continuousAt (by
      --> ⊢ (2 * ↑M + 1) * 2 ^ M * 0 < e 0
      rw [he 0 (by simp), mul_zero, norm_pos_iff]; /-> ⊢ lamSt 0 (γ 0) ≠ 0 -/ exact prod_ne_zero_iff.2 fun α _ => by simp [d0])
    filter_upwards [nhdsWithin_le_nhds this, Ioo_mem_nhdsGT one_pos] with b h hb
    --> b : ℝ;  h : (2 * ↑M + 1) * 2 ^ M * b < e b;  hb : b ∈ Set.Ioo 0 1
    --> ⊢ (∀ (x : List (Fin 2)), 0 ≤ ψ b x) ∨ ∀ (x : List (Fin 2)), ψ b x ≤ 0
    exact (sol b hb).2.sign hb.1.le hb.2.le h S lS (sol b hb).1
  --> pf : ∀ t ∈ Set.Ioo 0 1, ∃ v, Sol t v ∧ (∀ x ∈ S, 0 < v x) ∧ ∃ c, ∀ (x : List (Fin 2)), ψ t x = c * v x
  have nn : ∀ b ∈ Set.Ioo 0 1, ∀ w, 0 ≤ ψ b w0 * ψ b w := fun b hb w => by
    --> b : ℝ;  hb : b ∈ Set.Ioo 0 1;  w : Word  ⊢ 0 ≤ ψ b w0 * ψ b w
    obtain ⟨v, h1, h2, c, h3⟩ := pf b hb
    --> hc : c✝ * Phi (γ 1) (List.map (fun σ => (0, σ)) w0) univ = 1
    --> ψ1 : ∀ (w : Word), List.length w = 2 * M → ψ 1 w = (c✝ * Phi (γ 1) (List.map (fun σ => (0, σ)) w) univ).re
    --> v : List (Fin 2) → ℝ;  h1 : Sol b v;  h2 : ∀ x ∈ S, 0 < v x;  c : ℝ
    --> h3 : ∀ (x : List (Fin 2)), ψ b x = c * v x
    have : ∀ w, 0 ≤ v w := fun w => by by_cases hw : w ∈ S; exact (h2 w hw).le; /-> w : List (Fin 2);  hw : w ∉ S  ⊢ 0 ≤ v w -/ exact (h1.1 w hw).ge
    rw [h3, h3]; /-> ⊢ 0 ≤ c * v w0 * (c * v w) -/ nlinarith [mul_nonneg (mul_nonneg (this w0) (this w)) (sq_nonneg c)]
  have ha : ∀ b ∈ Set.Ioo 0 1, Harn M b fun w => ψ b w0 * ψ b w := fun b hb =>
    DEig.harn (by simpa using (lin b _ _ (ψ b w0) 0 (sol b hb) (sol b hb)).2) hb.1 hb.2 (eb b hb) (nn b hb)
  have lim : ∀ f g : ℝ → ℝ, (∀ b ∈ Set.Ioo 0 1, f b ≤ g b) → ContinuousAt f 1 → ContinuousAt g 1 → f 1 ≤ g 1 := fun f g h hf hg =>
    le_of_tendsto_of_tendsto (b := 𝓝[<] 1) (hf.mono_left nhdsWithin_le_nhds) (hg.mono_left nhdsWithin_le_nhds)
      (eventually_of_mem (Ioo_mem_nhdsLT one_pos) h)
  have ct : ∀ w, ContinuousAt (fun b => ψ b w0 * ψ b w) 1 := fun w =>
    (an 1 (by simp) w0).continuousAt.mul (an 1 (by simp) w).continuousAt
  have h1 : Harn M 1 fun w => ψ 1 w0 * ψ 1 w :=
    ⟨fun w hw => lim _ _ (fun b hb => (ha b hb).1 w hw) (ct _) (ContinuousAt.mul (by fun_prop (disch := simp)) (ct _)),
     fun σ τ w hw h => lim _ _ (fun b hb => (ha b hb).2 σ τ w hw h) (ct _) (ContinuousAt.mul (by fun_prop (disch := simp)) (ct _))⟩
  intro w hw cw
  --> w : Word;  hw : List.length w = 2 * M;  cw : List.count 1 w = M
  have one : ψ 1 w0 = 1 := by simp [ψ1 w0 l0, hc]
  have := h1.pos (fun w => lim (fun _ => 0) _ (fun b hb => nn b hb w) continuousAt_const (ct w))
    (word_perm (l0.trans hw.symm) (c0.trans cw.symm)) l0 (by simp [one])
  --> this : 0 < ψ 1 w0 * ψ 1 w
  simpa only [one, one_mul, ψ1 w hw] using this

end
end LW
/-! ## Configurations of two kinds of hard-core bosons -/
namespace LW
noncomputable section
open Finset

abbrev Cfg (L : ℕ) := Fin L × Fin 2 → Bool
variable {L : ℕ}
def cnt (c : Cfg L) (σ : Fin 2) : ℕ := ∑ x, if c (x, σ) then 1 else 0
def dbl (c : Cfg L) : ℕ := ∑ x, if c (x, 0) ∧ c (x, 1) then 1 else 0
def hopF {R : Type} [AddCommMonoid R] (x y : Fin L) (ψ : Cfg L → R) (c : Cfg L) : R :=
  ∑ σ, if c (x, σ) = c (y, σ) then 0 else ψ (c ∘ Equiv.swap (x, σ) (y, σ))

/-- The ring of `2M` sites has a positive eigenvector of energy `-ε` with `M` particles of each kind. -/
def PosEig (M : ℕ) [NeZero M] (U ε : ℝ) : Prop :=
  ∃ ψ : Cfg (2 * M) → ℝ, (∀ c, ∑ x, hopF x (x + 1) ψ c = (ε + U * dbl c) * ψ c) ∧
    (∀ c, (∀ σ, cnt c σ = M) → 0 < ψ c) ∧ ∀ c, ¬(∀ σ, cnt c σ = M) → ψ c = 0

/-- Those eigenvectors have energy `-e` per site in the limit. -/
def HasEnergy (U e : ℝ) : Prop :=
  ∀ η > 0, ∀ᶠ M : ℕ in Filter.atTop, ∀ [NeZero M], ∃ ε, PosEig M U ε ∧ |ε / (2 * M) - e| ≤ η

end
end LW
/-! ## From a wave function with the contact and periodicity conditions to an eigenvector of the ring -/
namespace LW
noncomputable section
open Finset

abbrev PW := List (ℤ × Fin 2)

def Der : PW → (PW → ℂ) → ℂ
  | [], _ => 0
  | m :: l, F => F ((m.1 + 1, m.2) :: l) + F ((m.1 - 1, m.2) :: l) + Der l fun w => F (m :: w)

lemma Der_append (u v : PW) (F : PW → ℂ) : Der (u ++ v) F = Der u (fun w => F (w ++ v)) + Der v fun w => F (u ++ w) := by
  induction u generalizing F with
  --> ⊢ Der ([] ++ v) F = (Der [] fun w => F (w ++ v)) + Der v fun w => F ([] ++ w)
  | nil => simp [Der]
  --> m : ℤ × Fin 2;  u : List (ℤ × Fin 2)
  --> ih : ∀ (F : PW → ℂ), Der (u ++ v) F = (Der u fun w => F (w ++ v)) + Der v fun w => F (u ++ w)
  --> ⊢ Der (m :: u ++ v) F = (Der (m :: u) fun w => F (w ++ v)) + Der v fun w => F (m :: u ++ w)
  | cons m u ih => simp only [List.cons_append, Der, ih]; /-> ⊢ F ((m.1 + 1, m.2) :: (u ++ v)) + F ((m.1 - 1, m.2) :: (u ++ v)) + ((Der u fun w => F (m :: (w ++ v))) + Der v fun w => F (m :: (u ++ w))) = (F ((m.1 + 1, m.2) :: (u ++ v)) + F ((m.1 - 1, m.2) :: (u ++ v)) + Der u fun w => F (m :: (w ++ v))) + Der v fun w => F (m :: (u ++ w)) -/ ring

structure Lat (L : ℕ) (U ε : ℂ) (F : PW → ℂ) : Prop where
  sq : ∀ x σ l, F ((x, σ) :: (x, σ) :: l) = 0
  comm : ∀ x l, F ((x, 1) :: (x, 0) :: l) = F ((x, 0) :: (x, 1) :: l)
  sing : ∀ x l, F ((x + 1, 0) :: (x, 1) :: l) - F ((x, 1) :: (x + 1, 0) :: l) + F ((x, 0) :: (x - 1, 1) :: l)
    - F ((x - 1, 1) :: (x, 0) :: l) + U * F ((x, 0) :: (x, 1) :: l) = 0
  cyc : ∀ m l, F (m :: l) = F (l ++ [(m.1 + L, m.2)])
  der : ∀ l, Der l F = ε * F l

def site (x : ℤ) (a b : Bool) : PW := (if a then [(x, 0)] else []) ++ (if b then [(x, 1)] else [])

variable {L : ℕ} [NeZero L]

def siteOf (c : Cfg L) (i : ℕ) : PW := site i (c (Fin.ofNat L i, 0)) (c (Fin.ofNat L i, 1))

def Wd (c : Cfg L) : ℕ → ℕ → PW
  | 0, _ => []
  | n + 1, i => siteOf c i ++ Wd c n (i + 1)

lemma Wd_add (c : Cfg L) (m n i : ℕ) : Wd c n i ++ Wd c m (i + n) = Wd c (m + n) i := by
  induction n generalizing i with
  --> ⊢ Wd c 0 i ++ Wd c m (i + 0) = Wd c (m + 0) i
  | zero => rfl
  --> ih : ∀ (i : ℕ), Wd c n i ++ Wd c m (i + n) = Wd c (m + n) i
  --> ⊢ Wd c (n + 1) i ++ Wd c m (i + (n + 1)) = Wd c (m + (n + 1)) i
  | succ n ih => rw [← add_assoc m, Wd, Wd, ← ih, List.append_assoc, add_assoc, add_comm 1]

def Xr (G : PW → ℂ) (x : ℤ) (a b : Bool) : ℂ :=
  (if a then G (site x false b ++ [(x + 1, 0)]) else 0) + (if b then G (site x a false ++ [(x + 1, 1)]) else 0)
def Xl (G : PW → ℂ) (x : ℤ) (a b : Bool) : ℂ :=
  (if a then G ((x - 1, 0) :: site x false b) else 0) + (if b then G ((x - 1, 1) :: site x a false) else 0)

theorem Lat.eigen {U ε : ℂ} {F : PW → ℂ} (h : Lat L U ε F) (hL : 2 ≤ L) (c : Cfg L) :
    ∑ x, hopF x (x + 1) (fun c => F (Wd c L 0)) c = (ε + U * dbl c) * F (Wd c L 0) := by
  obtain ⟨K, hK⟩ : ∃ K, L = K + 2 := ⟨L - 2, by omega⟩
  let sh : ℤ × Fin 2 → ℤ × Fin 2 := fun m => (m.1 + L, m.2)
  have cyc : ∀ u l, F (u ++ l) = F (l ++ u.map sh) := fun u => by
    --> u : PW  ⊢ ∀ (l : PW), F (u ++ l) = F (l ++ List.map sh u)
    induction u with
    --> ⊢ ∀ (l : PW), F ([] ++ l) = F (l ++ List.map sh [])
    | nil => simp
    --> m : ℤ × Fin 2;  u : List (ℤ × Fin 2);  ih : ∀ (l : PW), F (u ++ l) = F (l ++ List.map sh u)
    --> ⊢ ∀ (l : PW), F (m :: u ++ l) = F (l ++ List.map sh (m :: u))
    | cons m u ih => intro l; rw [List.cons_append, h.cyc, List.append_assoc, ih]; /-> l : PW  ⊢ F (l ++ [(m.1 + ↑L, m.2)] ++ List.map sh u) = F (l ++ List.map sh (m :: u)) -/ simp [sh]
  have s0 : ∀ x a b, (site x a b).map sh = site (x + L) a b := fun x a b => by cases a <;> cases b <;> rfl
  have per : ∀ i, Fin.ofNat L (i + L) = Fin.ofNat L i := fun i => Fin.ext (Nat.add_mod_right _ _)
  have s1 : ∀ (c : Cfg L) i, (siteOf c i).map sh = siteOf c (i + L) := fun c i => by
    --> i : ℕ  ⊢ List.map sh (siteOf c i) = siteOf c (i + L)
    simp only [siteOf, s0, per, Nat.cast_add]
  have s2 : ∀ n i, (Wd c n i).map sh = Wd c n (i + L) := fun n => by
    --> n : ℕ  ⊢ ∀ (i : ℕ), List.map sh (Wd c n i) = Wd c n (i + L)
    induction n with
    --> ⊢ ∀ (i : ℕ), List.map sh (Wd c 0 i) = Wd c 0 (i + L)
    | zero => exact fun _ => rfl
    --> ih : ∀ (i : ℕ), List.map sh (Wd c n i) = Wd c n (i + L)
    --> ⊢ ∀ (i : ℕ), List.map sh (Wd c (n + 1) i) = Wd c (n + 1) (i + L)
    | succ n ih => intro i; /-> i : ℕ -/ simp only [Wd, List.map_append, s1, ih, add_right_comm]
  have mv : ∀ (c : Cfg L) i j m u, j + m = i + L → F (siteOf c i ++ (u ++ Wd c m j)) = F (u ++ Wd c (m + 1) j) := fun c i j m u e => by
    --> s2 : ∀ (n i : ℕ), List.map sh (Wd c✝ n i) = Wd c✝ n (i + L);  i j m : ℕ;  u : PW;  e : j + m = i + L
    --> ⊢ F (siteOf c i ++ (u ++ Wd c m j)) = F (u ++ Wd c (m + 1) j)
    rw [cyc, s1, add_comm m, ← Wd_add c 1 m, e]; /-> ⊢ F (u ++ Wd c m j ++ siteOf c (i + L)) = F (u ++ (Wd c m j ++ Wd c 1 (i + L))) -/ simp [Wd]
  have rot : ∀ (c : Cfg L) i, F (Wd c L 0) = F (Wd c (K + 2) i) := fun c i => by
    --> s2 : ∀ (n i : ℕ), List.map sh (Wd c✝ n i) = Wd c✝ n (i + L);  i : ℕ
    --> ⊢ F (Wd c L 0) = F (Wd c (K + 2) i)
    induction i with
    --> ⊢ F (Wd c L 0) = F (Wd c (K + 2) 0)
    | zero => rw [← hK]
    --> ih : F (Wd c L 0) = F (Wd c (K + 2) i)  ⊢ F (Wd c L 0) = F (Wd c (K + 2) (i + 1))
    | succ i ih => exact ih.trans (mv c i (i + 1) (K + 1) [] (by omega))
  let G : ℕ → PW → ℂ := fun i u => F (u ++ Wd c (K + 1) (i + 1))
  have d1 : ∀ n m i, m + n = L → Der (Wd c n i) (fun u => F (u ++ Wd c m (i + n))) =
      ∑ j ∈ range n, Der (siteOf c (i + j)) (G (i + j)) := by
    intro n
    --> n : ℕ  ⊢ ∀ (m i : ℕ), …
    induction n with
    --> ⊢ ∀ (m i : ℕ), m + 0 = L → (Der (Wd c 0 i) fun u => F (u ++ Wd c m (i + 0))) = ∑ j ∈ range 0, Der (siteOf c (i + j)) (G (i + j))
    | zero => simp [Wd, Der]
    | succ n ih =>
      --> ih : ∀ (m i : ℕ), m + n = L → (Der (Wd c n i) fun u => F (u ++ Wd c m (i + n))) = ∑ j ∈ range n, Der (siteOf c (i + j)) (G (i + j))
      --> ⊢ ∀ (m i : ℕ), m + (n + 1) = L → (Der (Wd c (n + 1) i) fun u => F (u ++ Wd c m (i + (n + 1)))) = ∑ j ∈ range (n + 1), Der (siteOf c (i + j)) (G (i + j))
      intro m i e
      --> m i : ℕ;  e : m + (n + 1) = L
      have a : ∀ j, i + (j + 1) = i + 1 + j := by omega
      rw [Wd, Der_append, sum_range_succ', add_comm]
      --> ⊢ ((Der (Wd c n (i + 1)) fun w => F (siteOf c i ++ w ++ Wd c m (i + (n + 1)))) + Der (siteOf c i) fun w => F (w ++ Wd c n (i + 1) ++ Wd c m (i + (n + 1)))) = ∑ k ∈ range n, Der (siteOf c (i + (k + 1))) (G (i + (k + 1))) + Der (siteOf c (i + 0)) (G (i + 0))
      rw [a n]
      --> ⊢ ((Der (Wd c n (i + 1)) fun w => F (siteOf c i ++ w ++ Wd c m (i + 1 + n))) + Der (siteOf c i) fun w => F (w ++ Wd c n (i + 1) ++ Wd c m (i + 1 + n))) = …
      simp only [List.append_assoc, Wd_add, show m + n = K + 1 by omega, mv c i (i + 1 + n) m _ (by omega)]
      --> ⊢ ((Der (Wd c n (i + 1)) fun w => F (w ++ Wd c (m + 1) (i + 1 + n))) + Der (siteOf c i) fun w => F (w ++ Wd c (K + 1) (i + 1))) = …
      rw [ih (m + 1) (i + 1) (by omega)]
      --> ⊢ (∑ j ∈ range n, Der (siteOf c (i + 1 + j)) (G (i + 1 + j)) + …) = …
      exact congrArg₂ _ (sum_congr rfl fun j _ => by rw [a j]) rfl
  have d2 := d1 L 0 0 (by simp)
  --> d2 : (Der (Wd c L 0) fun u => F (u ++ Wd c 0 (0 + L))) = ∑ j ∈ range L, Der (siteOf c (0 + j)) (G (0 + j))
  simp only [Wd, List.append_nil, zero_add, h.der] at d2
  --> d2 : ε * F (Wd c L 0) = ∑ x ∈ range L, Der (siteOf c x) (G x)
  let a : ℕ → Fin 2 → Bool := fun i σ => c (Fin.ofNat L i, σ)
  have d3 : ∀ i, Der (siteOf c i) (G i) = Xr (G i) i (a i 0) (a i 1) + Xl (G i) i (a i 0) (a i 1) -
      U * (if a i 0 ∧ a i 1 then 1 else 0) * F (Wd c L 0) := fun i => by
    --> i : ℕ
    --> ⊢ Der (siteOf c i) (G i) = Xr (G i) (↑i) (a i 0) (a i 1) + Xl (G i) (↑i) (a i 0) (a i 1) - (U * if a i 0 = true ∧ a i 1 = true then 1 else 0) * F (Wd c L 0)
    rw [rot c i, Wd]
    --> ⊢ Der (siteOf c i) (G i) = … - … * F (siteOf c i ++ Wd c (K + 1) (i + 1))
    simp only [G, show siteOf c i = site i (a i 0) (a i 1) from rfl]
    --> ⊢ (Der (site (↑i) (a i 0) (a i 1)) fun u => F (u ++ Wd c (K + 1) (i + 1))) = Xr (fun u => F (u ++ Wd c (K + 1) (i + 1))) (↑i) (a i 0) (a i 1) + Xl (fun u => F (u ++ Wd c (K + 1) (i + 1))) (↑i) (a i 0) (a i 1) - … * F (site (↑i) (a i 0) (a i 1) ++ Wd c (K + 1) (i + 1))
    generalize Wd c (K + 1) (i + 1) = l
    --> l : PW
    --> ⊢ (Der (site (↑i) (a i 0) (a i 1)) fun u => F (u ++ l)) = Xr (fun u => F (u ++ l)) (↑i) (a i 0) (a i 1) + Xl (fun u => F (u ++ l)) (↑i) (a i 0) (a i 1) - … * F (site (↑i) (a i 0) (a i 1) ++ l)
    cases a i 0 <;> cases a i 1 <;> simp [site, Der, Xr, Xl]
    --> ⊢ F ((↑i + 1, 0) :: (↑i, 1) :: l) + F ((↑i - 1, 0) :: (↑i, 1) :: l) + (F ((↑i, 0) :: (↑i + 1, 1) :: l) + F ((↑i, 0) :: (↑i - 1, 1) :: l)) = F ((↑i, 1) :: (↑i + 1, 0) :: l) + F ((↑i, 0) :: (↑i + 1, 1) :: l) + (F ((↑i - 1, 0) :: (↑i, 1) :: l) + F ((↑i - 1, 1) :: (↑i, 0) :: l)) - U * F ((↑i, 0) :: (↑i, 1) :: l)
    linear_combination h.sing i l
  have d4 : ∑ i ∈ range L, Xl (G i) i (a i 0) (a i 1) = ∑ i ∈ range L, Xl (G (i + 1)) (i + 1 : ℕ) (a (i + 1) 0) (a (i + 1) 1) := by
    have e1 := sum_range_succ' (fun i => Xl (G i) i (a i 0) (a i 1)) L
    --> e1 : ∑ k ∈ range (L + 1), Xl (G k) (↑k) (a k 0) (a k 1) = ∑ k ∈ range L, Xl (G (k + 1)) (↑(k + 1)) (a (k + 1) 0) (a (k + 1) 1) + Xl (G 0) (↑0) (a 0 0) (a 0 1)
    rw [sum_range_succ] at e1
    --> e1 : ∑ x ∈ range L, Xl (G x) (↑x) (a x 0) (a x 1) + Xl (G L) (↑L) (a L 0) (a L 1) = …
    have e2 : ∀ u, G 0 u = G (0 + L) (u.map sh) := fun u => by
      --> u : PW  ⊢ G 0 u = G (0 + L) (List.map sh u)
      have := cyc (u ++ Wd c (K + 1) 1) []
      --> this : F (u ++ Wd c (K + 1) 1 ++ []) = F ([] ++ List.map sh (u ++ Wd c (K + 1) 1))
      simpa only [List.append_nil, List.nil_append, List.map_append, s2, G, zero_add, add_comm L] using this
    have : Xl (G 0) (0 : ℕ) (a 0 0) (a 0 1) = Xl (G (0 + L)) (0 + L : ℕ) (a (0 + L) 0) (a (0 + L) 1) := by
      simp only [Xl, e2, a, per, List.map_cons, s0, Nat.cast_add]
      simp only [sh, sub_add_eq_add_sub]
    rw [this, zero_add] at e1
    --> e1 : … = … + Xl (G L) (↑L) (a L 0) (a L 1)
    exact add_right_cancel e1
  have d5 : ∀ i, Xr (G i) i (a i 0) (a i 1) + Xl (G (i + 1)) (i + 1 : ℕ) (a (i + 1) 0) (a (i + 1) 1) =
      hopF (Fin.ofNat L i) (Fin.ofNat L (i + 1)) (fun c => F (Wd c L 0)) c := fun i => by
    --> i : ℕ
    --> ⊢ Xr (G i) (↑i) (a i 0) (a i 1) + Xl (G (i + 1)) (↑(i + 1)) (a (i + 1) 0) (a (i + 1) 1) = hopF (Fin.ofNat L i) (Fin.ofNat L (i + 1)) (fun c => F (Wd c L 0)) c
    have ne : ∀ i j, i < j → j < i + L → Fin.ofNat L j ≠ Fin.ofNat L i := fun i j h1 h2 e => by
      --> j : ℕ;  h1 : i < j;  h2 : j < i + L;  e : Fin.ofNat L j = Fin.ofNat L i  ⊢ False
      have := Nat.le_of_dvd (by omega) ((Nat.modEq_iff_dvd' h1.le).1 (congrArg Fin.val e).symm); /-> this : L ≤ j - i -/ omega
    have e1 : ∀ σ n j, i + 2 ≤ j → j + n ≤ i + L →
        Wd (c ∘ Equiv.swap (Fin.ofNat L i, σ) (Fin.ofNat L (i + 1), σ)) n j = Wd c n j := fun σ n => by
      --> σ : Fin 2;  n : ℕ
      --> ⊢ ∀ (j : ℕ), i + 2 ≤ j → j + n ≤ i + L → Wd (c ∘ ⇑(Equiv.swap (Fin.ofNat L i, σ) (Fin.ofNat L (i + 1), σ))) n j = Wd c n j
      induction n with
      --> ⊢ ∀ (j : ℕ), i + 2 ≤ j → j + 0 ≤ i + L → Wd … 0 j = Wd c 0 j
      | zero => intros; /-> a✝¹ : i + 2 ≤ j✝;  a✝ : j✝ + 0 ≤ i + L  ⊢ Wd (c ∘ ⇑(Equiv.swap (Fin.ofNat L i, σ) (Fin.ofNat L (i + 1), σ))) 0 j✝ = Wd c 0 j✝ -/ rfl
      | succ n ih =>
        --> ih : ∀ (j : ℕ), i + 2 ≤ j → j + n ≤ i + L → Wd (c ∘ ⇑(Equiv.swap (Fin.ofNat L i, σ) (Fin.ofNat L (i + 1), σ))) n j = Wd c n j
        --> ⊢ ∀ (j : ℕ), i + 2 ≤ j → j + (n + 1) ≤ i + L → Wd … (n + 1) j = Wd c (n + 1) j
        intro j h1 h2
        --> j : ℕ;  h1 : i + 2 ≤ j;  h2 : j + (n + 1) ≤ i + L
        have := fun τ => Equiv.swap_apply_of_ne_of_ne (x := (Fin.ofNat L j, τ)) (a := (Fin.ofNat L i, σ)) (b := (Fin.ofNat L (i + 1), σ))
          (fun e => ne i j (by omega) (by omega) (congrArg Prod.fst e)) (fun e => ne (i + 1) j (by omega) (by omega) (congrArg Prod.fst e))
        --> this : ∀ (τ : Fin 2), (Equiv.swap (Fin.ofNat L i, σ) (Fin.ofNat L (i + 1), σ)) (Fin.ofNat L j, τ) = (Fin.ofNat L j, τ)
        simp only [Wd, ih (j + 1) (by omega) (by omega), siteOf, Function.comp_apply, this]
    have e2 : G (i + 1) = fun u => F (siteOf c i ++ (u ++ Wd c K (i + 1 + 1))) := funext fun u => (mv c i _ K u (by omega)).symm
    rw [e2]
    --> ⊢ Xr (G i) (↑i) (a i 0) (a i 1) + Xl (fun u => F (siteOf c i ++ (u ++ Wd c K (i + 1 + 1)))) (↑(i + 1)) (a (i + 1) 0) (a (i + 1) 1) = …
    simp only [hopF, rot _ i, G, Wd, e1 _ K (i + 1 + 1) le_rfl (by omega)]
    --> ⊢ Xr (fun u => F (u ++ (siteOf c (i + 1) ++ Wd c K (i + 1 + 1)))) (↑i) (a i 0) (a i 1) + … = ∑ x, if c (Fin.ofNat L i, x) = c (Fin.ofNat L (i + 1), x) then 0 else F (siteOf (c ∘ ⇑(Equiv.swap (Fin.ofNat L i, x) (Fin.ofNat L (i + 1), x))) i ++ (siteOf (c ∘ ⇑(Equiv.swap (Fin.ofNat L i, x) (Fin.ofNat L (i + 1), x))) (i + 1) ++ Wd c K (i + 1 + 1)))
    simp only [siteOf, Fin.sum_univ_two, Function.comp_apply, Equiv.swap_apply_left, Equiv.swap_apply_right]
    iterate 4 rw [Equiv.swap_apply_of_ne_of_ne (by simp) (by simp)]
    simp only [a, Nat.cast_succ]
    generalize Wd c K (i + 1 + 1) = l
    --> l : PW  ⊢ (long)
    generalize (i : ℤ) = x
    --> x : ℤ  ⊢ (long)
    have q1 : ∀ m x σ l, F (m :: (x, σ) :: (x, σ) :: l) = 0 := fun m x σ l => by rw [h.cyc]; /-> m : ℤ × Fin 2;  σ : Fin 2;  l : List (ℤ × Fin 2)  ⊢ F ((x, σ) :: (x, σ) :: l ++ [(m.1 + ↑L, m.2)]) = 0 -/ exact h.sq _ _ _
    have q2 : ∀ n m x σ l, F (n :: m :: (x, σ) :: (x, σ) :: l) = 0 := fun n m x σ l => by rw [h.cyc]; /-> n m : ℤ × Fin 2;  σ : Fin 2;  l : List (ℤ × Fin 2)  ⊢ F (m :: (x, σ) :: (x, σ) :: l ++ [(n.1 + ↑L, n.2)]) = 0 -/ exact q1 _ _ _ _
    have c1 : ∀ m x l, F (m :: (x, 1) :: (x, 0) :: l) = F (m :: (x, 0) :: (x, 1) :: l) := fun m x l => by
      --> m : ℤ × Fin 2;  l : List (ℤ × Fin 2)
      --> ⊢ F (m :: (x, 1) :: (x, 0) :: l) = F (m :: (x, 0) :: (x, 1) :: l)
      rw [h.cyc m, h.cyc m]; /-> ⊢ F ((x, 1) :: (x, 0) :: l ++ [(m.1 + ↑L, m.2)]) = F ((x, 0) :: (x, 1) :: l ++ [(m.1 + ↑L, m.2)]) -/ exact h.comm _ _
    cases c (Fin.ofNat L i, 0) <;> cases c (Fin.ofNat L i, 1) <;> cases c (Fin.ofNat L (i + 1), 0) <;>
      cases c (Fin.ofNat L (i + 1), 1) <;> simp [Xr, Xl, site, h.sq, h.comm, q1, q2, c1]
    --> ⊢ F ((x + 1, 0) :: (x + 1, 1) :: l) + F ((x, 0) :: (x, 1) :: l) = F ((x, 0) :: (x, 1) :: l) + F ((x + 1, 0) :: (x + 1, 1) :: l)
    all_goals ring
  simp only [d3, sum_sub_distrib] at d2
  --> d2 : ε * F (Wd c L 0) = ∑ x ∈ range L, (Xr (G x) (↑x) (a x 0) (a x 1) + Xl (G x) (↑x) (a x 0) (a x 1)) - ∑ x ∈ range L, (U * if a x 0 = true ∧ a x 1 = true then 1 else 0) * F (Wd c L 0)
  rw [sum_add_distrib, d4, ← sum_add_distrib] at d2
  --> d2 : ε * F (Wd c L 0) = ∑ x ∈ range L, (Xr (G x) (↑x) (a x 0) (a x 1) + Xl (G (x + 1)) (↑(x + 1)) (a (x + 1) 0) (a (x + 1) 1)) - …
  simp only [d5, ← sum_mul, ← mul_sum, sum_range] at d2
  --> d2 : ε * F (Wd c L 0) = ∑ i, hopF (Fin.ofNat L ↑i) (Fin.ofNat L (↑i + 1)) (fun c => F (Wd c L 0)) c - (U * ∑ i, if a (↑i) 0 = true ∧ a (↑i) 1 = true then 1 else 0) * F (Wd c L 0)
  have f1 : ∀ x : Fin L, Fin.ofNat L x = x := fun x => Fin.ext (Nat.mod_eq_of_lt x.2)
  have f2 : ∀ x : Fin L, Fin.ofNat L (x + 1) = x + 1 := fun x => Fin.ext (by simp [Fin.val_add])
  simp only [a, f1, f2] at d2
  --> d2 : ε * F (Wd c L 0) = ∑ x, hopF x (x + 1) (fun c => F (Wd c L 0)) c - (U * ∑ x, if c (x, 0) = true ∧ c (x, 1) = true then 1 else 0) * F (Wd c L 0)
  simp only [dbl]; push_cast
  --> ⊢ … = (ε + U * ∑ x, if c (x, 0) = true ∧ c (x, 1) = true then 1 else 0) * F (Wd c L 0)
  linear_combination -d2

lemma Wd_count (c : Cfg L) (σ : Fin 2) : ((Wd c L 0).map Prod.snd).count σ = cnt c σ := by
  have : ∀ n i, ((Wd c n i).map Prod.snd).count σ = ∑ j ∈ range n, if c (Fin.ofNat L (i + j), σ) then 1 else 0 := fun n => by
    --> n : ℕ
    --> ⊢ ∀ (i : ℕ), List.count σ (List.map Prod.snd (Wd c n i)) = ∑ j ∈ range n, if c (Fin.ofNat L (i + j), σ) = true then 1 else 0
    induction n with
    --> ⊢ ∀ (i : ℕ), List.count σ (List.map Prod.snd (Wd c 0 i)) = ∑ j ∈ range 0, …
    | zero => simp [Wd]
    | succ n ih =>
      --> ih : ∀ (i : ℕ), List.count σ (List.map Prod.snd (Wd c n i)) = ∑ j ∈ range n, if c (Fin.ofNat L (i + j), σ) = true then 1 else 0
      --> ⊢ ∀ (i : ℕ), List.count σ (List.map Prod.snd (Wd c (n + 1) i)) = ∑ j ∈ range (n + 1), …
      intro i
      --> i : ℕ
      rw [Wd, List.map_append, List.count_append, ih, sum_range_succ', add_comm]
      --> ⊢ (∑ j ∈ range n, if c (Fin.ofNat L (i + 1 + j), σ) = true then 1 else 0) + List.count σ (List.map Prod.snd (siteOf c i)) = (∑ k ∈ range n, if c (Fin.ofNat L (i + (k + 1)), σ) = true then 1 else 0) + if c (Fin.ofNat L (i + 0), σ) = true then 1 else 0
      congr 1
      --> ⊢ … = ∑ k ∈ range n, …
      · simp only [add_assoc, add_comm 1]
      --> ⊢ List.count σ (List.map Prod.snd (siteOf c i)) = if c (Fin.ofNat L (i + 0), σ) = true then 1 else 0
      obtain rfl | rfl : σ = 0 ∨ σ = 1 := by omega
      --> ⊢ List.count 0 (List.map Prod.snd (siteOf c i)) = if c (Fin.ofNat L (i + 0), 0) = true then 1 else 0
      all_goals rw [siteOf, add_zero]; cases c (Fin.ofNat L i, 0) <;> cases c (Fin.ofNat L i, 1) <;> simp [site]
  have f1 : ∀ x : Fin L, Fin.ofNat L x = x := fun x => Fin.ext (Nat.mod_eq_of_lt x.2)
  simp only [this, sum_range, zero_add, f1, cnt]

lemma Wd_single (c : Cfg L) (h : cnt c 0 + cnt c 1 = L) (hd : dbl c = 0) :
    ∃ σ : Fin L → Fin 2, Wd c L 0 = List.ofFn fun a : Fin L => (((a : ℕ) : ℤ), σ a) := by
  have h1 : ∀ x, ¬(c (x, 0) ∧ c (x, 1)) := by simpa [dbl] using hd
  have h2 := (sum_eq_sum_iff_of_le (s := univ) (f := fun x => (if c (x, 0) then 1 else 0) + if c (x, 1) then 1 else 0) (g := fun _ => 1)
    fun x _ => by have := h1 x; split_ifs <;> simp_all).1 (by rw [sum_add_distrib]; /-> ⊢ ((∑ x, if c (x, 0) = true then 1 else 0) + ∑ x, if c (x, 1) = true then 1 else 0) = ∑ i, 1 -/ exact h.trans (by simp))
  --> h2 : ∀ i ∈ univ, ((if c (i, 0) = true then 1 else 0) + if c (i, 1) = true then 1 else 0) = 1
  let σ : ℕ → Fin 2 := fun i => if c (Fin.ofNat L i, 0) then 0 else 1
  have s : ∀ i, siteOf c i = [((i : ℤ), σ i)] := fun i => by
    --> i : ℕ  ⊢ siteOf c i = [(↑i, σ i)]
    have := h2 (Fin.ofNat L i) (mem_univ _)
    --> this : ((if c (Fin.ofNat L i, 0) = true then 1 else 0) + if c (Fin.ofNat L i, 1) = true then 1 else 0) = 1
    revert this; simp only [siteOf, σ]
    --> ⊢ ((if c (Fin.ofNat L i, 0) = true then 1 else 0) + if c (Fin.ofNat L i, 1) = true then 1 else 0) = 1 → site (↑i) (c (Fin.ofNat L i, 0)) (c (Fin.ofNat L i, 1)) = [(↑i, if c (Fin.ofNat L i, 0) = true then 0 else 1)]
    cases c (Fin.ofNat L i, 0) <;> cases c (Fin.ofNat L i, 1) <;> simp [site]
  have : ∀ n i, Wd c n i = List.ofFn fun a : Fin n => (((i + a : ℕ) : ℤ), σ (i + a)) := fun n => by
    --> n : ℕ  ⊢ ∀ (i : ℕ), Wd c n i = List.ofFn fun a => (↑(i + ↑a), σ (i + ↑a))
    induction n with
    --> ⊢ ∀ (i : ℕ), Wd c 0 i = List.ofFn fun a => (↑(i + ↑a), σ (i + ↑a))
    | zero => simp [Wd]
    --> ih : ∀ (i : ℕ), Wd c n i = List.ofFn fun a => (↑(i + ↑a), σ (i + ↑a))
    --> ⊢ ∀ (i : ℕ), Wd c (n + 1) i = List.ofFn fun a => (↑(i + ↑a), σ (i + ↑a))
    | succ n ih => intro i; rw [Wd, ih, s, List.ofFn_succ]; simp only [Fin.val_succ, add_assoc, add_comm 1]; /-> i : ℕ  ⊢ ([(↑i, σ i)] ++ List.ofFn fun a => (↑(i + (↑a + 1)), σ (i + (↑a + 1)))) = (↑(i + ↑0), σ (i + ↑0)) :: List.ofFn fun i_1 => (↑(i + (↑i_1 + 1)), σ (i + (↑i_1 + 1))) -/ rfl
  exact ⟨fun a => σ a, by simp only [this, zero_add]⟩

end
end LW
/-! ## The nested Bethe wave function -/
namespace LW
noncomputable section
open Finset Filter Topology
open Complex (I)

variable {L M : ℕ}

abbrev KW (L : ℕ) := List (Fin L × Fin 2)

def FT (z : Fin L → ℂ) : PW → (KW L → ℂ) → ℂ
  | [], f => f []
  | m :: w, f => ∑ j, z j ^ m.1 * FT z w fun l => f ((j, m.2) :: l)

lemma FT_add (z : Fin L → ℂ) (w f g) : FT z w (fun l => f l + g l) = FT z w f + FT z w g := by
  induction w generalizing f g with
  --> ⊢ (FT z [] fun l => f l + g l) = FT z [] f + FT z [] g
  | nil => rfl
  --> m : ℤ × Fin 2;  w : List (ℤ × Fin 2)
  --> ih : ∀ (f g : KW L → ℂ), (FT z w fun l => f l + g l) = FT z w f + FT z w g
  --> ⊢ (FT z (m :: w) fun l => f l + g l) = FT z (m :: w) f + FT z (m :: w) g
  | cons m w ih => simp only [FT, ih, mul_add, sum_add_distrib]

lemma FT_mul (z : Fin L → ℂ) (w c f) : FT z w (fun l => c * f l) = c * FT z w f := by
  induction w generalizing f with
  --> ⊢ (FT z [] fun l => c * f l) = c * FT z [] f
  | nil => rfl
  --> m : ℤ × Fin 2;  w : List (ℤ × Fin 2);  ih : ∀ (f : KW L → ℂ), (FT z w fun l => c * f l) = c * FT z w f
  --> ⊢ (FT z (m :: w) fun l => c * f l) = c * FT z (m :: w) f
  | cons m w ih => simp only [FT, ih, mul_sum, mul_left_comm c]

lemma FT_snoc (z : Fin L → ℂ) (w m f) : FT z (w ++ [m]) f = ∑ j, z j ^ m.1 * FT z w fun l => f (l ++ [(j, m.2)]) := by
  induction w generalizing f with
  --> ⊢ FT z ([] ++ [m]) f = ∑ j, z j ^ m.1 * FT z [] fun l => f (l ++ [(j, m.2)])
  | nil => rfl
  | cons n w ih =>
    --> n : ℤ × Fin 2;  w : List (ℤ × Fin 2)
    --> ih : ∀ (f : KW L → ℂ), FT z (w ++ [m]) f = ∑ j, z j ^ m.1 * FT z w fun l => f (l ++ [(j, m.2)])
    --> ⊢ FT z (n :: w ++ [m]) f = ∑ j, z j ^ m.1 * FT z (n :: w) fun l => f (l ++ [(j, m.2)])
    simp only [List.cons_append, FT, ih, mul_sum]
    --> ⊢ ∑ x, ∑ i, z x ^ n.1 * (z i ^ m.1 * FT z w fun l => f ((x, n.2) :: (l ++ [(i, m.2)]))) = ∑ x, ∑ i, z x ^ m.1 * (z i ^ n.1 * FT z w fun l => f ((i, n.2) :: (l ++ [(x, m.2)])))
    rw [sum_comm]; /-> ⊢ ∑ y, ∑ x, z x ^ n.1 * (z y ^ m.1 * FT z w fun l => f ((x, n.2) :: (l ++ [(y, m.2)]))) = … -/ exact sum_congr rfl fun _ _ => sum_congr rfl fun _ _ => by ring

lemma Der_sum (w : PW) (c : Fin L → ℂ) (F : Fin L → PW → ℂ) : Der w (fun w => ∑ j, c j * F j w) = ∑ j, c j * Der w (F j) := by
  induction w generalizing F with
  --> ⊢ (Der [] fun w => ∑ j, c j * F j w) = ∑ j, c j * Der [] (F j)
  | nil => simp [Der]
  --> m : ℤ × Fin 2;  w : List (ℤ × Fin 2)
  --> ih : ∀ (F : Fin L → PW → ℂ), (Der w fun w => ∑ j, c j * F j w) = ∑ j, c j * Der w (F j)
  --> ⊢ (Der (m :: w) fun w => ∑ j, c j * F j w) = ∑ j, c j * Der (m :: w) (F j)
  | cons m w ih => simp only [Der, ih, mul_add, sum_add_distrib]

lemma FT_der {z : Fin L → ℂ} (hz : ∀ j, z j ≠ 0) (w f) :
    Der w (fun w => FT z w f) = FT z w fun l => ((l.map Prod.fst).map fun j => z j + (z j)⁻¹).sum * f l := by
  induction w generalizing f with
  --> ⊢ (Der [] fun w => FT z w f) = FT z [] …
  | nil => simp [Der, FT]
  | cons m w ih =>
    --> m : ℤ × Fin 2;  w : List (ℤ × Fin 2)
    --> ih : ∀ (f : KW L → ℂ), (Der w fun w => FT z w f) = FT z w fun l => (List.map (fun j => z j + (z j)⁻¹) (List.map Prod.fst l)).sum * f l
    --> ⊢ (Der (m :: w) fun w => FT z w f) = FT z (m :: w) …
    simp only [Der, FT, Der_sum, ih, ← sum_add_distrib, List.map_cons, List.sum_cons]
    --> ⊢ ∑ x, (((z x ^ (m.1 + 1) * FT z w fun l => f ((x, m.2) :: l)) + z x ^ (m.1 - 1) * FT z w fun l => f ((x, m.2) :: l)) + z x ^ m.1 * FT z w fun l => … * f ((x, m.2) :: l)) = ∑ x, z x ^ m.1 * FT z w fun l => (z x + (z x)⁻¹ + (List.map (fun j => z j + (z j)⁻¹) (List.map Prod.fst l)).sum) * f ((x, m.2) :: l)
    refine sum_congr rfl fun j _ => ?_
    --> j : Fin L;  x✝ : j ∈ univ
    --> ⊢ (((z j ^ (m.1 + 1) * FT z w fun l => f ((j, m.2) :: l)) + z j ^ (m.1 - 1) * FT z w fun l => f ((j, m.2) :: l)) + z j ^ m.1 * FT z w fun l => … * f ((j, m.2) :: l)) = z j ^ m.1 * FT z w fun l => (z j + (z j)⁻¹ + …) * f ((j, m.2) :: l)
    simp only [add_mul, FT_add, FT_mul, zpow_add_one₀ (hz j), zpow_sub_one₀ (hz j)]; /-> ⊢ (((z j ^ m.1 * z j * FT z w fun l => f ((j, m.2) :: l)) + z j ^ m.1 * (z j)⁻¹ * FT z w fun l => f ((j, m.2) :: l)) + …) = z j ^ m.1 * (((z j * FT z w fun l => f ((j, m.2) :: l)) + (z j)⁻¹ * FT z w fun l => f ((j, m.2) :: l)) + FT z w fun l => … * f ((j, m.2) :: l)) -/ ring

lemma FT_ofFn (z : Fin L → ℂ) {n} (w : Fin n → ℤ × Fin 2) (f) :
    FT z (List.ofFn w) f = ∑ p : Fin n → Fin L, (∏ a, z (p a) ^ (w a).1) * f (List.ofFn fun a => (p a, (w a).2)) := by
  induction n generalizing f with
  --> w : Fin 0 → ℤ × Fin 2
  | zero => simp [FT]
  | succ n ih =>
    --> ih : ∀ (w : Fin n → ℤ × Fin 2) (f : KW L → ℂ), FT z (List.ofFn w) f = ∑ p, (∏ a, z (p a) ^ (w a).1) * f (List.ofFn fun a => (p a, (w a).2))
    --> w : Fin (n + 1) → ℤ × Fin 2
    rw [← (Fin.consEquiv _).sum_comp, Fintype.sum_prod_type]
    --> ⊢ FT z (List.ofFn w) f = ∑ x, ∑ y, (∏ a, z ((Fin.consEquiv fun i => Fin L) (x, y) a) ^ (w a).1) * f (List.ofFn fun a => ((Fin.consEquiv fun i => Fin L) (x, y) a, (w a).2))
    simp [List.ofFn_succ, FT, ih, Fin.prod_univ_succ, mul_sum, mul_assoc, Fin.consEquiv]

def Vd (z : Fin L → ℂ) : List (Fin L) → ℂ
  | [] => 1
  | j :: l => (l.map fun i => z i - z j).prod * Vd z l

lemma Vd_swap (z : Fin L → ℂ) (i j l) : Vd z (j :: i :: l) = -Vd z (i :: j :: l) := by simp [Vd]; /-> ⊢ (z i - z j) * (List.map (fun i => z i - z j) l).prod * ((List.map (fun i_1 => z i_1 - z i) l).prod * Vd z l) = -((z j - z i) * (List.map (fun i_1 => z i_1 - z i) l).prod * ((List.map (fun i => z i - z j) l).prod * Vd z l)) -/ ring

lemma Vd_snoc (z : Fin L → ℂ) (j l) : Vd z (l ++ [j]) = (-1) ^ l.length * Vd z (j :: l) := by
  induction l with
  --> ⊢ Vd z ([] ++ [j]) = (-1) ^ [].length * Vd z [j]
  | nil => simp
  --> i : Fin L;  ih : Vd z (l ++ [j]) = (-1) ^ l.length * Vd z (j :: l)
  --> ⊢ Vd z (i :: l ++ [j]) = (-1) ^ (i :: l).length * Vd z (j :: i :: l)
  | cons i l ih => simp [Vd, ih]; /-> ⊢ (List.map (fun i_1 => z i_1 - z i) l).prod * (z j - z i) * ((-1) ^ l.length * ((List.map (fun i => z i - z j) l).prod * Vd z l)) = (-1) ^ (l.length + 1) * ((z i - z j) * (List.map (fun i => z i - z j) l).prod * ((List.map (fun i_1 => z i_1 - z i) l).prod * Vd z l)) -/ ring

lemma Vd_perm {z : Fin L → ℂ} {l} (h : Vd z l ≠ 0) (hl : l.length = L) : l.Perm (List.finRange L) := by
  refine (List.Nodup.subperm ?_ fun _ _ => by simp).perm_of_length_le (by simp [hl])
  --> ⊢ l.Nodup
  clear hl
  induction l with
  --> h : Vd z [] ≠ 0  ⊢ [].Nodup
  | nil => simp
  | cons j l ih =>
    --> j : Fin L;  ih : Vd z l ≠ 0 → l.Nodup;  h : Vd z (j :: l) ≠ 0  ⊢ (j :: l).Nodup
    obtain ⟨h1, h2⟩ := mul_ne_zero_iff.1 h
    --> h1 : (List.map (fun i => z i - z j) l).prod ≠ 0;  h2 : Vd z l ≠ 0
    exact List.nodup_cons.2 ⟨fun hj => h1 (List.prod_eq_zero (List.mem_map.2 ⟨j, hj, sub_self _⟩)), ih h2⟩

lemma Vd_sum {z : Fin L → ℂ} (hz : Function.Injective z) :
    ∑ p : Fin L → Fin L, (∏ a, z (p a) ^ (a : ℕ)) * Vd z (List.ofFn p) ≠ 0 := by
  have e : ∀ n (p : Fin n → Fin L), Vd z (List.ofFn p) = (Matrix.vandermonde (z ∘ p)).det := fun n => by
    --> n : ℕ  ⊢ ∀ (p : Fin n → Fin L), Vd z (List.ofFn p) = (Matrix.vandermonde (z ∘ p)).det
    simp only [Matrix.det_vandermonde]
    --> ⊢ ∀ (p : Fin n → Fin L), Vd z (List.ofFn p) = ∏ i, ∏ j > i, ((z ∘ p) j - (z ∘ p) i)
    induction n with
    --> ⊢ ∀ (p : Fin 0 → Fin L), Vd z (List.ofFn p) = ∏ i, ∏ j > i, ((z ∘ p) j - (z ∘ p) i)
    | zero => simp [Vd]
    | succ n ih =>
      --> ih : ∀ (p : Fin n → Fin L), Vd z (List.ofFn p) = ∏ i, ∏ j > i, ((z ∘ p) j - (z ∘ p) i)
      --> ⊢ ∀ (p : Fin (n + 1) → Fin L), Vd z (List.ofFn p) = ∏ i, ∏ j > i, ((z ∘ p) j - (z ∘ p) i)
      intro p
      --> p : Fin (n + 1) → Fin L
      rw [List.ofFn_succ, Vd, ih, Fin.prod_univ_succ, Fin.prod_Ioi_zero]
      --> ⊢ (List.map (fun i => z i - z (p 0)) (List.ofFn fun i => p i.succ)).prod * ∏ i, ∏ j > i, ((z ∘ fun i => p i.succ) j - (z ∘ fun i => p i.succ) i) = (∏ j, ((z ∘ p) j.succ - (z ∘ p) 0)) * ∏ i, ∏ j > i.succ, ((z ∘ p) j - (z ∘ p) i.succ)
      simp only [Fin.prod_Ioi_succ, List.map_ofFn, List.prod_ofFn, Function.comp_apply]
  have := (Matrix.detRowAlternating (n := Fin L) (R := ℂ)).toMultilinearMap.map_sum fun (a : Fin L) j => z j ^ (a : ℕ) • Matrix.vandermonde z j
  --> this : (↑Matrix.detRowAlternating fun i => ∑ j, z j ^ ↑i • Matrix.vandermonde z j) = ∑ r, ↑Matrix.detRowAlternating fun i => z (r i) ^ ↑i • Matrix.vandermonde z (r i)
  simp only [MultilinearMap.map_smul_univ] at this
  --> this : … = ∑ x, (∏ i, z (x i) ^ ↑i) • ↑Matrix.detRowAlternating fun i => Matrix.vandermonde z (x i)
  simp only [e]
  --> ⊢ ∑ x, (∏ a, z (x a) ^ ↑a) * (Matrix.vandermonde (z ∘ x)).det ≠ 0
  have d := Matrix.det_vandermonde_ne_zero_iff.2 hz
  --> d : (Matrix.vandermonde z).det ≠ 0
  have d2 : ((Matrix.vandermonde z).transpose * Matrix.vandermonde z).det ≠ 0 := by simpa using d
  refine fun h => d2 (Eq.trans ?_ (this.trans h))
  --> h : ∑ x, (∏ a, z (x a) ^ ↑a) * (Matrix.vandermonde (z ∘ x)).det = 0
  --> ⊢ ((Matrix.vandermonde z)ᵀ * Matrix.vandermonde z).det = ↑Matrix.detRowAlternating fun i => ∑ j, z j ^ ↑i • Matrix.vandermonde z j
  refine congrArg Matrix.det ?_
  --> ⊢ (Matrix.vandermonde z)ᵀ * Matrix.vandermonde z = fun i => ∑ j, z j ^ ↑i • Matrix.vandermonde z j
  ext a b; /-> a b : Fin L  ⊢ ((Matrix.vandermonde z)ᵀ * Matrix.vandermonde z) a b = (∑ j, z j ^ ↑a • Matrix.vandermonde z j) b -/ simp [Matrix.mul_apply]

def Amp (z s : Fin L → ℂ) (Λ : Fin M → ℝ) (l : KW L) : ℂ :=
  (if l.length = L then Vd z (l.map Prod.fst) else 0) * Phi Λ (l.map fun m => (s m.1, m.2)) univ

lemma sum_antisymm (f : Fin L → Fin L → ℂ) (h : ∀ a b, f a b + f b a = 0) : ∑ a, ∑ b, f a b = 0 := by
  have : ∑ a, ∑ b, (f a b + f b a) = 0 := by simp [h]
  simp only [sum_add_distrib] at this
  --> this : ∑ x, ∑ x_1, f x x_1 + ∑ x, ∑ x_1, f x_1 x = 0
  rw [sum_comm (f := fun a b => f b a)] at this
  --> this : ∑ x, ∑ x_1, f x x_1 + ∑ y, ∑ x, f y x = 0
  linear_combination this / 2

theorem bethe_lat {z s : Fin L → ℂ} {Λ W : Fin M → ℝ} {U : ℂ} (hW : Wt s Λ W) (hs : ∀ j, (s j).im = 0) (z0 : ∀ j, z j ≠ 0)
    (hz : ∀ j, (z j)⁻¹ = z j + I * U * s j / 2) (hp : ∀ j, z j ^ L = -∏ α, pp Λ α (s j)) :
    Lat L U (∑ j, (z j + (z j)⁻¹)) fun w => FT z w (Amp z s Λ) := by
  have s1 : ∀ j, (s j).im ≠ -1 := by simp [hs]
  let A : PW → Fin L → Fin 2 → Fin L → Fin 2 → ℂ := fun w i σ j τ => FT z w fun l => Amp z s Λ ((i, σ) :: (j, τ) :: l)
  have two : ∀ x σ y τ w, FT z ((x, σ) :: (y, τ) :: w) (Amp z s Λ) = ∑ i, ∑ j, z i ^ x * (z j ^ y * A w i σ j τ) := by
    intros; /-> x✝ : ℤ;  σ✝ : Fin 2;  y✝ : ℤ;  τ✝ : Fin 2;  w✝ : List (ℤ × Fin 2)  ⊢ FT z ((x✝, σ✝) :: (y✝, τ✝) :: w✝) (Amp z s Λ) = ∑ i, ∑ j, z i ^ x✝ * (z j ^ y✝ * A w✝ i σ✝ j τ✝) -/ simp only [FT, mul_sum, A]
  have ex : ∀ w i σ j τ, (s i - s j - 2 * I) * (A w j σ i τ + A w i σ j τ) =
      -(if σ = τ then 0 else s j - s i) * (A w i σ j τ + A w i τ j σ) := by
    intro w i σ j τ
    --> w : PW;  i : Fin L;  σ : Fin 2;  j : Fin L;  τ : Fin 2
    simp only [A, ← FT_add, ← FT_mul]
    --> ⊢ (FT z w fun l => (s i - s j - 2 * I) * (Amp z s Λ ((j, σ) :: (i, τ) :: l) + Amp z s Λ ((i, σ) :: (j, τ) :: l))) = FT z w fun l => (-if σ = τ then 0 else s j - s i) * (Amp z s Λ ((i, σ) :: (j, τ) :: l) + Amp z s Λ ((i, τ) :: (j, σ) :: l))
    congr 1; funext l
    --> l : KW L
    --> ⊢ (s i - s j - 2 * I) * (Amp z s Λ ((j, σ) :: (i, τ) :: l) + Amp z s Λ ((i, σ) :: (j, τ) :: l)) = (-if σ = τ then 0 else s j - s i) * (Amp z s Λ ((i, σ) :: (j, τ) :: l) + Amp z s Λ ((i, τ) :: (j, σ) :: l))
    have := Phi_exch hW.inj (s1 i) (s1 j) σ τ (l.map fun m => (s m.1, m.2)) [] univ
    --> this : (s i - s j - 2 * I) * (Phi Λ ([] ++ (s j, σ) :: (s i, τ) :: List.map (fun m => (s m.1, m.2)) l) univ - Phi Λ ([] ++ (s i, σ) :: (s j, τ) :: List.map (fun m => (s m.1, m.2)) l) univ) = (if σ = τ then 0 else s j - s i) * (Phi Λ ([] ++ (s i, σ) :: (s j, τ) :: List.map (fun m => (s m.1, m.2)) l) univ + Phi Λ ([] ++ (s i, τ) :: (s j, σ) :: List.map (fun m => (s m.1, m.2)) l) univ)
    simp only [Amp, List.map_cons, List.length_cons, Vd_swap z i j, List.nil_append] at this ⊢
    --> this : (s i - s j - 2 * I) * (Phi Λ ((s j, σ) :: …) univ - Phi Λ ((s i, σ) :: …) univ) = (if σ = τ then 0 else s j - s i) * (Phi Λ ((s i, σ) :: …) univ + Phi Λ ((s i, τ) :: …) univ)
    --> ⊢ (long)
    by_cases h : l.length + 1 + 1 = L
    --> h : List.length l + 1 + 1 = L  ⊢ (long)
    · simp only [if_pos h]; linear_combination -Vd z (i :: j :: l.map Prod.fst) * this
    --> h : ¬List.length l + 1 + 1 = L  ⊢ (long)
    · simp [h]
  have ne : ∀ i j, s i - s j - 2 * I ≠ 0 := by simp [Complex.ext_iff, hs]
  have e1 : ∀ w i j, A w j 1 i 0 + A w i 1 j 0 = A w j 0 i 1 + A w i 0 j 1 := fun w i j =>
    mul_left_cancel₀ (ne i j) (by rw [ex, ex]; /-> w : PW;  i j : Fin L  ⊢ (-if 1 = 0 then 0 else s j - s i) * (A w i 1 j 0 + A w i 0 j 1) = (-if 0 = 1 then 0 else s j - s i) * (A w i 0 j 1 + A w i 1 j 0) -/ simp [add_comm])
  constructor
  --> ⊢ ∀ (x : ℤ) (σ : Fin 2) (l : List (ℤ × Fin 2)), FT z ((x, σ) :: (x, σ) :: l) (Amp z s Λ) = 0
  · intro x σ w
    --> x : ℤ;  σ : Fin 2;  w : List (ℤ × Fin 2)  ⊢ FT z ((x, σ) :: (x, σ) :: w) (Amp z s Λ) = 0
    rw [two]; refine sum_antisymm _ fun i j => ?_
    --> i j : Fin L  ⊢ z i ^ x * (z j ^ x * A w i σ j σ) + z j ^ x * (z i ^ x * A w j σ i σ) = 0
    have : A w j σ i σ + A w i σ j σ = 0 := mul_left_cancel₀ (ne i j) (by rw [ex]; /-> ⊢ (-if σ = σ then 0 else s j - s i) * (A w i σ j σ + A w i σ j σ) = (s i - s j - 2 * I) * 0 -/ simp)
    linear_combination z i ^ x * z j ^ x * this
  --> ⊢ ∀ (x : ℤ) (l : List (ℤ × Fin 2)), FT z ((x, 1) :: (x, 0) :: l) (Amp z s Λ) = FT z ((x, 0) :: (x, 1) :: l) (Amp z s Λ)
  · intro x w
    --> x : ℤ;  w : List (ℤ × Fin 2)
    --> ⊢ FT z ((x, 1) :: (x, 0) :: w) (Amp z s Λ) = FT z ((x, 0) :: (x, 1) :: w) (Amp z s Λ)
    rw [← sub_eq_zero]; simp only [two, ← sum_sub_distrib]
    --> ⊢ ∑ x_1, ∑ x_2, (z x_1 ^ x * (z x_2 ^ x * A w x_1 1 x_2 0) - z x_1 ^ x * (z x_2 ^ x * A w x_1 0 x_2 1)) = 0
    exact sum_antisymm _ fun i j => by linear_combination z i ^ x * z j ^ x * e1 w i j
  --> ⊢ ∀ (x : ℤ) (l : List (ℤ × Fin 2)), FT z ((x + 1, 0) :: (x, 1) :: l) (Amp z s Λ) - FT z ((x, 1) :: (x + 1, 0) :: l) (Amp z s Λ) + FT z ((x, 0) :: (x - 1, 1) :: l) (Amp z s Λ) - FT z ((x - 1, 1) :: (x, 0) :: l) (Amp z s Λ) + U * FT z ((x, 0) :: (x, 1) :: l) (Amp z s Λ) = 0
  · intro x w
    --> x : ℤ;  w : List (ℤ × Fin 2)
    --> ⊢ FT z ((x + 1, 0) :: (x, 1) :: w) (Amp z s Λ) - FT z ((x, 1) :: (x + 1, 0) :: w) (Amp z s Λ) + FT z ((x, 0) :: (x - 1, 1) :: w) (Amp z s Λ) - FT z ((x - 1, 1) :: (x, 0) :: w) (Amp z s Λ) + U * FT z ((x, 0) :: (x, 1) :: w) (Amp z s Λ) = 0
    simp only [two, mul_sum, ← sum_sub_distrib, ← sum_add_distrib]
    --> ⊢ ∑ x_1, ∑ x_2, (z x_1 ^ (x + 1) * (z x_2 ^ x * A w x_1 0 x_2 1) - z x_1 ^ x * (z x_2 ^ (x + 1) * A w x_1 1 x_2 0) + z x_1 ^ x * (z x_2 ^ (x - 1) * A w x_1 0 x_2 1) - z x_1 ^ (x - 1) * (z x_2 ^ x * A w x_1 1 x_2 0) + U * (z x_1 ^ x * (z x_2 ^ x * A w x_1 0 x_2 1))) = 0
    refine sum_antisymm _ fun i j => ?_
    --> i j : Fin L  ⊢ (long)
    have e2 := ex w i 0 j 1
    --> e2 : (s i - s j - 2 * I) * (A w j 0 i 1 + A w i 0 j 1) = (-if 0 = 1 then 0 else s j - s i) * (A w i 0 j 1 + A w i 1 j 0)
    --> ⊢ (long)
    rw [if_neg (by decide)] at e2
    --> e2 : (s i - s j - 2 * I) * (A w j 0 i 1 + A w i 0 j 1) = -(s j - s i) * (A w i 0 j 1 + A w i 1 j 0)
    --> ⊢ (long)
    simp only [zpow_add_one₀ (z0 _), zpow_sub_one₀ (z0 _), hz, eq_sub_of_add_eq (e1 w i j)]
    linear_combination z i ^ x * z j ^ x * U * (I / 2 * e2 + (A w j 0 i 1 + A w i 0 j 1) * Complex.I_sq)
  --> ⊢ ∀ (m : ℤ × Fin 2) (l : List (ℤ × Fin 2)), FT z (m :: l) (Amp z s Λ) = FT z (l ++ [(m.1 + ↑L, m.2)]) (Amp z s Λ)
  · intro m w
    --> m : ℤ × Fin 2;  w : List (ℤ × Fin 2)
    --> ⊢ FT z (m :: w) (Amp z s Λ) = FT z (w ++ [(m.1 + ↑L, m.2)]) (Amp z s Λ)
    rw [FT_snoc, FT]
    --> ⊢ (∑ j, z j ^ m.1 * FT z w fun l => Amp z s Λ ((j, m.2) :: l)) = ∑ j, z j ^ (m.1 + ↑L, m.2).1 * FT z w fun l => Amp z s Λ (l ++ [(j, (m.1 + ↑L, m.2).2)])
    refine sum_congr rfl fun j _ => ?_
    --> j : Fin L;  x✝ : j ∈ univ  ⊢ (z j ^ m.1 * …) = …
    rw [zpow_add₀ (z0 j), mul_assoc, ← FT_mul z w (z j ^ (L : ℤ))]
    --> ⊢ … = z j ^ m.1 * FT z w fun l => z j ^ ↑L * …
    congr 2; funext l
    --> l : KW L  ⊢ Amp z s Λ ((j, m.2) :: l) = z j ^ ↑L * Amp z s Λ (l ++ [(j, (m.1 + ↑L, m.2).2)])
    by_cases h : l.length + 1 = L
    swap; /-> h : ¬List.length l + 1 = L -/ simp [Amp, h]
    --> h : List.length l + 1 = L
    have o : Odd l.length := ⟨M - 1, by have := hW.card; simp at this; /-> this : L = 2 * M  ⊢ List.length l = 2 * (M - 1) + 1 -/ omega⟩
    simp only [Amp, List.length_cons, List.length_append, List.length_nil, zero_add, if_pos h, List.map_cons, List.map_append,
      List.map_nil, Vd_snoc, List.length_map, o.neg_one_pow, zpow_natCast, hp]
    --> ⊢ Vd z (j :: List.map Prod.fst l) * Phi Λ ((s j, m.2) :: List.map (fun m => (s m.1, m.2)) l) univ = (-∏ α, pp Λ α (s j)) * (-1 * Vd z (j :: List.map Prod.fst l) * Phi Λ (List.map (fun m => (s m.1, m.2)) l ++ [(s j, m.2)]) univ)
    by_cases v : Vd z (j :: l.map Prod.fst) = 0
    --> v : Vd z (j :: List.map Prod.fst l) = 0
    · simp [v]
    --> v : ¬Vd z (j :: List.map Prod.fst l) = 0
    rw [Phi_cyc]; /-> ⊢ Vd z (j :: List.map Prod.fst l) * ((∏ α, pp Λ α (s j, m.2).1) * …) = (-∏ α, pp Λ α (s j)) * (-1 * Vd z (j :: List.map Prod.fst l) * Phi Λ (List.map (fun m => (s m.1, m.2)) l ++ [(s j, m.2)]) univ) -/ · ring
    --> ⊢ ∀ (α : Fin M), (List.map (fun m => pp Λ α m.1) …).prod * ∏ β ∈ univ.erase α, ff Λ β α = ∏ β ∈ univ.erase α, ff Λ α β
    intro α
    --> α : Fin M
    rw [← hW.bethe s1 α, Fin.prod_univ_def, ← ((Vd_perm v (by simpa)).map _).prod_eq]
    --> ⊢ … = (List.map (fun j => pp Λ α (s j)) (j :: List.map Prod.fst l)).prod * ∏ β ∈ univ.erase α, ff Λ β α
    simp [Function.comp_def]
  --> ⊢ ∀ (l : PW), (Der l fun w => FT z w (Amp z s Λ)) = (∑ j, (z j + (z j)⁻¹)) * FT z l (Amp z s Λ)
  · intro w
    --> w : PW  ⊢ (Der w fun w => FT z w (Amp z s Λ)) = (∑ j, (z j + (z j)⁻¹)) * FT z w (Amp z s Λ)
    rw [FT_der z0, ← FT_mul]
    --> ⊢ (FT z w fun l => (List.map (fun j => z j + (z j)⁻¹) (List.map Prod.fst l)).sum * Amp z s Λ l) = FT z w fun l => (∑ j, (z j + (z j)⁻¹)) * Amp z s Λ l
    congr 1; funext l
    --> l : KW L
    --> ⊢ (List.map (fun j => z j + (z j)⁻¹) (List.map Prod.fst l)).sum * Amp z s Λ l = (∑ j, (z j + (z j)⁻¹)) * Amp z s Λ l
    by_cases h : l.length = L
    swap; /-> h : ¬List.length l = L -/ simp [Amp, h]
    --> h : List.length l = L
    by_cases v : Vd z (l.map Prod.fst) = 0
    --> v : Vd z (List.map Prod.fst l) = 0
    · simp [Amp, v]
    --> v : ¬Vd z (List.map Prod.fst l) = 0
    rw [Fin.sum_univ_def, ((Vd_perm v (by simpa)).map _).sum_eq]

lemma wave_supp (z s : Fin L → ℂ) (Λ : Fin M → ℝ) (w : PW) (h : FT z w (Amp z s Λ) ≠ 0) :
    (w.map Prod.snd).length = L ∧ (w.map Prod.snd).count 1 = M := by
  obtain ⟨n, w, rfl⟩ : ∃ n, ∃ f : Fin n → _, List.ofFn f = w := ⟨_, _, List.ofFn_get w⟩
  --> n : ℕ;  w : Fin n → ℤ × Fin 2;  h : FT z (List.ofFn w) (Amp z s Λ) ≠ 0
  --> ⊢ (List.map Prod.snd (List.ofFn w)).length = L ∧ List.count 1 (List.map Prod.snd (List.ofFn w)) = M
  rw [FT_ofFn] at h
  --> h : ∑ p, (∏ a, z (p a) ^ (w a).1) * Amp z s Λ (List.ofFn fun a => (p a, (w a).2)) ≠ 0
  obtain ⟨p, -, h⟩ := exists_ne_zero_of_sum_ne_zero h
  --> p : Fin n → Fin L;  h : (∏ a, z (p a) ^ (w a).1) * Amp z s Λ (List.ofFn fun a => (p a, (w a).2)) ≠ 0
  obtain ⟨h1, h2⟩ := mul_ne_zero_iff.1 (right_ne_zero_of_mul h)
  --> h1 : (if (List.ofFn fun a => (p a, (w a).2)).length = L then Vd z (List.map Prod.fst (List.ofFn fun a => (p a, (w a).2))) else 0) ≠ 0
  --> h2 : Phi Λ (List.map (fun m => (s m.1, m.2)) (List.ofFn fun a => (p a, (w a).2))) univ ≠ 0
  exact ⟨by_contra fun h => h1 (if_neg (by simpa using h)),
    by_contra fun h => h2 (Phi_supp _ _ (by simpa [Function.comp_def] using h))⟩

lemma wave_zero (z : Fin L → ℂ) (Λ : Fin M → ℝ) (σ : Fin L → Fin 2) :
    FT z (List.ofFn fun a : Fin L => (((a : ℕ) : ℤ), σ a)) (Amp z (fun _ => 0) Λ) =
      (∑ p : Fin L → Fin L, (∏ a, z (p a) ^ (a : ℕ)) * Vd z (List.ofFn p)) * Phi Λ ((List.ofFn σ).map fun σ => (0, σ)) univ := by
  simp [FT_ofFn, Amp, Function.comp_def, sum_mul, mul_assoc]

lemma wave_analytic (z s : ℝ → Fin L → ℂ) (Λ : ℝ → Fin M → ℝ) (x : ℝ) (hz : ∀ j, AnalyticAt ℝ (z · j) x)
    (hs : ∀ j, AnalyticAt ℝ (s · j) x) (hΛ : ∀ α, AnalyticAt ℝ (fun y => (Λ y α : ℂ)) x) (z0 : ∀ j, z x j ≠ 0)
    (hi : Function.Injective (Λ x)) (him : ∀ j, (s x j).im ≠ -1) (w : PW) :
    AnalyticAt ℝ (fun y => FT (z y) w (Amp (z y) (s y) (Λ y))) x := by
  have a1 : ∀ f : ℝ → KW L → ℂ, (∀ l, AnalyticAt ℝ (f · l) x) → AnalyticAt ℝ (fun y => FT (z y) w (f y)) x := by
    induction w with
    --> ⊢ ∀ (f : ℝ → KW L → ℂ), … → AnalyticAt ℝ (fun y => FT (z y) [] (f y)) x
    | nil => exact fun f h => h []
    --> m : ℤ × Fin 2;  w : List (ℤ × Fin 2)
    --> ih : ∀ (f : ℝ → KW L → ℂ), (∀ (l : KW L), AnalyticAt ℝ (fun x => f x l) x) → AnalyticAt ℝ (fun y => FT (z y) w (f y)) x
    --> ⊢ ∀ (f : ℝ → KW L → ℂ), … → AnalyticAt ℝ (fun y => FT (z y) (m :: w) (f y)) x
    | cons m w ih => exact fun f h => analyticAt_fun_sum _ fun j _ => ((hz j).fun_zpow (z0 j)).mul (ih _ fun l => h _)
  have a2 : ∀ j (l : List (Fin L)), AnalyticAt ℝ (fun y => (l.map fun i => z y i - z y j).prod) x := fun j l => by
    --> j : Fin L;  l : List (Fin L)  ⊢ AnalyticAt ℝ (fun y => (List.map (fun i => z y i - z y j) l).prod) x
    induction l with
    --> ⊢ AnalyticAt ℝ (fun y => (List.map (fun i => z y i - z y j) []).prod) x
    | nil => exact analyticAt_const
    --> i : Fin L;  ih : AnalyticAt ℝ (fun y => (List.map (fun i => z y i - z y j) l).prod) x
    --> ⊢ AnalyticAt ℝ (fun y => (List.map (fun i => z y i - z y j) (i :: l)).prod) x
    | cons i l ih => exact ((hz i).sub (hz j)).mul ih
  have a3 : ∀ l, AnalyticAt ℝ (fun y => Vd (z y) l) x := fun l => by
    --> l : List (Fin L)  ⊢ AnalyticAt ℝ (fun y => Vd (z y) l) x
    induction l with
    --> ⊢ AnalyticAt ℝ (fun y => Vd (z y) []) x
    | nil => exact analyticAt_const
    --> i : Fin L;  ih : AnalyticAt ℝ (fun y => Vd (z y) l) x  ⊢ AnalyticAt ℝ (fun y => Vd (z y) (i :: l)) x
    | cons i l ih => exact (a2 i l).mul ih
  refine a1 _ fun l => AnalyticAt.mul ?_ (Phi_analytic Λ s x hΛ hs hi him l _)
  --> l : KW L  ⊢ AnalyticAt ℝ (fun x => if List.length l = L then Vd (z x) (List.map Prod.fst l) else 0) x
  split_ifs; /-> h✝ : List.length l = L  ⊢ AnalyticAt ℝ (fun x => Vd (z x) (List.map Prod.fst l)) x -/ exacts [a3 _, analyticAt_const]

end
end LW
/-! ## The Lieb–Wu densities -/
namespace LW
noncomputable section
open Filter Topology MeasureTheory Real

def avg (f : ℝ → ℝ) : ℝ := (∫ x in (0 : ℝ)..2 * π, f x) / (2 * π)

lemma avg_const (c : ℝ) : avg (fun _ => c) = c := by simp [avg]
lemma avg_mul (c : ℝ) (f : ℝ → ℝ) : avg (fun x => c * f x) = c * avg f := by simp [avg, mul_div_assoc]
lemma avg_add {f g : ℝ → ℝ} (hf : Continuous f) (hg : Continuous g) : avg (fun x => f x + g x) = avg f + avg g := by
  simp only [avg, intervalIntegral.integral_add (hf.intervalIntegrable _ _) (hg.intervalIntegrable _ _), add_div]
lemma avg_sub {f g : ℝ → ℝ} (hf : Continuous f) (hg : Continuous g) : avg (fun x => f x - g x) = avg f - avg g := by
  simp only [avg, intervalIntegral.integral_sub (hf.intervalIntegrable _ _) (hg.intervalIntegrable _ _), sub_div]
lemma avg_abs {f : ℝ → ℝ} {c : ℝ} (h : ∀ x, |f x| ≤ c) : |avg f| ≤ c := by
  rw [avg, abs_div, div_le_iff₀ (by positivity)]
  --> ⊢ |∫ (x : ℝ) in 0..2 * π, f x| ≤ c * |2 * π|
  simpa only [sub_zero, norm_eq_abs] using intervalIntegral.norm_integral_le_of_norm_le_const (a := 0) (b := 2 * π) (f := f) fun x _ => h x
@[fun_prop] lemma avg_cont {X : Type} [TopologicalSpace X] {f : X → ℝ → ℝ} (h : Continuous fun p : X × ℝ => f p.1 p.2) :
    Continuous fun x => avg (f x) :=
  (intervalIntegral.continuous_parametric_intervalIntegral_of_continuous' h _ _).div_const _

lemma avg_cos {f : ℝ → ℝ} (hf : Continuous f) : avg (fun x => f (sin x) * cos x) = 0 := by
  have := intervalIntegral.integral_comp_mul_deriv (a := 0) (b := 2 * π) (fun x _ => hasDerivAt_sin x) continuousOn_cos hf
  --> this : ∫ (x : ℝ) in 0..2 * π, (f ∘ sin) x * cos x = ∫ (x : ℝ) in sin 0..sin (2 * π), f x
  simpa [avg] using this

/-- `Rk n x` is the alternating sum of `Lor (2m) x` over `m > n`. -/
def Rk (n : ℕ) (x : ℝ) : ℝ := ∫ w in Set.Ioi (0 : ℝ), exp (-(2 * n + 2) * w) * cos (x * w) * (1 + exp (-2 * w))⁻¹

lemma damp_bound (v x : ℝ) {g C : ℝ} (w : ℝ) (h : |g| ≤ C) : ‖exp (-v * w) * cos (x * w) * g‖ ≤ exp (-v * w) * C := by
  rw [norm_eq_abs, abs_mul, abs_mul, abs_exp]
  --> ⊢ rexp (-v * w) * |cos (x * w)| * |g| ≤ rexp (-v * w) * C
  exact mul_le_mul (mul_le_of_le_one_right (exp_pos _).le (abs_cos_le_one _)) h (abs_nonneg _) (exp_pos _).le

lemma damp {v C : ℝ} (hv : 0 < v) (x : ℝ) {g : ℝ → ℝ} (hg : Continuous g) (h : ∀ w > 0, |g w| ≤ C) :
    IntegrableOn (fun w => exp (-v * w) * cos (x * w) * g w) (Set.Ioi 0) ∧
      |∫ w in Set.Ioi (0 : ℝ), exp (-v * w) * cos (x * w) * g w| ≤ C / v := by
  have i := (exp_neg_integrableOn_Ioi 0 hv).mul_const C
  --> i : Integrable (fun x => rexp (-v * x) * C) (volume.restrict (Set.Ioi 0))
  have b := ae_restrict_of_forall_mem (μ := volume) (measurableSet_Ioi (a := (0 : ℝ))) fun w hw => damp_bound v x w (h w hw)
  --> b : ∀ᵐ (x_1 : ℝ) ∂volume.restrict (Set.Ioi 0), ‖rexp (-v * x_1) * cos (x * x_1) * g x_1‖ ≤ rexp (-v * x_1) * C
  refine ⟨i.mono' (Continuous.aestronglyMeasurable (by fun_prop)) b, (norm_integral_le_of_norm_le i b).trans_eq ?_⟩
  --> ⊢ ∫ (x : ℝ) in Set.Ioi 0, rexp (-v * x) * C = C / v
  rw [integral_mul_const, integral_exp_mul_Ioi (by linarith)]; simp; /-> ⊢ v⁻¹ * C = C / v -/ ring

lemma damp_Lor {v : ℝ} (hv : 0 < v) (x : ℝ) : ∫ w in Set.Ioi (0 : ℝ), exp (-v * w) * cos (x * w) = Lor v x := by
  have h : (⟨-v, x⟩ : ℂ).re < 0 := by simpa
  have := integral_re (integrableOn_exp_mul_complex_Ioi h 0)
  --> this : ∫ (x_1 : ℝ) in Set.Ioi 0, RCLike.re (Complex.exp ({ re := -v, im := x } * ↑x_1)) = RCLike.re (∫ (x_1 : ℝ) in Set.Ioi 0, Complex.exp ({ re := -v, im := x } * ↑x_1))
  rw [integral_exp_mul_complex_Ioi h] at this
  --> this : … = RCLike.re (-Complex.exp ({ re := -v, im := x } * ↑0) / { re := -v, im := x })
  simp [Complex.exp_re, Complex.div_re] at this
  --> this : ∫ (x_1 : ℝ) in Set.Ioi 0, rexp (-(v * x_1)) * cos (x * x_1) = v / (v * v + x * x)
  simp [this, Lor]; /-> ⊢ v / (v * v + x * x) = v / (x ^ 2 + v ^ 2) -/ ring

lemma fermi_le (w : ℝ) : |(1 + exp (-2 * w))⁻¹| ≤ 1 := by
  rw [abs_of_pos (by positivity)]; /-> ⊢ (1 + rexp (-2 * w))⁻¹ ≤ 1 -/ exact inv_le_one_of_one_le₀ (by linarith [exp_pos (-2 * w)])
lemma fermi_cont : Continuous fun w => (1 + exp (-2 * w))⁻¹ := Continuous.inv₀ (by fun_prop) fun w => by positivity

lemma Rk_le (n x) : |Rk n x| ≤ 1 / (2 * n + 2) := (damp (by positivity) x fermi_cont fun w _ => fermi_le w).2

lemma Rk_add (n x) : Rk n x + Rk (n + 1) x = Lor (2 * n + 2) x := by
  have := fun n : ℕ => (damp (v := 2 * n + 2) (by positivity) x fermi_cont fun w _ => fermi_le w).1
  --> this : ∀ (n : ℕ), IntegrableOn (fun w => rexp (-(2 * ↑n + 2) * w) * cos (x * w) * (1 + rexp (-2 * w))⁻¹) (Set.Ioi 0) volume
  rw [Rk, Rk, ← integral_add (this _) (this _), ← damp_Lor (by positivity)]
  --> ⊢ ∫ (a : ℝ) in Set.Ioi 0, rexp (-(2 * ↑n + 2) * a) * cos (x * a) * (1 + rexp (-2 * a))⁻¹ + rexp (-(2 * ↑(n + 1) + 2) * a) * cos (x * a) * (1 + rexp (-2 * a))⁻¹ = ∫ (w : ℝ) in Set.Ioi 0, rexp (-(2 * ↑n + 2) * w) * cos (x * w)
  congr 1; funext w
  --> w : ℝ
  --> ⊢ … * (1 + rexp (-2 * w))⁻¹ + rexp (-(2 * ↑(n + 1) + 2) * w) * cos (x * w) * (1 + rexp (-2 * w))⁻¹ = rexp (-(2 * ↑n + 2) * w) * cos (x * w)
  rw [show -(2 * (n + 1 : ℕ) + 2 : ℝ) * w = -(2 * n + 2) * w + -2 * w by push_cast; ring, exp_add]
  --> ⊢ … + rexp (-(2 * ↑n + 2) * w) * rexp (-2 * w) * cos (x * w) * (1 + rexp (-2 * w))⁻¹ = …
  field_simp

@[fun_prop] lemma Rk_cont (n) : Continuous (Rk n) :=
  continuous_of_dominated (fun x => (Continuous.mul (by fun_prop) fermi_cont).aestronglyMeasurable)
    (fun x => .of_forall fun w => damp_bound _ x w (fermi_le w))
    ((exp_neg_integrableOn_Ioi 0 (by positivity)).mul_const 1) (.of_forall fun w => by fun_prop)

def rhoInf (t k : ℝ) : ℝ := 1 + 2 * (t * cos k) * avg fun q => Rk 0 (t * sin k - t * sin q)

/-- Minus the Lieb–Wu energy per site, at `U = 4 / t`. -/
def en (t : ℝ) : ℝ := avg fun k => 2 * cos k * rhoInf t k

lemma rhoInf_cont : Continuous fun p : ℝ × ℝ => rhoInf p.1 p.2 := by unfold rhoInf; /-> ⊢ Continuous fun p => 1 + 2 * (p.1 * cos p.2) * avg fun q => Rk 0 (p.1 * sin p.2 - p.1 * sin q) -/ fun_prop

end
end LW
/-! ## Solutions of the Lieb–Wu equations on large rings -/
namespace LW
noncomputable section
open Finset Filter Topology MeasureTheory Real

/-- A family of periodic functions that is uniformly bounded and uniformly Lipschitz. -/
def UBL {P : Type} (g : P → ℝ → ℝ) : Prop :=
  (∀ p x, g p (x + 2 * π) = g p x) ∧ (∃ B, ∀ p x, |g p x| ≤ B) ∧ ∃ A, ∀ p x y, |g p x - g p y| ≤ A * |x - y|

section
variable {P : Type} {f g : P → ℝ → ℝ}

lemma UBL.const {a : P → ℝ} (B) (h : ∀ p, |a p| ≤ B) : UBL fun p _ => a p :=
  ⟨fun _ _ => rfl, ⟨B, fun p _ => h p⟩, 0, by simp⟩
lemma UBL.cos : UBL fun (_ : P) => Real.cos :=
  ⟨by simp, ⟨1, fun _ => abs_cos_le_one⟩, 1, fun _ x y => by simpa using abs_cos_sub_cos_le x y⟩
lemma UBL.sin : UBL fun (_ : P) => Real.sin :=
  ⟨by simp, ⟨1, fun _ => abs_sin_le_one⟩, 1, fun _ x y => by simpa using abs_sin_sub_sin_le x y⟩
lemma abs_mul_le' {a b A B : ℝ} (h : |a| ≤ A) (h' : |b| ≤ B) : |a * b| ≤ A * B :=
  (abs_mul a b).trans_le (mul_le_mul h h' (abs_nonneg _) ((abs_nonneg _).trans h))
lemma UBL.mul (hf : UBL f) (hg : UBL g) : UBL fun p x => f p x * g p x := by
  obtain ⟨p1, ⟨B1, b1⟩, A1, a1⟩ := hf
  --> p1 : ∀ (p : P) (x : ℝ), f p (x + 2 * π) = f p x;  B1 : ℝ;  b1 : ∀ (p : P) (x : ℝ), |f p x| ≤ B1
  --> A1 : ℝ;  a1 : ∀ (p : P) (x y : ℝ), |f p x - f p y| ≤ A1 * |x - y|
  obtain ⟨p2, ⟨B2, b2⟩, A2, a2⟩ := hg
  --> p2 : ∀ (p : P) (x : ℝ), g p (x + 2 * π) = g p x;  B2 : ℝ;  b2 : ∀ (p : P) (x : ℝ), |g p x| ≤ B2
  --> A2 : ℝ;  a2 : ∀ (p : P) (x y : ℝ), |g p x - g p y| ≤ A2 * |x - y|
  refine ⟨by simp [p1, p2], ⟨_, fun p x => abs_mul_le' (b1 p x) (b2 p x)⟩, A1 * B2 + B1 * A2, fun p x y => ?_⟩
  --> p : P;  x y : ℝ
  --> ⊢ |(fun p x => f p x * g p x) p x - (fun p x => f p x * g p x) p y| ≤ (A1 * B2 + B1 * A2) * |x - y|
  have h1 := abs_le.1 (abs_mul_le' (a1 p x y) (b2 p x))
  --> h1 : -(A1 * |x - y| * B2) ≤ (f p x - f p y) * g p x ∧ (f p x - f p y) * g p x ≤ A1 * |x - y| * B2
  have h2 := abs_le.1 (abs_mul_le' (b1 p y) (a2 p x y))
  --> h2 : -(B1 * (A2 * |x - y|)) ≤ f p y * (g p x - g p y) ∧ f p y * (g p x - g p y) ≤ B1 * (A2 * |x - y|)
  exact abs_le.2 ⟨by linarith, by linarith⟩
lemma UBL.one_add (hf : UBL f) : UBL fun p x => 1 + f p x := by
  obtain ⟨p1, ⟨B1, b1⟩, A1, a1⟩ := hf
  --> p1 : ∀ (p : P) (x : ℝ), f p (x + 2 * π) = f p x;  B1 : ℝ;  b1 : ∀ (p : P) (x : ℝ), |f p x| ≤ B1
  --> A1 : ℝ;  a1 : ∀ (p : P) (x y : ℝ), |f p x - f p y| ≤ A1 * |x - y|
  exact ⟨by simp [p1], ⟨|1| + B1, fun p x => by linarith [abs_add_le 1 (f p x), b1 p x]⟩, A1, by simpa⟩
lemma UBL.comp (hf : UBL f) (B K) (K0 : 0 ≤ K) (hb : ∀ p x, |g p (f p x)| ≤ B)
    (hl : ∀ p x y, |g p (f p x) - g p (f p y)| ≤ K * |f p x - f p y|) : UBL fun p x => g p (f p x) := by
  obtain ⟨p1, -, A1, a1⟩ := hf
  --> p1 : ∀ (p : P) (x : ℝ), f p (x + 2 * π) = f p x;  A1 : ℝ
  --> a1 : ∀ (p : P) (x y : ℝ), |f p x - f p y| ≤ A1 * |x - y|
  exact ⟨by simp [p1], ⟨B, hb⟩, K * A1, fun p x y => (hl p x y).trans (by rw [mul_assoc]; gcongr; /-> p : P;  x y : ℝ  ⊢ |f p x - f p y| ≤ A1 * |x - y| -/ exact a1 p x y)⟩
lemma UBL.inv (hf : UBL f) {c} (hc : 0 < c) (h : ∀ p x, c ≤ f p x) : UBL fun p x => (f p x)⁻¹ := by
  have pos := fun p x => hc.trans_le (h p x)
  --> pos : ∀ (p : P) (x : ℝ), 0 < f p x
  have b : ∀ p x, |(f p x)⁻¹| ≤ c⁻¹ := fun p x => by rw [abs_of_pos (inv_pos.2 (pos p x))]; /-> p : P;  x : ℝ  ⊢ (f p x)⁻¹ ≤ c⁻¹ -/ exact inv_anti₀ hc (h p x)
  refine hf.comp (g := fun _ x => x⁻¹) _ (c⁻¹ * c⁻¹) (by positivity) b fun p x y => ?_
  --> p : P;  x y : ℝ  ⊢ |(f p x)⁻¹ - (f p y)⁻¹| ≤ c⁻¹ * c⁻¹ * |f p x - f p y|
  convert abs_mul_le' (abs_mul_le' (b p x) (b p y)) (abs_sub_comm (f p y) (f p x)).le using 2
  --> ⊢ (f p x)⁻¹ - (f p y)⁻¹ = (f p x)⁻¹ * (f p y)⁻¹ * (f p y - f p x)
  have := pos p x; have := pos p y; /-> this✝ : 0 < f p x;  this : 0 < f p y -/ field_simp
lemma UBL.pos (hf : UBL f) : UBL fun p x => max (f p x) 0 := by
  obtain ⟨B, hB⟩ := hf.2.1
  --> B : ℝ;  hB : ∀ (p : P) (x : ℝ), |f p x| ≤ B
  exact hf.comp (g := fun _ x => max x 0) B 1 zero_le_one
    (fun p x => le_trans (by simpa using abs_max_sub_max_le_abs (f p x) 0 0) (hB p x))
    fun p x y => by simpa using abs_max_sub_max_le_abs (f p x) (f p y) 0
end

lemma Lor_abs {v : ℝ} (hv : 1 ≤ v) (x) : |Lor v x| ≤ 1 := by
  have : 0 < v := by linarith
  rw [abs_of_pos (Lor_pos this _)]; /-> ⊢ Lor v x ≤ 1 -/ exact (Lor_le this x).trans ((div_le_one this).2 hv)

lemma Lor_lip {v : ℝ} (hv : 1 ≤ v) (x y) : |Lor v x - Lor v y| ≤ |x - y| := by
  have : 0 < v := by linarith
  rw [show Lor v x - Lor v y = (x - y) * (-(v * (x + y)) / ((x ^ 2 + v ^ 2) * (y ^ 2 + v ^ 2))) by unfold Lor; field_simp; ring, abs_mul]
  --> ⊢ |x - y| * |-(v * (x + y)) / ((x ^ 2 + v ^ 2) * (y ^ 2 + v ^ 2))| ≤ |x - y|
  refine mul_le_of_le_one_right (abs_nonneg _) ?_
  --> ⊢ |-(v * (x + y)) / ((x ^ 2 + v ^ 2) * (y ^ 2 + v ^ 2))| ≤ 1
  have p : 0 < (x ^ 2 + v ^ 2) * (y ^ 2 + v ^ 2) := by positivity
  have v2 : 1 ≤ v ^ 2 := by nlinarith
  have : x ^ 2 + y ^ 2 + v ^ 2 ≤ (x ^ 2 + v ^ 2) * (y ^ 2 + v ^ 2) := by
    nlinarith [sq_nonneg (x * y), mul_le_mul_of_nonneg_left v2 (by positivity : 0 ≤ x ^ 2 + y ^ 2 + v ^ 2)]
  rw [abs_div, abs_of_pos p, div_le_one p, abs_le]
  --> ⊢ -((x ^ 2 + v ^ 2) * (y ^ 2 + v ^ 2)) ≤ -(v * (x + y)) ∧ -(v * (x + y)) ≤ (x ^ 2 + v ^ 2) * (y ^ 2 + v ^ 2)
  constructor <;> linarith [sq_nonneg (x - v), sq_nonneg (y - v), sq_nonneg (x + v), sq_nonneg (y + v), sq_nonneg x, sq_nonneg y]

variable {M : ℕ}

def sig (Λ : Fin M → ℝ) (v x : ℝ) : ℝ := (∑ β, Lor v (x - Λ β)) / (2 * M)
def rho (t : ℝ) (Λ : Fin M → ℝ) (k : ℝ) : ℝ := 1 + 2 * (t * cos k) * sig Λ 1 (t * sin k)
def YY (t : ℝ) (Λ : Fin M → ℝ) (k : ℝ) : ℝ := 2 * M * k + 2 * ∑ β, arctan (t * sin k - Λ β)

@[fun_prop] lemma rho_cont (t) (Λ : Fin M → ℝ) : Continuous (rho t Λ) := by unfold rho sig; /-> ⊢ Continuous fun k => 1 + 2 * (t * cos k) * ((∑ β, Lor 1 (t * sin k - Λ β)) / (2 * ↑M)) -/ fun_prop
lemma rho_per (t) (Λ : Fin M → ℝ) : Function.Periodic (rho t Λ) (2 * π) := by simp [rho]

lemma mean_abs (hM : 0 < M) {f : Fin M → ℝ} {c} (h : ∀ β, |f β| ≤ c) : |(∑ β, f β) / (2 * M)| ≤ c := by
  have c0 := (abs_nonneg _).trans (h ⟨0, hM⟩)
  --> c0 : 0 ≤ c
  have := (abs_sum_le_sum_abs f univ).trans (sum_le_sum fun β _ => h β)
  --> this : |∑ i, f i| ≤ ∑ i, c
  simp at this
  --> this : |∑ i, f i| ≤ ↑M * c
  rw [abs_div, abs_of_pos (a := (2 * M : ℝ)) (by positivity), div_le_iff₀ (by positivity)]
  --> ⊢ |∑ β, f β| ≤ c * (2 * ↑M)
  linarith [mul_nonneg c0 M.cast_nonneg]

structure Sln (T c : ℝ) where
  M : ℕ
  t : ℝ
  k : Fin (2 * M) → ℝ
  Λ : Fin M → ℝ
  hM : 0 < M
  ht : t ∈ Set.Icc 0 T
  mono : StrictMono Λ
  low : ∀ κ, c ≤ rho t Λ κ
  ek : ∀ j, YY t Λ (k j) = 2 * π * j + π
  eΛ : ∀ α, SpinF (∑ j, arctan (Λ α - t * sin (k j))) Λ α = 0

variable {T c : ℝ}

def big (T c : ℝ) : Filter (Sln T c) := comap Sln.M atTop

lemma big_small (A : ℝ) {e : ℝ} (he : 0 < e) : ∀ᶠ p in big T c, A / (2 * p.M) ≤ e :=
  ((tendsto_const_nhds.div_atTop (tendsto_natCast_atTop_atTop.const_mul_atTop two_pos)).eventually (ge_mem_nhds he)).comap _

lemma Sln.exW (p : Sln T c) : ∃ W, Wt (fun j => ((p.t * sin (p.k j) : ℝ) : ℂ)) p.Λ W :=
  exists_Wt (by simp) p.mono (fun j => by rw [Complex.ofReal_im]; exact one_pos) (by simp only [Complex.conj_ofReal, implies_true])
    (by simpa only [Complex.ofReal_re, Complex.ofReal_im, sub_zero, div_one] using p.eΛ)
def Sln.W (p : Sln T c) := p.exW.choose
lemma Sln.wt (p : Sln T c) : Wt (fun j => ((p.t * sin (p.k j) : ℝ) : ℂ)) p.Λ p.W := p.exW.choose_spec
lemma Sln.M0 (p : Sln T c) : (0 : ℝ) < p.M := by exact_mod_cast p.hM
lemma Sln.tT (p : Sln T c) : |p.t| ≤ T := (abs_of_nonneg p.ht.1).trans_le p.ht.2

lemma Sln.one (p : Sln T c) (j) : ∑ β, p.W β * Lor 1 (p.t * sin (p.k j) - p.Λ β) = 1 := by
  rw [p.wt.real _ 0 (prod_eq_zero (mem_univ j) (sub_self _))]; /-> ⊢ 1 - 0 / ∏ β, ((p.t * sin (p.k j) - p.Λ β) ^ 2 + 1) = 1 -/ simp

lemma Sln.dY (p : Sln T c) (κ) : HasDerivAt (YY p.t p.Λ) (2 * p.M * rho p.t p.Λ κ) κ := by
  refine (((hasDerivAt_id' κ).const_mul _).fun_add ((HasDerivAt.fun_sum fun β _ =>
    atan_deriv1 (((hasDerivAt_sin κ).const_mul _).sub_const _)).const_mul 2)).congr_deriv ?_
  --> ⊢ 2 * ↑p.M * 1 + 2 * ∑ i, Lor 1 (p.t * sin κ - p.Λ i) * (p.t * cos κ) = 2 * ↑p.M * rho p.t p.Λ κ
  have := p.M0
  --> this : 0 < ↑p.M
  rw [← sum_mul, rho, sig]; /-> ⊢ 2 * ↑p.M * 1 + 2 * ((∑ i, Lor 1 (p.t * sin κ - p.Λ i)) * (p.t * cos κ)) = 2 * ↑p.M * (1 + 2 * (p.t * cos κ) * ((∑ β, Lor 1 (p.t * sin κ - p.Λ β)) / (2 * ↑p.M))) -/ field_simp

lemma Sln.grow (p : Sln T c) {a b : ℝ} (h : a ≤ b) : 2 * p.M * c * (b - a) ≤ YY p.t p.Λ b - YY p.t p.Λ a :=
  mul_sub_le_image_sub_of_le_deriv (fun x => (p.dY x).differentiableAt)
    (fun x => by rw [(p.dY x).deriv]; gcongr; exact p.low x) h

lemma Sln.smono (hc : 0 < c) (p : Sln T c) : StrictMono (YY p.t p.Λ) :=
  strictMono_of_hasDerivAt_pos p.dY fun x => by have := p.M0; have := hc.trans_le (p.low x); /-> this✝ : 0 < ↑p.M;  this : 0 < rho p.t p.Λ x  ⊢ 0 < 2 * ↑p.M * rho p.t p.Λ x -/ positivity

lemma Sln.nodes (hc : 0 < c) (p : Sln T c) : ∃ a : ℕ → ℝ, (∀ j : Fin (2 * p.M), a j = p.k j) ∧ a (2 * p.M) = a 0 + 2 * π ∧
    ∀ n ≤ 2 * p.M, YY p.t p.Λ (a n) = 2 * π * n + π := by
  have h0 : 0 < 2 * p.M := by have := p.hM; /-> this : 0 < p.M -/ omega
  refine ⟨fun n => if h : n < 2 * p.M then p.k ⟨n, h⟩ else p.k ⟨0, h0⟩ + 2 * π, by simp, by simp only [lt_irrefl, dif_pos h0]; simp, fun n hn => ?_⟩
  --> n : ℕ;  hn : n ≤ 2 * p.M
  --> ⊢ YY p.t p.Λ ((fun n => if h : n < 2 * p.M then p.k ⟨n, h⟩ else p.k ⟨0, h0⟩ + 2 * π) n) = 2 * π * ↑n + π
  simp only; split_ifs with h
  --> h : n < 2 * p.M  ⊢ YY p.t p.Λ (p.k ⟨n, h⟩) = 2 * π * ↑n + π
  · exact p.ek _
  --> h : ¬n < 2 * p.M  ⊢ YY p.t p.Λ (p.k ⟨0, h0⟩ + 2 * π) = 2 * π * ↑n + π
  obtain rfl : n = 2 * p.M := by omega
  --> ⊢ YY p.t p.Λ (p.k ⟨0, h0⟩ + 2 * π) = 2 * π * ↑(2 * p.M) + π
  have := p.ek ⟨0, h0⟩
  --> this : YY p.t p.Λ (p.k ⟨0, h0⟩) = 2 * π * ↑↑⟨0, h0⟩ + π
  simp [YY] at this ⊢; /-> this : 2 * ↑p.M * p.k ⟨0, h0⟩ + 2 * ∑ β, arctan (p.t * sin (p.k ⟨0, h0⟩) - p.Λ β) = π  ⊢ 2 * ↑p.M * (p.k ⟨0, h0⟩ + 2 * π) + 2 * ∑ x, arctan (p.t * sin (p.k ⟨0, h0⟩) - p.Λ x) = 2 * π * (2 * ↑p.M) + π -/ linarith

lemma Sln.quad (hc : 0 < c) (p : Sln T c) {g : ℝ → ℝ} {A : ℝ} (hp : Function.Periodic g (2 * π))
    (hl : ∀ x y, |g x - g y| ≤ A * |x - y|) :
    |(∑ j, g (p.k j)) / (2 * p.M) - avg fun κ => g κ * rho p.t p.Λ κ| ≤ A * (2 * π) / (2 * p.M) := by
  have A0 : 0 ≤ A := by simpa using (abs_nonneg _).trans (hl 1 0)
  have cg : Continuous g := (LipschitzWith.of_dist_le' hl).continuous
  have M0 := p.M0
  --> M0 : 0 < ↑p.M
  obtain ⟨a, a1, a2, a3⟩ := p.nodes hc
  --> a : ℕ → ℝ;  a1 : ∀ (j : Fin (2 * p.M)), a ↑j = p.k j;  a2 : a (2 * p.M) = a 0 + 2 * π
  --> a3 : ∀ n ≤ 2 * p.M, YY p.t p.Λ (a n) = 2 * π * ↑n + π
  have cell : ∀ n ∈ range (2 * p.M), |g (a n) * (π / p.M) - ∫ κ in a n..a (n + 1), g κ * rho p.t p.Λ κ| ≤ A * (a (n + 1) - a n) * (π / p.M) := by
    intro n hn
    --> n : ℕ;  hn : n ∈ range (2 * p.M)
    rw [mem_range] at hn
    --> hn : n < 2 * p.M
    have le : a n ≤ a (n + 1) := (p.smono hc).le_iff_le.1 (by rw [a3 n hn.le, a3 _ hn]; gcongr; /-> ⊢ n ≤ n.succ -/ omega)
    have e := intervalIntegral.integral_eq_sub_of_hasDerivAt (a := a n) (b := a (n + 1)) (fun x _ => p.dY x)
      (Continuous.intervalIntegrable (by fun_prop) _ _)
    --> e : ∫ (y : ℝ) in a n..a (n + 1), 2 * ↑p.M * rho p.t p.Λ y = YY p.t p.Λ (a (n + 1)) - YY p.t p.Λ (a n)
    rw [a3 n hn.le, a3 _ hn, intervalIntegral.integral_const_mul] at e
    --> e : 2 * ↑p.M * ∫ (x : ℝ) in a n..a (n + 1), rho p.t p.Λ x = 2 * π * ↑n.succ + π - (2 * π * ↑n + π)
    have e : π / p.M = ∫ κ in a n..a (n + 1), rho p.t p.Λ κ := by rw [div_eq_iff M0.ne']; push_cast at e; /-> e : 2 * ↑p.M * ∫ (x : ℝ) in a n..a (n + 1), rho p.t p.Λ x = 2 * π * (↑n + 1) + π - (2 * π * ↑n + π)  ⊢ π = (∫ (κ : ℝ) in a n..a (n + 1), rho p.t p.Λ κ) * ↑p.M -/ linarith
    rw [e, ← intervalIntegral.integral_const_mul, ← intervalIntegral.integral_const_mul,
      ← intervalIntegral.integral_sub (Continuous.intervalIntegrable (by fun_prop) _ _) (Continuous.intervalIntegrable (by fun_prop) _ _),
      ← norm_eq_abs]
    --> ⊢ ‖∫ (x : ℝ) in a n..a (n + 1), g (a n) * rho p.t p.Λ x - g x * rho p.t p.Λ x‖ ≤ ∫ (x : ℝ) in a n..a (n + 1), A * (a (n + 1) - a n) * rho p.t p.Λ x
    refine intervalIntegral.norm_integral_le_of_norm_le le (.of_forall fun x hx => ?_) (Continuous.intervalIntegrable (by fun_prop) _ _)
    --> x : ℝ;  hx : x ∈ Set.Ioc (a n) (a (n + 1))
    --> ⊢ ‖g (a n) * rho p.t p.Λ x - g x * rho p.t p.Λ x‖ ≤ A * (a (n + 1) - a n) * rho p.t p.Λ x
    rw [← sub_mul]
    --> ⊢ ‖(g (a n) - g x) * rho p.t p.Λ x‖ ≤ A * (a (n + 1) - a n) * rho p.t p.Λ x
    exact abs_mul_le' ((hl _ _).trans (mul_le_mul_of_nonneg_left (abs_le.2 ⟨by linarith [hx.2], by linarith [hx.1]⟩) A0))
      (abs_of_pos (hc.trans_le (p.low x))).le
  have := (abs_sum_le_sum_abs _ _).trans (sum_le_sum cell)
  --> this : |∑ i ∈ range (2 * p.M), (g (a i) * (π / ↑p.M) - ∫ (κ : ℝ) in a i..a (i + 1), g κ * rho p.t p.Λ κ)| ≤ ∑ i ∈ range (2 * p.M), A * (a (i + 1) - a i) * (π / ↑p.M)
  rw [sum_sub_distrib, intervalIntegral.sum_integral_adjacent_intervals fun _ _ => Continuous.intervalIntegrable (by fun_prop) _ _,
    ← sum_mul, ← sum_mul, ← mul_sum, sum_range_sub, a2, sum_range,
    Function.Periodic.intervalIntegral_add_eq (f := fun κ => g κ * rho p.t p.Λ κ) (hp.mul (rho_per _ _)) _ 0] at this
  --> this : |(∑ i, g (a ↑i)) * (π / ↑p.M) - ∫ (x : ℝ) in 0..0 + 2 * π, g x * rho p.t p.Λ x| ≤ A * (a 0 + 2 * π - a 0) * (π / ↑p.M)
  simp only [a1, zero_add] at this
  --> this : |(∑ x, g (p.k x)) * (π / ↑p.M) - ∫ (x : ℝ) in 0..2 * π, g x * rho p.t p.Λ x| ≤ …
  convert abs_mul_le' this (abs_of_pos (inv_pos.2 two_pi_pos)).le using 1
  --> ⊢ … = |((∑ x, g (p.k x)) * (π / ↑p.M) - ∫ (x : ℝ) in 0..2 * π, g x * rho p.t p.Λ x) * (2 * π)⁻¹|
  · congr 1; unfold avg; /-> ⊢ (∑ j, g (p.k j)) / (2 * ↑p.M) - (∫ (x : ℝ) in 0..2 * π, (fun κ => g κ * rho p.t p.Λ κ) x) / (2 * π) = … -/ field_simp
  --> ⊢ A * (2 * π) / (2 * ↑p.M) = A * (a 0 + 2 * π - a 0) * (π / ↑p.M) * (2 * π)⁻¹
  · field_simp; /-> ⊢ A * 2 * π = A * (a 0 + 2 * π - a 0) -/ ring

lemma quad (hc : 0 < c) {g : Sln T c × ℝ → ℝ → ℝ} (h : UBL g) {e : ℝ} (he : 0 < e) : ∀ᶠ p in big T c, ∀ x,
    |(∑ j, g (p, x) (p.k j)) / (2 * p.M) - avg fun κ => g (p, x) κ * rho p.t p.Λ κ| ≤ e := by
  obtain ⟨h1, -, A, h2⟩ := h
  --> h1 : ∀ (p : Sln T c × ℝ) (x : ℝ), g p (x + 2 * π) = g p x;  A : ℝ
  --> h2 : ∀ (p : Sln T c × ℝ) (x y : ℝ), |g p x - g p y| ≤ A * |x - y|
  exact (big_small (A * (2 * π)) he).mono fun p hp x => (p.quad hc (h1 _) (h2 _)).trans hp

lemma big_sup (hc : 0 < c) {e : ℝ} (he : 0 < e) : ∀ᶠ p in big T c, ∀ x, ∑ β, p.W β * Lor 1 (x - p.Λ β) ≤ 1 + e := by
  filter_upwards [big_small (T * (π / c)) (half_pos he), big_small (T * (π / c)) one_pos] with p h1 h2 x
  --> p : Sln T c;  h1 : T * (π / c) / (2 * ↑p.M) ≤ e / 2;  h2 : T * (π / c) / (2 * ↑p.M) ≤ 1;  x : ℝ
  have M0 := p.M0
  --> M0 : 0 < ↑p.M
  have t0 := p.ht.1
  --> t0 : 0 ≤ p.t
  by_cases hx : p.t ≤ |x|
  --> hx : p.t ≤ |x|
  · refine (p.wt.le_one x (∏ j, (x - p.t * sin (p.k j))) (by norm_cast) ?_).trans (by linarith)
    --> ⊢ 0 ≤ ∏ j, (x - p.t * sin (p.k j))
    rcases le_abs.1 hx with h | h
    --> h : p.t ≤ x
    · exact prod_nonneg fun j _ => by nlinarith [sin_le_one (p.k j)]
    --> h : p.t ≤ -x
    · have : 0 ≤ ∏ j, (-1 * (x - p.t * sin (p.k j))) := prod_nonneg fun j _ => by nlinarith [neg_one_le_sin (p.k j)]
      rw [prod_mul_distrib] at this; /-> this : 0 ≤ (∏ x, -1) * ∏ x_1, (x - p.t * sin (p.k x_1)) -/ simpa using this
  --> hx : ¬p.t ≤ |x|
  obtain ⟨κ, rfl, k0, k1⟩ : ∃ κ, p.t * sin κ = x ∧ YY p.t p.Λ κ ∈ Set.Ico 0 (0 + 2 * p.M * (2 * π)) := by
    obtain ⟨κ, hκ⟩ : x ∈ Set.range fun κ => p.t * sin κ := intermediate_value_univ (-(π / 2)) (π / 2) (by fun_prop)
      (by simpa using abs_le.1 (not_le.1 hx).le)
    obtain ⟨n, hn, -⟩ := existsUnique_add_zsmul_mem_Ico (by positivity : 0 < 2 * p.M * (2 * π)) (YY p.t p.Λ κ) 0
    --> n : ℤ;  hn : YY p.t p.Λ κ + n • (2 * ↑p.M * (2 * π)) ∈ Set.Ico 0 (0 + 2 * ↑p.M * (2 * π))
    refine ⟨κ + n * (2 * π), by simpa using hκ, ?_⟩
    --> ⊢ YY p.t p.Λ (κ + ↑n * (2 * π)) ∈ Set.Ico 0 (0 + 2 * ↑p.M * (2 * π))
    convert hn using 1; simp [YY]; /-> ⊢ 2 * ↑p.M * (κ + ↑n * (2 * π)) + 2 * ∑ x, arctan (p.t * sin κ - p.Λ x) = 2 * ↑p.M * κ + 2 * ∑ x, arctan (p.t * sin κ - p.Λ x) + ↑n * (2 * ↑p.M * (2 * π)) -/ ring
  --> ⊢ ∑ β, p.W β * Lor 1 (p.t * sin κ - p.Λ β) ≤ 1 + e
  obtain ⟨j, j0, j1⟩ : ∃ j : Fin (2 * p.M), j ≤ YY p.t p.Λ κ / (2 * π) ∧ YY p.t p.Λ κ / (2 * π) < (j : ℕ) + 1 :=
    ⟨⟨⌊YY p.t p.Λ κ / (2 * π)⌋₊, (Nat.floor_lt (by positivity)).2 ((div_lt_iff₀ two_pi_pos).2 (by simpa using k1))⟩,
      Nat.floor_le (by positivity), Nat.lt_floor_add_one _⟩
  rw [le_div_iff₀ two_pi_pos] at j0; rw [div_lt_iff₀ two_pi_pos] at j1
  --> j0 : ↑↑j * (2 * π) ≤ YY p.t p.Λ κ;  j1 : YY p.t p.Λ κ < (↑↑j + 1) * (2 * π)
  have d1 : |κ - p.k j| ≤ π / c / (2 * p.M) := by
    rw [div_div, le_div_iff₀ (by positivity)]
    --> ⊢ |κ - p.k j| * (c * (2 * ↑p.M)) ≤ π
    rcases le_total κ (p.k j) with h | h
    --> h : κ ≤ p.k j
    · rw [abs_of_nonpos (by linarith)]; /-> ⊢ -(κ - p.k j) * (c * (2 * ↑p.M)) ≤ π -/ linarith [p.grow h, p.ek j]
    --> h : p.k j ≤ κ
    · rw [abs_of_nonneg (by linarith)]; /-> ⊢ (κ - p.k j) * (c * (2 * ↑p.M)) ≤ π -/ linarith [p.grow h, p.ek j]
  have d2 := abs_mul_le' p.tT ((abs_sin_sub_sin_le _ _).trans d1)
  --> d2 : |p.t * (sin κ - sin (p.k j))| ≤ T * (π / c / (2 * ↑p.M))
  rw [← mul_div_assoc, mul_sub] at d2
  --> d2 : |p.t * sin κ - p.t * sin (p.k j)| ≤ T * (π / c) / (2 * ↑p.M)
  refine le_trans (b := (∑ β, p.W β * Lor 1 (p.t * sin (p.k j) - p.Λ β)) * (1 + e)) ?_ (by rw [p.one, one_mul])
  --> ⊢ ∑ β, p.W β * Lor 1 (p.t * sin κ - p.Λ β) ≤ (∑ β, p.W β * Lor 1 (p.t * sin (p.k j) - p.Λ β)) * (1 + e)
  rw [sum_mul]; refine sum_le_sum fun β _ => ?_
  --> β : Fin p.M;  x✝ : β ∈ univ
  --> ⊢ p.W β * Lor 1 (p.t * sin κ - p.Λ β) ≤ p.W β * Lor 1 (p.t * sin (p.k j) - p.Λ β) * (1 + e)
  rw [mul_assoc]; refine mul_le_mul_of_nonneg_left ?_ (p.wt.pos β).le
  --> ⊢ Lor 1 (p.t * sin κ - p.Λ β) ≤ Lor 1 (p.t * sin (p.k j) - p.Λ β) * (1 + e)
  have key : ∀ u d : ℝ, |d| ≤ e / 2 → |d| ≤ 1 → Lor 1 u ≤ Lor 1 (u - d) * (1 + e) := fun u d a b => by
    --> u d : ℝ;  a : |d| ≤ e / 2;  b : |d| ≤ 1  ⊢ Lor 1 u ≤ Lor 1 (u - d) * (1 + e)
    rw [Lor, Lor, div_mul_eq_mul_div, div_le_div_iff₀ (by positivity) (by positivity)]
    --> ⊢ 1 * ((u - d) ^ 2 + 1 ^ 2) ≤ 1 * (1 + e) * (u ^ 2 + 1 ^ 2)
    have : d ^ 2 ≤ e / 2 := by rw [← sq_abs]; /-> ⊢ |d| ^ 2 ≤ e / 2 -/ nlinarith [abs_nonneg d]
    obtain ⟨a1, a2⟩ := abs_le.1 a
    --> a1 : -(e / 2) ≤ d;  a2 : d ≤ e / 2
    linarith [mul_le_mul_of_nonneg_right a1 (sq_nonneg (u + 1)), mul_le_mul_of_nonneg_right a2 (sq_nonneg (u - 1)), mul_nonneg he.le (sq_nonneg u)]
  simpa only [sub_sub_sub_cancel_left] using key (p.t * sin κ - p.Λ β) _ (d2.trans h1) (d2.trans h2)

lemma ubl_t : UBL fun (p : Sln T c × ℝ) _ => p.1.t := .const T fun p => p.1.tT

lemma ubl_Lor {v : ℝ} (hv : 1 ≤ v) : UBL fun (p : Sln T c × ℝ) κ => Lor v (p.2 - p.1.t * sin κ) :=
  (ubl_t.mul .sin).comp (g := fun p x => Lor v (p.2 - x)) 1 1 zero_le_one (fun _ _ => Lor_abs hv _) fun p x y =>
    (Lor_lip hv _ _).trans (by simp [abs_sub_comm])

lemma ubl_rho : UBL fun p : Sln T c × ℝ => rho p.1.t p.1.Λ :=
  (((UBL.const |2| fun _ => le_rfl).mul (ubl_t.mul .cos)).mul ((ubl_t.mul .sin).comp (g := fun (p : Sln T c × ℝ) x => sig p.1.Λ 1 x)
    1 1 zero_le_one (fun p _ => mean_abs p.1.hM fun _ => Lor_abs le_rfl _) fun p x y => by
      --> ⊢ |sig p.1.Λ 1 (p.1.t * sin x) - sig p.1.Λ 1 (p.1.t * sin y)| ≤ 1 * |p.1.t * sin x - p.1.t * sin y|
      simp only [sig, ← sub_div, ← sum_sub_distrib]
      --> ⊢ |(∑ x_1, (Lor 1 (p.1.t * sin x - p.1.Λ x_1) - Lor 1 (p.1.t * sin y - p.1.Λ x_1))) / (2 * ↑p.1.M)| ≤ 1 * |p.1.t * sin x - p.1.t * sin y|
      exact mean_abs p.1.hM fun β => (Lor_lip le_rfl _ _).trans (by simp))).one_add

lemma big_rho (hc : 0 < c) (hT : 0 < T) {e : ℝ} (he : 0 < e) : ∀ᶠ p in big T c, ∀ κ, |rho p.t p.Λ κ - rhoInf p.t κ| ≤ e := by
  let D : Sln T c → ℕ → ℝ → ℝ := fun p n x => sig p.Λ (2 * n + 1) x - avg fun q => Rk n (x - p.t * sin q)
  have step : ∀ n, ∀ e > 0, ∀ᶠ p in big T c, ∀ x, |D p n x + D p (n + 1) x| ≤ e := fun n e he => by
    --> he✝ : 0 < e✝;  n : ℕ;  he : e > 0
    --> ⊢ ∀ᶠ (p : Sln T c) in big T c, ∀ (x : ℝ), |D p n x + D p (n + 1) x| ≤ e
    have n0 : (0 : ℝ) ≤ n := n.cast_nonneg
    filter_upwards [big_sup hc (e := 1 / 4) (by norm_num), big_small 10 (half_pos he),
      quad hc (ubl_Lor (v := 2 * n + 2) (by linarith)) (half_pos he)] with p h1 h2 h3 x
    --> p : Sln T c;  h1 : ∀ (x : ℝ), ∑ β, p.W β * Lor 1 (x - p.Λ β) ≤ 1 + 1 / 4
    --> h2 : 10 / (2 * ↑p.M) ≤ e / 2
    --> h3 : ∀ (x : ℝ), |(∑ j, Lor (2 * ↑n + 2) (x - p.t * sin (p.k j))) / (2 * ↑p.M) - avg fun κ => Lor (2 * ↑n + 2) (x - p.t * sin κ) * rho p.t p.Λ κ| ≤ e / 2
    --> x : ℝ
    have M0 := p.M0
    --> M0 : 0 < ↑p.M
    have i := abs_mul_le' (p.wt.inversion (fun x => (h1 x).trans (by norm_num)) x (2 * n + 2) (by linarith))
      (abs_of_pos (by positivity : (0 : ℝ) < (2 * p.M : ℝ)⁻¹)).le
    --> i : |(∑ β, Lor (2 * ↑n + 2 - 1) (x - p.Λ β) + ∑ β, Lor (2 * ↑n + 2 + 1) (x - p.Λ β) - ∑ j, Lor (2 * ↑n + 2) (x - p.t * sin (p.k j))) * (2 * ↑p.M)⁻¹| ≤ 10 * (2 * ↑p.M)⁻¹
    have lc := Lor_cont (v := 2 * n + 2) (by linarith)
    --> lc : Continuous (Lor (2 * ↑n + 2))
    have e1 : (avg fun κ => Lor (2 * n + 2) (x - p.t * sin κ) * rho p.t p.Λ κ) =
        (avg fun q => Rk n (x - p.t * sin q)) + avg fun q => Rk (n + 1) (x - p.t * sin q) := by
      rw [← avg_add (by fun_prop) (by fun_prop), ← sub_eq_zero, ← avg_sub (by fun_prop) (by fun_prop),
        ← avg_cos (f := fun s => Lor (2 * n + 2) (x - p.t * s) * 2 * p.t * sig p.Λ 1 (p.t * s)) (by unfold sig; /-> ⊢ Continuous fun s => Lor (2 * ↑n + 2) (x - p.t * s) * 2 * p.t * ((∑ β, Lor 1 (p.t * s - p.Λ β)) / (2 * ↑p.M)) -/ fun_prop)]
      --> ⊢ (avg fun x_1 => Lor (2 * ↑n + 2) (x - p.t * sin x_1) * rho p.t p.Λ x_1 - (Rk n (x - p.t * sin x_1) + Rk (n + 1) (x - p.t * sin x_1))) = avg fun x_1 => Lor (2 * ↑n + 2) (x - p.t * sin x_1) * 2 * p.t * sig p.Λ 1 (p.t * sin x_1) * cos x_1
      congr 1; funext κ; rw [Rk_add, rho]; /-> κ : ℝ  ⊢ Lor (2 * ↑n + 2) (x - p.t * sin κ) * (1 + 2 * (p.t * cos κ) * sig p.Λ 1 (p.t * sin κ)) - Lor (2 * ↑n + 2) (x - p.t * sin κ) = Lor (2 * ↑n + 2) (x - p.t * sin κ) * 2 * p.t * sig p.Λ 1 (p.t * sin κ) * cos κ -/ ring
    have h4 := h3 x
    --> h4 : |(∑ j, Lor (2 * ↑n + 2) (x - p.t * sin (p.k j))) / (2 * ↑p.M) - avg fun κ => Lor (2 * ↑n + 2) (x - p.t * sin κ) * rho p.t p.Λ κ| ≤ e / 2
    simp only [e1] at h4
    --> h4 : |… - ((avg fun q => Rk n (x - p.t * sin q)) + avg fun q => Rk (n + 1) (x - p.t * sin q))| ≤ e / 2
    rw [show (2 * n + 2 - 1 : ℝ) = 2 * n + 1 by ring, show (2 * n + 2 + 1 : ℝ) = 2 * (n + 1 : ℕ) + 1 by push_cast; ring] at i
    --> i : |(∑ β, Lor (2 * ↑n + 1) (x - p.Λ β) + ∑ β, Lor (2 * ↑(n + 1) + 1) (x - p.Λ β) - …) * (2 * ↑p.M)⁻¹| ≤ 10 * (2 * ↑p.M)⁻¹
    simp only [D, sig, div_eq_mul_inv _ (2 * p.M : ℝ), abs_le] at h2 h4 i ⊢
    --> h2 : 10 * (2 * ↑p.M)⁻¹ ≤ e / 2
    --> h4 : -(e / 2) ≤ … * (2 * ↑p.M)⁻¹ - … ∧ (∑ j, Lor (2 * ↑n + 2) (x - p.t * sin (p.k j))) * (2 * ↑p.M)⁻¹ - ((avg fun q => Rk n (x - p.t * sin q)) + avg fun q => Rk (n + 1) (x - p.t * sin q)) ≤ e / 2
    --> i : -(10 * (2 * ↑p.M)⁻¹) ≤ … ∧ (∑ β, Lor (2 * ↑n + 1) (x - p.Λ β) + ∑ β, Lor (2 * ↑(n + 1) + 1) (x - p.Λ β) - ∑ j, Lor (2 * ↑n + 2) (x - p.t * sin (p.k j))) * (2 * ↑p.M)⁻¹ ≤ 10 * (2 * ↑p.M)⁻¹
    --> ⊢ -e ≤ ((∑ β, Lor (2 * ↑n + 1) (x - p.Λ β)) * (2 * ↑p.M)⁻¹ - avg fun q => Rk n (x - p.t * sin q)) + ((∑ β, Lor (2 * ↑(n + 1) + 1) (x - p.Λ β)) * (2 * ↑p.M)⁻¹ - avg fun q => Rk (n + 1) (x - p.t * sin q)) ∧ ((∑ β, Lor (2 * ↑n + 1) (x - p.Λ β)) * (2 * ↑p.M)⁻¹ - avg fun q => Rk n (x - p.t * sin q)) + ((∑ β, Lor (2 * ↑(n + 1) + 1) (x - p.Λ β)) * (2 * ↑p.M)⁻¹ - avg fun q => Rk (n + 1) (x - p.t * sin q)) ≤ e
    constructor <;> linarith
  have all : ∀ n, ∀ e > 0, ∀ᶠ p in big T c, ∀ x, |D p 0 x| ≤ |D p n x| + e := fun n => by
    --> n : ℕ  ⊢ ∀ e > 0, ∀ᶠ (p : Sln T c) in big T c, ∀ (x : ℝ), |D p 0 x| ≤ |D p n x| + e
    induction n with
    --> ⊢ ∀ e > 0, ∀ᶠ (p : Sln T c) in big T c, ∀ (x : ℝ), |D p 0 x| ≤ |D p 0 x| + e
    | zero => exact fun e he => .of_forall fun _ _ => by linarith
    | succ n ih =>
      --> ih : ∀ e > 0, ∀ᶠ (p : Sln T c) in big T c, ∀ (x : ℝ), |D p 0 x| ≤ |D p n x| + e
      --> ⊢ ∀ e > 0, ∀ᶠ (p : Sln T c) in big T c, ∀ (x : ℝ), |D p 0 x| ≤ |D p (n + 1) x| + e
      intro e he
      --> he✝ : 0 < e✝;  he : e > 0
      filter_upwards [ih _ (half_pos he), step n _ (half_pos he)] with p h1 h2 x
      --> p : Sln T c;  h1 : ∀ (x : ℝ), |D p 0 x| ≤ |D p n x| + e / 2
      --> h2 : ∀ (x : ℝ), |D p n x + D p (n + 1) x| ≤ e / 2;  x : ℝ
      have := abs_sub (D p n x + D p (n + 1) x) (D p (n + 1) x)
      --> this : |D p n x + D p (n + 1) x - D p (n + 1) x| ≤ |D p n x + D p (n + 1) x| + |D p (n + 1) x|
      rw [add_sub_cancel_right] at this; /-> this : |D p n x| ≤ |D p n x + D p (n + 1) x| + |D p (n + 1) x| -/ linarith [h1 x, h2 x]
  have e0 : 0 < e / (2 * T) / 3 := by positivity
  obtain ⟨n, hn⟩ := exists_nat_one_div_lt e0
  --> n : ℕ;  hn : 1 / (↑n + 1) < e / (2 * T) / 3
  have n0 : (0 : ℝ) ≤ n := n.cast_nonneg
  filter_upwards [all n _ e0] with p hp κ
  --> p : Sln T c;  hp : ∀ (x : ℝ), |D p 0 x| ≤ |D p n x| + e / (2 * T) / 3;  κ : ℝ
  have b : |D p n (p.t * sin κ)| ≤ 1 / (n + 1) + 1 / (n + 1) := (abs_sub _ _).trans (add_le_add
    (mean_abs p.hM fun β => (abs_of_pos (Lor_pos (by linarith) _)).trans_le ((Lor_le (by linarith) _).trans (by gcongr; /-> β : Fin p.M  ⊢ ↑n ≤ 2 * ↑n -/ linarith)))
    (avg_abs fun q => (Rk_le _ _).trans (one_div_le_one_div_of_le (by linarith) (by linarith))))
  have b2 : |D p 0 (p.t * sin κ)| ≤ e / (2 * T) := by linarith [hp (p.t * sin κ)]
  convert abs_mul_le' (abs_mul_le' abs_two.le (abs_mul_le' p.tT (abs_cos_le_one κ))) b2 using 1
  --> ⊢ |rho p.t p.Λ κ - rhoInf p.t κ| = |2 * (p.t * cos κ) * D p 0 (p.t * sin κ)|
  · congr 1; simp [rho, rhoInf, D]; /-> ⊢ (2 * (p.t * cos κ) * sig p.Λ 1 (p.t * sin κ) - 2 * (p.t * cos κ) * avg fun q => Rk 0 (p.t * sin κ - p.t * sin q)) = 2 * (p.t * cos κ) * (sig p.Λ 1 (p.t * sin κ) - avg fun q => Rk 0 (p.t * sin κ - p.t * sin q)) -/ ring
  --> ⊢ e = 2 * (T * 1) * (e / (2 * T))
  · field_simp

lemma big_energy (hc : 0 < c) (hT : 0 < T) {e : ℝ} (he : 0 < e) :
    ∀ᶠ p in big T c, |(∑ j, 2 * cos (p.k j)) / (2 * p.M) - en p.t| ≤ e := by
  filter_upwards [big_rho hc hT (half_pos (half_pos he)), quad hc ((UBL.const |2| fun _ => le_rfl).mul .cos) (half_pos he)] with p h1 h2
  --> p : Sln T c;  h1 : ∀ (κ : ℝ), |rho p.t p.Λ κ - rhoInf p.t κ| ≤ e / 2 / 2
  --> h2 : ∀ (x : ℝ), |(∑ j, 2 * cos (p.k j)) / (2 * ↑p.M) - avg fun κ => 2 * cos κ * rho p.t p.Λ κ| ≤ e / 2
  have := avg_abs fun κ => abs_mul_le' (abs_mul_le' abs_two.le (abs_cos_le_one κ)) (h1 κ)
  --> this : |avg fun κ => 2 * cos κ * (rho p.t p.Λ κ - rhoInf p.t κ)| ≤ 2 * 1 * (e / 2 / 2)
  simp only [mul_sub] at this
  --> this : |avg fun κ => 2 * cos κ * rho p.t p.Λ κ - 2 * cos κ * rhoInf p.t κ| ≤ 2 * 1 * (e / 2 / 2)
  rw [avg_sub (by fun_prop) (by unfold rhoInf; fun_prop)] at this
  --> this : |(avg fun κ => 2 * cos κ * rho p.t p.Λ κ) - avg fun κ => 2 * cos κ * rhoInf p.t κ| ≤ 2 * 1 * (e / 2 / 2)
  exact (abs_sub_le _ _ _).trans ((add_le_add (h2 0) this).trans (by linarith))

lemma schur_avg {t : ℝ} (ht : t ≤ T) (t0 : 0 ≤ t) (x : ℝ) :
    2 * avg (fun κ => Lor 1 (x - t * sin κ) * max (t * cos κ) 0) ≤ (π / 2 + arctan T) / π := by
  set f := fun κ => Lor 1 (x - t * sin κ) * max (t * cos κ) 0
  --> ⊢ 2 * avg f ≤ (π / 2 + arctan T) / π
  have cf : Continuous f := by fun_prop
  have := pi_pos
  --> this : 0 < π
  have e1 : ∫ κ in π / 2..-(π / 2) + 2 * π, f κ = 0 := by
    rw [intervalIntegral.integral_congr (g := 0)]; /-> ⊢ ∫ (x : ℝ) in π / 2..-(π / 2) + 2 * π, 0 x = 0 -/ · simp
    --> ⊢ Set.EqOn f 0 (Set.uIcc (π / 2) (-(π / 2) + 2 * π))
    rw [Set.uIcc_of_le (by linarith)]
    --> ⊢ Set.EqOn f 0 (Set.Icc (π / 2) (-(π / 2) + 2 * π))
    intro κ h
    --> κ : ℝ;  h : κ ∈ Set.Icc (π / 2) (-(π / 2) + 2 * π)  ⊢ f κ = 0 κ
    simp [f, mul_nonpos_of_nonneg_of_nonpos t0 (cos_nonpos_of_pi_div_two_le_of_le h.1 (by linarith [h.2]))]
  have e2 := intervalIntegral.integral_eq_sub_of_hasDerivAt (a := -(π / 2)) (b := π / 2) (f' := f) (fun κ h =>
    (atan_deriv1 (((hasDerivAt_sin κ).const_mul t).sub_const x)).congr_deriv (by
      --> κ : ℝ;  h : κ ∈ Set.uIcc (-(π / 2)) (π / 2)  ⊢ Lor 1 (t * sin κ - x) * (t * cos κ) = f κ
      rw [Set.uIcc_of_le (by linarith)] at h
      --> h : κ ∈ Set.Icc (-(π / 2)) (π / 2)
      simp [f, mul_nonneg t0 (cos_nonneg_of_mem_Icc h), Lor_comm 1 x])) (cf.intervalIntegrable _ _)
  --> e2 : ∫ (y : ℝ) in -(π / 2)..π / 2, f y = arctan (t * sin (π / 2) - x) - arctan (t * sin (-(π / 2)) - x)
  have e3 := Function.Periodic.intervalIntegral_add_eq (f := f) (T := 2 * π) (by simp [f]) 0 (-(π / 2))
  --> e3 : ∫ (x : ℝ) in 0..0 + 2 * π, f x = ∫ (x : ℝ) in -(π / 2)..-(π / 2) + 2 * π, f x
  rw [zero_add] at e3
  --> e3 : ∫ (x : ℝ) in 0..2 * π, f x = ∫ (x : ℝ) in -(π / 2)..-(π / 2) + 2 * π, f x
  rw [avg, e3, ← intervalIntegral.integral_add_adjacent_intervals (b := π / 2) (cf.intervalIntegrable _ _) (cf.intervalIntegrable _ _), e1, e2,
    ← mul_div_assoc, mul_div_mul_left _ _ two_ne_zero]
  --> ⊢ (arctan (t * sin (π / 2) - x) - arctan (t * sin (-(π / 2)) - x) + 0) / π ≤ (π / 2 + arctan T) / π
  gcongr ?_ / _
  --> ⊢ arctan (t * sin (π / 2) - x) - arctan (t * sin (-(π / 2)) - x) + 0 ≤ π / 2 + arctan T
  simp only [sin_neg, sin_pi_div_two]
  --> ⊢ arctan (t * 1 - x) - arctan (t * -1 - x) + 0 ≤ π / 2 + arctan T
  rcases le_total 0 x with h | h
  --> h : 0 ≤ x
  · linarith [arctan_strictMono.monotone (show t * 1 - x ≤ T by linarith), neg_pi_div_two_lt_arctan (t * -1 - x)]
  --> h : x ≤ 0
  · linarith [arctan_strictMono.monotone (show -T ≤ t * -1 - x by linarith), arctan_lt_pi_div_two (t * 1 - x), arctan_neg T]

lemma big_jac (hc : 0 < c) : ∀ᶠ p in big T c, ∀ (a : Fin (2 * p.M) → ℝ) (d : Fin p.M → ℝ),
    (∀ j, 2 * p.M * a j + 2 * ∑ β, Lor 1 (p.t * sin (p.k j) - p.Λ β) * (p.t * (cos (p.k j) * a j) - d β) = 0) →
    (∀ α, ∑ j, Lor 1 (p.Λ α - p.t * sin (p.k j)) * (d α - p.t * (cos (p.k j) * a j)) - ∑ β, Lor 2 (p.Λ α - p.Λ β) * (d α - d β) = 0) →
    a = 0 ∧ d = 0 := by
  obtain ⟨e, he, hT⟩ : ∃ e > 0, (π / 2 + arctan T) / π = 1 - 4 * e := ⟨(1 - (π / 2 + arctan T) / π) / 4,
    div_pos (sub_pos.2 ((div_lt_one pi_pos).2 (by linarith [arctan_lt_pi_div_two T]))) four_pos, by ring⟩
  filter_upwards [big_sup hc he, quad hc (((ubl_Lor le_rfl).mul (ubl_t.mul .cos).pos).mul (ubl_rho.inv hc fun p => p.1.low)) he]
    with p h1 h2 a d ea ed
  --> p : Sln T c;  h1 : ∀ (x : ℝ), ∑ β, p.W β * Lor 1 (x - p.Λ β) ≤ 1 + e
  --> h2 : ∀ (x : ℝ), |(∑ j, Lor 1 (x - p.t * sin (p.k j)) * max (p.t * cos (p.k j)) 0 * (rho p.t p.Λ (p.k j))⁻¹) / (2 * ↑p.M) - avg fun κ => Lor 1 (x - p.t * sin κ) * max (p.t * cos κ) 0 * (rho p.t p.Λ κ)⁻¹ * rho p.t p.Λ κ| ≤ e
  --> a : Fin (2 * p.M) → ℝ;  d : Fin p.M → ℝ
  --> ea : ∀ (j : Fin (2 * p.M)), 2 * ↑p.M * a j + 2 * ∑ β, Lor 1 (p.t * sin (p.k j) - p.Λ β) * (p.t * (cos (p.k j) * a j) - d β) = 0
  --> ed : ∀ (α : Fin p.M), ∑ j, Lor 1 (p.Λ α - p.t * sin (p.k j)) * (d α - p.t * (cos (p.k j) * a j)) - ∑ β, Lor 2 (p.Λ α - p.Λ β) * (d α - d β) = 0
  have M0 := p.M0
  --> M0 : 0 < ↑p.M
  have r0 := fun κ => hc.trans_le (p.low κ)
  --> r0 : ∀ (κ : ℝ), 0 < rho p.t p.Λ κ
  let K : Fin p.M → Fin (2 * p.M) → ℝ := fun β j => Lor 1 (p.Λ β - p.t * sin (p.k j))
  let o : Fin (2 * p.M) → ℝ := fun j => max (p.t * cos (p.k j)) 0 / (p.M * rho p.t p.Λ (p.k j))
  have o0 : ∀ j, 0 ≤ o j := fun j => by have := r0 (p.k j); /-> j : Fin (2 * p.M);  this : 0 < rho p.t p.Λ (p.k j)  ⊢ 0 ≤ o j -/ positivity
  have s1 : ∀ β, ∑ j, K β j * o j ≤ 1 - 2 * e := fun β => by
    --> β : Fin p.M  ⊢ ∑ j, K β j * o j ≤ 1 - 2 * e
    have := (abs_le.1 (h2 (p.Λ β))).2
    --> this : ((∑ j, Lor 1 (p.Λ β - p.t * sin (p.k j)) * max (p.t * cos (p.k j)) 0 * (rho p.t p.Λ (p.k j))⁻¹) / (2 * ↑p.M) - avg fun κ => Lor 1 (p.Λ β - p.t * sin κ) * max (p.t * cos κ) 0 * (rho p.t p.Λ κ)⁻¹ * rho p.t p.Λ κ) ≤ e
    simp only [inv_mul_cancel_right₀ (r0 _).ne'] at this
    --> this : (… - avg fun κ => …) ≤ e
    rw [show (∑ j, Lor 1 (p.Λ β - p.t * sin (p.k j)) * max (p.t * cos (p.k j)) 0 * (rho p.t p.Λ (p.k j))⁻¹) / (2 * p.M) =
      (∑ j, K β j * o j) / 2 by simp only [sum_div, K, o]; exact sum_congr rfl fun _ _ => by ring] at this
    --> this : ((∑ j, K β j * o j) / 2 - avg fun κ => Lor 1 (p.Λ β - p.t * sin κ) * max (p.t * cos κ) 0) ≤ e
    linarith [schur_avg p.ht.2 p.ht.1 (p.Λ β)]
  have ea' : ∀ j, a j = (∑ β, K β j * d β) / (p.M * rho p.t p.Λ (p.k j)) := fun j => by
    --> j : Fin (2 * p.M)  ⊢ a j = (∑ β, K β j * d β) / (↑p.M * rho p.t p.Λ (p.k j))
    have := ea j
    --> this : 2 * ↑p.M * a j + 2 * ∑ β, Lor 1 (p.t * sin (p.k j) - p.Λ β) * (p.t * (cos (p.k j) * a j) - d β) = 0
    simp only [mul_sub, sum_sub_distrib, ← sum_mul] at this
    --> this : 2 * ↑p.M * a j + (2 * ((∑ i, Lor 1 (p.t * sin (p.k j) - p.Λ i)) * (p.t * (cos (p.k j) * a j))) - 2 * ∑ x, Lor 1 (p.t * sin (p.k j) - p.Λ x) * d x) = 0
    simp only [K, Lor_comm 1 (p.Λ _)]
    --> ⊢ a j = (∑ x, Lor 1 (p.t * sin (p.k j) - p.Λ x) * d x) / (↑p.M * rho p.t p.Λ (p.k j))
    rw [eq_div_iff (mul_pos M0 (r0 _)).ne', rho, sig]
    --> ⊢ a j * (↑p.M * (1 + 2 * (p.t * cos (p.k j)) * ((∑ β, Lor 1 (p.t * sin (p.k j) - p.Λ β)) / (2 * ↑p.M)))) = ∑ x, …
    generalize ∑ β, Lor 1 (p.t * sin (p.k j) - p.Λ β) * d β = A at this
    --> A : ℝ
    --> this : 2 * ↑p.M * a j + (2 * ((∑ i, Lor 1 (p.t * sin (p.k j) - p.Λ i)) * (p.t * (cos (p.k j) * a j))) - 2 * A) = 0
    --> ⊢ a j * (↑p.M * (1 + 2 * (p.t * cos (p.k j)) * ((∑ β, Lor 1 (p.t * sin (p.k j) - p.Λ β)) / (2 * ↑p.M)))) = A
    generalize ∑ β, Lor 1 (p.t * sin (p.k j) - p.Λ β) = B at this
    --> B : ℝ;  this : 2 * ↑p.M * a j + (2 * (B * (p.t * (cos (p.k j) * a j))) - 2 * A) = 0
    --> ⊢ a j * (↑p.M * (1 + 2 * (p.t * cos (p.k j)) * (B / (2 * ↑p.M)))) = A
    field_simp; /-> ⊢ a j * (↑p.M + p.t * cos (p.k j) * B) = A -/ linarith
  have q0 : ∀ β, 0 ≤ d β ^ 2 / p.W β := fun β => div_nonneg (sq_nonneg _) (p.wt.pos β).le
  have cs : ∀ j, (∑ β, K β j * d β) ^ 2 ≤ ∑ β, K β j * (d β ^ 2 / p.W β) := fun j => by
    --> j : Fin (2 * p.M)  ⊢ (∑ β, K β j * d β) ^ 2 ≤ ∑ β, K β j * (d β ^ 2 / p.W β)
    have := sum_sq_le_sum_mul_sum_of_sq_eq_mul univ (r := fun β => K β j * d β) (f := fun β => p.W β * K β j)
      (g := fun β => K β j * (d β ^ 2 / p.W β)) (fun β _ => (mul_pos (p.wt.pos β) (Lor_pos one_pos _)).le)
      (fun β _ => mul_nonneg (Lor_pos one_pos _).le (q0 β)) (fun β _ => by have := p.wt.pos β; /-> β : Fin p.M;  x✝ : β ∈ univ;  this : 0 < p.W β  ⊢ (K β j * d β) ^ 2 = p.W β * K β j * (K β j * (d β ^ 2 / p.W β)) -/ field_simp)
    --> this : (∑ i, K i j * d i) ^ 2 ≤ (∑ i, p.W i * K i j) * ∑ i, K i j * (d i ^ 2 / p.W i)
    rwa [show ∑ β, p.W β * K β j = 1 by simpa only [K, Lor_comm 1 (p.Λ _)] using p.one j, one_mul] at this
  have f := p.wt.form h1 d
  --> f : (2 - (1 + e)) * ∑ α, d α ^ 2 / p.W α ≤ ∑ α, d α * ((∑ j, Lor (1 - (↑(p.t * sin (p.k j))).im) (p.Λ α - (↑(p.t * sin (p.k j))).re)) * d α - ∑ β, Lor 2 (p.Λ α - p.Λ β) * (d α - d β))
  simp only [Complex.ofReal_re, Complex.ofReal_im, sub_zero] at f
  --> f : … ≤ ∑ x, d x * ((∑ x_1, Lor 1 (p.Λ x - p.t * sin (p.k x_1))) * d x - ∑ β, Lor 2 (p.Λ x - p.Λ β) * (d x - d β))
  have f2 : (2 - (1 + e)) * ∑ α, d α ^ 2 / p.W α ≤ (1 - 2 * e) * ∑ α, d α ^ 2 / p.W α := f.trans <| calc
    _ = ∑ α, d α * ∑ j, K α j * (p.t * (cos (p.k j) * a j)) := sum_congr rfl fun α _ => by
      --> α : Fin p.M;  x✝ : α ∈ univ
      --> ⊢ d α * ((∑ x, Lor 1 (p.Λ α - p.t * sin (p.k x))) * d α - ∑ β, Lor 2 (p.Λ α - p.Λ β) * (d α - d β)) = d α * ∑ j, K α j * (p.t * (cos (p.k j) * a j))
      have := ed α
      --> this : ∑ j, Lor 1 (p.Λ α - p.t * sin (p.k j)) * (d α - p.t * (cos (p.k j) * a j)) - ∑ β, Lor 2 (p.Λ α - p.Λ β) * (d α - d β) = 0
      simp only [mul_sub (Lor 1 _), sum_sub_distrib, ← sum_mul] at this
      --> this : (∑ i, Lor 1 (p.Λ α - p.t * sin (p.k i))) * d α - ∑ x, Lor 1 (p.Λ α - p.t * sin (p.k x)) * (p.t * (cos (p.k x) * a x)) - … = 0
      congr 1; simp only [K]; /-> ⊢ … - … = ∑ x, Lor 1 (p.Λ α - p.t * sin (p.k x)) * (p.t * (cos (p.k x) * a x)) -/ linarith
    _ = ∑ j, (∑ α, K α j * d α) * (p.t * (cos (p.k j) * a j)) := by
      simp only [mul_sum, sum_mul]; rw [sum_comm]; /-> ⊢ ∑ y, ∑ x, d x * (K x y * (p.t * (cos (p.k y) * a y))) = ∑ x, ∑ i, K i x * d i * (p.t * (cos (p.k x) * a x)) -/ exact sum_congr rfl fun _ _ => sum_congr rfl fun _ _ => by ring
    _ ≤ ∑ j, o j * ∑ β, K β j * (d β ^ 2 / p.W β) := sum_le_sum fun j _ => by
      --> j : Fin (2 * p.M);  x✝ : j ∈ univ
      --> ⊢ (∑ α, K α j * d α) * (p.t * (cos (p.k j) * a j)) ≤ o j * ∑ β, K β j * (d β ^ 2 / p.W β)
      refine le_trans (le_of_eq ?_) (mul_le_mul (div_le_div_of_nonneg_right (le_max_left _ _) (mul_pos M0 (r0 _)).le) (cs j) (sq_nonneg _) (o0 j))
      --> ⊢ … = p.t * cos (p.k j) / (↑p.M * rho p.t p.Λ (p.k j)) * (∑ β, K β j * d β) ^ 2
      rw [ea']; /-> ⊢ (∑ α, K α j * d α) * (p.t * (cos (p.k j) * ((∑ β, K β j * d β) / (↑p.M * rho p.t p.Λ (p.k j))))) = … -/ ring
    _ = ∑ β, (∑ j, K β j * o j) * (d β ^ 2 / p.W β) := by
      simp only [mul_sum, sum_mul]; rw [sum_comm]; /-> ⊢ ∑ y, ∑ x, o x * (K y x * (d y ^ 2 / p.W y)) = ∑ x, ∑ i, K x i * o i * (d x ^ 2 / p.W x) -/ exact sum_congr rfl fun _ _ => sum_congr rfl fun _ _ => by ring
    _ ≤ _ := by rw [mul_sum]; /-> ⊢ ∑ β, (∑ j, K β j * o j) * (d β ^ 2 / p.W β) ≤ ∑ i, (1 - 2 * e) * (d i ^ 2 / p.W i) -/ exact sum_le_sum fun β _ => mul_le_mul_of_nonneg_right (s1 β) (q0 β)
  have d0 : d = 0 := p.wt.zero (le_of_mul_le_mul_left (by linarith) he)
  exact ⟨funext fun j => by simp [ea', d0], d0⟩

abbrev Roots (M : ℕ) := (Fin (2 * M) → ℝ) × (Fin M → ℝ)

def FH (p : ℝ × Roots M) : Roots M :=
  (fun j => YY p.1 p.2.2 (p.2.1 j) - (2 * π * j + π), fun α => SpinF (∑ j, arctan (p.2.2 α - p.1 * sin (p.2.1 j))) p.2.2 α)

lemma FH_smooth : ContDiff ℝ ⊤ (FH (M := M)) := by
  have := contDiff_arctan (n := ⊤)
  --> this : ContDiff ℝ ⊤ arctan
  refine ContDiff.prodMk (contDiff_pi.2 fun j => ?_) (contDiff_pi.2 fun j => ?_) <;> simp only [YY, SpinF] <;> fun_prop

theorem hubbard_path (hT : 0 < T) (hρ : ∀ t ∈ Set.Icc 0 T, ∀ κ, 0 < rhoInf t κ) {e : ℝ} (he : 0 < e) :
    ∀ᶠ M : ℕ in atTop, ∀ Λ : Fin M → ℝ, StrictMono Λ → (∀ α, SpinF (2 * M * arctan (Λ α)) Λ α = 0) →
    ∃ γ : ℝ → Roots M, (γ 0).2 = Λ ∧ ∀ t ∈ Set.Icc 0 T, AnalyticAt ℝ γ t ∧ StrictMono (γ t).2 ∧ FH (t, γ t) = 0 ∧
      |(∑ j, 2 * cos ((γ t).1 j)) / (2 * M) - en t| ≤ e := by
  obtain ⟨c, hc, hl⟩ := (isCompact_Icc.prod (isCompact_Icc (a := 0) (b := 2 * π))).exists_forall_le' rhoInf_cont.continuousOn
    fun p hp => hρ p.1 hp.1 p.2
  --> c : ℝ;  hc : 0 < c;  hl : ∀ b ∈ Set.Icc 0 T ×ˢ Set.Icc 0 (2 * π), c ≤ rhoInf b.1 b.2
  have c2 := half_pos hc
  --> c2 : 0 < c / 2
  have big := ((big_rho c2 hT (half_pos c2)).and (big_energy c2 hT he)).and (big_jac c2)
  filter_upwards [eventually_comap.1 big, eventually_gt_atTop 0] with M h hM Λ hΛ eΛ
  --> M : ℕ;  hM : 0 < M;  Λ : Fin M → ℝ;  hΛ : StrictMono Λ
  --> eΛ : ∀ (α : Fin M), SpinF (2 * ↑M * arctan (Λ α)) Λ α = 0
  have M0 : (0 : ℝ) < M := by exact_mod_cast hM
  let O : Set (ℝ × Roots M) := {p | StrictMono p.2.2 ∧ ∀ κ ∈ Set.Icc 0 (2 * π), c / 2 < rho p.1 p.2.2 κ}
  have cr : Continuous fun q : (ℝ × Roots M) × ℝ => rho q.1.1 q.1.2.2 q.2 := by unfold rho sig; /-> ⊢ Continuous fun q => 1 + 2 * (q.1.1 * cos q.2) * ((∑ β, Lor 1 (q.1.1 * sin q.2 - q.1.2.2 β)) / (2 * ↑M)) -/ fun_prop
  have oO : IsOpen O := (isOpen_strictMono.preimage (by fun_prop)).inter <| isOpen_iff_eventually.2 fun p hp =>
    isCompact_Icc.eventually_forall_of_forall_eventually fun κ hκ => (cr.tendsto (p, κ)).eventually (lt_mem_nhds (hp κ hκ))
  have H := fun (p : ℝ × Roots M) (ht : p.1 ∈ Set.Icc 0 T) (h1 : StrictMono p.2.2)
    (h2 : ∀ κ ∈ Set.Icc 0 (2 * π), c / 2 ≤ rho p.1 p.2.2 κ) (h3 : FH p = 0) =>
      h ⟨M, p.1, p.2.1, p.2.2, hM, ht, h1, fun κ => by
          --> p : ℝ × Roots M;  ht : p.1 ∈ Set.Icc 0 T;  h1 : StrictMono p.2.2
          --> h2 : ∀ κ ∈ Set.Icc 0 (2 * π), c / 2 ≤ rho p.1 p.2.2 κ;  h3 : FH p = 0;  κ : ℝ
          --> ⊢ c / 2 ≤ rho p.1 p.2.2 κ
          obtain ⟨y, hy, e⟩ := (rho_per p.1 p.2.2).exists_mem_Ico₀ two_pi_pos κ
          --> he : 0 < e✝;  y : ℝ;  hy : y ∈ Set.Ico 0 (2 * π);  e : rho p.1 p.2.2 κ = rho p.1 p.2.2 y
          exact e ▸ h2 y (Set.Ico_subset_Icc_self hy),
        fun j => sub_eq_zero.1 (congrFun (congrArg Prod.fst h3) j), congrFun (congrArg Prod.snd h3)⟩ rfl
  dsimp only at H
  refine (exists_path FH O oO T hT.le (fun _ _ => FH_smooth.contDiffAt) ?_ ?_
    (fun j => (2 * π * j + π - 2 * ∑ β, arctan (-Λ β)) / (2 * M), Λ) ⟨hΛ, fun κ hκ => ?_⟩ ?_).imp fun γ g =>
      ⟨by rw [g.1], fun t ht => have ⟨a, b, d⟩ := g.2 t ht; ⟨a, b.1, d, (H (t, γ t) ht b.1 (fun κ h => (b.2 κ h).le) d).1.2⟩⟩
  --> ⊢ ∀ (p : ℝ × Roots M), p.1 ∈ Set.Icc 0 T → p ∈ O → FH p = 0 → ∀ (d : Roots M), HasDerivAt (fun e => FH (p.1, p.2 + e • d)) 0 0 → d = 0
  · intro p ht hO hF d hd
    --> p : ℝ × Roots M;  ht : p.1 ∈ Set.Icc 0 T;  hO : p ∈ O;  hF : FH p = 0;  d : Roots M
    --> hd : HasDerivAt (fun e => FH (p.1, p.2 + e • d)) 0 0
    have line : ∀ a b : ℝ, HasDerivAt (fun e : ℝ => a + e * b) b 0 := fun a b => by
      --> a b : ℝ  ⊢ HasDerivAt (fun e => a + e * b) b 0
      simpa using ((hasDerivAt_id' (0 : ℝ)).mul_const b).const_add a
    have l1 := fun j => line (p.2.1 j) (d.1 j)
    --> l1 : ∀ (j : Fin (2 * M)), HasDerivAt (fun e => p.2.1 j + e * d.1 j) (d.1 j) 0
    have l2 := fun α => line (p.2.2 α) (d.2 α)
    --> l2 : ∀ (α : Fin M), HasDerivAt (fun e => p.2.2 α + e * d.2 α) (d.2 α) 0
    have hd1 : HasDerivAt (fun e : ℝ => (FH (p.1, p.2 + e • d)).1) 0 0 := (ContinuousLinearMap.fst ℝ (Fin (2 * M) → ℝ) (Fin M → ℝ)).hasFDerivAt.comp_hasDerivAt 0 hd
    have hd2 : HasDerivAt (fun e : ℝ => (FH (p.1, p.2 + e • d)).2) 0 0 := (ContinuousLinearMap.snd ℝ (Fin (2 * M) → ℝ) (Fin M → ℝ)).hasFDerivAt.comp_hasDerivAt 0 hd
    refine Prod.ext_iff.2 ((H p ht hO.1 (fun κ h => (hO.2 κ h).le) hF).2 d.1 d.2 (fun j => ?_) fun α => ?_)
    --> j : Fin (2 * M)
    --> ⊢ 2 * ↑M * d.1 j + 2 * ∑ β, Lor 1 (p.1 * sin (p.2.1 j) - p.2.2 β) * (p.1 * (cos (p.2.1 j) * d.1 j) - d.2 β) = 0
    · simpa only [zero_mul, add_zero, Pi.zero_apply] using ((((l1 j).const_mul (2 * M : ℝ)).fun_add ((HasDerivAt.fun_sum (u := univ) fun β _ =>
        atan_deriv1 (((l1 j).sin.const_mul p.1).fun_sub (l2 β))).const_mul 2)).sub_const (2 * π * j + π)).unique (hasDerivAt_pi.1 hd1 j)
    --> α : Fin M
    --> ⊢ ∑ j, Lor 1 (p.2.2 α - p.1 * sin (p.2.1 j)) * (d.2 α - p.1 * (cos (p.2.1 j) * d.1 j)) - ∑ β, Lor 2 (p.2.2 α - p.2.2 β) * (d.2 α - d.2 β) = 0
    · simpa only [zero_mul, add_zero, Pi.zero_apply] using (SpinF_deriv (HasDerivAt.fun_sum (u := univ) fun j _ =>
        atan_deriv1 ((l2 α).fun_sub ((l1 j).sin.const_mul p.1))) l2 α).unique (hasDerivAt_pi.1 hd2 α)
  --> ⊢ ∀ a > 0, IsCompact {p | p.1 ∈ Set.Icc a T ∧ p ∈ O ∧ FH p = 0}
  · intro a ha
    --> a : ℝ;  ha : a > 0
    obtain ⟨B, B0, hB⟩ := SpinF_bdd M
    --> B : ℝ;  B0 : 0 < B
    --> hB : ∀ (a : ℝ) (Λ : Fin M → ℝ) (α : Fin M), SpinF a Λ α = 0 → |a| < 2 * ↑M * arctan B
    refine (isCompact_Icc (a := ((a, fun _ => -π, fun _ => -(B + T)) : ℝ × Roots M)) (b := (T, fun _ => 3 * π, fun _ => B + T))).of_isClosed_subset ?_ ?_
    --> ⊢ IsClosed {p | p.1 ∈ Set.Icc a T ∧ p ∈ O ∧ FH p = 0}
    · have c1 : IsClosed {p : ℝ × Roots M | p.1 ∈ Set.Icc a T ∧ (Monotone p.2.2 ∧ ∀ κ ∈ Set.Icc 0 (2 * π), c / 2 ≤ rho p.1 p.2.2 κ) ∧ FH p = 0} := by
        refine (isClosed_Icc.preimage continuous_fst).and (((isClosed_monotone.preimage (f := fun p : ℝ × Roots M => p.2.2) (by fun_prop)).and ?_).and
          (isClosed_eq FH_smooth.continuous continuous_const))
        --> ⊢ IsClosed {x | ∀ κ ∈ Set.Icc 0 (2 * π), c / 2 ≤ rho x.1 x.2.2 κ}
        simp only [Set.setOf_forall]
        --> ⊢ IsClosed (⋂ i ∈ Set.Icc 0 (2 * π), {x | c / 2 ≤ rho x.1 x.2.2 i})
        exact isClosed_iInter fun κ => isClosed_iInter fun _ => isClosed_le continuous_const (by unfold rho sig; /-> κ : ℝ;  x✝ : κ ∈ Set.Icc 0 (2 * π)  ⊢ Continuous fun x => 1 + 2 * (x.1 * cos κ) * ((∑ β, Lor 1 (x.1 * sin κ - x.2.2 β)) / (2 * ↑M)) -/ fun_prop)
      convert c1 using 3 with p
      --> p : ℝ × Roots M
      --> ⊢ … ↔ p.1 ∈ Set.Icc a T ∧ (Monotone p.2.2 ∧ ∀ κ ∈ Set.Icc 0 (2 * π), c / 2 ≤ rho p.1 p.2.2 κ) ∧ FH p = 0
      refine ⟨fun h => ⟨h.1, ⟨h.2.1.1.monotone, fun κ k => (h.2.1.2 κ k).le⟩, h.2.2⟩, fun ⟨h1, ⟨h2, h3⟩, h4⟩ => ?_⟩
      --> x✝ : p.1 ∈ Set.Icc a T ∧ (Monotone p.2.2 ∧ ∀ κ ∈ Set.Icc 0 (2 * π), c / 2 ≤ rho p.1 p.2.2 κ) ∧ FH p = 0
      --> h1 : p.1 ∈ Set.Icc a T;  h2 : Monotone p.2.2;  h3 : ∀ κ ∈ Set.Icc 0 (2 * π), c / 2 ≤ rho p.1 p.2.2 κ
      --> h4 : FH p = 0  ⊢ p.1 ∈ Set.Icc a T ∧ p ∈ O ∧ FH p = 0
      have ht : p.1 ∈ Set.Icc 0 T := ⟨ha.le.trans h1.1, h1.2⟩
      have sm : StrictMono p.2.2 := h2.strictMono_of_injective fun α β e => by
        --> he : 0 < e✝;  α β : Fin M;  e : p.2.2 α = p.2.2 β  ⊢ α = β
        have h1 := congrFun (congrArg Prod.snd h4) α
        --> h1 : (FH p).2 α = 0.2 α
        simp only [FH, e] at h1
        --> h1 : SpinF (∑ x, arctan (p.2.2 β - p.1 * sin (p.2.1 x))) p.2.2 α = 0.2 α
        exact SpinF_inj h1 (congrFun (congrArg Prod.snd h4) β) e
      refine ⟨h1, ⟨sm, fun κ hκ => ?_⟩, h4⟩
      --> κ : ℝ;  hκ : κ ∈ Set.Icc 0 (2 * π)  ⊢ c / 2 < rho p.1 p.2.2 κ
      linarith [abs_le.1 ((H p ht sm h3 h4).1.1 κ), hl (p.1, κ) ⟨ht, hκ⟩]
    --> ⊢ … ⊆ Set.Icc (a, fun x => -π, fun x => -(B + T)) (T, fun x => 3 * π, fun x => B + T)
    · rintro ⟨t, k, Λ⟩ ⟨⟨t0, t1⟩, -, h⟩
      --> hΛ : StrictMono Λ✝;  eΛ : ∀ (α : Fin M), SpinF (2 * ↑M * arctan (Λ✝ α)) Λ✝ α = 0;  t : ℝ
      --> k : Fin (2 * M) → ℝ;  t0 : a ≤ (t, k, Λ).1;  t1 : (t, k, Λ).1 ≤ T;  h : FH (t, k, Λ) = 0
      --> ⊢ (t, k, Λ) ∈ Set.Icc (a, fun x => -π, fun x => -(B + T)) (T, fun x => 3 * π, fun x => B + T)
      simp only at t0 t1
      --> t0 : a ≤ t;  t1 : t ≤ T
      have b1 : ∀ j, -π ≤ k j ∧ k j ≤ 3 * π := fun j => by
        --> j : Fin (2 * M)  ⊢ -π ≤ k j ∧ k j ≤ 3 * π
        have e : YY t Λ (k j) - (2 * π * j + π) = 0 := congrFun (congrArg Prod.fst h) j
        have u1 := sum_le_sum fun β (_ : β ∈ univ) => (arctan_lt_pi_div_two (t * sin (k j) - Λ β)).le
        --> u1 : ∑ i, arctan (t * sin (k j) - Λ i) ≤ ∑ i, π / 2
        have u2 := sum_le_sum fun β (_ : β ∈ univ) => (neg_pi_div_two_lt_arctan (t * sin (k j) - Λ β)).le
        --> u2 : ∑ i, -(π / 2) ≤ ∑ i, arctan (t * sin (k j) - Λ i)
        have h1 : (j : ℝ) + 1 ≤ 2 * M := by exact_mod_cast j.2
        have h2 : (0 : ℝ) ≤ π * j := by positivity
        simp only [sum_const, card_univ, Fintype.card_fin, nsmul_eq_mul, YY] at u1 u2 e
        --> e : 2 * ↑M * k j + 2 * ∑ β, arctan (t * sin (k j) - Λ β) - (2 * π * ↑↑j + π) = 0
        --> u1 : ∑ i, arctan (t * sin (k j) - Λ i) ≤ ↑M * (π / 2)
        --> u2 : ↑M * -(π / 2) ≤ ∑ i, arctan (t * sin (k j) - Λ i)
        constructor <;> refine le_of_mul_le_mul_left ?_ M0 <;> linarith [mul_le_mul_of_nonneg_left h1 pi_pos.le, pi_pos]
      have b2 : ∀ α, -(B + T) ≤ Λ α ∧ Λ α ≤ B + T := fun α => by
        --> α : Fin M  ⊢ -(B + T) ≤ Λ α ∧ Λ α ≤ B + T
        obtain ⟨u1, u2⟩ := abs_lt.1 (hB _ _ α (congrFun (congrArg Prod.snd h) α))
        --> u1 : -(2 * ↑M * arctan B) < ∑ j, arctan ((t, k, Λ).2.2 α - (t, k, Λ).1 * sin ((t, k, Λ).2.1 j))
        --> u2 : ∑ j, arctan ((t, k, Λ).2.2 α - (t, k, Λ).1 * sin ((t, k, Λ).2.1 j)) < 2 * ↑M * arctan B
        obtain ⟨i, -, hi⟩ := exists_lt_of_sum_lt (lt_of_eq_of_lt (a := ∑ _ : Fin (2 * M), arctan (-B)) (by simp) u1)
        --> i : Fin (2 * M);  hi : arctan (-B) < arctan ((t, k, Λ).2.2 α - (t, k, Λ).1 * sin ((t, k, Λ).2.1 i))
        obtain ⟨j, -, hj⟩ := exists_lt_of_sum_lt (u2.trans_eq (c := ∑ _ : Fin (2 * M), arctan B) (by simp))
        --> j : Fin (2 * M);  hj : arctan ((t, k, Λ).2.2 α - (t, k, Λ).1 * sin ((t, k, Λ).2.1 j)) < arctan B
        simp only [arctan_strictMono.lt_iff_lt] at hi hj
        --> hi : -B < Λ α - t * sin (k i);  hj : Λ α - t * sin (k j) < B
        constructor <;> nlinarith [sin_le_one (k j), neg_one_le_sin (k i)]
      exact ⟨⟨t0, fun j => (b1 j).1, fun α => (b2 α).1⟩, t1, fun j => (b1 j).2, fun α => (b2 α).2⟩
  --> κ : ℝ;  hκ : κ ∈ Set.Icc 0 (2 * π)
  --> ⊢ c / 2 < rho (0, fun j => (2 * π * ↑↑j + π - 2 * ∑ β, arctan (-Λ β)) / (2 * ↑M), Λ).1 (0, fun j => (2 * π * ↑↑j + π - 2 * ∑ β, arctan (-Λ β)) / (2 * ↑M), Λ).2.2 κ
  · have := hl (0, κ) ⟨⟨le_rfl, hT.le⟩, hκ⟩
    --> this : c ≤ rhoInf (0, κ).1 (0, κ).2
    simp [rho, rhoInf] at this ⊢; /-> this : c ≤ 1  ⊢ c / 2 < 1 -/ linarith
  --> ⊢ FH (0, fun j => (2 * π * ↑↑j + π - 2 * ∑ β, arctan (-Λ β)) / (2 * ↑M), Λ) = 0
  · refine Prod.ext (funext fun j => ?_) (funext fun α => by simpa [FH] using eΛ α)
    --> j : Fin (2 * M)
    --> ⊢ (FH (0, fun j => (2 * π * ↑↑j + π - 2 * ∑ β, arctan (-Λ β)) / (2 * ↑M), Λ)).1 j = 0.1 j
    simp only [FH, YY, zero_mul, zero_sub, Prod.fst_zero, Pi.zero_apply]; field_simp; /-> ⊢ π * (2 * ↑↑j + 1) - 2 * ∑ x, arctan (-Λ x) + 2 * ∑ x, arctan (-Λ x) - π * (2 * ↑↑j + 1) = 0 -/ ring

end
end LW
/-! ## The Bethe vector is the ground state -/
namespace LW
noncomputable section
open Finset Filter Topology
open Complex (I)
open scoped Real

lemma cfg_conn {L : ℕ} [NeZero L] (P : Cfg L → Prop)
    (h : ∀ c x σ, c (x, σ) ≠ c (x + 1, σ) → P c → P (c ∘ Equiv.swap (x, σ) (x + 1, σ)))
    {c d : Cfg L} (e : ∀ σ, cnt c σ = cnt d σ) (hc : P c) : P d := by
  obtain ⟨n, rfl⟩ := Nat.exists_eq_succ_of_ne_zero (NeZero.ne L)
  --> n : ℕ;  P : Cfg n.succ → Prop;  h : ∀ (c : Cfg n.succ) (x : Fin n.succ) (σ : Fin 2), …
  --> c d : Cfg n.succ
  have k : ∀ σ (p : Equiv.Perm (Fin (n + 1))) c, P c → P fun m => if m.2 = σ then c (p m.1, m.2) else c m := by
    intro σ p
    --> σ : Fin 2;  p : Equiv.Perm (Fin (n + 1))
    --> ⊢ ∀ (c : Cfg n.succ), P c → P fun m => if m.2 = σ then c (p m.1, m.2) else c m
    have hp : p ∈ (⊤ : Submonoid _) := trivial
    --> hp : p ∈ ⊤
    rw [← Equiv.Perm.mclosure_swap_castSucc_succ] at hp
    --> hp : p ∈ Submonoid.closure (Set.range fun i => Equiv.swap i.castSucc i.succ)
    induction hp using Submonoid.closure_induction with
    --> ⊢ ∀ (c : Cfg n.succ), P c → P fun m => if m.2 = σ then c (1 m.1, m.2) else c m
    | one => simp
    | mul p q _ _ a b =>
      --> q : Equiv.Perm (Fin (n + 1))
      --> hy✝ : q ∈ Submonoid.closure (Set.range fun i => Equiv.swap i.castSucc i.succ)
      --> a : ∀ (c : Cfg n.succ), P c → P fun m => if m.2 = σ then c (p m.1, m.2) else c m
      --> b : ∀ (c : Cfg n.succ), P c → P fun m => if m.2 = σ then c (q m.1, m.2) else c m
      --> ⊢ ∀ (c : Cfg n.succ), P c → P fun m => if m.2 = σ then c ((p * q) m.1, m.2) else c m
      intro c hc; convert b _ (a c hc) using 2 with m
      --> e : ∀ (σ : Fin 2), cnt c✝ σ = cnt d σ;  hc✝ : P c✝;  m : Fin n.succ × Fin 2
      --> ⊢ (if m.2 = σ then c ((p * q) m.1, m.2) else c m) = if m.2 = σ then if (q m.1, m.2).2 = σ then c (p (q m.1, m.2).1, (q m.1, m.2).2) else c (q m.1, m.2) else if m.2 = σ then c (p m.1, m.2) else c m
      by_cases e : m.2 = σ <;> simp [e]
    | mem p hp =>
      --> hp : p ∈ Set.range fun i => Equiv.swap i.castSucc i.succ
      obtain ⟨i, rfl⟩ := hp
      --> i : Fin n
      --> ⊢ ∀ (c : Cfg n.succ), P c → P fun m => if m.2 = σ then c (((fun i => Equiv.swap i.castSucc i.succ) i) m.1, m.2) else c m
      simp only [← Fin.coeSucc_eq_succ]
      --> ⊢ ∀ (c : Cfg n.succ), P c → P fun m => if m.2 = σ then c ((Equiv.swap i.castSucc (i.castSucc + 1)) m.1, m.2) else c m
      generalize i.castSucc = x
      --> x : Fin (n + 1)
      --> ⊢ ∀ (c : Cfg n.succ), P c → P fun m => if m.2 = σ then c ((Equiv.swap x (x + 1)) m.1, m.2) else c m
      intro c hc
      --> e : ∀ (σ : Fin 2), cnt c✝ σ = cnt d σ;  hc✝ : P c✝
      by_cases e : c (x, σ) = c (x + 1, σ)
      --> e : c (x, σ) = c (x + 1, σ)
      · convert hc using 1; ext ⟨y, τ⟩; simp only [Equiv.swap_apply_def]; /-> y : Fin n.succ;  τ : Fin 2  ⊢ (if τ = σ then c (if y = x then x + 1 else if y = x + 1 then x else y, τ) else c (y, τ)) = c (y, τ) -/ grind
      --> e : ¬c (x, σ) = c (x + 1, σ)
      · convert h c x σ e hc using 1; ext ⟨y, τ⟩; simp only [Function.comp, Equiv.swap_apply_def]; /-> y : Fin n.succ;  τ : Fin 2  ⊢ (if τ = σ then c (if y = x then x + 1 else if y = x + 1 then x else y, τ) else c (y, τ)) = c (if (y, τ) = (x, σ) then (x + 1, σ) else if (y, τ) = (x + 1, σ) then (x, σ) else (y, τ)) -/ grind
  have ex : ∀ σ, ∃ p : Equiv.Perm (Fin (n + 1)), ∀ x, c (p x, σ) = d (x, σ) := fun σ => by
    --> σ : Fin 2  ⊢ ∃ p, ∀ (x : Fin (n + 1)), c (p x, σ) = d (x, σ)
    have h1 : Fintype.card {x // d (x, σ) = true} = Fintype.card {x // c (x, σ) = true} := by
      simpa [cnt, Fintype.card_subtype] using (e σ).symm
    have : ∀ b, Fintype.card {x // d (x, σ) = b} = Fintype.card {x // c (x, σ) = b} := by
      rintro (_ | _)
      --> ⊢ Fintype.card { x // d (x, σ) = false } = Fintype.card { x // c (x, σ) = false }
      · simpa only [Bool.not_eq_true] using Fintype.card_compl_eq_card_compl _ _ h1
      --> ⊢ Fintype.card { x // d (x, σ) = true } = Fintype.card { x // c (x, σ) = true }
      · exact h1
    exact ⟨_, Equiv.ofFiberEquiv_map (f := fun x => d (x, σ)) (g := fun x => c (x, σ)) fun b => Fintype.equivOfCardEq (this b)⟩
  choose p hp using ex
  --> p : Fin 2 → Equiv.Perm (Fin (n + 1));  hp : ∀ (σ : Fin 2) (x : Fin (n + 1)), c ((p σ) x, σ) = d (x, σ)
  convert k 1 (p 1) _ (k 0 (p 0) c hc) using 1
  --> ⊢ d = fun m => if m.2 = 1 then if ((p 1) m.1, m.2).2 = 0 then c ((p 0) ((p 1) m.1, m.2).1, ((p 1) m.1, m.2).2) else c ((p 1) m.1, m.2) else if m.2 = 0 then c ((p 0) m.1, m.2) else c m
  ext ⟨x, σ⟩; /-> x : Fin n.succ;  σ : Fin 2  ⊢ d (x, σ) = if (x, σ).2 = 1 then if ((p 1) (x, σ).1, (x, σ).2).2 = 0 then c ((p 0) ((p 1) (x, σ).1, (x, σ).2).1, ((p 1) (x, σ).1, (x, σ).2).2) else c ((p 1) (x, σ).1, (x, σ).2) else if (x, σ).2 = 0 then c ((p 0) (x, σ).1, (x, σ).2) else c (x, σ) -/ rcases fin2 σ with rfl | rfl <;> simp [hp]

lemma pp_real {M} (Λ : Fin M → ℝ) (α) (s : ℝ) : pp Λ α s = Complex.exp (2 * Real.arctan (s - Λ α) * I) := by
  obtain ⟨r, hr, e⟩ : Ph (1 + (s - Λ α) * I) (Real.arctan (s - Λ α)) := by
    simpa using Ph.re (z := 1 + (s - Λ α) * I) (by simp)
  generalize Real.arctan (s - Λ α) = θ at e
  --> θ : ℝ;  e : 1 + (↑s - ↑(Λ α)) * I = ↑r * Complex.exp (↑θ * I)  ⊢ pp Λ α ↑s = Complex.exp (2 * ↑θ * I)
  have e2 := congrArg (starRingEnd ℂ) e
  --> e2 : (starRingEnd ℂ) (1 + (↑s - ↑(Λ α)) * I) = (starRingEnd ℂ) (↑r * Complex.exp (↑θ * I))
  simp only [map_add, map_mul, map_sub, map_one, Complex.conj_ofReal, Complex.conj_I, ← Complex.exp_conj] at e2
  --> e2 : 1 + (↑s - ↑(Λ α)) * -I = ↑r * Complex.exp (↑θ * -I)
  have e3 : Complex.exp (2 * θ * I) * Complex.exp (θ * -I) = Complex.exp (θ * I) := by rw [← Complex.exp_add]; congr 1; /-> ⊢ 2 * ↑θ * I + ↑θ * -I = ↑θ * I -/ ring
  have e4 : Complex.exp (2 * θ * I) * (1 + (s - Λ α) * -I) = 1 + (s - Λ α) * I := by rw [e2, e, ← e3]; /-> ⊢ Complex.exp (2 * ↑θ * I) * (↑r * Complex.exp (↑θ * -I)) = ↑r * (Complex.exp (2 * ↑θ * I) * Complex.exp (↑θ * -I)) -/ ring
  rw [pp, div_eq_iff (den_ne (by simp) _)]
  --> ⊢ -(↑(Λ α) - ↑s + I) = Complex.exp (2 * ↑θ * I) * (↑(Λ α) - ↑s - I)
  linear_combination I * e4 + (s - Λ α) * (Complex.exp (2 * θ * I) + 1) * Complex.I_sq

theorem hasEnergy_of {t T : ℝ} (ht : t ∈ Set.Ioo 0 T) (hρ : ∀ t ∈ Set.Icc 0 T, ∀ κ, 0 < rhoInf t κ) : HasEnergy (4 / t) (en t) := by
  intro η hη
  --> η : ℝ;  hη : η > 0
  --> ⊢ ∀ᶠ (M : ℕ) in atTop, ∀ [inst : NeZero M], ∃ ε, PosEig M (4 / t) ε ∧ |ε / (2 * ↑M) - en t| ≤ η
  have hT := ht.1.trans ht.2
  --> hT : 0 < T
  filter_upwards [hubbard_path hT hρ hη] with M h _
  --> M : ℕ
  --> h : ∀ (Λ : Fin M → ℝ), StrictMono Λ → (∀ (α : Fin M), SpinF (2 * ↑M * Real.arctan (Λ α)) Λ α = 0) → ∃ γ, (γ 0).2 = Λ ∧ ∀ t ∈ Set.Icc 0 T, AnalyticAt ℝ γ t ∧ StrictMono (γ t).2 ∧ FH (t, γ t) = 0 ∧ |(∑ j, 2 * Real.cos ((γ t).1 j)) / (2 * ↑M) - en t| ≤ η
  have hM := NeZero.pos M
  --> hM : 0 < M
  obtain ⟨Λ, hΛ, eΛ, c1, hc1⟩ := heisenberg M hM
  --> Λ : Fin M → ℝ;  hΛ : StrictMono Λ;  eΛ : ∀ (α : Fin M), SpinF (2 * ↑M * Real.arctan (Λ α)) Λ α = 0
  --> c1 : ℂ
  --> hc1 : ∀ (w : Word), List.length w = 2 * M → List.count 1 w = M → 0 < (c1 * Phi Λ (List.map (fun σ => (0, σ)) w) univ).re
  obtain ⟨γ, γ0, hγ⟩ := h Λ hΛ eΛ
  --> γ : ℝ → Roots M;  γ0 : (γ 0).2 = Λ
  --> hγ : ∀ t ∈ Set.Icc 0 T, AnalyticAt ℝ γ t ∧ StrictMono (γ t).2 ∧ FH (t, γ t) = 0 ∧ |(∑ j, 2 * Real.cos ((γ t).1 j)) / (2 * ↑M) - en t| ≤ η
  refine ⟨_, ?_, (hγ t (Set.Ioo_subset_Icc_self ht)).2.2.2⟩
  --> ⊢ PosEig M (4 / t) (∑ j, 2 * Real.cos ((γ t).1 j))
  let z : ℝ → Fin (2 * M) → ℂ := fun t j => Complex.exp (-((γ t).1 j : ℂ) * I)
  let s : ℝ → Fin (2 * M) → ℂ := fun t j => (t * Real.sin ((γ t).1 j) : ℝ)
  have m0 : (0 : ℝ) ∈ Set.Icc 0 T := ⟨le_rfl, hT.le⟩
  have ek : ∀ t ∈ Set.Icc 0 T, ∀ j : Fin (2 * M), YY t (γ t).2 ((γ t).1 j) - (2 * π * j + π) = 0 := fun t ht =>
    congrFun (congrArg Prod.fst (hγ t ht).2.2.1)
  have zi : Function.Injective (z 0) := fun i j e => by
    --> i j : Fin (2 * M);  e : z 0 i = z 0 j  ⊢ i = j
    obtain ⟨n, hn⟩ := Complex.exp_eq_exp_iff_exists_int.1 e
    --> n : ℤ;  hn : -↑((γ 0).1 i) * I = -↑((γ 0).1 j) * I + ↑n * (2 * ↑π * I)
    have h1 := congrArg Complex.im hn
    --> h1 : (-↑((γ 0).1 i) * I).im = (-↑((γ 0).1 j) * I + ↑n * (2 * ↑π * I)).im
    have h2 := ek 0 m0 i; have h3 := ek 0 m0 j
    --> h2 : YY 0 (γ 0).2 ((γ 0).1 i) - (2 * π * ↑↑i + π) = 0
    --> h3 : YY 0 (γ 0).2 ((γ 0).1 j) - (2 * π * ↑↑j + π) = 0
    simp [YY] at h1 h2 h3
    --> h1 : -(γ 0).1 i = -(γ 0).1 j + ↑n * (2 * π)
    --> h2 : 2 * ↑M * (γ 0).1 i + -(2 * ∑ x, Real.arctan ((γ 0).2 x)) - (2 * π * ↑↑i + π) = 0
    --> h3 : 2 * ↑M * (γ 0).1 j + -(2 * ∑ x, Real.arctan ((γ 0).2 x)) - (2 * π * ↑↑j + π) = 0
    have : ((j : ℕ) : ℝ) - (i : ℕ) = (2 * M : ℕ) * n := mul_left_cancel₀ Real.two_pi_pos.ne' (by
      --> ⊢ 2 * π * (↑↑j - ↑↑i) = 2 * π * (↑(2 * M) * ↑n)
      push_cast; /-> ⊢ 2 * π * (↑↑j - ↑↑i) = 2 * π * (2 * ↑M * ↑n) -/ linear_combination h2 - h3 + 2 * M * h1)
    have : ((j : ℕ) : ℤ) - (i : ℕ) = (2 * M : ℕ) * n := by exact_mod_cast this
    exact Fin.ext (Nat.ModEq.eq_of_lt_of_lt (Nat.modEq_iff_dvd.2 ⟨n, this⟩) i.2 j.2)
  obtain ⟨c2, hc2⟩ : ∃ c, c * ∑ p : Fin (2 * M) → Fin (2 * M), (∏ a, z 0 (p a) ^ (a : ℕ)) * Vd (z 0) (List.ofFn p) = c1 :=
    ⟨_, div_mul_cancel₀ _ (Vd_sum zi)⟩
  let ψ : ℝ → Cfg (2 * M) → ℝ := fun t c => (c2 * FT (z t) (Wd c (2 * M) 0) (Amp (z t) (s t) (γ t).2)).re
  let S : Finset (Cfg (2 * M)) := {c | ∀ σ, cnt c σ = M}
  have mS : ∀ c, c ∈ S ↔ ∀ σ, cnt c σ = M := by simp only [S, mem_filter, mem_univ, true_and, implies_true]
  have an : ∀ t ∈ Set.Icc 0 T, ∀ c, AnalyticAt ℝ (ψ · c) t := fun t ht c => by
    --> ht✝ : t✝ ∈ Set.Ioo 0 T;  ht : t ∈ Set.Icc 0 T;  c : Cfg (2 * M)  ⊢ AnalyticAt ℝ (fun x => ψ x c) t
    obtain ⟨a1, a2, -⟩ := hγ t ht
    --> a1 : AnalyticAt ℝ γ t;  a2 : StrictMono (γ t).2
    have o : ∀ x, AnalyticAt ℝ Complex.ofReal x := Complex.ofRealCLM.analyticAt
    have ak : ∀ j, AnalyticAt ℝ (fun t => (γ t).1 j) t := analyticAt_pi_iff.1 (analyticAt_fst.comp a1)
    have aΛ : ∀ j, AnalyticAt ℝ (fun t => (γ t).2 j) t := analyticAt_pi_iff.1 (analyticAt_snd.comp a1)
    exact (Complex.reCLM.analyticAt _).comp (analyticAt_const.mul (wave_analytic z s (fun t => (γ t).2) t
      (fun j => analyticAt_cexp.restrictScalars.comp (((o _).comp (ak j)).neg.mul analyticAt_const))
      (fun j => (o _).comp (analyticAt_id.mul (Real.analyticAt_sin.comp (ak j)))) (fun α => (o _).comp (aΛ α))
      (fun _ => Complex.exp_ne_zero _) a2.injective (fun j => by simp only [s, Complex.ofReal_im]; simp) _))
  have p0 : ∀ c ∈ S, dbl c = 0 → 0 < ψ 0 c := fun c hc hd => by
    --> c : Cfg (2 * M);  hc : c ∈ S;  hd : dbl c = 0  ⊢ 0 < ψ 0 c
    rw [mS] at hc
    --> hc : ∀ (σ : Fin 2), cnt c σ = M
    obtain ⟨σ, e⟩ := Wd_single c (by rw [hc, hc]; ring) hd
    --> σ : Fin (2 * M) → Fin 2;  e : Wd c (2 * M) 0 = List.ofFn fun a => (↑↑a, σ a)
    have : s 0 = fun _ => 0 := by funext j; /-> j : Fin (2 * M)  ⊢ s 0 j = 0 -/ simp [s]
    --> this : s 0 = fun x => 0
    simp only [ψ, e, this, wave_zero, ← mul_assoc, hc2, γ0]
    --> ⊢ 0 < (c1 * Phi Λ (List.map (fun σ => (0, σ)) (List.ofFn σ)) univ).re
    refine hc1 _ (by simp) (Eq.trans ?_ ((Wd_count c 1).trans (hc 1)))
    --> ⊢ List.count 1 (List.ofFn σ) = List.count 1 (List.map Prod.snd (Wd c (2 * M) 0))
    rw [e, List.map_ofFn]; /-> ⊢ List.count 1 (List.ofFn σ) = List.count 1 (List.ofFn (Prod.snd ∘ fun a => (↑↑a, σ a))) -/ rfl
  obtain ⟨e, ce, he⟩ : ∃ e : ℝ → ℝ, Continuous e ∧ ∀ t ∈ Set.Icc 0 T, e t = ∑ j, 2 * Real.cos ((γ t).1 j) := by
    have : Continuous fun b : ℝ => γ (Set.projIcc 0 T hT.le b) :=
      ContinuousOn.comp_continuous (s := Set.Icc 0 T) (fun b hb => (hγ b hb).1.continuousAt.continuousWithinAt)
        (by fun_prop) fun b => Subtype.prop _
    exact ⟨_, (by fun_prop : Continuous fun r : Roots M => ∑ j, 2 * Real.cos (r.1 j)).comp this, fun b hb => by simp [Set.projIcc_of_mem _ hb]⟩
  let Sol : ℝ → (Cfg (2 * M) → ℝ) → Prop := fun t v =>
    (∀ c ∉ S, v c = 0) ∧ ∀ c, t * ∑ x, hopF x (x + 1) v c = (t * e t + 4 * dbl c) * v c
  have sol : ∀ t ∈ Set.Ioo 0 T, Sol t (ψ t) := fun t ht => by
    --> ht✝ : t✝ ∈ Set.Ioo 0 T  ⊢ Sol t (ψ t)
    have ht' := Set.Ioo_subset_Icc_self ht
    --> ht' : t ∈ Set.Icc 0 T
    obtain ⟨-, a1, a2, -⟩ := hγ t ht'
    --> a1 : StrictMono (γ t).2;  a2 : FH (t, γ t) = 0
    refine ⟨fun c hc => by_contra fun h => hc ?_, fun c => ?_⟩
    --> c : Cfg (2 * M);  hc : c ∉ S;  h : ¬ψ t c = 0  ⊢ c ∈ S
    · have := wave_supp (z t) (s t) (γ t).2 (Wd c (2 * M) 0) fun e => h (by simp [ψ, e])
      --> this : (List.map Prod.snd (Wd c (2 * M) 0)).length = 2 * M ∧ List.count 1 (List.map Prod.snd (Wd c (2 * M) 0)) = M
      simp only [← count_add, Wd_count] at this
      --> this : cnt c 0 + cnt c 1 = 2 * M ∧ cnt c 1 = M
      rw [mS, Fin.forall_fin_two]; /-> ⊢ cnt c 0 = M ∧ cnt c 1 = M -/ omega
    --> c : Cfg (2 * M)  ⊢ t * ∑ x, hopF x (x + 1) (ψ t) c = (t * e t + 4 * ↑(dbl c)) * ψ t c
    obtain ⟨W, hW⟩ : ∃ W, Wt (s t) (γ t).2 W :=
      exists_Wt (by simp) a1 (fun j => by simp only [s, Complex.ofReal_im]; exact one_pos) (by simp only [s, Complex.conj_ofReal, implies_true])
        (by simp only [s, Complex.ofReal_re, Complex.ofReal_im, sub_zero, div_one]; /-> ⊢ ∀ (α : Fin M), SpinF (∑ x, Real.arctan ((γ t).2 α - t * Real.sin ((γ t).1 x))) (γ t).2 α = 0 -/ exact congrFun (congrArg Prod.snd a2))
    have t0 : (t : ℂ) ≠ 0 := by exact_mod_cast ht.1.ne'
    have z1 : ∀ j, z t j = Real.cos ((γ t).1 j) - Real.sin ((γ t).1 j) * I := fun j => by
      --> j : Fin (2 * M)  ⊢ z t j = ↑(Real.cos ((γ t).1 j)) - ↑(Real.sin ((γ t).1 j)) * I
      simp only [z, Complex.exp_mul_I]; simp; /-> ⊢ Complex.cos ↑((γ t).1 j) + -(Complex.sin ↑((γ t).1 j) * I) = Complex.cos ↑((γ t).1 j) - Complex.sin ↑((γ t).1 j) * I -/ ring
    have z2 : ∀ j, (z t j)⁻¹ = Real.cos ((γ t).1 j) + Real.sin ((γ t).1 j) * I := fun j => by
      --> j : Fin (2 * M)  ⊢ (z t j)⁻¹ = ↑(Real.cos ((γ t).1 j)) + ↑(Real.sin ((γ t).1 j)) * I
      simp only [z, ← Complex.exp_neg, neg_mul, neg_neg, Complex.exp_mul_I]; /-> ⊢ Complex.cos ↑((γ t).1 j) + Complex.sin ↑((γ t).1 j) * I = … -/ simp
    have := (bethe_lat (z := z t) (U := (4 / t : ℝ)) hW (fun j => Complex.ofReal_im _) (fun _ => Complex.exp_ne_zero _)
      (fun j => by rw [z2, z1]; simp only [s]; push_cast; field_simp; ring) (fun j => by
        --> j : Fin (2 * M)  ⊢ z t j ^ (2 * M) = -∏ α, pp (γ t).2 α (s t j)
        simp only [s, pp_real, ← Complex.exp_sum, z, ← Complex.exp_nat_mul, ← sum_mul, ← mul_sum, ← Complex.exp_add_pi_mul_I]
        --> ⊢ Complex.exp (↑(2 * M) * (-↑((γ t).1 j) * I)) = Complex.exp ((2 * ∑ i, ↑(Real.arctan (t * Real.sin ((γ t).1 j) - (γ t).2 i))) * I + ↑π * I)
        refine Complex.exp_eq_exp_iff_exists_int.2 ⟨-(j + 1 : ℕ), ?_⟩
        --> ⊢ ↑(2 * M) * (-↑((γ t).1 j) * I) = … + ↑π * I + ↑(-↑(↑j + 1)) * (2 * ↑π * I)
        have := congrArg Complex.ofReal (ek t ht' j)
        --> this : ↑(YY t (γ t).2 ((γ t).1 j) - (2 * π * ↑↑j + π)) = ↑0
        rw [← Complex.ofReal_sum]; unfold YY at this
        --> this : ↑(2 * ↑M * (γ t).1 j + 2 * ∑ β, Real.arctan (t * Real.sin ((γ t).1 j) - (γ t).2 β) - (2 * π * ↑↑j + π)) = ↑0
        --> ⊢ ↑(2 * M) * (-↑((γ t).1 j) * I) = 2 * ↑(∑ i, Real.arctan …) * I + ↑π * I + ↑(-↑(↑j + 1)) * (2 * ↑π * I)
        generalize ∑ β, Real.arctan (t * Real.sin ((γ t).1 j) - (γ t).2 β) = A at this
        --> A : ℝ;  this : ↑(2 * ↑M * (γ t).1 j + 2 * A - (2 * π * ↑↑j + π)) = ↑0
        --> ⊢ ↑(2 * M) * (-↑((γ t).1 j) * I) = 2 * ↑A * I + ↑π * I + ↑(-↑(↑j + 1)) * (2 * ↑π * I)
        push_cast at this ⊢; linear_combination -I * this)).eigen (by omega) c
    --> this : ∑ x, hopF x (x + 1) (fun c => FT (z t) (Wd c (2 * M) 0) (Amp (z t) (s t) (γ t).2)) c = (∑ j, (z t j + (z t j)⁻¹) + ↑(4 / t) * ↑(dbl c)) * FT (z t) (Wd c (2 * M) 0) (Amp (z t) (s t) (γ t).2)
    rw [show ∑ j, (z t j + (z t j)⁻¹) + (4 / t : ℝ) * (dbl c : ℂ) = (e t + 4 / t * dbl c : ℝ) by
      simp only [z2, he t ht']; simp only [z1]; push_cast; congr 2; funext j; ring] at this
    --> this : … = ↑(e t + 4 / t * ↑(dbl c)) * …
    have := congrArg (fun x => t * (c2 * x).re) this
    --> this : t * (c2 * …).re = t * (c2 * (↑(e t + 4 / t * ↑(dbl c)) * …)).re
    simp only [mul_left_comm c2, Complex.re_ofReal_mul] at this
    --> this : … = t * ((e t + 4 / t * ↑(dbl c)) * (c2 * …).re)
    convert this using 1
    --> ⊢ t * ∑ x, hopF x (x + 1) (ψ t) c = t * (c2 * ∑ x, hopF x (x + 1) (fun c => FT (z t) (Wd c (2 * M) 0) (Amp (z t) (s t) (γ t).2)) c).re
    · congr 1; /-> ⊢ ∑ x, hopF x (x + 1) (ψ t) c = … -/ simp only [hopF, mul_sum, Complex.re_sum, mul_ite, mul_zero, apply_ite Complex.re, Complex.zero_re, ψ]
    --> ⊢ (t * e t + 4 * ↑(dbl c)) * ψ t c = t * ((e t + 4 / t * ↑(dbl c)) * (c2 * FT (z t) (Wd c (2 * M) 0) (Amp (z t) (s t) (γ t).2)).re)
    · have := ht.1; simp only [ψ]; /-> this : 0 < t  ⊢ (t * e t + 4 * ↑(dbl c)) * … = t * ((e t + 4 / t * ↑(dbl c)) * (c2 * FT (z t) (Wd c (2 * M) 0) (Amp (z t) (s t) (γ t).2)).re) -/ field_simp
  have pf := perron_path S T Sol ψ ?_ ?_ (fun _ _ h => h.1) ?_ (fun t ht => an t (Set.Ioc_subset_Icc_self ht)) ?_ sol ?_ t ht
  --> pf : ∃ v, Sol t v ∧ (∀ x ∈ S, 0 < v x) ∧ ∃ c, ∀ (x : Cfg (2 * M)), ψ t x = c * v x
  · obtain ⟨v, h1, h2, -⟩ := pf
    --> v : Cfg (2 * M) → ℝ;  h1 : Sol t v;  h2 : ∀ x ∈ S, 0 < v x
    refine ⟨v, fun c => mul_left_cancel₀ ht.1.ne' ?_, fun c h => h2 c ((mS c).2 h), fun c h => h1.1 c (mt (mS c).1 h)⟩
    --> c : Cfg (2 * M)
    --> ⊢ t * ∑ x, hopF x (x + 1) v c = t * ((∑ j, 2 * Real.cos ((γ t).1 j) + 4 / t * ↑(dbl c)) * v c)
    have := ht.1
    --> this : 0 < t
    rw [h1.2, ← he t (Set.Ioo_subset_Icc_self ht)]; /-> ⊢ (t * e t + 4 * ↑(dbl c)) * v c = t * ((e t + 4 / t * ↑(dbl c)) * v c) -/ field_simp
  --> ⊢ IsClosed {p | Sol p.1 p.2}
  · simp only [Sol, Set.setOf_and, Set.setOf_forall]
    --> ⊢ IsClosed ((⋂ i, ⋂ (_ : i ∉ S), {x | x.2 i = 0}) ∩ ⋂ i, {x | x.1 * ∑ x_1, hopF x_1 (x_1 + 1) x.2 i = (x.1 * e x.1 + 4 * ↑(dbl i)) * x.2 i})
    exact (isClosed_iInter fun w => isClosed_iInter fun _ => isClosed_eq (by fun_prop) continuous_const).inter
      (isClosed_iInter fun c => isClosed_eq (continuous_fst.mul (continuous_finset_sum _ fun x _ =>
        continuous_finset_sum _ fun σ _ => by split_ifs <;> fun_prop)) (by fun_prop))
  --> ⊢ ∀ (t : ℝ) (v w : Cfg (2 * M) → ℝ) (a b : ℝ), Sol t v → Sol t w → Sol t fun x => a * v x + b * w x
  · intro t v w a b hv hw
    --> ht : t✝ ∈ Set.Ioo 0 T;  v w : Cfg (2 * M) → ℝ;  a b : ℝ;  hv : Sol t v;  hw : Sol t w
    refine ⟨fun x hx => by simp [hv.1 x hx, hw.1 x hx], fun c => ?_⟩
    --> c : Cfg (2 * M)
    --> ⊢ t * ∑ x, hopF x (x + 1) (fun x => a * v x + b * w x) c = (t * e t + 4 * ↑(dbl c)) * (fun x => a * v x + b * w x) c
    have : ∀ x, hopF x (x + 1) (fun x => a * v x + b * w x) c = a * hopF x (x + 1) v c + b * hopF x (x + 1) w c := fun x => by
      --> x : Fin (2 * M)
      --> ⊢ hopF x (x + 1) (fun x => a * v x + b * w x) c = a * hopF x (x + 1) v c + b * hopF x (x + 1) w c
      simp only [hopF, mul_sum, ← sum_add_distrib]; /-> ⊢ (∑ x_1, if c (x, x_1) = c (x + 1, x_1) then 0 else a * v (c ∘ ⇑(Equiv.swap (x, x_1) (x + 1, x_1))) + b * w (c ∘ ⇑(Equiv.swap (x, x_1) (x + 1, x_1)))) = ∑ x_1, ((a * if c (x, x_1) = c (x + 1, x_1) then 0 else v (c ∘ ⇑(Equiv.swap (x, x_1) (x + 1, x_1)))) + b * if c (x, x_1) = c (x + 1, x_1) then 0 else w (c ∘ ⇑(Equiv.swap (x, x_1) (x + 1, x_1)))) -/ exact sum_congr rfl fun _ _ => by split_ifs <;> simp
    simp only [this, sum_add_distrib, ← mul_sum]
    --> ⊢ t * (a * ∑ i, hopF i (i + 1) v c + b * ∑ i, hopF i (i + 1) w c) = (t * e t + 4 * ↑(dbl c)) * (a * v c + b * w c)
    linear_combination a * hv.2 c + b * hw.2 c
  --> ⊢ ∀ t ∈ Set.Ioo 0 T, ∀ (v : Cfg (2 * M) → ℝ), Sol t v → (∀ (x : Cfg (2 * M)), 0 ≤ v x) → ∀ x ∈ S, v x = 0 → ∀ y ∈ S, v y = 0
  · intro t ht v hv v0 c hc h d hd
    --> ht✝ : t✝ ∈ Set.Ioo 0 T;  v : Cfg (2 * M) → ℝ;  hv : Sol t v;  v0 : ∀ (x : Cfg (2 * M)), 0 ≤ v x
    --> c : Cfg (2 * M);  hc : c ∈ S;  h : v c = 0;  d : Cfg (2 * M);  hd : d ∈ S  ⊢ v d = 0
    refine cfg_conn (v · = 0) (fun c x σ ne h => ?_) (fun σ => ((mS c).1 hc σ).trans ((mS d).1 hd σ).symm) h
    --> hc : c✝ ∈ S;  h✝ : v c✝ = 0;  x : Fin (2 * M);  σ : Fin 2;  ne : c (x, σ) ≠ c (x + 1, σ)
    --> ⊢ v (c ∘ ⇑(Equiv.swap (x, σ) (x + 1, σ))) = 0
    have n : ∀ x, ∀ σ ∈ univ, 0 ≤ if c (x, σ) = c (x + 1, σ) then 0 else v (c ∘ Equiv.swap (x, σ) (x + 1, σ)) :=
      fun x σ _ => ite_nonneg le_rfl (v0 _)
    have := hv.2 c
    --> this : t * ∑ x, hopF x (x + 1) v c = (t * e t + 4 * ↑(dbl c)) * v c
    rw [h, mul_zero, mul_eq_zero_iff_left ht.1.ne'] at this
    --> this : ∑ x, hopF x (x + 1) v c = 0
    have := (sum_eq_zero_iff_of_nonneg (n x)).1 ((sum_eq_zero_iff_of_nonneg fun x _ => sum_nonneg (n x)).1 this x (mem_univ _)) σ (mem_univ _)
    --> this : (if c (x, σ) = c (x + 1, σ) then 0 else v (c ∘ ⇑(Equiv.swap (x, σ) (x + 1, σ)))) = 0
    rwa [if_neg ne] at this
  --> ⊢ ∃ t ∈ Set.Ioc 0 T, ∃ x, ψ t x ≠ 0
  · let c : Cfg (2 * M) := fun m => decide (m.1.1 % 2 = m.2.1)
    have := p0 c ((mS c).2 fun σ => by
      --> σ : Fin 2  ⊢ cnt c σ = M
      simp only [cnt, c, decide_eq_true_eq, ← sum_range fun i => if i % 2 = σ.1 then 1 else 0]
      --> ⊢ (∑ i ∈ range (2 * M), if i % 2 = ↑σ then 1 else 0) = M
      generalize M = n
      --> n : ℕ  ⊢ (∑ i ∈ range (2 * n), if i % 2 = ↑σ then 1 else 0) = n
      induction n with
      --> ⊢ (∑ i ∈ range (2 * 0), if i % 2 = ↑σ then 1 else 0) = 0
      | zero => rfl
      --> ih : (∑ i ∈ range (2 * n), if i % 2 = ↑σ then 1 else 0) = n
      --> ⊢ (∑ i ∈ range (2 * (n + 1)), if i % 2 = ↑σ then 1 else 0) = n + 1
      | succ n ih => rw [Nat.mul_succ, sum_range_succ, sum_range_succ, ih]; /-> ⊢ ((n + if 2 * n % 2 = ↑σ then 1 else 0) + if (2 * n + 1) % 2 = ↑σ then 1 else 0) = n + 1 -/ split_ifs <;> omega)
      (sum_eq_zero fun x _ => if_neg (by simp only [c, decide_eq_true_eq]; /-> x : Fin (2 * M);  x✝ : x ∈ univ  ⊢ ¬(↑x % 2 = ↑0 ∧ ↑x % 2 = ↑1) -/ omega))
    --> this : 0 < ψ 0 c
    obtain ⟨t, h1, h2⟩ := ((((an 0 m0 c).continuousAt.eventually_ne this.ne').filter_mono nhdsWithin_le_nhds).and (Ioc_mem_nhdsGT hT)).exists
    --> ht : t✝ ∈ Set.Ioo 0 T;  h1 : ψ t c ≠ 0;  h2 : 0 < t ∧ t ≤ T
    exact ⟨t, h2, c, h1⟩
  --> ⊢ ∀ᶠ (t : ℝ) in 𝓝[>] 0, (∀ (x : Cfg (2 * M)), 0 ≤ ψ t x) ∨ ∀ (x : Cfg (2 * M)), ψ t x ≤ 0
  · have e1 : ∀ᶠ t in 𝓝 0, ∀ c ∈ S, dbl c = 0 → 0 < ψ t c := (eventually_all_finset S).2 fun c hc =>
      eventually_imp_distrib_left.2 fun hd => (an 0 m0 c).continuousAt.eventually (lt_mem_nhds (p0 c hc hd))
    have e2 : ∀ᶠ t : ℝ in 𝓝 0, t * (4 * M) < t * e t + 4 := ContinuousAt.eventually_lt (by fun_prop) (by fun_prop) (by simp)
    filter_upwards [nhdsWithin_le_nhds e1, nhdsWithin_le_nhds e2, Ioo_mem_nhdsGT hT] with t h1 h2 ht
    --> ht✝ : t✝ ∈ Set.Ioo 0 T;  h1 : ∀ c ∈ S, dbl c = 0 → 0 < ψ t c;  h2 : t * (4 * ↑M) < t * e t + 4
    obtain ⟨c, hc⟩ := Finite.exists_min (ψ t)
    --> c : Cfg (2 * M);  hc : ∀ (x : Cfg (2 * M)), ψ t c ≤ ψ t x
    refine .inl fun d => le_trans (not_lt.1 fun hn => ?_) (hc d)
    --> d : Cfg (2 * M);  hn : ψ t c < 0  ⊢ False
    have : (1 : ℝ) ≤ dbl c := by
      exact_mod_cast Nat.pos_of_ne_zero fun h => (h1 c (by_contra fun h => hn.ne ((sol t ht).1 c h)) h).not_gt hn
    have l : ∑ _x : Fin (2 * M), ∑ _σ : Fin 2, ψ t c ≤ ∑ x, hopF x (x + 1) (ψ t) c :=
      sum_le_sum fun x _ => sum_le_sum fun σ _ => by split_ifs; /-> x : Fin (2 * M);  x✝¹ : x ∈ univ;  σ : Fin 2;  x✝ : σ ∈ univ;  h✝ : c (x, σ) = c (x + 1, σ)  ⊢ ψ t c ≤ 0 -/ exacts [hn.le, hc _]
    simp only [sum_const, card_univ, Fintype.card_fin, nsmul_eq_mul, Nat.cast_mul, Nat.cast_ofNat] at l
    --> l : 2 * ↑M * (2 * ψ t c) ≤ ∑ x, hopF x (x + 1) (ψ t) c
    linarith [(sol t ht).2 c, mul_le_mul_of_nonneg_left l ht.1.le, mul_lt_mul_of_neg_right h2 hn, mul_le_mul_of_nonpos_right this hn.le]

end
end LW
/-! ## From the balanced sector of even rings to every ground state of every large ring -/
namespace LW
noncomputable section
open Finset Filter Topology
open scoped Matrix

variable {L : ℕ}

def chain (f : Fin L → Fin L → ℝ) : ℝ := ∑ x : Fin L, ∑ y : Fin L, if y.1 = x.1 + 1 then f x y else 0

lemma chain_le {f g : Fin L → Fin L → ℝ} (h : ∀ x y : Fin L, y.1 = x.1 + 1 → f x y ≤ g x y) : chain f ≤ chain g :=
  sum_le_sum fun x _ => sum_le_sum fun y _ => by split_ifs with e; /-> e : ↑y = ↑x + 1  ⊢ f x y ≤ g x y -/ exacts [h x y e, le_rfl]

lemma chain_ring (L : ℕ) [NeZero L] (h : 2 ≤ L) :
    ∃ a b : Fin L, a ≠ b ∧ ∀ f : Fin L → Fin L → ℝ, ∑ x, f x (x + 1) = chain f + f a b := by
  obtain ⟨n, rfl⟩ := Nat.exists_eq_succ_of_ne_zero (NeZero.ne L)
  --> n : ℕ;  h : 2 ≤ n.succ
  --> ⊢ ∃ a b, a ≠ b ∧ ∀ (f : Fin n.succ → Fin n.succ → ℝ), ∑ x, f x (x + 1) = chain f + f a b
  refine ⟨Fin.last n, 0, by simp; omega, fun f => ?_⟩
  --> f : Fin n.succ → Fin n.succ → ℝ  ⊢ ∑ x, f x (x + 1) = chain f + f (Fin.last n) 0
  rw [chain, Fin.sum_univ_castSucc, Fin.sum_univ_castSucc, Fin.val_last, sum_eq_zero (s := (univ : Finset (Fin (n + 1))))
    fun y _ => if_neg y.2.ne, add_zero, Fin.last_add_one]
  --> ⊢ ∑ i, f i.castSucc (i.castSucc + 1) + f (Fin.last n) 0 = (∑ i, ∑ y, if ↑y = ↑i.castSucc + 1 then f i.castSucc y else 0) + f (Fin.last n) 0
  congr 1; refine sum_congr rfl fun x _ => ?_
  --> x : Fin n;  x✝ : x ∈ univ
  --> ⊢ f x.castSucc (x.castSucc + 1) = ∑ y, if ↑y = ↑x.castSucc + 1 then f x.castSucc y else 0
  rw [sum_eq_single x.succ _ (by simp)]; /-> ⊢ f x.castSucc (x.castSucc + 1) = if ↑x.succ = ↑x.castSucc + 1 then f x.castSucc x.succ else 0 -/ simp
  --> ⊢ ∀ b ∈ univ, b ≠ x.succ → (if ↑b = ↑x.castSucc + 1 then f x.castSucc b else 0) = 0
  exact fun y _ h => if_neg fun e => h (Fin.ext e)

def Bd (ψ : Cfg L → ℝ) (x y : Fin L) : ℝ := ∑ c, ψ c * hopF x y ψ c
def den (U : ℝ) (ψ : Cfg L → ℝ) (c : Cfg L) : ℝ := U * (dbl c * ψ c ^ 2) - ψ c * chain fun x y => hopF x y ψ c

lemma sum_den (U : ℝ) (ψ : Cfg L → ℝ) : ∑ c, den U ψ c = U * ∑ c, dbl c * ψ c ^ 2 - chain (Bd ψ) := by
  simp only [den, sum_sub_distrib, chain, mul_sum, Bd]
  --> ⊢ (∑ x, U * (↑(dbl x) * ψ x ^ 2) - ∑ x, ∑ x_1, ∑ i, ψ x * if ↑i = ↑x_1 + 1 then hopF x_1 i ψ x else 0) = ∑ i, U * (↑(dbl i) * ψ i ^ 2) - ∑ x, ∑ y, if ↑y = ↑x + 1 then ∑ c, ψ c * hopF x y ψ c else 0
  congr 1; rw [sum_comm]; refine sum_congr rfl fun x _ => ?_
  --> x : Fin L;  x✝ : x ∈ univ  ⊢ (∑ x_1, ∑ i, ψ x_1 * if ↑i = ↑x + 1 then hopF x i ψ x_1 else 0) = …
  rw [sum_comm]; refine sum_congr rfl fun y _ => ?_
  --> y : Fin L;  x✝ : y ∈ univ  ⊢ (∑ x_1, ψ x_1 * if ↑y = ↑x + 1 then hopF x y ψ x_1 else 0) = …
  split_ifs <;> simp

lemma hopF_nonneg {ψ : Cfg L → ℝ} (h : ∀ c, 0 ≤ ψ c) (x y c) : 0 ≤ hopF x y ψ c :=
  sum_nonneg fun _ _ => ite_nonneg le_rfl (h _)

lemma swap_invol (m n : Fin L × Fin 2) : Function.Involutive fun c : Cfg L => c ∘ Equiv.swap m n := fun c => by
  --> ⊢ (fun c => c ∘ ⇑(Equiv.swap m n)) ((fun c => c ∘ ⇑(Equiv.swap m n)) c) = c
  funext p; /-> p : Fin L × Fin 2  ⊢ (fun c => c ∘ ⇑(Equiv.swap m n)) ((fun c => c ∘ ⇑(Equiv.swap m n)) c) p = c p -/ simp

lemma Bd_le {ψ φ : Cfg L → ℝ} (h0 : ∀ c, 0 ≤ φ c) (h : ∀ c, φ c = 0 → ψ c = 0) (x y) :
    Bd ψ x y ≤ ∑ c, ψ c ^ 2 / φ c * hopF x y φ c := by
  simp only [Bd, hopF, mul_sum]
  --> ⊢ (∑ c, ∑ i, ψ c * if c (x, i) = c (y, i) then 0 else ψ (c ∘ ⇑(Equiv.swap (x, i) (y, i)))) ≤ ∑ c, ∑ i, ψ c ^ 2 / φ c * if c (x, i) = c (y, i) then 0 else φ (c ∘ ⇑(Equiv.swap (x, i) (y, i)))
  rw [sum_comm, sum_comm (s := (univ : Finset (Cfg L)))]
  --> ⊢ (∑ y_1, ∑ x_1, ψ x_1 * if x_1 (x, y_1) = x_1 (y, y_1) then 0 else ψ (x_1 ∘ ⇑(Equiv.swap (x, y_1) (y, y_1)))) ≤ ∑ y_1, ∑ x_1, ψ x_1 ^ 2 / φ x_1 * if x_1 (x, y_1) = x_1 (y, y_1) then 0 else φ (x_1 ∘ ⇑(Equiv.swap (x, y_1) (y, y_1)))
  refine sum_le_sum fun σ _ => ?_
  --> σ : Fin 2;  x✝ : σ ∈ univ
  --> ⊢ (∑ x_1, ψ x_1 * if x_1 (x, σ) = x_1 (y, σ) then 0 else ψ (x_1 ∘ ⇑(Equiv.swap (x, σ) (y, σ)))) ≤ ∑ x_1, ψ x_1 ^ 2 / φ x_1 * if x_1 (x, σ) = x_1 (y, σ) then 0 else φ (x_1 ∘ ⇑(Equiv.swap (x, σ) (y, σ)))
  generalize (x, σ) = m; generalize (y, σ) = n
  --> m n : Fin L × Fin 2
  --> ⊢ (∑ x, ψ x * if x m = x n then 0 else ψ (x ∘ ⇑(Equiv.swap m n))) ≤ ∑ x, ψ x ^ 2 / φ x * if x m = x n then 0 else φ (x ∘ ⇑(Equiv.swap m n))
  have i := swap_invol m n
  --> i : Function.Involutive fun c => c ∘ ⇑(Equiv.swap m n)
  have two : ∀ f : Cfg L → ℝ, ∑ c, f c = (∑ c, (f c + f (c ∘ Equiv.swap m n))) / 2 := fun f => by
    --> f : Cfg L → ℝ  ⊢ ∑ c, f c = (∑ c, (f c + f (c ∘ ⇑(Equiv.swap m n)))) / 2
    rw [sum_add_distrib, i.bijective.sum_comp f]; /-> ⊢ ∑ c, f c = (∑ x, f x + ∑ i, f i) / 2 -/ ring
  refine (two _).trans_le (le_trans ?_ (two _).ge)
  gcongr (∑ c, ?_) / 2 with c
  --> c : Cfg L;  a✝ : c ∈ univ  ⊢ (long)
  have ic : (c ∘ Equiv.swap m n) ∘ Equiv.swap m n = c := i c
  simp only [ic, Function.comp_apply, Equiv.swap_apply_left, Equiv.swap_apply_right, eq_comm (a := c n)]
  --> ⊢ ((ψ c * if c m = c n then 0 else ψ (c ∘ ⇑(Equiv.swap m n))) + ψ (c ∘ ⇑(Equiv.swap m n)) * if c m = c n then 0 else ψ c) ≤ (ψ c ^ 2 / φ c * if c m = c n then 0 else φ (c ∘ ⇑(Equiv.swap m n))) + ψ (c ∘ ⇑(Equiv.swap m n)) ^ 2 / φ (c ∘ ⇑(Equiv.swap m n)) * if c m = c n then 0 else φ c
  generalize c ∘ Equiv.swap m n = d
  --> d : Fin L × Fin 2 → Bool
  --> ⊢ ((ψ c * if c m = c n then 0 else ψ d) + ψ d * if c m = c n then 0 else ψ c) ≤ (ψ c ^ 2 / φ c * if c m = c n then 0 else φ d) + ψ d ^ 2 / φ d * if c m = c n then 0 else φ c
  split_ifs; /-> h✝ : c m = c n  ⊢ ψ c * 0 + ψ d * 0 ≤ ψ c ^ 2 / φ c * 0 + ψ d ^ 2 / φ d * 0 -/ · simp
  --> h✝ : ¬c m = c n  ⊢ ψ c * ψ d + ψ d * ψ c ≤ ψ c ^ 2 / φ c * φ d + ψ d ^ 2 / φ d * φ c
  rcases (h0 c).eq_or_lt' with e | pc; /-> e : φ c = 0 -/ · simp [e, h c e]
  --> pc : 0 < φ c
  rcases (h0 d).eq_or_lt' with e | pd; /-> e : φ d = 0 -/ · simp [e, h d e]
  --> pd : 0 < φ d
  have : 0 ≤ (ψ c * φ d - ψ d * φ c) ^ 2 / (φ c * φ d) := by positivity
  exact sub_nonneg.1 (this.trans_eq (by field_simp; /-> ⊢ (ψ c * φ d - ψ d * φ c) ^ 2 = ψ c ^ 2 * φ d ^ 2 + ψ d ^ 2 * φ c ^ 2 - ψ c * φ d * ψ d * φ c * (1 + 1) -/ ring))

lemma Bd_two (ψ : Cfg L → ℝ) (x y) : Bd ψ x y ≤ 2 * ∑ c, ψ c ^ 2 := by
  refine (Bd_le (φ := fun _ => 1) (by simp) (by simp) x y).trans ?_
  --> ⊢ ∑ c, ψ c ^ 2 / 1 * hopF x y (fun x => 1) c ≤ 2 * ∑ c, ψ c ^ 2
  rw [mul_sum]; refine sum_le_sum fun c _ => ?_
  --> c : Cfg L;  x✝ : c ∈ univ  ⊢ ψ c ^ 2 / 1 * hopF x y (fun x => 1) c ≤ 2 * ψ c ^ 2
  simp only [hopF, Fin.sum_univ_two]; /-> ⊢ ψ c ^ 2 / 1 * ((if c (x, 0) = c (y, 0) then 0 else 1) + if c (x, 1) = c (y, 1) then 0 else 1) ≤ 2 * ψ c ^ 2 -/ split_ifs <;> linarith [sq_nonneg (ψ c)]

/-- The open chain of `L` sites has a state with `a` and `b` particles and energy at most `E`. -/
def Ach (U : ℝ) (L a b : ℕ) (E : ℝ) : Prop :=
  ∃ ψ : Cfg L → ℝ, (∀ c, 0 ≤ ψ c) ∧ (∀ c, ψ c ≠ 0 → cnt c 0 = a ∧ cnt c 1 = b) ∧ 0 < ∑ c, ψ c ^ 2 ∧ ∑ c, den U ψ c ≤ E * ∑ c, ψ c ^ 2

variable {U E E' : ℝ} {a b a' b' : ℕ}

lemma Ach.glue {n m} (h : Ach U n a b E) (h' : Ach U m a' b' E') : Ach U (n + m) (a + a') (b + b') (E + E') := by
  obtain ⟨ψ, p1, s1, n1, e1⟩ := h
  --> ψ : Cfg n → ℝ;  p1 : ∀ (c : Cfg n), 0 ≤ ψ c;  s1 : ∀ (c : Cfg n), ψ c ≠ 0 → cnt c 0 = a ∧ cnt c 1 = b
  --> n1 : 0 < ∑ c, ψ c ^ 2;  e1 : ∑ c, den U ψ c ≤ E * ∑ c, ψ c ^ 2
  obtain ⟨φ, p2, s2, n2, e2⟩ := h'
  --> φ : Cfg m → ℝ;  p2 : ∀ (c : Cfg m), 0 ≤ φ c
  --> s2 : ∀ (c : Cfg m), φ c ≠ 0 → cnt c 0 = a' ∧ cnt c 1 = b';  n2 : 0 < ∑ c, φ c ^ 2
  --> e2 : ∑ c, den U φ c ≤ E' * ∑ c, φ c ^ 2
  let l : Cfg (n + m) → Cfg n := fun c p => c (Fin.castAdd m p.1, p.2)
  let r : Cfg (n + m) → Cfg m := fun c p => c (Fin.natAdd n p.1, p.2)
  have sm : ∀ (f : Cfg n → ℝ) (g : Cfg m → ℝ), ∑ c, f (l c) * g (r c) = (∑ c, f c) * ∑ c, g c := fun f g => by
    --> f : Cfg n → ℝ;  g : Cfg m → ℝ  ⊢ ∑ c, f (l c) * g (r c) = (∑ c, f c) * ∑ c, g c
    rw [sum_mul_sum, ← Fintype.sum_prod_type']
    --> ⊢ ∑ c, f (l c) * g (r c) = ∑ x, f x.1 * g x.2
    refine Fintype.sum_equiv ⟨fun c => (l c, r c), fun q p => Fin.addCases (fun x => q.1 (x, p.2)) (fun x => q.2 (x, p.2)) p.1, fun c => ?_, fun q => by simp [l, r]⟩ _ _ fun _ => rfl
    --> c : Cfg (n + m)
    --> ⊢ (fun q p => Fin.addCases (fun x => q.1 (x, p.2)) (fun x => q.2 (x, p.2)) p.1) ((fun c => (l c, r c)) c) = c
    funext ⟨x, σ⟩; /-> x : Fin (n + m);  σ : Fin 2  ⊢ … ((fun c => (l c, r c)) c) (x, σ) = c (x, σ) -/ induction x using Fin.addCases <;> simp [l, r]
  have nn : ∑ c, (ψ (l c) * φ (r c)) ^ 2 = (∑ c, ψ c ^ 2) * ∑ c, φ c ^ 2 := by simp only [← sm, mul_pow]
  refine ⟨fun c => ψ (l c) * φ (r c), fun c => mul_nonneg (p1 _) (p2 _), fun c hc => ?_, nn ▸ mul_pos n1 n2, ?_⟩
  --> c : Cfg (n + m);  hc : (fun c => ψ (l c) * φ (r c)) c ≠ 0  ⊢ cnt c 0 = a + a' ∧ cnt c 1 = b + b'
  · have : ∀ σ, cnt c σ = cnt (l c) σ + cnt (r c) σ := fun σ => Fin.sum_univ_add _
    have h1 := s1 _ (left_ne_zero_of_mul hc); have h2 := s2 _ (right_ne_zero_of_mul hc)
    --> h1 : cnt (l c) 0 = a ∧ cnt (l c) 1 = b;  h2 : cnt (r c) 0 = a' ∧ cnt (r c) 1 = b'
    simp only [this]; /-> ⊢ cnt (l c) 0 + cnt (r c) 0 = a + a' ∧ cnt (l c) 1 + cnt (r c) 1 = b + b' -/ omega
  --> ⊢ ∑ c, den U (fun c => ψ (l c) * φ (r c)) c ≤ (E + E') * ∑ c, (fun c => ψ (l c) * φ (r c)) c ^ 2
  refine le_trans (b := ∑ c, (den U ψ (l c) * φ (r c) ^ 2 + ψ (l c) ^ 2 * den U φ (r c))) (sum_le_sum fun c _ => ?_) ?_
  swap
  --> ⊢ ∑ c, (den U ψ (l c) * φ (r c) ^ 2 + ψ (l c) ^ 2 * den U φ (r c)) ≤ …
  · rw [nn, sum_add_distrib, sm (den U ψ) (φ · ^ 2), sm (ψ · ^ 2)]
    --> ⊢ (∑ c, den U ψ c) * ∑ c, φ c ^ 2 + (∑ c, ψ c ^ 2) * ∑ c, den U φ c ≤ (E + E') * ((∑ c, ψ c ^ 2) * ∑ c, φ c ^ 2)
    linarith [mul_le_mul_of_nonneg_left e1 n2.le, mul_le_mul_of_nonneg_left e2 n1.le]
  --> c : Cfg (n + m);  x✝ : c ∈ univ
  --> ⊢ den U (fun c => ψ (l c) * φ (r c)) c ≤ den U ψ (l c) * φ (r c) ^ 2 + ψ (l c) ^ 2 * den U φ (r c)
  have d : dbl c = dbl (l c) + dbl (r c) := Fin.sum_univ_add _
  have ne : ∀ (x : Fin n) (y : Fin m), Fin.castAdd m x ≠ Fin.natAdd n y := fun x y => by simp [Fin.ext_iff]; /-> x : Fin n;  y : Fin m  ⊢ ¬↑x = n + ↑y -/ omega
  have h1 : ∀ x y, hopF (Fin.castAdd m x) (Fin.castAdd m y) (fun c => ψ (l c) * φ (r c)) c = hopF x y ψ (l c) * φ (r c) := fun x y => by
    --> x y : Fin n
    --> ⊢ hopF (Fin.castAdd m x) (Fin.castAdd m y) (fun c => ψ (l c) * φ (r c)) c = hopF x y ψ (l c) * φ (r c)
    simp only [hopF, sum_mul, ite_mul, zero_mul]
    --> ⊢ (∑ x_1, if c (Fin.castAdd m x, x_1) = c (Fin.castAdd m y, x_1) then 0 else ψ (l (c ∘ ⇑(Equiv.swap (Fin.castAdd m x, x_1) (Fin.castAdd m y, x_1)))) * φ (r (c ∘ ⇑(Equiv.swap (Fin.castAdd m x, x_1) (Fin.castAdd m y, x_1))))) = ∑ x_1, if l c (x, x_1) = l c (y, x_1) then 0 else ψ (l c ∘ ⇑(Equiv.swap (x, x_1) (y, x_1))) * φ (r c)
    refine sum_congr rfl fun σ _ => if_congr Iff.rfl rfl (congrArg₂ (ψ · * φ ·) ?_ ?_) <;> funext ⟨z, τ⟩
    --> σ : Fin 2;  x✝ : σ ∈ univ;  z : Fin n;  τ : Fin 2
    --> ⊢ l (c ∘ ⇑(Equiv.swap (Fin.castAdd m x, σ) (Fin.castAdd m y, σ))) (z, τ) = (l c ∘ ⇑(Equiv.swap (x, σ) (y, σ))) (z, τ)
    · simp [l, Equiv.swap_apply_def]; /-> ⊢ c (if z = x ∧ τ = σ then (Fin.castAdd m y, σ) else if z = y ∧ τ = σ then (Fin.castAdd m x, σ) else (Fin.castAdd m z, τ)) = c (Fin.castAdd m (if z = x ∧ τ = σ then (y, σ) else if z = y ∧ τ = σ then (x, σ) else (z, τ)).1, (if z = x ∧ τ = σ then (y, σ) else if z = y ∧ τ = σ then (x, σ) else (z, τ)).2) -/ split_ifs <;> rfl
    --> σ : Fin 2;  x✝ : σ ∈ univ;  z : Fin m;  τ : Fin 2
    --> ⊢ r (c ∘ ⇑(Equiv.swap (Fin.castAdd m x, σ) (Fin.castAdd m y, σ))) (z, τ) = r c (z, τ)
    · simp [r, Equiv.swap_apply_def, (ne _ _).symm]
  have h2 : ∀ x y, hopF (Fin.natAdd n x) (Fin.natAdd n y) (fun c => ψ (l c) * φ (r c)) c = hopF x y φ (r c) * ψ (l c) := fun x y => by
    --> x y : Fin m
    --> ⊢ hopF (Fin.natAdd n x) (Fin.natAdd n y) (fun c => ψ (l c) * φ (r c)) c = hopF x y φ (r c) * ψ (l c)
    simp only [hopF, sum_mul, ite_mul, zero_mul, mul_comm (φ _)]
    --> ⊢ (∑ x_1, if c (Fin.natAdd n x, x_1) = c (Fin.natAdd n y, x_1) then 0 else ψ (l (c ∘ ⇑(Equiv.swap (Fin.natAdd n x, x_1) (Fin.natAdd n y, x_1)))) * φ (r (c ∘ ⇑(Equiv.swap (Fin.natAdd n x, x_1) (Fin.natAdd n y, x_1))))) = ∑ x_1, if r c (x, x_1) = r c (y, x_1) then 0 else ψ (l c) * φ (r c ∘ ⇑(Equiv.swap (x, x_1) (y, x_1)))
    refine sum_congr rfl fun σ _ => if_congr Iff.rfl rfl (congrArg₂ (ψ · * φ ·) ?_ ?_) <;> funext ⟨z, τ⟩
    --> σ : Fin 2;  x✝ : σ ∈ univ;  z : Fin n;  τ : Fin 2
    --> ⊢ l (c ∘ ⇑(Equiv.swap (Fin.natAdd n x, σ) (Fin.natAdd n y, σ))) (z, τ) = l c (z, τ)
    · simp [l, Equiv.swap_apply_def, ne]
    --> σ : Fin 2;  x✝ : σ ∈ univ;  z : Fin m;  τ : Fin 2
    --> ⊢ r (c ∘ ⇑(Equiv.swap (Fin.natAdd n x, σ) (Fin.natAdd n y, σ))) (z, τ) = (r c ∘ ⇑(Equiv.swap (x, σ) (y, σ))) (z, τ)
    · simp [r, Equiv.swap_apply_def]; /-> ⊢ c (if z = x ∧ τ = σ then (Fin.natAdd n y, σ) else if z = y ∧ τ = σ then (Fin.natAdd n x, σ) else (Fin.natAdd n z, τ)) = c (Fin.natAdd n (if z = x ∧ τ = σ then (y, σ) else if z = y ∧ τ = σ then (x, σ) else (z, τ)).1, (if z = x ∧ τ = σ then (y, σ) else if z = y ∧ τ = σ then (x, σ) else (z, τ)).2) -/ split_ifs <;> rfl
  have k : (chain fun x y => hopF x y ψ (l c)) * φ (r c) + (chain fun x y => hopF x y φ (r c)) * ψ (l c) ≤
      chain fun x y => hopF x y (fun c => ψ (l c) * φ (r c)) c := by
    have pos := fun x y => hopF_nonneg (fun c => mul_nonneg (p1 (l c)) (p2 (r c))) x y c
    --> pos : ∀ (x y : Fin (n + m)), 0 ≤ hopF x y (fun c => ψ (l c) * φ (r c)) c
    simp only [chain, Fin.sum_univ_add, sum_mul, ite_mul, zero_mul, h1, h2, Fin.val_castAdd, Fin.val_natAdd, add_assoc n, add_right_inj]
    exact add_le_add (sum_le_sum fun x _ => le_add_of_nonneg_right (sum_nonneg fun y _ => ite_nonneg (pos _ _) le_rfl))
      (sum_le_sum fun x _ => le_add_of_nonneg_left (sum_nonneg fun y _ => ite_nonneg (pos _ _) le_rfl))
  simp only [den, d, Nat.cast_add]
  --> ⊢ (U * ((↑(dbl (l c)) + ↑(dbl (r c))) * (ψ (l c) * φ (r c)) ^ 2) - ψ (l c) * φ (r c) * chain fun x y => hopF x y (fun c => ψ (l c) * φ (r c)) c) ≤ (U * (↑(dbl (l c)) * ψ (l c) ^ 2) - ψ (l c) * chain fun x y => hopF x y ψ (l c)) * φ (r c) ^ 2 + ψ (l c) ^ 2 * (U * (↑(dbl (r c)) * φ (r c) ^ 2) - φ (r c) * chain fun x y => hopF x y φ (r c))
  linarith [mul_le_mul_of_nonneg_left k (mul_nonneg (p1 (l c)) (p2 (r c)))]

lemma Ach.flip (h : Ach U L a b E) : Ach U L b a E := by
  obtain ⟨ψ, p1, s1, n1, e1⟩ := h
  --> ψ : Cfg L → ℝ;  p1 : ∀ (c : Cfg L), 0 ≤ ψ c;  s1 : ∀ (c : Cfg L), ψ c ≠ 0 → cnt c 0 = a ∧ cnt c 1 = b
  --> n1 : 0 < ∑ c, ψ c ^ 2;  e1 : ∑ c, den U ψ c ≤ E * ∑ c, ψ c ^ 2
  let f : Cfg L → Cfg L := fun c p => c (p.1, p.2.rev)
  have i : Function.Involutive f := fun c => by simp [f]
  have nn := i.bijective.sum_comp (ψ · ^ 2)
  --> nn : ∑ i, ψ (f i) ^ 2 = ∑ i, ψ i ^ 2
  refine ⟨fun c => ψ (f c), fun c => p1 _, fun c hc => (s1 _ hc).symm, nn ▸ n1, ?_⟩
  --> ⊢ ∑ c, den U (fun c => ψ (f c)) c ≤ E * ∑ c, (fun c => ψ (f c)) c ^ 2
  rw [nn]; refine le_trans (le_of_eq ?_) e1
  --> ⊢ ∑ c, den U (fun c => ψ (f c)) c = ∑ c, den U ψ c
  rw [← i.bijective.sum_comp (den U ψ)]
  --> ⊢ ∑ c, den U (fun c => ψ (f c)) c = ∑ i, den U ψ (f i)
  refine sum_congr rfl fun c _ => ?_
  --> c : Cfg L;  x✝ : c ∈ univ  ⊢ den U (fun c => ψ (f c)) c = den U ψ (f c)
  have d : dbl (f c) = dbl c := sum_congr rfl fun x _ => if_congr and_comm rfl rfl
  have : ∀ x y, hopF x y (fun c => ψ (f c)) c = hopF x y ψ (f c) := fun x y => by
    --> x y : Fin L  ⊢ hopF x y (fun c => ψ (f c)) c = hopF x y ψ (f c)
    rw [hopF, ← Fin.rev_bijective.sum_comp]
    --> ⊢ (∑ i, if c (x, i.rev) = c (y, i.rev) then 0 else ψ (f (c ∘ ⇑(Equiv.swap (x, i.rev) (y, i.rev))))) = hopF x y ψ (f c)
    refine sum_congr rfl fun σ _ => if_congr Iff.rfl rfl (congrArg ψ ?_)
    --> σ : Fin 2;  x✝ : σ ∈ univ
    --> ⊢ f (c ∘ ⇑(Equiv.swap (x, σ.rev) (y, σ.rev))) = f c ∘ ⇑(Equiv.swap (x, σ) (y, σ))
    funext ⟨z, τ⟩; simp [f, Equiv.swap_apply_def]; /-> z : Fin L;  τ : Fin 2  ⊢ c (if z = x ∧ τ = σ then (y, σ.rev) else if z = y ∧ τ = σ then (x, σ.rev) else (z, τ.rev)) = c ((if z = x ∧ τ = σ then (y, σ) else if z = y ∧ τ = σ then (x, σ) else (z, τ)).1, (if z = x ∧ τ = σ then (y, σ) else if z = y ∧ τ = σ then (x, σ) else (z, τ)).2.rev) -/ split_ifs <;> rfl
  simp only [den, d, this]

lemma Ach.one : Ach U 1 1 0 0 := by
  refine ⟨fun c => if c = fun m => decide (m.2 = 0) then 1 else 0, fun c => by positivity, fun c hc => ?_, by simp, ?_⟩
  --> c : Cfg 1;  hc : (fun c => if c = fun m => decide (m.2 = 0) then 1 else 0) c ≠ 0
  --> ⊢ cnt c 0 = 1 ∧ cnt c 1 = 0
  · rw [of_not_not fun h => hc (if_neg h)]; /-> ⊢ cnt (fun m => decide (m.2 = 0)) 0 = 1 ∧ cnt (fun m => decide (m.2 = 0)) 1 = 0 -/ decide
  --> ⊢ ∑ c, den U (fun c => if c = fun m => decide (m.2 = 0) then 1 else 0) c ≤ 0 * ∑ c, (fun c => if c = fun m => decide (m.2 = 0) then 1 else 0) c ^ 2
  · simp [den, chain, dbl]

lemma PosEig.ach {M : ℕ} [NeZero M] {ε : ℝ} (h : PosEig M U ε) : Ach U (2 * M) M M (2 - ε) ∧ ∀ E, Ach U (2 * M) M M E → -ε ≤ E := by
  obtain ⟨φ, e, pos, zero⟩ := h
  --> φ : Cfg (2 * M) → ℝ;  e : ∀ (c : Cfg (2 * M)), ∑ x, hopF x (x + 1) φ c = (ε + U * ↑(dbl c)) * φ c
  --> pos : ∀ (c : Cfg (2 * M)), (∀ (σ : Fin 2), cnt c σ = M) → 0 < φ c
  --> zero : ∀ (c : Cfg (2 * M)), (¬∀ (σ : Fin 2), cnt c σ = M) → φ c = 0
  have p : ∀ c, 0 ≤ φ c := fun c => (em _).elim (fun h => (pos c h).le) fun h => (zero c h).ge
  obtain ⟨a, b, -, hr⟩ := chain_ring (2 * M) (by have := NeZero.pos M; /-> this : 0 < M  ⊢ 2 ≤ 2 * M -/ omega)
  --> a b : Fin (2 * M);  hr : ∀ (f : Fin (2 * M) → Fin (2 * M) → ℝ), ∑ x, f x (x + 1) = chain f + f a b
  constructor
  --> ⊢ Ach U (2 * M) M M (2 - ε)
  · refine ⟨φ, p, fun c hc => Fin.forall_fin_two.1 (of_not_not (mt (zero c) hc)),
      sum_pos' (fun _ _ => sq_nonneg _) ⟨fun m => decide (m.1.1 % 2 = m.2.1), mem_univ _, pow_pos (pos _ fun σ => ?_) _⟩, ?_⟩
    --> σ : Fin 2  ⊢ cnt (fun m => decide (↑m.1 % 2 = ↑m.2)) σ = M
    · simp only [cnt, decide_eq_true_eq, ← sum_range fun i => if i % 2 = σ.1 then 1 else 0]
      --> ⊢ (∑ i ∈ range (2 * M), if i % 2 = ↑σ then 1 else 0) = M
      generalize M = n
      --> n : ℕ  ⊢ (∑ i ∈ range (2 * n), if i % 2 = ↑σ then 1 else 0) = n
      induction n with
      --> ⊢ (∑ i ∈ range (2 * 0), if i % 2 = ↑σ then 1 else 0) = 0
      | zero => rfl
      --> ih : (∑ i ∈ range (2 * n), if i % 2 = ↑σ then 1 else 0) = n
      --> ⊢ (∑ i ∈ range (2 * (n + 1)), if i % 2 = ↑σ then 1 else 0) = n + 1
      | succ n ih => rw [Nat.mul_succ, sum_range_succ, sum_range_succ, ih]; split_ifs <;> omega
    --> ⊢ ∑ c, den U φ c ≤ (2 - ε) * ∑ c, φ c ^ 2
    have : ∑ x, Bd φ x (x + 1) = ε * ∑ c, φ c ^ 2 + U * ∑ c, dbl c * φ c ^ 2 := by
      simp only [Bd, mul_sum, ← sum_add_distrib]; rw [sum_comm]
      --> ⊢ ∑ y, ∑ x, φ y * hopF x (x + 1) φ y = ∑ x, (ε * φ x ^ 2 + U * (↑(dbl x) * φ x ^ 2))
      exact sum_congr rfl fun c _ => by rw [← mul_sum, e]; /-> c : Cfg (2 * M);  x✝ : c ∈ univ  ⊢ φ c * ((ε + U * ↑(dbl c)) * φ c) = ε * φ c ^ 2 + U * (↑(dbl c) * φ c ^ 2) -/ ring
    rw [sum_den]; /-> ⊢ U * ∑ c, ↑(dbl c) * φ c ^ 2 - chain (Bd φ) ≤ (2 - ε) * ∑ c, φ c ^ 2 -/ linarith [hr (Bd φ), Bd_two φ a b]
  --> ⊢ ∀ (E : ℝ), Ach U (2 * M) M M E → -ε ≤ E
  rintro E ⟨ψ, p1, s1, n1, e1⟩
  --> E : ℝ;  ψ : Cfg (2 * M) → ℝ;  p1 : ∀ (c : Cfg (2 * M)), 0 ≤ ψ c
  --> s1 : ∀ (c : Cfg (2 * M)), ψ c ≠ 0 → cnt c 0 = M ∧ cnt c 1 = M;  n1 : 0 < ∑ c, ψ c ^ 2
  --> e1 : ∑ c, den U ψ c ≤ E * ∑ c, ψ c ^ 2
  have z : ∀ c, φ c = 0 → ψ c = 0 := fun c h => by_contra fun hc => (pos c (Fin.forall_fin_two.2 (s1 c hc))).ne' h
  have : ∑ x, Bd ψ x (x + 1) ≤ ε * ∑ c, ψ c ^ 2 + U * ∑ c, dbl c * ψ c ^ 2 := by
    refine (sum_le_sum fun x _ => Bd_le p z _ _).trans_eq ?_
    --> ⊢ ∑ i, ∑ c, ψ c ^ 2 / φ c * hopF i (i + 1) φ c = ε * ∑ c, ψ c ^ 2 + U * ∑ c, ↑(dbl c) * ψ c ^ 2
    simp only [mul_sum, ← sum_add_distrib]; rw [sum_comm]
    --> ⊢ ∑ y, ∑ x, ψ y ^ 2 / φ y * hopF x (x + 1) φ y = ∑ x, (ε * ψ x ^ 2 + U * (↑(dbl x) * ψ x ^ 2))
    refine sum_congr rfl fun c _ => ?_
    --> c : Cfg (2 * M);  x✝ : c ∈ univ
    --> ⊢ ∑ x, ψ c ^ 2 / φ c * hopF x (x + 1) φ c = ε * ψ c ^ 2 + U * (↑(dbl c) * ψ c ^ 2)
    rw [← mul_sum, e]
    --> ⊢ ψ c ^ 2 / φ c * ((ε + U * ↑(dbl c)) * φ c) = ε * ψ c ^ 2 + U * (↑(dbl c) * ψ c ^ 2)
    by_cases h : φ c = 0
    --> h : φ c = 0
    · simp [z c h]
    --> h : ¬φ c = 0
    · field_simp
  have b0 : 0 ≤ Bd ψ a b := sum_nonneg fun c _ => mul_nonneg (p1 c) (hopF_nonneg p1 _ _ _)
  rw [sum_den] at e1
  --> e1 : U * ∑ c, ↑(dbl c) * ψ c ^ 2 - chain (Bd ψ) ≤ E * ∑ c, ψ c ^ 2
  exact le_of_mul_le_mul_right (by linarith [hr (Bd ψ)]) n1

lemma PosEig.neg {M : ℕ} [NeZero M] {ε : ℝ} (h : PosEig M U ε) : PosEig M (-U) (ε + U * M) := by
  obtain ⟨φ, e, pos, zero⟩ := h
  --> φ : Cfg (2 * M) → ℝ;  e : ∀ (c : Cfg (2 * M)), ∑ x, hopF x (x + 1) φ c = (ε + U * ↑(dbl c)) * φ c
  --> pos : ∀ (c : Cfg (2 * M)), (∀ (σ : Fin 2), cnt c σ = M) → 0 < φ c
  --> zero : ∀ (c : Cfg (2 * M)), (¬∀ (σ : Fin 2), cnt c σ = M) → φ c = 0
  let f : Cfg (2 * M) → Cfg (2 * M) := fun c p => if p.2 = 0 then c p else !c p
  have s : ∀ c, (∀ σ, cnt (f c) σ = M) ↔ ∀ σ, cnt c σ = M := fun c => by
    --> c : Cfg (2 * M)  ⊢ (∀ (σ : Fin 2), cnt (f c) σ = M) ↔ ∀ (σ : Fin 2), cnt c σ = M
    have h0 : cnt (f c) 0 = cnt c 0 := rfl
    have : cnt (f c) 1 + cnt c 1 = 2 * M := by
      rw [cnt, cnt, ← sum_add_distrib, sum_congr rfl (g := fun _ => 1)]; /-> ⊢ ∑ x, 1 = 2 * M -/ simp
      --> ⊢ ∀ x ∈ univ, ((if f c (x, 1) = true then 1 else 0) + if c (x, 1) = true then 1 else 0) = 1
      intro x _; /-> x : Fin (2 * M);  a✝ : x ∈ univ -/ cases h : c (x, 1) <;> simp [f, h]
    simp only [Fin.forall_fin_two]; /-> ⊢ cnt (f c) 0 = M ∧ cnt (f c) 1 = M ↔ cnt c 0 = M ∧ cnt c 1 = M -/ omega
  refine ⟨fun c => φ (f c), fun c => ?_, fun c h => pos _ ((s c).2 h), fun c h => zero _ (mt (s c).1 h)⟩
  --> c : Cfg (2 * M)
  --> ⊢ ∑ x, hopF x (x + 1) (fun c => φ (f c)) c = (ε + U * ↑M + -U * ↑(dbl c)) * (fun c => φ (f c)) c
  have : ∀ x y, hopF x y (fun c => φ (f c)) c = hopF x y φ (f c) := fun x y => by
    --> x y : Fin (2 * M)  ⊢ hopF x y (fun c => φ (f c)) c = hopF x y φ (f c)
    refine sum_congr rfl fun σ _ => if_congr (by simp only [f]; split_ifs <;> simp) rfl (congrArg φ ?_)
    --> σ : Fin 2;  x✝ : σ ∈ univ  ⊢ f (c ∘ ⇑(Equiv.swap (x, σ) (y, σ))) = f c ∘ ⇑(Equiv.swap (x, σ) (y, σ))
    funext ⟨z, τ⟩; simp only [f, Function.comp, Equiv.swap_apply_def]; /-> z : Fin (2 * M);  τ : Fin 2  ⊢ (long) -/ grind
  simp only [this, e]
  --> ⊢ (ε + U * ↑(dbl (f c))) * φ (f c) = (ε + U * ↑M + -U * ↑(dbl c)) * φ (f c)
  by_cases h : ∀ σ, cnt c σ = M
  swap; /-> h : ¬∀ (σ : Fin 2), cnt c σ = M -/ simp [zero _ (mt (s c).1 h)]
  --> h : ∀ (σ : Fin 2), cnt c σ = M
  have : dbl (f c) + dbl c = M := by
    refine Eq.trans ?_ (h 0)
    --> ⊢ dbl (f c) + dbl c = cnt c 0
    rw [dbl, dbl, ← sum_add_distrib]; refine sum_congr rfl fun x _ => ?_
    --> x : Fin (2 * M);  x✝ : x ∈ univ
    --> ⊢ ((if f c (x, 0) = true ∧ f c (x, 1) = true then 1 else 0) + if c (x, 0) = true ∧ c (x, 1) = true then 1 else 0) = if c (x, 0) = true then 1 else 0
    simp only [f]; /-> ⊢ ((if (if True then c (x, 0) else !c (x, 0)) = true ∧ (if 1 = 0 then c (x, 1) else !c (x, 1)) = true then 1 else 0) + …) = if c (x, 0) = true then 1 else 0 -/ cases c (x, 0) <;> cases c (x, 1) <;> rfl
  have : (dbl (f c) : ℝ) + dbl c = M := by exact_mod_cast this
  linear_combination U * φ (f c) * this

lemma HasEnergy.neg {e : ℝ} (h : HasEnergy U e) : HasEnergy (-U) (e + U / 2) := fun η hη =>
  (h η hη).mono fun M h _ => by
    --> ⊢ ∃ ε, PosEig M (-U) ε ∧ |ε / (2 * ↑M) - (e + U / 2)| ≤ η
    obtain ⟨ε, h1, h2⟩ := h
    --> ε : ℝ;  h1 : PosEig M U ε;  h2 : |ε / (2 * ↑M) - e| ≤ η
    refine ⟨_, h1.neg, le_trans (le_of_eq ?_) h2⟩
    --> ⊢ |(ε + U * ↑M) / (2 * ↑M) - (e + U / 2)| = |ε / (2 * ↑M) - e|
    have : (M : ℝ) ≠ 0 := NeZero.ne _
    congr 1; field_simp; /-> ⊢ ε + U * ↑M - ↑M * (2 * e + U) = ε - ↑M * 2 * e -/ ring

lemma sectors {B : ℝ} (h : ∀ a b E, a + b = L → Ach U L a b E → B ≤ E) {ψ : Cfg L → ℝ} (p : ∀ c, 0 ≤ ψ c)
    (s : ∀ c, ψ c ≠ 0 → cnt c 0 + cnt c 1 = L) : B * ∑ c, ψ c ^ 2 ≤ ∑ c, den U ψ c := by
  have mp : ∀ c ∈ (univ : Finset (Cfg L)), cnt c 0 ∈ range (L + 1) := fun c _ => by
    --> c : Cfg L;  x✝ : c ∈ univ  ⊢ cnt c 0 ∈ range (L + 1)
    simpa [cnt, Nat.lt_succ_iff] using card_le_univ (α := Fin L) _
  rw [← sum_fiberwise_of_maps_to mp, ← sum_fiberwise_of_maps_to mp, mul_sum]
  --> ⊢ ∑ i ∈ range (L + 1), B * ∑ i with cnt i 0 = i, ψ i ^ 2 ≤ ∑ j ∈ range (L + 1), ∑ i with cnt i 0 = j, den U ψ i
  refine sum_le_sum fun a ha => ?_
  --> a : ℕ;  ha : a ∈ range (L + 1)  ⊢ B * ∑ i with cnt i 0 = a, ψ i ^ 2 ≤ ∑ i with cnt i 0 = a, den U ψ i
  rw [mem_range] at ha
  --> ha : a < L + 1
  let φ : Cfg L → ℝ := fun c => if cnt c 0 = a then ψ c else 0
  have inv : ∀ (c : Cfg L) x y σ, cnt (c ∘ Equiv.swap (x, σ) (y, σ)) 0 = cnt c 0 := fun c x y σ => by
    --> c : Cfg L;  x y : Fin L;  σ : Fin 2  ⊢ cnt (c ∘ ⇑(Equiv.swap (x, σ) (y, σ))) 0 = cnt c 0
    obtain rfl | rfl : σ = 0 ∨ σ = 1 := by omega
    --> ⊢ cnt (c ∘ ⇑(Equiv.swap (x, 0) (y, 0))) 0 = cnt c 0
    · refine Fintype.sum_equiv (Equiv.swap x y) _ _ fun z => if_congr ?_ rfl rfl
      --> z : Fin L  ⊢ (c ∘ ⇑(Equiv.swap (x, 0) (y, 0))) (z, 0) = true ↔ c ((Equiv.swap x y) z, 0) = true
      simp [Equiv.swap_apply_def]; /-> ⊢ c (if z = x then (y, 0) else if z = y then (x, 0) else (z, 0)) = c (if z = x then y else if z = y then x else z, 0) -/ split_ifs <;> rfl
    --> ⊢ cnt (c ∘ ⇑(Equiv.swap (x, 1) (y, 1))) 0 = cnt c 0
    · simp [cnt, Equiv.swap_apply_def]
  have e1 : ∀ c, (if cnt c 0 = a then den U ψ c else 0) = den U φ c := fun c => by
    --> c : Cfg L  ⊢ (if cnt c 0 = a then den U ψ c else 0) = den U φ c
    by_cases h : cnt c 0 = a <;> simp [den, φ, hopF, inv, h]
  have e2 : ∀ c, (if cnt c 0 = a then ψ c ^ 2 else 0) = φ c ^ 2 := by simp [φ]
  simp only [sum_filter, e1, e2]
  --> ⊢ B * ∑ x, φ x ^ 2 ≤ ∑ x, den U φ x
  rcases (sum_nonneg fun c (_ : c ∈ univ) => sq_nonneg (φ c)).eq_or_lt' with e | n
  --> e : ∑ i, φ i ^ 2 = 0
  · have : ∀ c, φ c = 0 := by simpa using (sum_eq_zero_iff_of_nonneg fun c _ => sq_nonneg (φ c)).1 e
    simp [den, this]
  --> n : 0 < ∑ i, φ i ^ 2
  refine (le_div_iff₀ n).1 (h a (L - a) _ (by omega) ⟨φ, fun c => ite_nonneg (p c) le_rfl, fun c hc => ?_, n, (div_mul_cancel₀ _ n.ne').ge⟩)
  --> c : Cfg L;  hc : φ c ≠ 0  ⊢ cnt c 0 = a ∧ cnt c 1 = L - a
  simp [φ] at hc; have := s c hc.2; /-> hc : cnt c 0 = a ∧ ¬ψ c = 0;  this : cnt c 0 + cnt c 1 = L -/ omega

/-! ### Fermions -/

def enc : Finset (Fin L × Fin 2) ≃ Cfg L :=
  ⟨fun s m => decide (m ∈ s), fun c => univ.filter fun m => c m, fun s => by simp, fun c => by simp⟩
lemma enc_apply (s : Finset (Fin L × Fin 2)) (m) : enc s m = decide (m ∈ s) := rfl

lemma enc_card (s : Finset (Fin L × Fin 2)) : cnt (enc s) 0 + cnt (enc s) 1 = #s := by
  rw [← Fin.sum_univ_two (cnt (enc s))]; simp only [cnt]
  --> ⊢ (∑ i, ∑ x, if enc s (x, i) = true then 1 else 0) = #s
  rw [sum_comm, ← Fintype.sum_prod_type']; /-> ⊢ (∑ x, if enc s (x.1, x.2) = true then 1 else 0) = #s -/ simp [enc_apply]

def sg (s : Finset (Fin L × Fin 2)) (m : Fin L × Fin 2) : ℝ := (-1) ^ #{n ∈ s | toLex n < toLex m}

lemma ann_vec (x : Fin L) (σ ψ s) : (annihilate x σ *ᵥ ψ) s = if (x, σ) ∈ s then 0 else sg s (x, σ) * ψ (insert (x, σ) s) := by
  by_cases h : (x, σ) ∈ s <;> simp [annihilate, Matrix.mulVec, dotProduct, h, sg]
  all_goals congr!

lemma sum_ins (m : Fin L × Fin 2) (f : Finset (Fin L × Fin 2) → ℝ) :
    ∑ s, (if m ∈ s then f s else 0) = ∑ s, if m ∉ s then f (insert m s) else 0 := by
  simp only [← sum_filter]
  --> ⊢ ∑ a with m ∈ a, f a = ∑ a with m ∉ a, f (insert m a)
  refine sum_bij' (fun s _ => s.erase m) (fun s _ => insert m s) ?_ ?_ ?_ ?_ ?_ <;> simp +contextual

lemma number_eq (x : Fin L) (σ) : number x σ = Matrix.diagonal fun s => if (x, σ) ∈ s then 1 else 0 := by
  ext s t
  --> s t : Finset (Fin L × Fin 2)
  --> ⊢ number x σ s t = Matrix.diagonal (fun s => if (x, σ) ∈ s then 1 else 0) s t
  simp only [number, Matrix.mul_apply, Matrix.transpose_apply, annihilate, Matrix.of_apply, Matrix.diagonal_apply]
  --> ⊢ (∑ j, (if (x, σ) ∉ j ∧ s = insert (x, σ) j then (-1) ^ #({m ∈ j | toLex m < toLex (x, σ)}) else 0) * if (x, σ) ∉ j ∧ t = insert (x, σ) j then (-1) ^ #({m ∈ j | toLex m < toLex (x, σ)}) else 0) = if s = t then if (x, σ) ∈ s then 1 else 0 else 0
  rw [sum_eq_single (s.erase (x, σ)) _ (by simp)]
  --> ⊢ ((if (x, σ) ∉ s.erase (x, σ) ∧ s = insert (x, σ) (s.erase (x, σ)) then (-1) ^ #({m ∈ s.erase (x, σ) | toLex m < toLex (x, σ)}) else 0) * if (x, σ) ∉ s.erase (x, σ) ∧ t = insert (x, σ) (s.erase (x, σ)) then (-1) ^ #({m ∈ s.erase (x, σ) | toLex m < toLex (x, σ)}) else 0) = …
  · by_cases h : (x, σ) ∈ s
    --> h : (x, σ) ∈ s
    · by_cases e : s = t
      --> e : s = t
      · subst e; rw [if_pos (by grind), ← mul_pow]; /-> ⊢ (-1 * -1) ^ … = if s = s then if (x, σ) ∈ s then 1 else 0 else 0 -/ simp [h]
      --> e : ¬s = t
      · rw [if_neg e]; /-> ⊢ ((if (x, σ) ∉ s.erase (x, σ) ∧ s = insert (x, σ) (s.erase (x, σ)) then (-1) ^ #({m ∈ s.erase (x, σ) | toLex m < toLex (x, σ)}) else 0) * if (x, σ) ∉ s.erase (x, σ) ∧ t = insert (x, σ) (s.erase (x, σ)) then (-1) ^ #({m ∈ s.erase (x, σ) | toLex m < toLex (x, σ)}) else 0) = 0 -/ exact mul_eq_zero_of_right _ (if_neg (by grind))
    --> h : (x, σ) ∉ s
    · rw [if_neg (by grind)]; /-> ⊢ (0 * if (x, σ) ∉ s.erase (x, σ) ∧ t = insert (x, σ) (s.erase (x, σ)) then (-1) ^ #({m ∈ s.erase (x, σ) | toLex m < toLex (x, σ)}) else 0) = if s = t then if (x, σ) ∈ s then 1 else 0 else 0 -/ simp [h]
  --> ⊢ ∀ b ∈ univ, b ≠ s.erase (x, σ) → ((if (x, σ) ∉ b ∧ s = insert (x, σ) b then (-1) ^ #({m ∈ b | toLex m < toLex (x, σ)}) else 0) * if (x, σ) ∉ b ∧ t = insert (x, σ) b then (-1) ^ #({m ∈ b | toLex m < toLex (x, σ)}) else 0) = 0
  · intro r _ hr; /-> r : Finset (Fin L × Fin 2);  a✝ : r ∈ univ;  hr : r ≠ s.erase (x, σ)  ⊢ ((if (x, σ) ∉ r ∧ s = insert (x, σ) r then (-1) ^ #({m ∈ r | toLex m < toLex (x, σ)}) else 0) * if (x, σ) ∉ r ∧ t = insert (x, σ) r then (-1) ^ #({m ∈ r | toLex m < toLex (x, σ)}) else 0) = 0 -/ exact mul_eq_zero_of_left (if_neg (by grind)) _

lemma mean_pairs (ψ : Finset (Fin L × Fin 2) → ℝ) : mean (pairs L) ψ = ∑ s, dbl (enc s) * ψ s ^ 2 := by
  refine sum_congr rfl fun s _ => ?_
  --> s : Finset (Fin L × Fin 2);  x✝ : s ∈ univ  ⊢ ψ s * (pairs L *ᵥ ψ) s = ↑(dbl (enc s)) * ψ s ^ 2
  simp only [pairs, number_eq, Matrix.sum_mulVec, Finset.sum_apply, ← Matrix.mulVec_mulVec, Matrix.mulVec_diagonal, dbl, Nat.cast_sum, mul_sum, sum_mul]
  --> ⊢ ∑ i, ψ s * ((if (i, 0) ∈ s then 1 else 0) * ((if (i, 1) ∈ s then 1 else 0) * ψ s)) = ∑ i, ↑(if enc s (i, 0) = true ∧ enc s (i, 1) = true then 1 else 0) * ψ s ^ 2
  refine sum_congr rfl fun x _ => ?_
  --> x : Fin L;  x✝ : x ∈ univ
  --> ⊢ ψ s * ((if (x, 0) ∈ s then 1 else 0) * ((if (x, 1) ∈ s then 1 else 0) * ψ s)) = ↑(if enc s (x, 0) = true ∧ enc s (x, 1) = true then 1 else 0) * ψ s ^ 2
  by_cases h : (x, 0) ∈ s <;> by_cases h' : (x, 1) ∈ s <;> simp [h, h', enc_apply, sq]

lemma mean_hop (x y : Fin L) (ψ) : mean (hop x y) ψ = ∑ σ, ∑ s, if (x, σ) ∈ s ∨ (y, σ) ∈ s then 0 else
    2 * (sg s (x, σ) * sg s (y, σ) * (ψ (insert (x, σ) s) * ψ (insert (y, σ) s))) := by
  have : ∀ A B : Operator (Fin L), ψ ⬝ᵥ (Aᵀ * B) *ᵥ ψ = (A *ᵥ ψ) ⬝ᵥ (B *ᵥ ψ) := fun A B => by
    --> A B : Operator (Fin L)  ⊢ ψ ⬝ᵥ (Aᵀ * B) *ᵥ ψ = A *ᵥ ψ ⬝ᵥ B *ᵥ ψ
    rw [← Matrix.mulVec_mulVec, Matrix.dotProduct_mulVec, Matrix.vecMul_transpose]
  simp only [mean, hop, Matrix.sum_mulVec, dotProduct_sum, Matrix.add_mulVec, dotProduct_add, this]
  --> ⊢ ∑ x_1, (annihilate y x_1 *ᵥ ψ ⬝ᵥ annihilate x x_1 *ᵥ ψ + annihilate x x_1 *ᵥ ψ ⬝ᵥ annihilate y x_1 *ᵥ ψ) = …
  simp only [dotProduct, ← sum_add_distrib, ann_vec]
  --> ⊢ ∑ x_1, ∑ x_2, (((if (y, x_1) ∈ x_2 then 0 else sg x_2 (y, x_1) * ψ (insert (y, x_1) x_2)) * if (x, x_1) ∈ x_2 then 0 else sg x_2 (x, x_1) * ψ (insert (x, x_1) x_2)) + (if (x, x_1) ∈ x_2 then 0 else sg x_2 (x, x_1) * ψ (insert (x, x_1) x_2)) * if (y, x_1) ∈ x_2 then 0 else sg x_2 (y, x_1) * ψ (insert (y, x_1) x_2)) = …
  refine sum_congr rfl fun σ _ => sum_congr rfl fun s _ => ?_
  --> σ : Fin 2;  x✝¹ : σ ∈ univ;  s : Finset (Fin L × Fin 2);  x✝ : s ∈ univ
  --> ⊢ (((if (y, σ) ∈ s then 0 else sg s (y, σ) * ψ (insert (y, σ) s)) * if (x, σ) ∈ s then 0 else sg s (x, σ) * ψ (insert (x, σ) s)) + (if (x, σ) ∈ s then 0 else sg s (x, σ) * ψ (insert (x, σ) s)) * if (y, σ) ∈ s then 0 else sg s (y, σ) * ψ (insert (y, σ) s)) = …
  by_cases h : (x, σ) ∈ s <;> by_cases h' : (y, σ) ∈ s <;> simp [h, h']; /-> h : (x, σ) ∉ s;  h' : (y, σ) ∉ s  ⊢ sg s (y, σ) * ψ (insert (y, σ) s) * (sg s (x, σ) * ψ (insert (x, σ) s)) + sg s (x, σ) * ψ (insert (x, σ) s) * (sg s (y, σ) * ψ (insert (y, σ) s)) = … -/ ring

lemma Bd_eq {x y : Fin L} (ne : x ≠ y) (ψ : Cfg L → ℝ) : Bd ψ x y = ∑ σ, ∑ s, if (x, σ) ∈ s ∨ (y, σ) ∈ s then 0 else
    2 * (ψ (enc (insert (x, σ) s)) * ψ (enc (insert (y, σ) s))) := by
  simp only [Bd, hopF, mul_sum]; rw [sum_comm]
  --> ⊢ (∑ y_1, ∑ x_1, ψ x_1 * if x_1 (x, y_1) = x_1 (y, y_1) then 0 else ψ (x_1 ∘ ⇑(Equiv.swap (x, y_1) (y, y_1)))) = …
  refine sum_congr rfl fun σ _ => ?_
  --> σ : Fin 2;  x✝ : σ ∈ univ
  --> ⊢ (∑ x_1, ψ x_1 * if x_1 (x, σ) = x_1 (y, σ) then 0 else ψ (x_1 ∘ ⇑(Equiv.swap (x, σ) (y, σ)))) = …
  have ne : (x, σ) ≠ (y, σ) := by simpa
  generalize (x, σ) = m at ne; generalize (y, σ) = n at ne
  --> m n : Fin L × Fin 2;  ne : m ≠ n
  --> ⊢ (∑ x, ψ x * if x m = x n then 0 else ψ (x ∘ ⇑(Equiv.swap m n))) = ∑ s, if m ∈ s ∨ n ∈ s then 0 else 2 * (ψ (enc (insert m s)) * ψ (enc (insert n s)))
  have k : ∀ m n : Fin L × Fin 2, m ≠ n → ∑ s, (if m ∈ s then (if n ∈ s then 0 else ψ (enc s) * ψ (enc s ∘ Equiv.swap m n)) else 0) =
      ∑ s, if m ∈ s ∨ n ∈ s then 0 else ψ (enc (insert m s)) * ψ (enc (insert n s)) := fun m n ne => by
    --> ne✝ : m✝ ≠ n✝
    --> ⊢ (∑ s, if m ∈ s then if n ∈ s then 0 else ψ (enc s) * ψ (enc s ∘ ⇑(Equiv.swap m n)) else 0) = ∑ s, if m ∈ s ∨ n ∈ s then 0 else ψ (enc (insert m s)) * ψ (enc (insert n s))
    rw [sum_ins]; refine sum_congr rfl fun s _ => ?_
    --> s : Finset (Fin L × Fin 2);  x✝ : s ∈ univ
    --> ⊢ (if m ∉ s then if n ∈ insert m s then 0 else ψ (enc (insert m s)) * ψ (enc (insert m s) ∘ ⇑(Equiv.swap m n)) else 0) = …
    by_cases h : m ∈ s <;> by_cases h' : n ∈ s <;> simp [h, h', ne.symm]
    --> h : m ∉ s;  h' : n ∉ s
    --> ⊢ ψ (enc (insert m s) ∘ ⇑(Equiv.swap m n)) = ψ (enc (insert n s)) ∨ ψ (enc (insert m s)) = 0
    left; congr 1; funext p; simp only [Function.comp, enc_apply, Equiv.swap_apply_def]; /-> p : Fin L × Fin 2  ⊢ decide ((if p = m then n else if p = n then m else p) ∈ insert m s) = decide (p ∈ insert n s) -/ grind
  have := congrArg₂ (· + ·) (k m n ne) (k n m ne.symm)
  --> this : ((∑ s, if m ∈ s then if n ∈ s then 0 else ψ (enc s) * ψ (enc s ∘ ⇑(Equiv.swap m n)) else 0) + ∑ s, if n ∈ s then if m ∈ s then 0 else ψ (enc s) * ψ (enc s ∘ ⇑(Equiv.swap n m)) else 0) = (∑ s, if m ∈ s ∨ n ∈ s then 0 else ψ (enc (insert m s)) * ψ (enc (insert n s))) + ∑ s, if n ∈ s ∨ m ∈ s then 0 else ψ (enc (insert n s)) * ψ (enc (insert m s))
  simp only [← sum_add_distrib, Equiv.swap_comm n m] at this
  --> this : ∑ x, ((if m ∈ x then if n ∈ x then 0 else ψ (enc x) * ψ (enc x ∘ ⇑(Equiv.swap m n)) else 0) + if n ∈ x then if m ∈ x then 0 else ψ (enc x) * ψ (enc x ∘ ⇑(Equiv.swap m n)) else 0) = ∑ x, ((if m ∈ x ∨ n ∈ x then 0 else ψ (enc (insert m x)) * ψ (enc (insert n x))) + if n ∈ x ∨ m ∈ x then 0 else ψ (enc (insert n x)) * ψ (enc (insert m x)))
  rw [← enc.sum_comp]
  --> ⊢ (∑ i, ψ (enc i) * if enc i m = enc i n then 0 else ψ (enc i ∘ ⇑(Equiv.swap m n))) = …
  refine (sum_congr rfl fun s _ => ?_).trans (this.trans (sum_congr rfl fun s _ => ?_)) <;>
    by_cases h : m ∈ s <;> by_cases h' : n ∈ s <;> simp [h, h', enc_apply]
  --> s : Finset (Fin L × Fin 2);  x✝ : s ∈ univ;  h : m ∉ s;  h' : n ∉ s
  --> ⊢ ψ (enc (insert m s)) * ψ (enc (insert n s)) + ψ (enc (insert n s)) * ψ (enc (insert m s)) = …
  ring

lemma hop_abs {x y : Fin L} (ne : x ≠ y) {ψ} {φ : Cfg L → ℝ} (h : ∀ s, φ (enc s) = |ψ s|) : |mean (hop x y) ψ| ≤ Bd φ x y := by
  rw [mean_hop, Bd_eq ne]
  --> ⊢ |∑ σ, ∑ s, if (x, σ) ∈ s ∨ (y, σ) ∈ s then 0 else 2 * (sg s (x, σ) * sg s (y, σ) * (ψ (insert (x, σ) s) * ψ (insert (y, σ) s)))| ≤ ∑ σ, ∑ s, if (x, σ) ∈ s ∨ (y, σ) ∈ s then 0 else 2 * (φ (enc (insert (x, σ) s)) * φ (enc (insert (y, σ) s)))
  refine (abs_sum_le_sum_abs _ _).trans (sum_le_sum fun σ _ => (abs_sum_le_sum_abs _ _).trans (sum_le_sum fun s _ => ?_))
  --> σ : Fin 2;  x✝¹ : σ ∈ univ;  s : Finset (Fin L × Fin 2);  x✝ : s ∈ univ
  --> ⊢ |if (x, σ) ∈ s ∨ (y, σ) ∈ s then 0 else 2 * (sg s (x, σ) * sg s (y, σ) * (ψ (insert (x, σ) s) * ψ (insert (y, σ) s)))| ≤ if (x, σ) ∈ s ∨ (y, σ) ∈ s then 0 else 2 * (φ (enc (insert (x, σ) s)) * φ (enc (insert (y, σ) s)))
  split_ifs <;> simp [h, sg, abs_mul]

lemma gauge (L : ℕ) : ∃ g : Finset (Fin L × Fin 2) → ℝ, (∀ s, |g s| = 1) ∧
    ∀ (φ : Cfg L → ℝ) (x y : Fin L), y.1 = x.1 + 1 → mean (hop x y) (fun s => g s * φ (enc s)) = Bd φ x y := by
  let w : Fin L × Fin 2 → Fin L × Fin 2 → ℝ := fun m n => if n.2 < m.2 ∧ m.1 < n.1 then -1 else 1
  let g : Finset (Fin L × Fin 2) → ℝ := fun s => ∏ m ∈ s, ∏ n ∈ s, w m n
  have g1 : ∀ s, |g s| = 1 := fun s => by simp [g, abs_prod, w, apply_ite abs]
  have g2 : ∀ m s, m ∉ s → sg s m * g (insert m s) = g s * ∏ n ∈ s, ((if toLex n < toLex m then -1 else 1) * w m n * w n m) := fun m s h => by
    --> m : Fin L × Fin 2;  s : Finset (Fin L × Fin 2);  h : m ∉ s
    --> ⊢ sg s m * g (insert m s) = g s * ∏ n ∈ s, (if toLex n < toLex m then -1 else 1) * w m n * w n m
    simp only [g, prod_insert h, prod_mul_distrib, show w m m = 1 by simp [w], sg]
    --> ⊢ (-1) ^ #({n ∈ s | toLex n < toLex m}) * ((1 * ∏ n ∈ s, w m n) * ((∏ x ∈ s, w x m) * ∏ x ∈ s, ∏ n ∈ s, w x n)) = (∏ x ∈ s, ∏ n ∈ s, w x n) * (((∏ x ∈ s, if toLex x < toLex m then -1 else 1) * ∏ n ∈ s, w m n) * ∏ x ∈ s, w x m)
    rw [← prod_const, prod_filter]; /-> ⊢ (∏ a ∈ s, if toLex a < toLex m then -1 else 1) * … = … -/ ring
  refine ⟨g, g1, fun φ x y e => ?_⟩
  --> φ : Cfg L → ℝ;  x y : Fin L;  e : ↑y = ↑x + 1
  rw [mean_hop, Bd_eq (by omega)]
  --> ⊢ (∑ σ, ∑ s, if (x, σ) ∈ s ∨ (y, σ) ∈ s then 0 else 2 * (sg s (x, σ) * sg s (y, σ) * (g (insert (x, σ) s) * φ (enc (insert (x, σ) s)) * (g (insert (y, σ) s) * φ (enc (insert (y, σ) s)))))) = ∑ σ, ∑ s, if (x, σ) ∈ s ∨ (y, σ) ∈ s then 0 else 2 * (φ (enc (insert (x, σ) s)) * φ (enc (insert (y, σ) s)))
  refine sum_congr rfl fun σ _ => sum_congr rfl fun s _ => ?_
  --> σ : Fin 2;  x✝¹ : σ ∈ univ;  s : Finset (Fin L × Fin 2);  x✝ : s ∈ univ
  --> ⊢ (if (x, σ) ∈ s ∨ (y, σ) ∈ s then 0 else …) = …
  split_ifs with h; /-> h : (x, σ) ∈ s ∨ (y, σ) ∈ s  ⊢ 0 = 0 -/ rfl
  --> h : ¬((x, σ) ∈ s ∨ (y, σ) ∈ s)
  --> ⊢ 2 * (sg s (x, σ) * sg s (y, σ) * (g (insert (x, σ) s) * φ (enc (insert (x, σ) s)) * (g (insert (y, σ) s) * φ (enc (insert (y, σ) s))))) = 2 * (φ (enc (insert (x, σ) s)) * φ (enc (insert (y, σ) s)))
  rw [not_or] at h
  --> h : (x, σ) ∉ s ∧ (y, σ) ∉ s
  have : sg s (x, σ) * g (insert (x, σ) s) * (sg s (y, σ) * g (insert (y, σ) s)) = 1 := by
    rw [g2 _ _ h.1, g2 _ _ h.2, mul_mul_mul_comm, ← abs_mul_abs_self (g s), g1, ← prod_mul_distrib, prod_eq_one]; /-> ⊢ 1 * 1 * 1 = 1 -/ simp
    --> ⊢ ∀ x_1 ∈ s, (if toLex x_1 < toLex (x, σ) then -1 else 1) * w (x, σ) x_1 * w x_1 (x, σ) * ((if toLex x_1 < toLex (y, σ) then -1 else 1) * w (y, σ) x_1 * w x_1 (y, σ)) = 1
    rintro ⟨z, τ⟩ hn
    --> z : Fin L;  τ : Fin 2;  hn : (z, τ) ∈ s
    --> ⊢ (if toLex (z, τ) < toLex (x, σ) then -1 else 1) * w (x, σ) (z, τ) * w (z, τ) (x, σ) * ((if toLex (z, τ) < toLex (y, σ) then -1 else 1) * w (y, σ) (z, τ) * w (z, τ) (y, σ)) = 1
    have : ¬(z = x ∧ τ = σ) := by rintro ⟨rfl, rfl⟩; /-> e : ↑y = ↑z + 1;  x✝ : τ ∈ univ;  h : (z, τ) ∉ s ∧ (y, τ) ∉ s  ⊢ False -/ exact h.1 hn
    simp only [w, Prod.Lex.toLex_lt_toLex]
    --> ⊢ (((if z < x ∨ z = x ∧ τ < σ then -1 else 1) * if τ < σ ∧ x < z then -1 else 1) * if σ < τ ∧ z < x then -1 else 1) * (((if z < y ∨ z = y ∧ τ < σ then -1 else 1) * if τ < σ ∧ y < z then -1 else 1) * if σ < τ ∧ z < y then -1 else 1) = 1
    split_ifs <;> first | (exfalso; omega) | norm_num
  linear_combination 2 * φ (enc (insert (x, σ) s)) * φ (enc (insert (y, σ) s)) * this

def En (U : ℝ) (L : ℕ) [NeZero L] (ψ : Finset (Fin L × Fin 2) → ℝ) : ℝ := U * mean (pairs L) ψ - ∑ x : Fin L, mean (hop x (x + 1)) ψ

lemma mean_ham [NeZero L] (ψ) : mean (hamiltonian L) ψ = En repulsion L ψ := by
  simp [En, mean, hamiltonian, Matrix.sub_mulVec, Matrix.sum_mulVec, dotProduct_sum, Matrix.smul_mulVec]

lemma fock_low [NeZero L] (hL : 2 ≤ L) {B : ℝ} (h : ∀ a b E, a + b = L → Ach U L a b E → B ≤ E) {ψ} (hψ : IsState L ψ) :
    B - 2 ≤ En U L ψ := by
  let φ : Cfg L → ℝ := fun c => |ψ (enc.symm c)|
  have e : ∀ s, φ (enc s) = |ψ s| := by simp [φ]
  have n : ∑ c, φ c ^ 2 = 1 := by rw [← enc.sum_comp]; /-> ⊢ ∑ i, φ (enc i) ^ 2 = 1 -/ simpa [e] using hψ.2
  have := sectors h (ψ := φ) (fun _ => abs_nonneg _) (enc.surjective.forall.2 fun s hs => by
    --> s : Finset (Fin L × Fin 2);  hs : φ (enc s) ≠ 0  ⊢ cnt (enc s) 0 + cnt (enc s) 1 = L
    rw [enc_card]; /-> ⊢ #s = L -/ exact by_contra fun h => hs (by simp [e, hψ.1 s h]))
  --> this : B * ∑ c, φ c ^ 2 ≤ ∑ c, den U φ c
  rw [n, sum_den, ← enc.sum_comp] at this
  --> this : B * 1 ≤ U * ∑ i, ↑(dbl (enc i)) * φ (enc i) ^ 2 - chain (Bd φ)
  simp only [e, sq_abs] at this
  --> this : B * 1 ≤ U * ∑ x, ↑(dbl (enc x)) * ψ x ^ 2 - chain (Bd φ)
  obtain ⟨a, b, ne, hr⟩ := chain_ring L hL
  --> a b : Fin L;  ne : a ≠ b;  hr : ∀ (f : Fin L → Fin L → ℝ), ∑ x, f x (x + 1) = chain f + f a b
  rw [En, mean_pairs, hr fun x y => mean (hop x y) ψ]
  --> ⊢ B - 2 ≤ U * ∑ s, ↑(dbl (enc s)) * ψ s ^ 2 - ((chain fun x y => mean (hop x y) ψ) + mean (hop a b) ψ)
  linarith [chain_le fun x y h => (le_abs_self _).trans (hop_abs (x := x) (y := y) (by omega) e), (abs_le.1 (hop_abs ne e)).2, Bd_two φ a b]

lemma fock_up [NeZero L] (hL : 2 ≤ L) (hab : a + b = L) (h : Ach U L a b E) : ∃ ψ, IsState L ψ ∧ En U L ψ ≤ E + 2 := by
  obtain ⟨φ, p1, s1, n1, e1⟩ : ∃ ψ : Cfg L → ℝ, (∀ c, 0 ≤ ψ c) ∧ (∀ c, ψ c ≠ 0 → cnt c 0 = a ∧ cnt c 1 = b) ∧ ∑ c, ψ c ^ 2 = 1 ∧ ∑ c, den U ψ c ≤ E := by
    obtain ⟨φ, p1, s1, n1, e1⟩ := h
    --> φ : Cfg L → ℝ;  p1 : ∀ (c : Cfg L), 0 ≤ φ c;  s1 : ∀ (c : Cfg L), φ c ≠ 0 → cnt c 0 = a ∧ cnt c 1 = b
    --> n1 : 0 < ∑ c, φ c ^ 2;  e1 : ∑ c, den U φ c ≤ E * ∑ c, φ c ^ 2
    obtain ⟨r, r0, hr⟩ : ∃ r : ℝ, 0 ≤ r ∧ r ^ 2 = (∑ c, φ c ^ 2)⁻¹ := ⟨_, Real.sqrt_nonneg _, Real.sq_sqrt (by positivity)⟩
    refine ⟨fun c => r * φ c, fun c => mul_nonneg r0 (p1 c), fun c h => s1 c (right_ne_zero_of_mul h), by simp [mul_pow, ← mul_sum, hr, n1.ne'], ?_⟩
    --> ⊢ ∑ c, den U (fun c => r * φ c) c ≤ E
    have : ∀ c, den U (fun c => r * φ c) c = r ^ 2 * den U φ c := fun c => by
      --> c : Cfg L  ⊢ den U (fun c => r * φ c) c = r ^ 2 * den U φ c
      have : (chain fun x y => hopF x y (fun c => r * φ c) c) = r * chain fun x y => hopF x y φ c := by
        simp only [chain, hopF, mul_sum, mul_ite, mul_zero]
      simp only [den, this]; /-> ⊢ U * (↑(dbl c) * (r * φ c) ^ 2) - r * φ c * (r * chain fun x y => hopF x y φ c) = r ^ 2 * (U * (↑(dbl c) * φ c ^ 2) - φ c * chain fun x y => hopF x y φ c) -/ ring
    simp only [this, ← mul_sum, hr]; /-> ⊢ (∑ c, φ c ^ 2)⁻¹ * ∑ i, den U φ i ≤ E -/ rwa [inv_mul_le_iff₀' n1]
  obtain ⟨g, g1, g2⟩ := gauge L
  --> g : Finset (Fin L × Fin 2) → ℝ;  g1 : ∀ (s : Finset (Fin L × Fin 2)), |g s| = 1
  --> g2 : ∀ (φ : Cfg L → ℝ) (x y : Fin L), ↑y = ↑x + 1 → (mean (hop x y) fun s => g s * φ (enc s)) = Bd φ x y
  have g3 := fun x y h => (g2 φ x y h).ge
  --> g3 : ∀ (x y : Fin L), ↑y = ↑x + 1 → Bd φ x y ≤ mean (hop x y) fun s => g s * φ (enc s)
  set ψ := fun s => g s * φ (enc s)
  have e : ∀ s, φ (enc s) = |ψ s| := fun s => by simp [ψ, abs_mul, g1, abs_of_nonneg (p1 _)]
  refine ⟨ψ, ⟨fun s hs => by_contra fun h => ?_, by rw [← enc.sum_comp] at n1; simpa [e] using n1⟩, ?_⟩
  --> s : Finset (Fin L × Fin 2);  hs : #s ≠ L;  h : ¬ψ s = 0  ⊢ False
  · have := s1 _ (right_ne_zero_of_mul h); have := enc_card s; /-> this✝ : cnt (enc s) 0 = a ∧ cnt (enc s) 1 = b;  this : cnt (enc s) 0 + cnt (enc s) 1 = #s -/ omega
  --> ⊢ En U L ψ ≤ E + 2
  rw [sum_den, ← enc.sum_comp] at e1
  --> e1 : U * ∑ i, ↑(dbl (enc i)) * φ (enc i) ^ 2 - chain (Bd φ) ≤ E
  simp only [e, sq_abs] at e1
  --> e1 : U * ∑ x, ↑(dbl (enc x)) * ψ x ^ 2 - chain (Bd φ) ≤ E
  obtain ⟨a, b, ne, hr⟩ := chain_ring L hL
  --> hab : a✝ + b✝ = L;  h : Ach U L a✝ b✝ E;  s1 : ∀ (c : Cfg L), φ c ≠ 0 → cnt c 0 = a✝ ∧ cnt c 1 = b✝
  --> a b : Fin L;  ne : a ≠ b;  hr : ∀ (f : Fin L → Fin L → ℝ), ∑ x, f x (x + 1) = chain f + f a b
  rw [En, mean_pairs, hr fun x y => mean (hop x y) ψ]
  --> ⊢ U * ∑ s, ↑(dbl (enc s)) * ψ s ^ 2 - ((chain fun x y => mean (hop x y) ψ) + mean (hop a b) ψ) ≤ E + 2
  linarith [chain_le g3, (abs_le.1 (hop_abs ne e)).1, Bd_two φ a b]

/-- The ground-state energy per site of the half-filled ring tends to `e`. -/
def Ener (U e : ℝ) : Prop := ∀ η > 0, ∀ᶠ L : ℕ in atTop, ∀ [NeZero L],
  (∀ ψ, IsState L ψ → L * (e - η) ≤ En U L ψ) ∧ ∃ ψ, IsState L ψ ∧ En U L ψ ≤ L * (e + η)

theorem HasEnergy.ener {e : ℝ} (h : HasEnergy U e) : Ener U (-e) := by
  intro η hη
  --> η : ℝ;  hη : η > 0
  --> ⊢ ∀ᶠ (L : ℕ) in atTop, ∀ [inst : NeZero L], (∀ (ψ : Finset (Fin L × Fin 2) → ℝ), IsState L ψ → ↑L * (-e - η) ≤ En U L ψ) ∧ ∃ ψ, IsState L ψ ∧ En U L ψ ≤ ↑L * (-e + η)
  obtain ⟨N, hN⟩ := eventually_atTop.1 (h _ (half_pos hη))
  --> N : ℕ;  hN : ∀ (b : ℕ), N ≤ b → ∀ [inst : NeZero b], ∃ ε, PosEig b U ε ∧ |ε / (2 * ↑b) - e| ≤ η / 2
  filter_upwards [eventually_ge_atTop (2 * N + 2),
    (tendsto_natCast_atTop_atTop.atTop_mul_const (half_pos hη)).eventually_ge_atTop (4 + |e|)] with L hL big _
  --> L : ℕ;  hL : 2 * N + 2 ≤ L;  big : 4 + |e| ≤ ↑L * (η / 2)
  have k : ∀ M, N < M → ∃ ε, (Ach U (2 * M) M M (2 - ε) ∧ ∀ E, Ach U (2 * M) M M E → -ε ≤ E) ∧
      (e - η / 2) * (2 * M) ≤ ε ∧ ε ≤ (e + η / 2) * (2 * M) := fun M hM => by
    --> M : ℕ;  hM : N < M
    --> ⊢ ∃ ε, (Ach U (2 * M) M M (2 - ε) ∧ ∀ (E : ℝ), Ach U (2 * M) M M E → -ε ≤ E) ∧ (e - η / 2) * (2 * ↑M) ≤ ε ∧ ε ≤ (e + η / 2) * (2 * ↑M)
    have : NeZero M := ⟨by omega⟩
    have M0 : (0 : ℝ) < 2 * M := by norm_cast; /-> ⊢ 0 < 2 * M -/ omega
    obtain ⟨ε, h1, h2⟩ := hN M hM.le
    --> ε : ℝ;  h1 : PosEig M U ε;  h2 : |ε / (2 * ↑M) - e| ≤ η / 2
    rw [abs_le] at h2
    --> h2 : -(η / 2) ≤ ε / (2 * ↑M) - e ∧ ε / (2 * ↑M) - e ≤ η / 2
    exact ⟨ε, h1.ach, (le_div_iff₀ M0).1 (by linarith), (div_le_iff₀ M0).1 (by linarith)⟩
  constructor
  --> ⊢ ∀ (ψ : Finset (Fin L × Fin 2) → ℝ), IsState L ψ → ↑L * (-e - η) ≤ En U L ψ
  · intro ψ hψ
    --> ψ : Finset (Fin L × Fin 2) → ℝ;  hψ : IsState L ψ
    obtain ⟨ε, ⟨-, h1⟩, -, h2⟩ := k L (by omega)
    --> ε : ℝ;  h1 : ∀ (E : ℝ), Ach U (2 * L) L L E → -ε ≤ E;  h2 : ε ≤ (e + η / 2) * (2 * ↑L)
    have := fock_low (U := U) (B := -ε / 2) (by omega) (fun a b E hab h => by
      --> a b : ℕ;  E : ℝ;  hab : a + b = L;  h : Ach U L a b E  ⊢ -ε / 2 ≤ E
      have := h.glue h.flip
      --> this : Ach U (L + L) (a + b) (b + a) (E + E)
      rw [add_comm b, hab, ← two_mul] at this
      --> this : Ach U (2 * L) L L (E + E)
      linarith [h1 _ this]) hψ
    --> this : -ε / 2 - 2 ≤ En U L ψ
    linarith [abs_nonneg e]
  --> ⊢ ∃ ψ, IsState L ψ ∧ En U L ψ ≤ ↑L * (-e + η)
  obtain ⟨M, hM⟩ := Nat.even_or_odd' L
  --> M : ℕ;  hM : L = 2 * M ∨ L = 2 * M + 1
  obtain ⟨ε, ⟨h1, -⟩, h2, -⟩ := k M (by omega)
  --> ε : ℝ;  h1 : Ach U (2 * M) M M (2 - ε);  h2 : (e - η / 2) * (2 * ↑M) ≤ ε
  rcases hM with rfl | rfl
  --> hL : 2 * N + 2 ≤ 2 * M;  big : 4 + |e| ≤ ↑(2 * M) * (η / 2)
  --> ⊢ ∃ ψ, IsState (2 * M) ψ ∧ En U (2 * M) ψ ≤ ↑(2 * M) * (-e + η)
  · refine (fock_up (by omega) (by omega) h1).imp fun ψ h => ⟨h.1, h.2.trans ?_⟩
    --> ψ : Finset (Fin (2 * M) × Fin 2) → ℝ;  h : IsState (2 * M) ψ ∧ En U (2 * M) ψ ≤ 2 - ε + 2
    --> ⊢ 2 - ε + 2 ≤ ↑(2 * M) * (-e + η)
    push_cast at big ⊢; /-> big : 4 + |e| ≤ 2 * ↑M * (η / 2)  ⊢ 2 - ε + 2 ≤ 2 * ↑M * (-e + η) -/ linarith [abs_nonneg e]
  --> hL : 2 * N + 2 ≤ 2 * M + 1;  big : 4 + |e| ≤ ↑(2 * M + 1) * (η / 2)
  --> ⊢ ∃ ψ, IsState (2 * M + 1) ψ ∧ En U (2 * M + 1) ψ ≤ ↑(2 * M + 1) * (-e + η)
  · refine (fock_up (by omega) (by omega) (h1.glue .one)).imp fun ψ h => ⟨h.1, h.2.trans ?_⟩
    --> ψ : Finset (Fin (2 * M + 1) × Fin 2) → ℝ
    --> h : IsState (2 * M + 1) ψ ∧ En U (2 * M + 1) ψ ≤ 2 - ε + 0 + 2
    --> ⊢ 2 - ε + 0 + 2 ≤ ↑(2 * M + 1) * (-e + η)
    push_cast at big ⊢; /-> big : 4 + |e| ≤ (2 * ↑M + 1) * (η / 2)  ⊢ 2 - ε + 0 + 2 ≤ (2 * ↑M + 1) * (-e + η) -/ linarith [le_abs_self e]

/-- The double occupancy of every ground state tends to `d`. -/
def Dbl (U d : ℝ) : Prop := ∀ η > 0, ∀ᶠ L : ℕ in atTop, ∀ [NeZero L], ∀ ψ, IsState L ψ →
  (∀ φ, IsState L φ → En U L ψ ≤ En U L φ) → L * (d - η) ≤ mean (pairs L) ψ ∧ mean (pairs L) ψ ≤ L * (d + η)

theorem hellmann {e : ℝ → ℝ} {d : ℝ} (h : ∀ᶠ V in 𝓝 U, Ener V (e V)) (hd : HasDerivAt e d U) : Dbl U d := by
  intro η hη
  --> η : ℝ;  hη : η > 0
  --> ⊢ ∀ᶠ (L : ℕ) in atTop, ∀ [inst : NeZero L] (ψ : Finset (Fin L × Fin 2) → ℝ), IsState L ψ → (∀ (φ : Finset (Fin L × Fin 2) → ℝ), IsState L φ → En U L ψ ≤ En U L φ) → ↑L * (d - η) ≤ mean (pairs L) ψ ∧ mean (pairs L) ψ ≤ ↑L * (d + η)
  obtain ⟨r, r0, hr⟩ := Metric.nhds_basis_closedBall.eventually_iff.1 (h.and (hd.isLittleO.def (half_pos hη)))
  --> r : ℝ;  r0 : 0 < r
  --> hr : ∀ ⦃x : ℝ⦄, x ∈ Metric.closedBall U r → Ener x (e x) ∧ ‖e x - e U - (x - U) • d‖ ≤ η / 2 * ‖x - U‖
  obtain ⟨a1, a2⟩ := hr (x := U + r) (by simp [abs_of_pos r0])
  --> a1 : Ener (U + r) (e (U + r));  a2 : ‖e (U + r) - e U - (U + r - U) • d‖ ≤ η / 2 * ‖U + r - U‖
  obtain ⟨b1, b2⟩ := hr (x := U - r) (by simp [abs_of_pos r0])
  --> b1 : Ener (U - r) (e (U - r));  b2 : ‖e (U - r) - e U - (U - r - U) • d‖ ≤ η / 2 * ‖U - r - U‖
  simp only [add_sub_cancel_left, sub_sub_cancel_left, Real.norm_eq_abs, abs_neg, abs_of_pos r0, smul_eq_mul, abs_le] at a2 b2
  --> a2 : -(η / 2 * r) ≤ e (U + r) - e U - r * d ∧ e (U + r) - e U - r * d ≤ η / 2 * r
  --> b2 : -(η / 2 * r) ≤ e (U - r) - e U - -r * d ∧ e (U - r) - e U - -r * d ≤ η / 2 * r
  have p : 0 < η * r / 4 := by positivity
  filter_upwards [a1 _ p, b1 _ p, h.self_of_nhds _ p] with L h1 h2 h3 _ ψ hψ gs
  --> L : ℕ
  --> h1 : ∀ [inst : NeZero L], (∀ (ψ : Finset (Fin L × Fin 2) → ℝ), IsState L ψ → ↑L * (e (U + r) - η * r / 4) ≤ En (U + r) L ψ) ∧ ∃ ψ, IsState L ψ ∧ En (U + r) L ψ ≤ ↑L * (e (U + r) + η * r / 4)
  --> h2 : ∀ [inst : NeZero L], (∀ (ψ : Finset (Fin L × Fin 2) → ℝ), IsState L ψ → ↑L * (e (U - r) - η * r / 4) ≤ En (U - r) L ψ) ∧ ∃ ψ, IsState L ψ ∧ En (U - r) L ψ ≤ ↑L * (e (U - r) + η * r / 4)
  --> h3 : ∀ [inst : NeZero L], (∀ (ψ : Finset (Fin L × Fin 2) → ℝ), IsState L ψ → ↑L * (e U - η * r / 4) ≤ En U L ψ) ∧ ∃ ψ, IsState L ψ ∧ En U L ψ ≤ ↑L * (e U + η * r / 4)
  --> ψ : Finset (Fin L × Fin 2) → ℝ;  hψ : IsState L ψ
  --> gs : ∀ (φ : Finset (Fin L × Fin 2) → ℝ), IsState L φ → En U L ψ ≤ En U L φ
  obtain ⟨φ, hφ, h4⟩ := h3.2
  --> φ : Finset (Fin L × Fin 2) → ℝ;  hφ : IsState L φ;  h4 : En U L φ ≤ ↑L * (e U + η * r / 4)
  have h5 := (gs φ hφ).trans h4
  --> h5 : En U L ψ ≤ ↑L * (e U + η * r / 4)
  have h6 := h1.1 ψ hψ; have h7 := h2.1 ψ hψ
  --> h6 : ↑L * (e (U + r) - η * r / 4) ≤ En (U + r) L ψ
  --> h7 : ↑L * (e (U - r) - η * r / 4) ≤ En (U - r) L ψ
  unfold En at h5 h6 h7
  --> h5 : U * mean (pairs L) ψ - ∑ x, mean (hop x (x + 1)) ψ ≤ ↑L * (e U + η * r / 4)
  --> h6 : ↑L * (e (U + r) - η * r / 4) ≤ (U + r) * mean (pairs L) ψ - ∑ x, mean (hop x (x + 1)) ψ
  --> h7 : ↑L * (e (U - r) - η * r / 4) ≤ (U - r) * mean (pairs L) ψ - ∑ x, mean (hop x (x + 1)) ψ
  constructor <;> refine le_of_mul_le_mul_left ?_ r0 <;>
    linarith [mul_le_mul_of_nonneg_left a2.1 L.cast_nonneg, mul_le_mul_of_nonneg_left b2.1 L.cast_nonneg]

lemma exists_ground (U : ℝ) (L : ℕ) [NeZero L] : ∃ ψ, IsState L ψ ∧ ∀ φ, IsState L φ → En U L ψ ≤ En U L φ := by
  have c : IsCompact {ψ : Finset (Fin L × Fin 2) → ℝ | IsState L ψ} := by
    refine (isCompact_Icc (a := -1) (b := 1)).of_isClosed_subset ?_ fun ψ h => ?_
    --> ⊢ IsClosed {ψ | IsState L ψ}
    · simp only [IsState, Set.setOf_and, Set.setOf_forall]
      --> ⊢ IsClosed ((⋂ i, ⋂ (_ : #i ≠ L), {x | x i = 0}) ∩ {a | ∑ s, a s ^ 2 = 1})
      exact (isClosed_iInter fun w => isClosed_iInter fun _ => isClosed_eq (by fun_prop) continuous_const).inter
        (isClosed_eq (by fun_prop) continuous_const)
    --> ψ : Finset (Fin L × Fin 2) → ℝ;  h : ψ ∈ {ψ | IsState L ψ}  ⊢ ψ ∈ Set.Icc (-1) 1
    have := fun s => abs_le.1 ((sq_le_one_iff_abs_le_one (ψ s)).1 ((single_le_sum (fun s _ => sq_nonneg (ψ s)) (mem_univ s)).trans h.2.le))
    --> this : ∀ (s : Finset (Fin L × Fin 2)), -1 ≤ ψ s ∧ ψ s ≤ 1
    exact ⟨fun s => (this s).1, fun s => (this s).2⟩
  exact c.exists_isMinOn (f := En U L) ⟨fun s => if s = univ ×ˢ {0} then 1 else 0, fun s h => if_neg (by rintro rfl; simp at h), by simp⟩
    (Continuous.continuousOn (by unfold En mean; /-> ⊢ Continuous fun ψ => U * ψ ⬝ᵥ pairs L *ᵥ ψ - ∑ x, ψ ⬝ᵥ hop x (x + 1) *ᵥ ψ -/ fun_prop))

lemma Dbl.squeeze {d : ℝ} (h : ∀ η > 0, (∃ V > U, ∃ d' ≥ d - η, Dbl V d') ∧ ∃ V < U, ∃ d' ≤ d + η, Dbl V d') : Dbl U d := by
  intro η hη
  --> η : ℝ;  hη : η > 0
  --> ⊢ ∀ᶠ (L : ℕ) in atTop, ∀ [inst : NeZero L] (ψ : Finset (Fin L × Fin 2) → ℝ), IsState L ψ → (∀ (φ : Finset (Fin L × Fin 2) → ℝ), IsState L φ → En U L ψ ≤ En U L φ) → ↑L * (d - η) ≤ mean (pairs L) ψ ∧ mean (pairs L) ψ ≤ ↑L * (d + η)
  have p := half_pos hη
  --> p : 0 < η / 2
  obtain ⟨⟨V, hV, d1, hd1, h1⟩, W, hW, d2, hd2, h2⟩ := h _ p
  --> V : ℝ;  hV : V > U;  d1 : ℝ;  hd1 : d1 ≥ d - η / 2;  h1 : Dbl V d1;  W : ℝ;  hW : W < U;  d2 : ℝ
  --> hd2 : d2 ≤ d + η / 2;  h2 : Dbl W d2
  filter_upwards [h1 _ p, h2 _ p] with L h1 h2 _ ψ hψ gs
  --> L : ℕ
  --> h1 : ∀ [inst : NeZero L] (ψ : Finset (Fin L × Fin 2) → ℝ), IsState L ψ → (∀ (φ : Finset (Fin L × Fin 2) → ℝ), IsState L φ → En V L ψ ≤ En V L φ) → ↑L * (d1 - η / 2) ≤ mean (pairs L) ψ ∧ mean (pairs L) ψ ≤ ↑L * (d1 + η / 2)
  --> h2 : ∀ [inst : NeZero L] (ψ : Finset (Fin L × Fin 2) → ℝ), IsState L ψ → (∀ (φ : Finset (Fin L × Fin 2) → ℝ), IsState L φ → En W L ψ ≤ En W L φ) → ↑L * (d2 - η / 2) ≤ mean (pairs L) ψ ∧ mean (pairs L) ψ ≤ ↑L * (d2 + η / 2)
  --> ψ : Finset (Fin L × Fin 2) → ℝ;  hψ : IsState L ψ
  --> gs : ∀ (φ : Finset (Fin L × Fin 2) → ℝ), IsState L φ → En U L ψ ≤ En U L φ
  obtain ⟨φ, a1, a2⟩ := exists_ground V L
  --> φ : Finset (Fin L × Fin 2) → ℝ;  a1 : IsState L φ
  --> a2 : ∀ (φ_1 : Finset (Fin L × Fin 2) → ℝ), IsState L φ_1 → En V L φ ≤ En V L φ_1
  obtain ⟨χ, b1, b2⟩ := exists_ground W L
  --> χ : Finset (Fin L × Fin 2) → ℝ;  b1 : IsState L χ
  --> b2 : ∀ (φ : Finset (Fin L × Fin 2) → ℝ), IsState L φ → En W L χ ≤ En W L φ
  have c1 := add_le_add (gs φ a1) (a2 ψ hψ)
  --> c1 : En U L ψ + En V L φ ≤ En U L φ + En V L ψ
  have c2 := add_le_add (gs χ b1) (b2 ψ hψ)
  --> c2 : En U L ψ + En W L χ ≤ En U L χ + En W L ψ
  unfold En at c1 c2
  --> c1 : U * mean (pairs L) ψ - ∑ x, mean (hop x (x + 1)) ψ + (V * mean (pairs L) φ - ∑ x, mean (hop x (x + 1)) φ) ≤ U * mean (pairs L) φ - ∑ x, mean (hop x (x + 1)) φ + (V * mean (pairs L) ψ - ∑ x, mean (hop x (x + 1)) ψ)
  --> c2 : U * mean (pairs L) ψ - ∑ x, mean (hop x (x + 1)) ψ + (W * mean (pairs L) χ - ∑ x, mean (hop x (x + 1)) χ) ≤ U * mean (pairs L) χ - ∑ x, mean (hop x (x + 1)) χ + (W * mean (pairs L) ψ - ∑ x, mean (hop x (x + 1)) ψ)
  have : mean (pairs L) φ ≤ mean (pairs L) ψ := le_of_mul_le_mul_left (by linarith) (sub_pos.2 hV)
  have : mean (pairs L) ψ ≤ mean (pairs L) χ := le_of_mul_le_mul_left (by linarith) (sub_pos.2 hW)
  constructor <;> linarith [(h1 φ a1 a2).1, (h2 χ b1 b2).2, mul_le_mul_of_nonneg_left hd1 L.cast_nonneg, mul_le_mul_of_nonneg_left hd2 L.cast_nonneg]

theorem Dbl.claim {d lo hi : ℝ} (h : Dbl repulsion d) (h1 : lo < d) (h2 : d < hi) : Claim lo ∧ ¬Claim hi := by
  simp only [Claim, mean_ham]
  --> ⊢ (∀ᶠ (L : ℕ) in atTop, ∀ [inst : NeZero L] (ψ : Finset (Fin L × Fin 2) → ℝ), IsState L ψ → (∀ (φ : Finset (Fin L × Fin 2) → ℝ), IsState L φ → En repulsion L ψ ≤ En repulsion L φ) → ↑L * lo ≤ mean (pairs L) ψ) ∧ ¬∀ᶠ (L : ℕ) in atTop, ∀ [inst : NeZero L] (ψ : Finset (Fin L × Fin 2) → ℝ), IsState L ψ → (∀ (φ : Finset (Fin L × Fin 2) → ℝ), IsState L φ → En repulsion L ψ ≤ En repulsion L φ) → ↑L * hi ≤ mean (pairs L) ψ
  refine ⟨(h _ (sub_pos.2 h1)).mono fun L h _ ψ a b => by simpa using (h ψ a b).1, fun hc => ?_⟩
  --> hc : ∀ᶠ (L : ℕ) in atTop, ∀ [inst : NeZero L] (ψ : Finset (Fin L × Fin 2) → ℝ), IsState L ψ → (∀ (φ : Finset (Fin L × Fin 2) → ℝ), IsState L φ → En repulsion L ψ ≤ En repulsion L φ) → ↑L * hi ≤ mean (pairs L) ψ
  --> ⊢ False
  obtain ⟨L, a, b, L0⟩ := (hc.and ((h _ (half_pos (sub_pos.2 h2))).and (eventually_gt_atTop 0))).exists
  --> L : ℕ
  --> a : ∀ [inst : NeZero L] (ψ : Finset (Fin L × Fin 2) → ℝ), IsState L ψ → (∀ (φ : Finset (Fin L × Fin 2) → ℝ), IsState L φ → En repulsion L ψ ≤ En repulsion L φ) → ↑L * hi ≤ mean (pairs L) ψ
  --> b : ∀ [inst : NeZero L] (ψ : Finset (Fin L × Fin 2) → ℝ), IsState L ψ → (∀ (φ : Finset (Fin L × Fin 2) → ℝ), IsState L φ → En repulsion L ψ ≤ En repulsion L φ) → ↑L * (d - (hi - d) / 2) ≤ mean (pairs L) ψ ∧ mean (pairs L) ψ ≤ ↑L * (d + (hi - d) / 2)
  --> L0 : 0 < L
  have : NeZero L := ⟨L0.ne'⟩
  obtain ⟨ψ, s, g⟩ := exists_ground repulsion L
  --> ψ : Finset (Fin L × Fin 2) → ℝ;  s : IsState L ψ
  --> g : ∀ (φ : Finset (Fin L × Fin 2) → ℝ), IsState L φ → En repulsion L ψ ≤ En repulsion L φ
  have := le_of_mul_le_mul_left ((a ψ s g).trans (b ψ s g).2) (by exact_mod_cast L0)
  --> this : hi ≤ d + (hi - d) / 2
  linarith

end
end LW
/-! ## The density of momenta is positive at every coupling -/
namespace LW
noncomputable section
open Finset Filter Topology MeasureTheory
open Complex (I)
open scoped Real

lemma circle_sq (a b : ℂ) (h : ∀ q : ℝ, a - I * b * Real.sin q ≠ 0) :
    (a ^ 2 + b ^ 2) * (∫ q in (0 : ℝ)..2 * π, (a - I * b * Real.sin q)⁻¹) ^ 2 = (2 * π) ^ 2 := by
  have a0 : a ≠ 0 := by simpa using h 0
  obtain ⟨p, hp, le⟩ : ∃ p : ℂ, p ^ 2 = a ^ 2 + b ^ 2 ∧ ‖a - p‖ ≤ ‖a + p‖ := by
    obtain ⟨p, hp⟩ := IsAlgClosed.exists_pow_nat_eq (a ^ 2 + b ^ 2) two_pos
    --> p : ℂ;  hp : p ^ 2 = a ^ 2 + b ^ 2
    rcases le_total ‖a - p‖ ‖a + p‖ with l | l
    --> l : ‖a - p‖ ≤ ‖a + p‖
    exacts [⟨p, hp, l⟩, ⟨-p, by simpa, by simpa [← sub_eq_add_neg]⟩]
  have n0 : a + p ≠ 0 := fun e => by
    --> e : a + p = 0  ⊢ False
    rw [e, norm_zero, norm_le_zero_iff] at le; /-> le : a - p = 0 -/ exact a0 (by linear_combination (e + le) / 2)
  obtain ⟨c, r, r1, rfl, rfl⟩ : ∃ c r : ℂ, ‖r‖ ≤ 1 ∧ a = c * (1 - r ^ 2) ∧ b = 2 * c * r := by
    refine ⟨(a + p) / 2, b / (a + p), ?_, by field_simp; linear_combination -hp, by field_simp⟩
    --> ⊢ ‖b / (a + p)‖ ≤ 1
    rw [← sq_le_one_iff₀ (norm_nonneg _), ← norm_pow, show (b / (a + p)) ^ 2 = -((a - p) / (a + p)) by field_simp; /-> ⊢ b ^ 2 = -((a + p) * (a - p)) -/ linear_combination -hp,
      norm_neg, norm_div]
    --> ⊢ ‖a - p‖ / ‖a + p‖ ≤ 1
    exact div_le_one_of_le₀ le (norm_nonneg _)
  --> ⊢ ((c * (1 - r ^ 2)) ^ 2 + (2 * c * r) ^ 2) * (∫ (q : ℝ) in 0..2 * π, (c * (1 - r ^ 2) - I * (2 * c * r) * ↑(Real.sin q))⁻¹) ^ 2 = (2 * ↑π) ^ 2
  have fac : ∀ q : ℝ, c * (1 - r ^ 2) - I * (2 * c * r) * Real.sin q = c * (1 + -r * Complex.exp (q * I)) * (1 + r * Complex.exp (q * -I)) := fun q => by
    --> q : ℝ
    --> ⊢ c * (1 - r ^ 2) - I * (2 * c * r) * ↑(Real.sin q) = c * (1 + -r * Complex.exp (↑q * I)) * (1 + r * Complex.exp (↑q * -I))
    have : Complex.exp (q * I) * Complex.exp (q * -I) = 1 := by simp [← Complex.exp_add]
    rw [Complex.ofReal_sin, Complex.sin, neg_mul_comm]
    --> ⊢ c * (1 - r ^ 2) - I * (2 * c * r) * ((Complex.exp (↑q * -I) - Complex.exp (↑q * I)) * I / 2) = …
    linear_combination c * r ^ 2 * this - c * r * (Complex.exp (q * -I) - Complex.exp (q * I)) * Complex.I_sq
  simp only [fac] at h ⊢
  --> h : ∀ (q : ℝ), c * (1 + -r * Complex.exp (↑q * I)) * (1 + r * Complex.exp (↑q * -I)) ≠ 0
  --> ⊢ … * (∫ (q : ℝ) in 0..2 * π, (c * (1 + -r * Complex.exp (↑q * I)) * (1 + r * Complex.exp (↑q * -I)))⁻¹) ^ 2 = (2 * ↑π) ^ 2
  have r2 : ‖r‖ < 1 := r1.lt_of_ne fun e => by
    --> e : ‖r‖ = 1  ⊢ False
    obtain ⟨q, rfl⟩ := (Complex.norm_eq_one_iff r).1 e
    --> q : ℝ;  r1 : ‖Complex.exp (↑q * I)‖ ≤ 1;  a0 : c * (1 - Complex.exp (↑q * I) ^ 2) ≠ 0
    --> le : ‖c * (1 - Complex.exp (↑q * I) ^ 2) - p‖ ≤ ‖c * (1 - Complex.exp (↑q * I) ^ 2) + p‖
    --> n0 : c * (1 - Complex.exp (↑q * I) ^ 2) + p ≠ 0
    --> hp : p ^ 2 = (c * (1 - Complex.exp (↑q * I) ^ 2)) ^ 2 + (2 * c * Complex.exp (↑q * I)) ^ 2
    --> fac : ∀ (q_1 : ℝ), c * (1 - Complex.exp (↑q * I) ^ 2) - I * (2 * c * Complex.exp (↑q * I)) * ↑(Real.sin q_1) = c * (1 + -Complex.exp (↑q * I) * Complex.exp (↑q_1 * I)) * (1 + Complex.exp (↑q * I) * Complex.exp (↑q_1 * -I))
    --> h : ∀ (q_1 : ℝ), c * (1 + -Complex.exp (↑q * I) * Complex.exp (↑q_1 * I)) * (1 + Complex.exp (↑q * I) * Complex.exp (↑q_1 * -I)) ≠ 0
    --> e : ‖Complex.exp (↑q * I)‖ = 1
    exact h (-q) (by simp [← Complex.exp_add])
  have r3 : 1 + r ^ 2 ≠ 0 := Complex.slitPlane_ne_zero (Complex.mem_slitPlane_of_norm_lt_one (by rw [norm_pow]; /-> ⊢ ‖r‖ ^ 2 < 1 -/ exact pow_lt_one₀ (norm_nonneg _) r2 two_ne_zero))
  have c0 : c ≠ 0 := left_ne_zero_of_mul a0
  have d := fun (r i : ℂ) (hr : ‖r‖ < 1) (hi : i.re = 0) (q : ℝ) =>
    (((((hasDerivAt_id' q).ofReal_comp.mul_const i).cexp).const_mul r).const_add 1).clog_real
      (Complex.mem_slitPlane_of_norm_lt_one (by simpa [Complex.norm_exp, hi]))
  --> d : ∀ (r i : ℂ), ‖r‖ < 1 → i.re = 0 → ∀ (q : ℝ), HasDerivAt (fun t => Complex.log (1 + r * Complex.exp (↑t * i))) (r * (Complex.exp (↑q * i) * (↑1 * i)) / (1 + r * Complex.exp (↑q * i))) q
  rw [intervalIntegral.integral_eq_sub_of_hasDerivAt (f' := fun q : ℝ => (c * (1 + -r * Complex.exp (q * I)) * (1 + r * Complex.exp (q * -I)))⁻¹) (fun q _ => (((hasDerivAt_id' q).ofReal_comp.fun_add
    (((d (-r) I (by simpa) rfl q).fun_sub (d r (-I) r2 (by simp) q)).const_mul I)).div_const (c * (1 + r ^ 2))).congr_deriv ?_)
    ((Continuous.inv₀ (by fun_prop) h).intervalIntegrable _ _)]
  --> ⊢ … * ((↑(2 * π) + I * (Complex.log (1 + -r * Complex.exp (↑(2 * π) * I)) - Complex.log (1 + r * Complex.exp (↑(2 * π) * -I)))) / (c * (1 + r ^ 2)) - (↑0 + I * (Complex.log (1 + -r * Complex.exp (↑0 * I)) - Complex.log (1 + r * Complex.exp (↑0 * -I)))) / (c * (1 + r ^ 2))) ^ 2 = (2 * ↑π) ^ 2
  · simp [Complex.exp_neg]; field_simp; /-> ⊢ ((1 - r ^ 2) ^ 2 + r ^ 2 * 2 ^ 2) * (2 * ↑π + I * (Complex.log (1 + -r) - Complex.log (1 + r)) - I * (Complex.log (1 + -r) - Complex.log (1 + r))) ^ 2 = 2 ^ 2 * ↑π ^ 2 * (1 + r ^ 2) ^ 2 -/ ring
  --> q : ℝ;  x✝ : q ∈ Set.uIcc 0 (2 * π)
  --> ⊢ (↑1 + I * (-r * (Complex.exp (↑q * I) * (↑1 * I)) / (1 + -r * Complex.exp (↑q * I)) - r * (Complex.exp (↑q * -I) * (↑1 * -I)) / (1 + r * Complex.exp (↑q * -I)))) / (c * (1 + r ^ 2)) = …
  have e : Complex.exp (q * I) * Complex.exp (q * -I) = 1 := by simp [← Complex.exp_add]
  have h1 := right_ne_zero_of_mul (h q)
  --> h1 : 1 + r * Complex.exp (↑q * -I) ≠ 0
  have h2 := right_ne_zero_of_mul (left_ne_zero_of_mul (h q))
  --> h2 : 1 + -r * Complex.exp (↑q * I) ≠ 0
  generalize Complex.exp (q * I) = z at *
  --> z : ℂ;  e : z * Complex.exp (↑q * -I) = 1;  h2 : 1 + -r * z ≠ 0
  --> ⊢ (↑1 + I * (-r * (z * (↑1 * I)) / (1 + -r * z) - …)) / (c * (1 + r ^ 2)) = (c * (1 + -r * z) * (1 + r * Complex.exp (↑q * -I)))⁻¹
  generalize Complex.exp (q * -I) = w at *
  --> w : ℂ;  h1 : 1 + r * w ≠ 0;  e : z * w = 1
  --> ⊢ (↑1 + I * (-r * (z * (↑1 * I)) / (1 + -r * z) - r * (w * (↑1 * -I)) / (1 + r * w))) / (c * (1 + r ^ 2)) = (c * (1 + -r * z) * (1 + r * w))⁻¹
  rw [div_sub_div _ _ h2 h1, ← mul_div_assoc, add_div' _ _ _ (mul_ne_zero h2 h1), div_div, ← one_div,
    div_eq_div_iff (mul_ne_zero (mul_ne_zero h2 h1) (mul_ne_zero c0 r3)) (mul_ne_zero (mul_ne_zero c0 h2) h1)]
  --> ⊢ (↑1 * ((1 + -r * z) * (1 + r * w)) + I * (-r * (z * (↑1 * I)) * (1 + r * w) - (1 + -r * z) * (r * (w * (↑1 * -I))))) * (c * (1 + -r * z) * (1 + r * w)) = 1 * ((1 + -r * z) * (1 + r * w) * (c * (1 + r ^ 2)))
  push_cast
  --> ⊢ (1 * ((1 + -r * z) * (1 + r * w)) + I * (-r * (z * (1 * I)) * (1 + r * w) - (1 + -r * z) * (r * (w * (1 * -I))))) * (c * (1 + -r * z) * (1 + r * w)) = …
  linear_combination c * (1 + -r * z) * (1 + r * w) * (r ^ 2 * e + (-r * z * (1 + r * w) + (1 + -r * z) * r * w) * Complex.I_sq)

lemma circle_re (a b : ℂ) (h : ∀ q : ℝ, 0 < a.re + b.im * Real.sin q) : ∃ z : ℂ, (a ^ 2 + b ^ 2) * z ^ 2 = 1 ∧ 0 < z.re ∧
    z.re = avg fun q => Lor (a.re + b.im * Real.sin q) (a.im - b.re * Real.sin q) := by
  have ne : ∀ q : ℝ, a - I * b * Real.sin q ≠ 0 := fun q e => (h q).ne' (by simpa [-Complex.ofReal_sin] using congrArg Complex.re e)
  have c : Continuous fun q : ℝ => (a - I * b * Real.sin q)⁻¹ := Continuous.inv₀ (by fun_prop) ne
  have e : ∀ q : ℝ, (a - I * b * Real.sin q)⁻¹.re = Lor (a.re + b.im * Real.sin q) (a.im - b.re * Real.sin q) := fun q => by
    --> q : ℝ  ⊢ (a - I * b * ↑(Real.sin q))⁻¹.re = Lor (a.re + b.im * Real.sin q) (a.im - b.re * Real.sin q)
    simp [-Complex.ofReal_sin, Lor, Complex.normSq_apply]; /-> ⊢ (a.re + b.im * Real.sin q) / ((a.re + b.im * Real.sin q) * (a.re + b.im * Real.sin q) + (a.im - b.re * Real.sin q) * (a.im - b.re * Real.sin q)) = (a.re + b.im * Real.sin q) / ((a.im - b.re * Real.sin q) ^ 2 + (a.re + b.im * Real.sin q) ^ 2) -/ ring
  have i := Complex.reCLM.intervalIntegral_comp_comm (μ := volume) (c.intervalIntegrable 0 (2 * π))
  --> i : ∫ (x : ℝ) in 0..2 * π, Complex.reCLM (a - I * b * ↑(Real.sin x))⁻¹ = Complex.reCLM (∫ (x : ℝ) in 0..2 * π, (a - I * b * ↑(Real.sin x))⁻¹)
  simp only [Complex.reCLM_apply] at i
  --> i : ∫ (x : ℝ) in 0..2 * π, (a - I * b * ↑(Real.sin x))⁻¹.re = ….re
  refine ⟨(∫ q in (0 : ℝ)..2 * π, (a - I * b * Real.sin q)⁻¹) / (2 * π : ℝ), ?_, ?_, ?_⟩
  --> ⊢ (a ^ 2 + b ^ 2) * ((∫ (q : ℝ) in 0..2 * π, (a - I * b * ↑(Real.sin q))⁻¹) / ↑(2 * π)) ^ 2 = 1
  · rw [div_pow, ← mul_div_assoc, circle_sq a b ne]; /-> ⊢ (2 * ↑π) ^ 2 / ↑(2 * π) ^ 2 = 1 -/ simp
  --> ⊢ 0 < ((∫ (q : ℝ) in 0..2 * π, (a - I * b * ↑(Real.sin q))⁻¹) / ↑(2 * π)).re
  · rw [Complex.div_ofReal_re, ← i]
    --> ⊢ 0 < (∫ (x : ℝ) in 0..2 * π, (a - I * b * ↑(Real.sin x))⁻¹.re) / (2 * π)
    exact div_pos (intervalIntegral.intervalIntegral_pos_of_pos ((Complex.continuous_re.comp c).intervalIntegrable _ _)
      (fun q => e q ▸ Lor_pos (h q) _) Real.two_pi_pos) Real.two_pi_pos
  --> ⊢ ((∫ (q : ℝ) in 0..2 * π, (a - I * b * ↑(Real.sin q))⁻¹) / ↑(2 * π)).re = …
  · rw [Complex.div_ofReal_re, ← i]; /-> ⊢ (∫ (x : ℝ) in 0..2 * π, (a - I * b * ↑(Real.sin x))⁻¹.re) / (2 * π) = … -/ simp only [e, avg]

lemma hasSum_of {f g : ℕ → ℝ} {a b : ℝ} (h : HasSum f a) (e : g = f) (e' : b = a) : HasSum g b := e ▸ e' ▸ h

lemma Lor_coth {y : ℝ} (hy : 0 < y) : HasSum (fun n : ℕ => Lor y (n + 1)) ((π * (Real.cosh (π * y) / Real.sinh (π * y)) - 1 / y) / 2) := by
  have m : (y * I : ℂ) ∈ Complex.integerComplement := by rintro ⟨n, e⟩; /-> n : ℤ;  e : ↑n = ↑y * I  ⊢ False -/ simpa [hy.ne] using congrArg Complex.im e
  have s := (summable_cotTerm m).hasSum
  --> s : HasSum (fun n => cotTerm (↑y * I) n) (∑' (b : ℕ), cotTerm (↑y * I) b)
  rw [← cot_series_rep' m] at s
  --> s : HasSum (fun n => cotTerm (↑y * I) n) (↑π * (↑π * (↑y * I)).cot - 1 / (↑y * I))
  refine hasSum_of ((Complex.hasSum_im s).div_const (-2)) ?_ ?_
  --> ⊢ (fun n => Lor y (↑n + 1)) = fun i => (cotTerm (↑y * I) i).im / -2
  · funext n; simp only [cotTerm, Complex.add_im, im_inv]; simp [Lor]; /-> n : ℕ  ⊢ y / ((↑n + 1) ^ 2 + y ^ 2) = (-(y / ((-1 + -↑n) ^ 2 + y ^ 2)) + -(y / ((↑n + 1) ^ 2 + y ^ 2))) / -2 -/ ring
  --> ⊢ (π * (Real.cosh (π * y) / Real.sinh (π * y)) - 1 / y) / 2 = (↑π * (↑π * (↑y * I)).cot - 1 / (↑y * I)).im / -2
  rw [← mul_assoc, Complex.cot_eq_cos_div_sin, Complex.cos_mul_I, Complex.sin_mul_I, ← div_div, ← Complex.ofReal_mul,
    ← Complex.ofReal_cosh, ← Complex.ofReal_sinh, ← Complex.ofReal_div]
  --> ⊢ … = (↑π * (↑(Real.cosh (π * y) / Real.sinh (π * y)) / I) - 1 / (↑y * I)).im / -2
  generalize Real.cosh (π * y) / Real.sinh (π * y) = c
  --> c : ℝ  ⊢ (π * c - 1 / y) / 2 = (↑π * (↑c / I) - 1 / (↑y * I)).im / -2
  simp; /-> ⊢ (π * c - y⁻¹) / 2 = (-(π * c) + y⁻¹) / -2 -/ ring

lemma Lor_anti {a : ℝ} (ha : 0 < a) (s : ℝ) (m : ℕ) : 0 ≤ Lor a ((4 * m + 2) * s) - Lor a ((4 * m + 4) * s) := by
  rw [sub_nonneg, Lor, Lor, mul_pow, mul_pow]; gcongr; /-> ⊢ 2 ≤ 4 -/ norm_num

lemma Lor_alt {a s : ℝ} (ha : 0 < a) (hs : 0 < s) (K : ℕ) :
    ∑ m ∈ range K, (Lor a ((4 * m + 2) * s) - Lor a ((4 * m + 4) * s)) ≤ 1 / (2 * a) - π / (4 * s * Real.sinh (π * (a / (2 * s)))) := by
  have h1 := Lor_coth (y := a / (2 * s)) (by positivity)
  --> h1 : HasSum (fun n => Lor (a / (2 * s)) (↑n + 1)) ((π * (Real.cosh (π * (a / (2 * s))) / Real.sinh (π * (a / (2 * s)))) - 1 / (a / (2 * s))) / 2)
  have h2 := (Lor_coth (y := a / (4 * s)) (by positivity)).div_const 2
  --> h2 : HasSum (fun i => Lor (a / (4 * s)) (↑i + 1) / 2) ((π * (Real.cosh (π * (a / (4 * s))) / Real.sinh (π * (a / (4 * s)))) - 1 / (a / (4 * s))) / 2 / 2)
  have e : ∀ n : ℕ, Lor (a / (4 * s)) (n + 1) / 2 = Lor (a / (2 * s)) ((2 * n + 1 : ℕ) + 1) := fun n => by
    --> n : ℕ  ⊢ Lor (a / (4 * s)) (↑n + 1) / 2 = Lor (a / (2 * s)) (↑(2 * n + 1) + 1)
    unfold Lor; push_cast; field_simp; /-> ⊢ 4 * (s ^ 2 * 2 ^ 2 * (↑n * 2 + 1 + 1) ^ 2 + a ^ 2) = (4 ^ 2 * s ^ 2 * (↑n + 1) ^ 2 + a ^ 2) * 2 ^ 2 -/ ring
  simp only [e] at h2
  --> h2 : HasSum (fun i => Lor (a / (2 * s)) (↑(2 * i + 1) + 1)) …
  have h3 := (h1.summable.comp_injective (mul_right_injective₀ (two_ne_zero (α := ℕ)))).hasSum
  --> h3 : HasSum ((fun n => Lor (a / (2 * s)) (↑n + 1)) ∘ fun x => 2 * x) (∑' (b : ℕ), ((fun n => Lor (a / (2 * s)) (↑n + 1)) ∘ fun x => 2 * x) b)
  have h4 := (HasSum.even_add_odd (f := fun n : ℕ => Lor (a / (2 * s)) (n + 1)) h3 h2).unique h1
  --> h4 : ∑' (b : ℕ), ((fun n => Lor (a / (2 * s)) (↑n + 1)) ∘ fun x => 2 * x) b + (π * (Real.cosh (π * (a / (4 * s))) / Real.sinh (π * (a / (4 * s)))) - 1 / (a / (4 * s))) / 2 / 2 = (π * (Real.cosh (π * (a / (2 * s))) / Real.sinh (π * (a / (2 * s)))) - 1 / (a / (2 * s))) / 2
  rw [eq_sub_of_add_eq h4] at h3
  --> h3 : HasSum … ((π * (Real.cosh (π * (a / (2 * s))) / Real.sinh (π * (a / (2 * s)))) - 1 / (a / (2 * s))) / 2 - (π * (Real.cosh (π * (a / (4 * s))) / Real.sinh (π * (a / (4 * s)))) - 1 / (a / (4 * s))) / 2 / 2)
  refine sum_le_hasSum _ (fun m _ => Lor_anti ha s m) ?_ (L := SummationFilter.unconditional ℕ)
  --> ⊢ HasSum (fun m => Lor a ((4 * ↑m + 2) * s) - Lor a ((4 * ↑m + 4) * s)) (1 / (2 * a) - …)
  refine hasSum_of ((h3.sub h2).div_const (2 * s)) ?_ ?_
  --> ⊢ … = fun i => (((fun n => Lor (a / (2 * s)) (↑n + 1)) ∘ fun x => 2 * x) i - Lor (a / (2 * s)) (↑(2 * i + 1) + 1)) / (2 * s)
  · funext m; rw [sub_div]; /-> m : ℕ  ⊢ … = … m / (2 * s) - Lor (a / (2 * s)) (↑(2 * m + 1) + 1) / (2 * s) -/ congr 1 <;> simp only [Function.comp, Lor] <;> push_cast <;> field_simp <;> ring
  --> ⊢ 1 / (2 * a) - … = ((π * (Real.cosh (π * (a / (2 * s))) / Real.sinh (π * (a / (2 * s)))) - 1 / (a / (2 * s))) / 2 - (π * (Real.cosh (π * (a / (4 * s))) / Real.sinh (π * (a / (4 * s)))) - 1 / (a / (4 * s))) / 2 / 2 - (π * (Real.cosh (π * (a / (4 * s))) / Real.sinh (π * (a / (4 * s)))) - 1 / (a / (4 * s))) / 2 / 2) / (2 * s)
  rw [show π * (a / (2 * s)) = 2 * (π * (a / (4 * s))) by ring]
  --> ⊢ 1 / (2 * a) - π / (4 * s * Real.sinh (2 * (π * (a / (4 * s))))) = ((π * (Real.cosh (2 * (π * (a / (4 * s)))) / Real.sinh (2 * (π * (a / (4 * s))))) - 1 / (a / (2 * s))) / 2 - … - …) / (2 * s)
  have p : 0 < Real.sinh (π * (a / (4 * s))) := by positivity
  generalize π * (a / (4 * s)) = u at p
  --> u : ℝ;  p : 0 < Real.sinh u
  --> ⊢ 1 / (2 * a) - π / (4 * s * Real.sinh (2 * u)) = ((π * (Real.cosh (2 * u) / Real.sinh (2 * u)) - 1 / (a / (2 * s))) / 2 - (π * (Real.cosh u / Real.sinh u) - 1 / (a / (4 * s))) / 2 / 2 - (π * (Real.cosh u / Real.sinh u) - 1 / (a / (4 * s))) / 2 / 2) / (2 * s)
  rw [Real.sinh_two_mul, show Real.cosh (2 * u) = 2 * Real.cosh u ^ 2 - 1 by linarith [Real.cosh_two_mul u, Real.cosh_sq u]]
  --> ⊢ 1 / (2 * a) - π / (4 * s * (2 * Real.sinh u * Real.cosh u)) = ((π * ((2 * Real.cosh u ^ 2 - 1) / (2 * Real.sinh u * Real.cosh u)) - 1 / (a / (2 * s))) / 2 - … - …) / (2 * s)
  have := Real.cosh_pos u
  --> this : 0 < Real.cosh u
  field_simp; /-> ⊢ 2 ^ 2 * (4 * s * Real.sinh u * Real.cosh u - a * π) = 4 * (a * π * (2 * Real.cosh u ^ 2 - 1) - 2 ^ 2 * s * Real.sinh u * Real.cosh u - Real.cosh u * (a * π * Real.cosh u - 4 * s * Real.sinh u) - Real.cosh u * (a * π * Real.cosh u - 4 * s * Real.sinh u)) -/ ring

lemma avg_sum {ι : Type} (S : Finset ι) {f : ι → ℝ → ℝ} (h : ∀ i, Continuous (f i)) :
    avg (fun x => ∑ i ∈ S, f i x) = ∑ i ∈ S, avg (f i) := by
  simp only [avg, intervalIntegral.integral_finset_sum fun i _ => (h i).intervalIntegrable _ _, sum_div]

lemma avg_le {f g : ℝ → ℝ} (hf : Continuous f) (hg : Continuous g) (h : ∀ x, f x ≤ g x) : avg f ≤ avg g :=
  div_le_div_of_nonneg_right (intervalIntegral.integral_mono Real.two_pi_pos.le (hf.intervalIntegrable _ _) (hg.intervalIntegrable _ _) h) Real.two_pi_pos.le

theorem rhoInf_pos {t : ℝ} (t0 : 0 ≤ t) (κ : ℝ) : 0 < rhoInf t κ := by
  have e : (t * Real.sin κ) ^ 2 + (t * Real.cos κ) ^ 2 = t ^ 2 := by linear_combination t ^ 2 * Real.sin_sq_add_cos_sq κ
  unfold rhoInf
  --> ⊢ 0 < 1 + 2 * (t * Real.cos κ) * avg fun q => Rk 0 (t * Real.sin κ - t * Real.sin q)
  generalize t * Real.sin κ = x at e; generalize t * Real.cos κ = y at e
  --> x y : ℝ;  e : x ^ 2 + y ^ 2 = t ^ 2  ⊢ 0 < 1 + 2 * y * avg fun q => Rk 0 (x - t * Real.sin q)
  rcases eq_or_ne y 0 with rfl | y0
  --> e : x ^ 2 + 0 ^ 2 = t ^ 2  ⊢ 0 < 1 + 2 * 0 * avg fun q => Rk 0 (x - t * Real.sin q)
  · simp
  --> y0 : y ≠ 0
  have xt : |x| < t := abs_lt_of_sq_lt_sq (by linarith [sq_pos_iff.2 y0]) t0
  have tp : 0 < t := (abs_nonneg x).trans_lt xt
  have xs : ∀ q, |x * Real.sin q| < t := fun q => lt_of_le_of_lt (by rw [abs_mul]; exact mul_le_of_le_one_right (abs_nonneg _) (Real.abs_sin_le_one q)) xt
  have pos : ∀ q, 0 < t + x * Real.sin q := fun q => by linarith [(abs_lt.1 (xs q)).1]
  have uq : ∀ c z w : ℂ, c * z ^ 2 = 1 → c * w ^ 2 = 1 → 0 < z.re → 0 < w.re → z = w := fun c z w h1 h2 h3 h4 =>
    (sq_eq_sq_iff_eq_or_eq_neg.1 (mul_left_cancel₀ (left_ne_zero_of_mul_eq_one h1) (h1.trans h2.symm))).resolve_right (by rintro rfl; simp at h3; /-> c w : ℂ;  h2 : c * w ^ 2 = 1;  h4 : 0 < w.re;  h1 : c * (-w) ^ 2 = 1;  h3 : w.re < 0  ⊢ False -/ linarith)
  let f : ℝ → ℝ → ℝ := fun v q => Lor (t + x * Real.sin q) (v * Real.sin q)
  have cf : ∀ v, Continuous (f v) := fun v => Continuous.div (by fun_prop) (by fun_prop) fun q => by have := pos q; /-> v q : ℝ;  this : 0 < t + x * Real.sin q  ⊢ (v * Real.sin q) ^ 2 + (t + x * Real.sin q) ^ 2 ≠ 0 -/ positivity
  have k : ∀ (v : ℝ) (z : ℂ), (⟨v, x⟩ ^ 2 + t ^ 2) * z ^ 2 = 1 → 0 < z.re → z.re = avg (f v) := fun v z h1 h2 => by
    --> v : ℝ;  z : ℂ;  h1 : ({ re := v, im := x } ^ 2 + ↑t ^ 2) * z ^ 2 = 1;  h2 : 0 < z.re
    --> ⊢ z.re = avg (f v)
    obtain ⟨w, a, b, c⟩ := circle_re t ⟨v, x⟩ pos
    --> w : ℂ;  a : (↑t ^ 2 + { re := v, im := x } ^ 2) * w ^ 2 = 1;  b : 0 < w.re
    --> c : w.re = avg fun q => Lor ((↑t).re + { re := v, im := x }.im * Real.sin q) ((↑t).im - { re := v, im := x }.re * Real.sin q)
    rw [add_comm] at a
    --> a : ({ re := v, im := x } ^ 2 + ↑t ^ 2) * w ^ 2 = 1
    rw [uq _ z w h1 a h2 b, c]; /-> ⊢ (avg fun q => Lor ((↑t).re + { re := v, im := x }.im * Real.sin q) ((↑t).im - { re := v, im := x }.re * Real.sin q)) = avg (f v) -/ simp [f, Lor]
  have k1 : ∀ v > 0, (avg fun q => Lor v (x - t * Real.sin q)) = avg (f v) := fun v hv => by
    --> v : ℝ;  hv : v > 0  ⊢ (avg fun q => Lor v (x - t * Real.sin q)) = avg (f v)
    obtain ⟨w, a, b, c⟩ := circle_re ⟨v, x⟩ t (by simpa)
    --> w : ℂ;  a : ({ re := v, im := x } ^ 2 + ↑t ^ 2) * w ^ 2 = 1;  b : 0 < w.re
    --> c : w.re = avg fun q => Lor ({ re := v, im := x }.re + (↑t).im * Real.sin q) ({ re := v, im := x }.im - (↑t).re * Real.sin q)
    rw [← k v w a b, c]; /-> ⊢ … = avg fun q => Lor ({ re := v, im := x }.re + (↑t).im * Real.sin q) ({ re := v, im := x }.im - (↑t).re * Real.sin q) -/ simp
  have k0 : |y|⁻¹ = avg (f 0) := k 0 (|y|⁻¹ : ℝ) (by
    --> ⊢ ({ re := 0, im := x } ^ 2 + ↑t ^ 2) * ↑|y|⁻¹ ^ 2 = 1
    rw [show (⟨0, x⟩ ^ 2 + t ^ 2 : ℂ) = (y ^ 2 : ℝ) by apply Complex.ext <;> simp [sq]; /-> ⊢ -(x * x) + t * t = y * y -/ linarith]
    --> ⊢ ↑(y ^ 2) * ↑|y|⁻¹ ^ 2 = 1
    norm_cast; simp [y0]) (by rw [Complex.ofReal_re]; /-> ⊢ 0 < |y|⁻¹ -/ positivity)
  let g : ℝ → ℝ := fun q => max (Real.sin q - 1 / 2) 0 * (π / (4 * 1 * Real.sinh (π * (2 * t))))
  have cg : Continuous g := by fun_prop
  have g0 : 0 < avg g := div_pos (intervalIntegral.integral_pos Real.two_pi_pos cg.continuousOn (fun q _ => by positivity)
    ⟨π / 2, ⟨by positivity, by linarith [Real.pi_pos]⟩, mul_pos (by norm_num) (by positivity)⟩) Real.two_pi_pos
  set σ := avg fun q => Rk 0 (x - t * Real.sin q)
  --> ⊢ 0 < 1 + 2 * y * σ
  have bd : ∀ K : ℕ, |σ| ≤ |y|⁻¹ / 2 - avg g + 1 / (K + 1) := fun K => by
    --> K : ℕ  ⊢ |σ| ≤ |y|⁻¹ / 2 - avg g + 1 / (↑K + 1)
    have e1 : σ = (avg fun q => ∑ m ∈ range K, (f (4 * m + 2) q - f (4 * m + 4) q)) + avg fun q => Rk (2 * K) (x - t * Real.sin q) := by
      rw [avg_sum _ fun m => by fun_prop]
      --> ⊢ σ = (∑ i ∈ range K, avg fun q => f (4 * ↑i + 2) q - f (4 * ↑i + 4) q) + …
      induction K with
      --> ⊢ σ = (∑ i ∈ range 0, …) + avg fun q => Rk (2 * 0) (x - t * Real.sin q)
      | zero => simp [σ]
      | succ K ih =>
        --> ih : σ = (∑ i ∈ range K, avg fun q => f (4 * ↑i + 2) q - f (4 * ↑i + 4) q) + avg fun q => Rk (2 * K) (x - t * Real.sin q)
        --> ⊢ σ = (∑ i ∈ range (K + 1), …) + avg fun q => Rk (2 * (K + 1)) (x - t * Real.sin q)
        have a := fun n : ℕ => k1 (2 * n + 2) (by positivity)
        --> a : ∀ (n : ℕ), (avg fun q => Lor (2 * ↑n + 2) (x - t * Real.sin q)) = avg (f (2 * ↑n + 2))
        simp (disch := fun_prop) only [← Rk_add, avg_add] at a
        --> a : ∀ (n : ℕ), ((avg fun x_1 => Rk n (x - t * Real.sin x_1)) + avg fun x_1 => Rk (n + 1) (x - t * Real.sin x_1)) = avg (f (2 * ↑n + 2))
        have a1 := a (2 * K); have a2 := a (2 * K + 1)
        --> a1 : ((avg fun x_1 => Rk (2 * K) (x - t * Real.sin x_1)) + avg fun x_1 => Rk (2 * K + 1) (x - t * Real.sin x_1)) = avg (f (2 * ↑(2 * K) + 2))
        --> a2 : ((avg fun x_1 => Rk (2 * K + 1) (x - t * Real.sin x_1)) + avg fun x_1 => Rk (2 * K + 1 + 1) (x - t * Real.sin x_1)) = avg (f (2 * ↑(2 * K + 1) + 2))
        rw [show 2 * ((2 * K : ℕ) : ℝ) + 2 = 4 * K + 2 by push_cast; ring] at a1
        --> a1 : … = avg (f (4 * ↑K + 2))
        rw [show 2 * ((2 * K + 1 : ℕ) : ℝ) + 2 = 4 * K + 4 by push_cast; ring] at a2
        --> a2 : … = avg (f (4 * ↑K + 4))
        rw [sum_range_succ, avg_sub (cf _) (cf _), show 2 * (K + 1) = 2 * K + 1 + 1 from rfl]; /-> ⊢ σ = (∑ x ∈ range K, avg fun q => f (4 * ↑x + 2) q - f (4 * ↑x + 4) q) + (avg (f (4 * ↑K + 2)) - avg (f (4 * ↑K + 4))) + avg fun q => Rk (2 * K + 1 + 1) (x - t * Real.sin q) -/ linarith
    have e2 := avg_le (f := fun _ => 0) (g := fun q => ∑ m ∈ range K, (f (4 * m + 2) q - f (4 * m + 4) q)) (by fun_prop) (by fun_prop)
      fun q => sum_nonneg fun m _ => Lor_anti (pos q) _ _
    --> e2 : (avg fun x => 0) ≤ avg fun q => ∑ m ∈ range K, (f (4 * ↑m + 2) q - f (4 * ↑m + 4) q)
    have e3 := avg_le (g := fun q => 1 / 2 * f 0 q - g q) (f := fun q => ∑ m ∈ range K, (f (4 * m + 2) q - f (4 * m + 4) q)) (by fun_prop) (by fun_prop) fun q => by
      --> q : ℝ  ⊢ ∑ m ∈ range K, (f (4 * ↑m + 2) q - f (4 * ↑m + 4) q) ≤ 1 / 2 * f 0 q - g q
      have p := pos q
      --> p : 0 < t + x * Real.sin q
      rw [show 1 / 2 * f 0 q = 1 / (2 * (t + x * Real.sin q)) by simp [f, Lor]; /-> ⊢ 2⁻¹ * ((t + x * Real.sin q) / (t + x * Real.sin q) ^ 2) = (t + x * Real.sin q)⁻¹ * 2⁻¹ -/ field_simp]
      --> ⊢ ∑ m ∈ range K, (f (4 * ↑m + 2) q - f (4 * ↑m + 4) q) ≤ 1 / (2 * (t + x * Real.sin q)) - g q
      by_cases s0 : Real.sin q = 0
      --> s0 : Real.sin q = 0
      · simp [f, g, s0, t0]
      --> s0 : ¬Real.sin q = 0
      have := Lor_alt p (abs_pos.2 s0) K
      --> this : ∑ m ∈ range K, (Lor (t + x * Real.sin q) ((4 * ↑m + 2) * |Real.sin q|) - Lor (t + x * Real.sin q) ((4 * ↑m + 4) * |Real.sin q|)) ≤ 1 / (2 * (t + x * Real.sin q)) - π / (4 * |Real.sin q| * Real.sinh (π * ((t + x * Real.sin q) / (2 * |Real.sin q|))))
      refine le_trans (by simp [f, Lor, mul_pow]) (this.trans (sub_le_sub_left ?_ _))
      --> ⊢ g q ≤ π / (4 * |Real.sin q| * Real.sinh (π * ((t + x * Real.sin q) / (2 * |Real.sin q|))))
      rcases le_total (Real.sin q) (1 / 2) with h | h
      --> h : Real.sin q ≤ 1 / 2
      · simp only [g]; rw [max_eq_right (by linarith), zero_mul]; /-> ⊢ 0 ≤ π / (4 * |Real.sin q| * Real.sinh (π * ((t + x * Real.sin q) / (2 * |Real.sin q|)))) -/ positivity
      --> h : 1 / 2 ≤ Real.sin q
      refine (mul_le_of_le_one_left (by positivity) (max_le (by linarith [Real.sin_le_one q]) zero_le_one)).trans ?_
      --> ⊢ π / (4 * 1 * Real.sinh (π * (2 * t))) ≤ …
      have : Real.sinh (π * ((t + x * Real.sin q) / (2 * |Real.sin q|))) ≤ Real.sinh (π * (2 * t)) := Real.sinh_le_sinh.2 <|
        mul_le_mul_of_nonneg_left ((div_le_self p.le (by linarith [le_abs_self (Real.sin q)])).trans (by linarith [(abs_lt.1 (xs q)).2])) Real.pi_pos.le
      gcongr _ / (4 * ?_ * ?_); /-> ⊢ |Real.sin q| ≤ 1 -/ exact Real.abs_sin_le_one q
    --> e3 : (avg fun q => ∑ m ∈ range K, (f (4 * ↑m + 2) q - f (4 * ↑m + 4) q)) ≤ avg fun q => 1 / 2 * f 0 q - g q
    rw [avg_const] at e2; rw [avg_sub (by fun_prop) cg, avg_mul, ← k0] at e3
    --> e2 : 0 ≤ avg fun q => ∑ m ∈ range K, (f (4 * ↑m + 2) q - f (4 * ↑m + 4) q)
    --> e3 : (avg fun q => ∑ m ∈ range K, (f (4 * ↑m + 2) q - f (4 * ↑m + 4) q)) ≤ 1 / 2 * |y|⁻¹ - avg g
    rw [e1]; refine (abs_add_le _ _).trans (add_le_add (by rw [abs_of_nonneg e2]; linarith) (avg_abs fun q => (Rk_le _ _).trans ?_))
    --> q : ℝ  ⊢ 1 / (2 * ↑(2 * K) + 2) ≤ 1 / (↑K + 1)
    exact one_div_le_one_div_of_le (by positivity) (by norm_cast; /-> ⊢ K + 1 ≤ 2 * (2 * K) + 2 -/ omega)
  obtain ⟨K, hK⟩ := exists_nat_one_div_lt g0
  --> K : ℕ;  hK : 1 / (↑K + 1) < avg g
  have := mul_lt_mul_of_pos_left (show |σ| < |y|⁻¹ / 2 by linarith [bd K]) (abs_pos.2 y0)
  --> this : |y| * |σ| < |y| * (|y|⁻¹ / 2)
  rw [← abs_mul, ← mul_div_assoc, mul_inv_cancel₀ (abs_ne_zero.2 y0)] at this
  --> this : |y * σ| < 1 / 2
  linarith [(abs_lt.1 this).1]

end
end LW
/-! ## The double occupancy, exactly, for every `U` -/
namespace LW
noncomputable section
open Filter Topology MeasureTheory Real

lemma avg_comm {f : ℝ → ℝ → ℝ} (h : Continuous fun p : ℝ × ℝ => f p.1 p.2) :
    (avg fun x => avg fun y => f x y) = avg fun y => avg fun x => f x y := by
  simp only [avg, intervalIntegral.integral_div]
  --> ⊢ (∫ (x : ℝ) (x_1 : ℝ) in 0..2 * π, f x x_1) / (2 * π) / (2 * π) = (∫ (x : ℝ) (x_1 : ℝ) in 0..2 * π, f x_1 x) / (2 * π) / (2 * π)
  simp only [intervalIntegral.integral_of_le two_pi_pos.le, ← integral_Icc_eq_integral_Ioc]
  --> ⊢ (∫ (x : ℝ) in Set.Icc 0 (2 * π), ∫ (x_1 : ℝ) in Set.Icc 0 (2 * π), f x x_1 ∂volume ∂volume) / (2 * π) / (2 * π) = (∫ (x : ℝ) in Set.Icc 0 (2 * π), ∫ (x_1 : ℝ) in Set.Icc 0 (2 * π), f x_1 x ∂volume ∂volume) / (2 * π) / (2 * π)
  rw [integral_integral_swap]
  --> ⊢ Integrable (Function.uncurry f) ((volume.restrict (Set.Icc 0 (2 * π))).prod (volume.restrict (Set.Icc 0 (2 * π))))
  rw [Measure.prod_restrict]
  --> ⊢ Integrable (Function.uncurry f) ((volume.prod volume).restrict (Set.Icc 0 (2 * π) ×ˢ Set.Icc 0 (2 * π)))
  exact h.continuousOn.integrableOn_compact (isCompact_Icc.prod isCompact_Icc)

lemma avg_shift {f : ℝ → ℝ} (h : Function.Periodic f (2 * π)) (a : ℝ) : (avg fun x => f (x + a)) = avg f := by
  rw [avg, intervalIntegral.integral_comp_add_right, zero_add, add_comm, h.intervalIntegral_add_eq a 0, zero_add, avg]

lemma avg_double {f : ℝ → ℝ} (h : Function.Periodic f (2 * π)) (c : Continuous f) : (avg fun x => f (2 * x)) = avg f := by
  have := h.intervalIntegral_add_zsmul_eq 2 0 fun _ _ => c.intervalIntegrable _ _
  --> this : ∫ (x : ℝ) in 0..0 + 2 • (2 * π), f x = 2 • ∫ (x : ℝ) in 0..0 + 2 * π, f x
  simp only [zero_add, zsmul_eq_mul, Int.cast_ofNat] at this
  --> this : ∫ (x : ℝ) in 0..2 * (2 * π), f x = 2 * ∫ (x : ℝ) in 0..2 * π, f x
  simp [avg, this]

lemma avg_exact {F f : ℝ → ℝ} (h : ∀ x, HasDerivAt F (f x) x) (c : Continuous f) (p : F (2 * π) = F 0) : avg f = 0 := by
  simp [avg, intervalIntegral.integral_eq_sub_of_hasDerivAt (fun x _ => h x) (c.intervalIntegrable _ _), p]

lemma avg_deriv {f g : ℝ → ℝ → ℝ} (hf : ∀ t, Continuous (f t)) (hg : Continuous fun p : ℝ × ℝ => g p.1 p.2)
    (h : ∀ t x, HasDerivAt (f · x) (g t x) t) (t : ℝ) : HasDerivAt (fun t => avg (f t)) (avg (g t)) t := by
  obtain ⟨C, hC⟩ := ((isCompact_closedBall t 1).prod (isCompact_uIcc (a := 0) (b := 2 * π))).exists_bound_of_continuousOn hg.continuousOn
  --> C : ℝ;  hC : ∀ x ∈ Metric.closedBall t 1 ×ˢ Set.uIcc 0 (2 * π), ‖g x.1 x.2‖ ≤ C
  exact (intervalIntegral.hasDerivAt_integral_of_dominated_loc_of_deriv_le (F := f) (F' := g) (bound := fun _ => C) (Metric.closedBall_mem_nhds t one_pos)
    (.of_forall fun t => (hf t).aestronglyMeasurable) ((hf t).intervalIntegrable _ _)
    (hg.comp (Continuous.prodMk_right t)).aestronglyMeasurable (.of_forall fun x hx s hs => hC (s, x) ⟨hs, Set.uIoc_subset_uIcc hx⟩)
    intervalIntegrable_const (.of_forall fun x _ s _ => h s x)).2.div_const _

/-- The mean of `f (sin a * sin b)` over two angles. -/
def avg2 (f : ℝ → ℝ) : ℝ := avg fun a => avg fun b => f (sin a * sin b)

lemma avg2_eq {f : ℝ → ℝ} (c : Continuous f) : (avg fun q => avg fun k => f (sin k - sin q)) = avg2 fun y => f (2 * y) := by
  have e : ∀ q, (avg fun k => f (sin k - sin q)) = avg fun a => f (sin (2 * a + q) - sin q) := fun q =>
    (avg_shift (by simp) q).symm.trans (avg_double (f := fun k => f (sin (k + q) - sin q)) (by simp [add_right_comm _ (2 * π)]) (by fun_prop)).symm
  simp only [e]; rw [avg_comm (by fun_prop), avg2]
  --> ⊢ (avg fun y => avg fun x => f (sin (2 * y + x) - sin x)) = avg fun a => avg fun b => f (2 * (sin a * sin b))
  congr 1; funext a
  --> a : ℝ  ⊢ (avg fun x => f (sin (2 * a + x) - sin x)) = avg fun b => f (2 * (sin a * sin b))
  rw [← avg_shift (f := fun b => f (2 * (sin a * sin b))) (by simp) (a + π / 2)]
  --> ⊢ (avg fun x => f (sin (2 * a + x) - sin x)) = avg fun x => f (2 * (sin a * sin (x + (a + π / 2))))
  congr 1; funext q
  --> q : ℝ  ⊢ f (sin (2 * a + q) - sin q) = f (2 * (sin a * sin (q + (a + π / 2))))
  rw [sin_sub_sin, ← add_assoc, sin_add_pi_div_two]; /-> ⊢ f (2 * sin ((2 * a + q - q) / 2) * cos ((2 * a + q + q) / 2)) = f (2 * (sin a * cos (q + a))) -/ ring_nf

/-- The double occupancy at `U = 4 / t`. -/
def dd (t : ℝ) : ℝ := avg2 fun y => 2 * (t * y) ^ 2 * Rk 0 (2 * (t * y))

lemma en_deriv (t : ℝ) : ∃ d, HasDerivAt en d t ∧ dd t = t ^ 2 / 4 * d := by
  obtain ⟨P, hP⟩ : ∃ P : ℝ → ℝ, ∀ x, HasDerivAt P (Rk 0 x) x := ⟨_, fun x => ((Rk_cont 0).integral_hasStrictDerivAt 0 x).hasDerivAt⟩
  have cP : Continuous P := continuous_iff_continuousAt.2 fun x => (hP x).continuousAt
  have e : en = fun t => avg fun q => avg fun k => 4 * sin k * P (t * (sin k - sin q)) := by
    funext t
    --> ⊢ en t = avg fun q => avg fun k => 4 * sin k * P (t * (sin k - sin q))
    have e1 : en t = avg fun k => avg fun q => 4 * t * cos k ^ 2 * Rk 0 (t * (sin k - sin q)) := by
      rw [en, ← sub_eq_zero, ← avg_sub (by unfold rhoInf; fun_prop) (by fun_prop), ← avg_cos (f := fun _ => 2) continuous_const]
      --> ⊢ (avg fun x => 2 * cos x * rhoInf t x - avg fun q => 4 * t * cos x ^ 2 * Rk 0 (t * (sin x - sin q))) = avg fun x => 2 * cos x
      congr 1; funext k; simp only [rhoInf, avg_mul, mul_sub]; /-> k : ℝ  ⊢ (2 * cos k * (1 + 2 * (t * cos k) * avg fun q => Rk 0 (t * sin k - t * sin q)) - 4 * t * cos k ^ 2 * avg fun x => Rk 0 (t * sin k - t * sin x)) = 2 * cos k -/ ring
    rw [e1, avg_comm (by fun_prop)]; congr 1; funext q
    --> q : ℝ  ⊢ (avg fun x => 4 * t * cos x ^ 2 * Rk 0 (t * (sin x - sin q))) = …
    rw [← sub_eq_zero, ← avg_sub (by fun_prop) (by fun_prop)]
    --> ⊢ (avg fun x => 4 * t * cos x ^ 2 * Rk 0 (t * (sin x - sin q)) - 4 * sin x * P (t * (sin x - sin q))) = 0
    exact avg_exact (fun k => (((hasDerivAt_cos k).const_mul 4).fun_mul ((hP _).comp k (((hasDerivAt_sin k).sub_const (sin q)).const_mul t))).congr_deriv
      (by simp only [Function.comp]; ring)) (by fun_prop) (by simp)
  let g : ℝ → ℝ → ℝ → ℝ := fun t q k => 4 * sin k * (Rk 0 (t * (sin k - sin q)) * (1 * (sin k - sin q)))
  refine ⟨avg fun q => avg (g t q), ?_, ?_⟩
  --> ⊢ HasDerivAt en (avg fun q => avg (g t q)) t
  · rw [e]
    --> ⊢ HasDerivAt (fun t => avg fun q => avg fun k => 4 * sin k * P (t * (sin k - sin q))) (avg fun q => avg (g t q)) t
    exact avg_deriv (g := fun t q => avg (g t q)) (fun t => by fun_prop) (by fun_prop) (fun t q => avg_deriv (g := fun t => g t q) (fun t => by fun_prop) (by fun_prop)
      (fun t k => ((hP _).comp t ((hasDerivAt_id' t).mul_const _)).const_mul _) t) t
  --> ⊢ dd t = t ^ 2 / 4 * avg fun q => avg (g t q)
  have s := avg_comm (f := g t) (by fun_prop)
  --> s : (avg fun x => avg fun y => g t x y) = avg fun y => avg fun x => g t x y
  have h := avg2_eq (f := fun y => (t * y) ^ 2 / 2 * Rk 0 (t * y)) (by fun_prop)
  --> h : (avg fun q => avg fun k => (t * (sin k - sin q)) ^ 2 / 2 * Rk 0 (t * (sin k - sin q))) = avg2 fun y => (t * (2 * y)) ^ 2 / 2 * Rk 0 (t * (2 * y))
  have : ∀ q k, (t * (sin k - sin q)) ^ 2 / 2 * Rk 0 (t * (sin k - sin q)) = t ^ 2 / 8 * (g t q k + g t k q) := fun q k => by
    --> q k : ℝ
    --> ⊢ (t * (sin k - sin q)) ^ 2 / 2 * Rk 0 (t * (sin k - sin q)) = t ^ 2 / 8 * (g t q k + g t k q)
    have : ∀ x, Rk 0 (-x) = Rk 0 x := by simp [Rk]
    simp only [g]; rw [← this (t * (sin q - sin k)), ← mul_neg, neg_sub]; /-> ⊢ … = t ^ 2 / 8 * (4 * sin k * (Rk 0 (t * (sin k - sin q)) * (1 * (sin k - sin q))) + 4 * sin q * (Rk 0 (t * (sin k - sin q)) * (1 * (sin q - sin k)))) -/ ring
  simp (disch := fun_prop) only [this, avg_mul, avg_add] at h
  --> h : t ^ 2 / 8 * ((avg fun x => avg (g t x)) + avg fun x => avg fun x_1 => g t x_1 x) = …
  rw [show dd t = avg2 fun y => (t * (2 * y)) ^ 2 / 2 * Rk 0 (t * (2 * y)) by unfold dd; congr 1; funext y; ring_nf, ← h, ← s]; /-> ⊢ t ^ 2 / 8 * ((avg fun x => avg (g t x)) + avg fun x => avg fun y => g t x y) = … -/ ring

theorem lieb_wu {U : ℝ} (hU : 0 < U) : HasEnergy U (en (4 / U)) := by
  simpa using hasEnergy_of (t := 4 / U) (T := 4 / U + 1) ⟨by positivity, by simp⟩ fun t ht => rhoInf_pos ht.1

lemma en_derivU {U : ℝ} (hU : 0 < U) : HasDerivAt (fun U => en (4 / U)) (-dd (4 / U)) U := by
  obtain ⟨d, h, e⟩ := en_deriv (4 / U)
  --> d : ℝ;  h : HasDerivAt en d (4 / U);  e : dd (4 / U) = (4 / U) ^ 2 / 4 * d
  exact (h.comp U ((hasDerivAt_const U 4).fun_div (hasDerivAt_id' U) hU.ne')).congr_deriv (by rw [e]; /-> ⊢ d * ((0 * U - 4 * 1) / U ^ 2) = -((4 / U) ^ 2 / 4 * d) -/ ring)

theorem dbl_pos {U : ℝ} (hU : 0 < U) : Dbl U (dd (4 / U)) :=
  hellmann ((eventually_gt_nhds hU).mono fun _ h => (lieb_wu h).ener) ((en_derivU hU).fun_neg.congr_deriv (neg_neg _))

theorem dbl_neg {U : ℝ} (hU : U < 0) : Dbl U (1 / 2 - dd (4 / -U)) :=
  hellmann (e := fun V => -(en (4 / -V) + -V / 2))
    ((eventually_lt_nhds hU).mono fun V h => by simpa only [neg_neg] using (lieb_wu (neg_pos.2 h)).neg.ener)
    ((((en_derivU (neg_pos.2 hU)).comp U (hasDerivAt_neg' U)).fun_add ((hasDerivAt_neg' U).div_const 2)).fun_neg.congr_deriv (by ring))

lemma Rk_tail (x : ℝ) : |x * (x ^ 2 * Rk 0 x - 1 / 2)| ≤ 4 := by
  let f : ℝ → ℝ := fun w => exp (-2 * w) / (1 + exp (-2 * w))
  have f0 : ∀ w, 0 ≤ f w := fun w => by positivity
  have f1 : ∀ w, f w ≤ 1 := fun w => div_le_one_of_le₀ (by simp) (by positivity)
  have f2 : ∀ w, f w ≤ exp (-2 * w) := fun w => div_le_self (exp_pos _).le (by linarith [exp_pos (-2 * w)])
  have df : ∀ w, HasDerivAt f (-2 * f w * (1 - f w)) w := fun w => by
    --> w : ℝ  ⊢ HasDerivAt f (-2 * f w * (1 - f w)) w
    have := ((hasDerivAt_id' w).const_mul (-2)).exp
    --> this : HasDerivAt (fun x => rexp (-2 * x)) (rexp (-2 * w) * (-2 * 1)) w
    exact (this.fun_div (this.const_add 1) (by positivity)).congr_deriv (by simp only [f]; field_simp; /-> ⊢ -(1 + rexp (-(2 * w))) - -rexp (-(2 * w)) = -(1 + rexp (-(2 * w)) - rexp (-(2 * w))) -/ ring)
  have lf : Tendsto f atTop (𝓝 0) := squeeze_zero f0 f2 (tendsto_exp_atBot.comp (tendsto_id.const_mul_atTop_of_neg (by norm_num)))
  have e : Rk 0 x = ∫ w in Set.Ioi 0, f w * cos (x * w) := by unfold Rk; congr 1; funext w; simp [f]; /-> w : ℝ  ⊢ rexp (-(2 * w)) * cos (x * w) * (1 + rexp (-(2 * w)))⁻¹ = rexp (-(2 * w)) / (1 + rexp (-(2 * w))) * cos (x * w) -/ ring
  have z : f 0 = 1 / 2 := by norm_num [f]
  clear_value f
  have cf : Continuous f := continuous_iff_continuousAt.2 fun x => (df x).continuousAt
  have i := exp_neg_integrableOn_Ioi 0 two_pos
  --> i : IntegrableOn (fun x => rexp (-2 * x)) (Set.Ioi 0) volume
  have fa : ∀ w, |f w| ≤ exp (-2 * w) := fun w => (abs_of_nonneg (f0 w)).trans_le (f2 w)
  have i1 : IntegrableOn (fun w => f w * cos (x * w)) (Set.Ioi 0) := i.mono' (Continuous.aestronglyMeasurable (by fun_prop))
    (.of_forall fun w => (abs_mul_le' (fa w) (abs_cos_le_one _)).trans (by simp))
  have b : ∀ w, ‖f w * (1 - f w) * (1 - 6 * f w * (1 - f w)) * sin (x * w)‖ ≤ exp (-2 * w) := fun w => by
    --> w : ℝ  ⊢ ‖f w * (1 - f w) * (1 - 6 * f w * (1 - f w)) * sin (x * w)‖ ≤ rexp (-2 * w)
    have := f0 w; have := f1 w
    --> this✝ : 0 ≤ f w;  this : f w ≤ 1
    exact (abs_mul_le' (abs_mul_le' (B := 1) (abs_mul_le' (B := 1) (fa w) (abs_le.2 ⟨by linarith, by linarith⟩))
      (abs_le.2 ⟨by nlinarith [sq_nonneg (f w - 1 / 2)], by nlinarith⟩)) (abs_sin_le_one _)).trans (by simp)
  have i2 := i.mono' (Continuous.aestronglyMeasurable (by fun_prop)) (.of_forall b)
  --> i2 : Integrable (fun x_1 => f x_1 * (1 - f x_1) * (1 - 6 * f x_1 * (1 - f x_1)) * sin (x * x_1)) (volume.restrict (Set.Ioi 0))
  have n := norm_integral_le_of_norm_le i (.of_forall b)
  --> n : ‖∫ (x_1 : ℝ) in Set.Ioi 0, f x_1 * (1 - f x_1) * (1 - 6 * f x_1 * (1 - f x_1)) * sin (x * x_1)‖ ≤ ∫ (x : ℝ) in Set.Ioi 0, rexp (-2 * x)
  have dl := fun w => (hasDerivAt_id' w).const_mul x
  --> dl : ∀ (w : ℝ), HasDerivAt (fun y => x * y) (x * 1) w
  have lim : ∀ p s : ℝ → ℝ, Continuous p → p 0 = 0 → (∀ w, |s w| ≤ 1) → Tendsto (fun w => p (f w) * s w) atTop (𝓝 0) := fun p s c p0 h =>
    squeeze_zero_norm (fun w => abs_mul_le' le_rfl (h w)) (by simpa [p0] using ((c.tendsto 0).comp lf).abs)
  have := integral_Ioi_of_hasDerivAt_of_tendsto' (a := 0)
    (f := fun w => f w * (x ^ 2 - 4 * (1 - f w) * (1 - 2 * f w)) * sin (x * w) - 2 * x * f w * (1 - f w) * cos (x * w))
    (fun w _ => ((((df w).fun_mul (((((df w).const_sub 1).const_mul 4).fun_mul (((df w).const_mul 2).const_sub 1)).const_sub _)).fun_mul (dl w).sin).fun_sub
      ((((df w).const_mul _).fun_mul ((df w).const_sub 1)).fun_mul (dl w).cos)).congr_deriv (by simp only [Pi.sub_apply]; /-> w : ℝ;  x✝ : w ∈ Set.Ici 0  ⊢ (long) -/ ring))
    ((i1.const_mul (x ^ 3)).sub (i2.const_mul (-8)))
    ((lim (fun f => f * (x ^ 2 - 4 * (1 - f) * (1 - 2 * f))) _ (by fun_prop) (by simp) fun w => abs_sin_le_one _).sub
      (lim (fun f => 2 * x * f * (1 - f)) _ (by fun_prop) (by simp) fun w => abs_cos_le_one _))
  --> this : ∫ (x_1 : ℝ) in Set.Ioi 0, ((fun x_2 => x ^ 3 * (f x_2 * cos (x * x_2))) - fun x_2 => -8 * (f x_2 * (1 - f x_2) * (1 - 6 * f x_2 * (1 - f x_2)) * sin (x * x_2))) x_1 = 0 - 0 - (f 0 * (x ^ 2 - 4 * (1 - f 0) * (1 - 2 * f 0)) * sin (x * 0) - 2 * x * f 0 * (1 - f 0) * cos (x * 0))
  rw [integral_sub' (i1.const_mul _) (i2.const_mul _), integral_const_mul, integral_const_mul, ← e] at this
  --> this : x ^ 3 * Rk 0 x - -8 * ∫ (a : ℝ) in Set.Ioi 0, f a * (1 - f a) * (1 - 6 * f a * (1 - f a)) * sin (x * a) = …
  rw [integral_exp_mul_Ioi (by norm_num), norm_eq_abs, abs_le] at n
  --> n : -(-rexp (-2 * 0) / -2) ≤ … ∧ ∫ (x_1 : ℝ) in Set.Ioi 0, f x_1 * (1 - f x_1) * (1 - 6 * f x_1 * (1 - f x_1)) * sin (x * x_1) ≤ -rexp (-2 * 0) / -2
  simp only [mul_zero, sin_zero, cos_zero, exp_zero, z] at this n
  --> this : … = 0 - 0 - (0 - 2 * x * (1 / 2) * (1 - 1 / 2) * 1);  n : -(-1 / -2) ≤ … ∧ … ≤ -1 / -2
  exact abs_le.2 ⟨by linarith, by linarith⟩

lemma avg_tendsto {f : ℝ → ℝ → ℝ} {c C : ℝ} (hc : ∀ t, Continuous (f t)) (hb : ∀ t x, |f t x| ≤ C)
    (h : ∀ x, sin x ≠ 0 → Tendsto (f · x) atTop (𝓝 c)) : Tendsto (fun t => avg (f t)) atTop (𝓝 c) := by
  rw [← avg_const c]
  --> ⊢ Tendsto (fun t => avg (f t)) atTop (𝓝 (avg fun x => c))
  exact (intervalIntegral.tendsto_integral_filter_of_dominated_convergence (fun _ => C) (.of_forall fun t => (hc t).aestronglyMeasurable)
    (.of_forall fun t => .of_forall fun x _ => hb t x) intervalIntegrable_const
    (((Set.countable_range fun n : ℤ => n * π).ae_notMem volume).mono fun x hx _ => h x (mt sin_eq_zero_iff.1 hx))).div_const _

theorem dbl_zero : Dbl 0 (1 / 4) := by
  let g : ℝ → ℝ := fun x => 2 * x ^ 2 * Rk 0 (2 * x)
  have b1 : ∀ x, |x| * |g x - 1 / 4| ≤ 1 := fun x => by
    --> x : ℝ  ⊢ |x| * |g x - 1 / 4| ≤ 1
    have := abs_le.1 (Rk_tail (2 * x))
    --> this : -4 ≤ 2 * x * ((2 * x) ^ 2 * Rk 0 (2 * x) - 1 / 2) ∧ 2 * x * ((2 * x) ^ 2 * Rk 0 (2 * x) - 1 / 2) ≤ 4
    rw [← abs_mul, abs_le]; /-> ⊢ -1 ≤ x * (g x - 1 / 4) ∧ x * (g x - 1 / 4) ≤ 1 -/ constructor <;> simp only [g] <;> linarith
  have b2 : ∀ x, |g x| ≤ 2 := fun x => by
    --> x : ℝ  ⊢ |g x| ≤ 2
    rcases le_total |x| 1 with h | h
    --> h : |x| ≤ 1
    · simp only [g, sq]; /-> ⊢ |2 * (x * x) * Rk 0 (2 * x)| ≤ 2 -/ exact (abs_mul_le' (abs_mul_le' abs_two.le (abs_mul_le' h h)) (Rk_le 0 _)).trans (by norm_num)
    --> h : 1 ≤ |x|
    · have := abs_le.1 ((le_mul_of_one_le_left (abs_nonneg _) h).trans (b1 x)); /-> this : -1 ≤ g x - 1 / 4 ∧ g x - 1 / 4 ≤ 1 -/ exact abs_le.2 ⟨by linarith, by linarith⟩
  have l : Tendsto dd atTop (𝓝 (1 / 4)) := avg_tendsto (fun t => by fun_prop) (fun t a => avg_abs fun b => b2 _) fun a ha =>
    avg_tendsto (fun t => by fun_prop) (fun t b => b2 _) fun b hb => tendsto_sub_nhds_zero_iff.1 <| by
      --> a : ℝ;  ha : sin a ≠ 0;  b : ℝ;  hb : sin b ≠ 0
      --> ⊢ Tendsto (fun x => (fun y => 2 * (x * y) ^ 2 * Rk 0 (2 * (x * y))) (sin a * sin b) - 1 / 4) atTop (𝓝 0)
      have := tendsto_abs_atTop_atTop.atTop_mul_const (abs_pos.2 (mul_ne_zero ha hb))
      --> this : Tendsto (fun x => |x| * |sin a * sin b|) atTop atTop
      refine squeeze_zero_norm' ((this.eventually_gt_atTop 0).mono fun t ht => ?_) ((tendsto_const_nhds (x := 1)).div_atTop this)
      --> t : ℝ;  ht : 0 < |t| * |sin a * sin b|
      --> ⊢ ‖(fun y => 2 * (t * y) ^ 2 * Rk 0 (2 * (t * y))) (sin a * sin b) - 1 / 4‖ ≤ 1 / (|t| * |sin a * sin b|)
      rw [le_div_iff₀' ht, ← abs_mul]; /-> ⊢ |t * (sin a * sin b)| * ‖(fun y => 2 * (t * y) ^ 2 * Rk 0 (2 * (t * y))) (sin a * sin b) - 1 / 4‖ ≤ 1 -/ exact b1 _
  refine Dbl.squeeze fun η hη => ?_
  --> η : ℝ;  hη : η > 0  ⊢ (∃ V > 0, ∃ d' ≥ 1 / 4 - η, Dbl V d') ∧ ∃ V < 0, ∃ d' ≤ 1 / 4 + η, Dbl V d'
  obtain ⟨t, h, t0⟩ := ((l.eventually (le_mem_nhds (sub_lt_self _ hη))).and (eventually_gt_atTop 0)).exists
  --> t : ℝ;  h : 1 / 4 - η ≤ dd t;  t0 : 0 < t
  have p : 0 < 4 / t := by positivity
  exact ⟨⟨_, p, _, by simpa using h, dbl_pos p⟩, _, neg_neg_of_pos p, _, by simp; linarith, dbl_neg (neg_neg_of_pos p)⟩

end
end LW
/-! ## Evaluation by Euler's transformation and the arithmetic-geometric mean -/
namespace LW
noncomputable section
open Finset Filter Topology MeasureTheory Real

def ell (a b : ℝ) : ℝ := avg fun x => (√(a ^ 2 + (b ^ 2 - a ^ 2) * sin x ^ 2))⁻¹

lemma mix_bounds (a b x : ℝ) : min a b ≤ a + (b - a) * sin x ^ 2 ∧ a + (b - a) * sin x ^ 2 ≤ max a b := by
  have := sin_sq_le_one x; have := sq_nonneg (sin x)
  --> this✝ : sin x ^ 2 ≤ 1;  this : 0 ≤ sin x ^ 2
  rcases le_total a b with h | h <;> simp only [h, min_eq_left, min_eq_right, max_eq_left, max_eq_right] <;> constructor <;> nlinarith

lemma mix_pos {a b : ℝ} (ha : 0 < a) (hb : 0 < b) (x : ℝ) : 0 < a + (b - a) * sin x ^ 2 := (lt_min ha hb).trans_le (mix_bounds a b x).1

lemma ell_cont {a b : ℝ} (ha : 0 < a) (hb : 0 < b) : Continuous fun x => (√(a ^ 2 + (b ^ 2 - a ^ 2) * sin x ^ 2))⁻¹ :=
  Continuous.inv₀ (by fun_prop) fun x => (sqrt_pos.2 (mix_pos (by positivity) (by positivity) x)).ne'

lemma ell_bounds {a b : ℝ} (ha : 0 < a) (hb : 0 < b) : (max a b)⁻¹ ≤ ell a b ∧ ell a b ≤ (min a b)⁻¹ := by
  constructor
  --> ⊢ (max a b)⁻¹ ≤ ell a b
  · refine (avg_const _).ge.trans (avg_le continuous_const (ell_cont ha hb) fun x =>
      inv_anti₀ (sqrt_pos.2 (mix_pos (by positivity) (by positivity) x)) (sqrt_le_iff.2 ⟨by positivity, (mix_bounds _ _ x).2.trans (max_le ?_ ?_)⟩)) <;> gcongr <;> simp
  --> ⊢ ell a b ≤ (min a b)⁻¹
  · refine le_trans (avg_le (ell_cont ha hb) continuous_const fun x =>
      inv_anti₀ (lt_min ha hb) (le_sqrt_of_sq_le (le_trans (le_min ?_ ?_) (mix_bounds _ _ x).1))) (avg_const _).le <;> gcongr <;> simp

lemma landen {a b : ℝ} (ha : 0 < a) (hb : 0 < b) : ell ((a + b) / 2) √(a * b) = ell a b := by
  have p1 := mix_pos ha hb
  --> p1 : ∀ (x : ℝ), 0 < a + (b - a) * sin x ^ 2
  have p2 := mix_pos (pow_pos ha 2) (pow_pos hb 2)
  --> p2 : ∀ (x : ℝ), 0 < a ^ 2 + (b ^ 2 - a ^ 2) * sin x ^ 2
  let r : ℝ → ℝ := fun x => (b - a) * sin x * cos x / (a + (b - a) * sin x ^ 2)
  have e : ∀ x, 1 + r x ^ 2 = (a ^ 2 + (b ^ 2 - a ^ 2) * sin x ^ 2) / (a + (b - a) * sin x ^ 2) ^ 2 := fun x => by
    --> x : ℝ  ⊢ 1 + r x ^ 2 = (a ^ 2 + (b ^ 2 - a ^ 2) * sin x ^ 2) / (a + (b - a) * sin x ^ 2) ^ 2
    have := p1 x; simp only [r, div_pow, mul_pow, cos_sq']; field_simp; /-> this : 0 < a + (b - a) * sin x ^ 2  ⊢ (a + (b - a) * sin x ^ 2) ^ 2 + (b - a) ^ 2 * sin x ^ 2 * (1 - sin x ^ 2) = a ^ 2 + sin x ^ 2 * (b ^ 2 - a ^ 2) -/ ring
  have d : ∀ x, HasDerivAt (fun x => 2 * x + arctan (r x)) ((a + b) * (a + (b - a) * sin x ^ 2) / (a ^ 2 + (b ^ 2 - a ^ 2) * sin x ^ 2)) x := fun x => by
    --> x : ℝ
    --> ⊢ HasDerivAt (fun x => 2 * x + arctan (r x)) ((a + b) * (a + (b - a) * sin x ^ 2) / (a ^ 2 + (b ^ 2 - a ^ 2) * sin x ^ 2)) x
    have h1 := (p1 x).ne'; have h2 := (p2 x).ne'
    --> h1 : a + (b - a) * sin x ^ 2 ≠ 0;  h2 : a ^ 2 + (b ^ 2 - a ^ 2) * sin x ^ 2 ≠ 0
    have dr : HasDerivAt r _ x := (((hasDerivAt_sin x).const_mul _).fun_mul (hasDerivAt_cos x)).fun_div
      ((((hasDerivAt_sin x).fun_pow 2).const_mul _).const_add _) h1
    --> dr : HasDerivAt r ((((b - a) * cos x * cos x + (b - a) * sin x * -sin x) * (a + (b - a) * sin x ^ 2) - (b - a) * sin x * cos x * ((b - a) * (↑2 * sin x ^ (2 - 1) * cos x))) / (a + (b - a) * sin x ^ 2) ^ 2) x
    refine (((hasDerivAt_id' x).const_mul 2).fun_add dr.arctan).congr_deriv ?_
    --> ⊢ 2 * 1 + 1 / (1 + r x ^ 2) * ((((b - a) * cos x * cos x + (b - a) * sin x * -sin x) * (a + (b - a) * sin x ^ 2) - (b - a) * sin x * cos x * ((b - a) * (↑2 * sin x ^ (2 - 1) * cos x))) / (a + (b - a) * sin x ^ 2) ^ 2) = (a + b) * (a + (b - a) * sin x ^ 2) / …
    rw [e, one_div_div, div_mul_div_cancel₀' (pow_ne_zero 2 h1), add_div' _ _ _ h2]; congr 1; norm_num
    --> ⊢ 2 * … + (((b - a) * cos x * cos x + -((b - a) * sin x * sin x)) * (a + (b - a) * sin x ^ 2) - (b - a) * sin x * cos x * ((b - a) * (2 * sin x * cos x))) = (a + b) * (a + (b - a) * sin x ^ 2)
    linear_combination (b - a) * (a - (b - a) * sin x ^ 2) * sin_sq_add_cos_sq x
  have c := ell_cont (a := (a + b) / 2) (b := √(a * b)) (by positivity) (by positivity)
  --> c : Continuous fun x => (√(((a + b) / 2) ^ 2 + (√(a * b) ^ 2 - ((a + b) / 2) ^ 2) * sin x ^ 2))⁻¹
  have s := intervalIntegral.integral_comp_mul_deriv (a := 0) (b := 2 * π) (fun x _ => d x)
    (Continuous.div (by fun_prop) (by fun_prop) fun x => (p2 x).ne').continuousOn c
  --> s : ∫ (x : ℝ) in 0..2 * π, ((fun x => (√(((a + b) / 2) ^ 2 + (√(a * b) ^ 2 - ((a + b) / 2) ^ 2) * sin x ^ 2))⁻¹) ∘ fun x => 2 * x + arctan (r x)) x * ((a + b) * (a + (b - a) * sin x ^ 2) / (a ^ 2 + (b ^ 2 - a ^ 2) * sin x ^ 2)) = ∫ (x : ℝ) in 2 * 0 + arctan (r 0)..2 * (2 * π) + arctan (r (2 * π)), (√(((a + b) / 2) ^ 2 + (√(a * b) ^ 2 - ((a + b) / 2) ^ 2) * sin x ^ 2))⁻¹
  have per := Function.Periodic.intervalIntegral_add_zsmul_eq (T := 2 * π) (by simp) 2 0 fun u v => c.intervalIntegrable u v
  --> per : ∫ (x : ℝ) in 0..0 + 2 • (2 * π), (√(((a + b) / 2) ^ 2 + (√(a * b) ^ 2 - ((a + b) / 2) ^ 2) * sin x ^ 2))⁻¹ = 2 • ∫ (x : ℝ) in 0..0 + 2 * π, (√(((a + b) / 2) ^ 2 + (√(a * b) ^ 2 - ((a + b) / 2) ^ 2) * sin x ^ 2))⁻¹
  rw [intervalIntegral.integral_congr (g := fun x => 2 * (√(a ^ 2 + (b ^ 2 - a ^ 2) * sin x ^ 2))⁻¹), intervalIntegral.integral_const_mul] at s
  --> s : 2 * ∫ (x : ℝ) in 0..2 * π, (√…)⁻¹ = …
  · simp only [r, sin_zero, sin_two_pi, mul_zero, zero_mul, zero_div, arctan_zero, add_zero, zero_add, zsmul_eq_mul, Int.cast_ofNat] at s per
    --> s : … = ∫ (x : ℝ) in 0..2 * (2 * π), …
    --> per : ∫ (x : ℝ) in 0..2 * (2 * π), … = 2 * ∫ (x : ℝ) in 0..2 * π, …
    unfold ell avg; congr 1; /-> ⊢ ∫ (x : ℝ) in 0..2 * π, (fun x => (√(((a + b) / 2) ^ 2 + (√(a * b) ^ 2 - ((a + b) / 2) ^ 2) * sin x ^ 2))⁻¹) x = ∫ (x : ℝ) in 0..2 * π, (fun x => (√(a ^ 2 + (b ^ 2 - a ^ 2) * sin x ^ 2))⁻¹) x -/ linarith
  --> ⊢ Set.EqOn (fun x => ((fun x => (√(((a + b) / 2) ^ 2 + (√(a * b) ^ 2 - ((a + b) / 2) ^ 2) * sin x ^ 2))⁻¹) ∘ fun x => 2 * x + arctan (r x)) x * ((a + b) * (a + (b - a) * sin x ^ 2) / (a ^ 2 + (b ^ 2 - a ^ 2) * sin x ^ 2))) (fun x => 2 * (√(a ^ 2 + (b ^ 2 - a ^ 2) * sin x ^ 2))⁻¹) (Set.uIcc 0 (2 * π))
  intro x _
  --> x : ℝ;  a✝ : x ∈ Set.uIcc 0 (2 * π)
  --> ⊢ (fun x => ((fun x => (√(((a + b) / 2) ^ 2 + (√(a * b) ^ 2 - ((a + b) / 2) ^ 2) * sin x ^ 2))⁻¹) ∘ fun x => 2 * x + arctan (r x)) x * ((a + b) * (a + (b - a) * sin x ^ 2) / (a ^ 2 + (b ^ 2 - a ^ 2) * sin x ^ 2))) x = (fun x => 2 * (√(a ^ 2 + (b ^ 2 - a ^ 2) * sin x ^ 2))⁻¹) x
  have h1 := p1 x; have h2 := p2 x
  --> h1 : 0 < a + (b - a) * sin x ^ 2;  h2 : 0 < a ^ 2 + (b ^ 2 - a ^ 2) * sin x ^ 2
  have e2 : sin (2 * x + arctan (r x)) ^ 2 = (a + b) ^ 2 * sin x ^ 2 * (1 - sin x ^ 2) / (a ^ 2 + (b ^ 2 - a ^ 2) * sin x ^ 2) := by
    have : sin (2 * x) * 1 + cos (2 * x) * r x = (a + b) * sin x * cos x / (a + (b - a) * sin x ^ 2) := by
      simp only [sin_two_mul, cos_two_mul, cos_sq', r, ← mul_div_assoc]; rw [add_div' _ _ _ h1.ne']; congr 1; /-> ⊢ 2 * sin x * cos x * 1 * (a + (b - a) * sin x ^ 2) + (2 * (1 - sin x ^ 2) - 1) * ((b - a) * sin x * cos x) = (a + b) * sin x * cos x -/ ring
    rw [sin_add, sin_arctan, cos_arctan, ← mul_div_assoc, ← mul_div_assoc, ← add_div, this, div_pow, sq_sqrt (by positivity), e, div_pow,
      div_div_div_cancel_right₀ (by positivity), mul_pow, mul_pow, cos_sq']
  have e3 : ((a + b) / 2) ^ 2 + (√(a * b) ^ 2 - ((a + b) / 2) ^ 2) * sin (2 * x + arctan (r x)) ^ 2 =
      ((a + b) / 2 * (a + (b - a) * sin x ^ 2)) ^ 2 / (a ^ 2 + (b ^ 2 - a ^ 2) * sin x ^ 2) := by
    rw [e2, sq_sqrt (by positivity), ← mul_div_assoc, add_div' _ _ _ h2.ne']; congr 1; /-> ⊢ ((a + b) / 2) ^ 2 * … + (a * b - ((a + b) / 2) ^ 2) * ((a + b) ^ 2 * sin x ^ 2 * (1 - sin x ^ 2)) = ((a + b) / 2 * (a + (b - a) * sin x ^ 2)) ^ 2 -/ ring
  simp only [Function.comp, e3]
  --> ⊢ (√(((a + b) / 2 * (a + (b - a) * sin x ^ 2)) ^ 2 / …))⁻¹ * ((a + b) * (a + (b - a) * sin x ^ 2) / …) = 2 * (√(a ^ 2 + (b ^ 2 - a ^ 2) * sin x ^ 2))⁻¹
  generalize a ^ 2 + (b ^ 2 - a ^ 2) * sin x ^ 2 = D at h2
  --> D : ℝ;  h2 : 0 < D  ⊢ (√(… / D))⁻¹ * ((a + b) * (a + (b - a) * sin x ^ 2) / D) = 2 * (√D)⁻¹
  generalize a + (b - a) * sin x ^ 2 = E at h1
  --> E : ℝ;  h1 : 0 < E  ⊢ (√(((a + b) / 2 * E) ^ 2 / D))⁻¹ * ((a + b) * E / D) = 2 * (√D)⁻¹
  rw [sqrt_div (by positivity), sqrt_sq (by positivity)]; field_simp; /-> ⊢ √D ^ 2 = D -/ exact sq_sqrt h2.le

lemma avg_Lor {n : ℝ} (hn : 0 < n) (c : ℝ) : (avg fun b => Lor n (c * sin b)) = (√(n ^ 2 + c ^ 2))⁻¹ := by
  obtain ⟨z, h1, h2, h3⟩ := circle_re n (-c : ℝ) (by simpa)
  --> z : ℂ;  h1 : (↑n ^ 2 + ↑(-c) ^ 2) * z ^ 2 = 1;  h2 : 0 < z.re
  --> h3 : z.re = avg fun q => Lor ((↑n).re + (↑(-c)).im * sin q) ((↑n).im - (↑(-c)).re * sin q)
  have p : 0 < √(n ^ 2 + c ^ 2) := by positivity
  have : (√(n ^ 2 + c ^ 2) * z) ^ 2 = 1 := by rw [← h1, mul_pow, ← Complex.ofReal_pow, sq_sqrt (by positivity)]; /-> ⊢ ↑(n ^ 2 + c ^ 2) * z ^ 2 = (↑n ^ 2 + ↑(-c) ^ 2) * z ^ 2 -/ simp
  refine Eq.trans (by simpa using h3.symm) (eq_inv_of_mul_eq_one_right (b := z.re) ?_)
  --> ⊢ √(n ^ 2 + c ^ 2) * z.re = 1
  rcases sq_eq_one_iff.1 this with e | e <;> have := congrArg Complex.re e <;> simp at this <;> nlinarith

/-- One term of the alternating series for the double occupancy. -/
def term (t n : ℝ) : ℝ := avg2 fun y => (t * y) ^ 2 * Lor n (t * y)

lemma avg2_sub {f g : ℝ → ℝ} (hf : Continuous f) (hg : Continuous g) : avg2 (fun x => f x - g x) = avg2 f - avg2 g := by
  simp (disch := fun_prop) only [avg2, avg_sub]
lemma avg2_mul (c : ℝ) (f : ℝ → ℝ) : avg2 (fun x => c * f x) = c * avg2 f := by simp only [avg2, avg_mul]
lemma avg2_sum {ι : Type} (S : Finset ι) {f : ι → ℝ → ℝ} (h : ∀ i, Continuous (f i)) :
    avg2 (fun x => ∑ i ∈ S, f i x) = ∑ i ∈ S, avg2 (f i) := by
  simp only [avg2]; rw [← avg_sum _ fun i => by fun_prop]; congr 1; funext a; /-> a : ℝ  ⊢ (avg fun b => ∑ i ∈ S, f i (sin a * sin b)) = ∑ i ∈ S, avg fun b => f i (sin a * sin b) -/ exact avg_sum _ fun i => by fun_prop
lemma avg2_abs {f : ℝ → ℝ} {c : ℝ} (h : ∀ y, |y| ≤ 1 → |f y| ≤ c) : |avg2 f| ≤ c :=
  avg_abs fun a => avg_abs fun b => h _ (by simpa only [mul_one] using abs_mul_le' (abs_sin_le_one a) (abs_sin_le_one b))

lemma term_ell (t : ℝ) {n : ℝ} (hn : 0 < n) : term t n = n - n ^ 2 * ell n √(n ^ 2 + t ^ 2) := by
  have : ∀ x, x ^ 2 * Lor n x = n - n ^ 2 * Lor n x := fun x => by unfold Lor; field_simp; /-> x : ℝ  ⊢ x ^ 2 = x ^ 2 + n ^ 2 - n ^ 2 -/ ring
  have c := Lor_cont hn
  --> c : Continuous (Lor n)
  simp only [term, this]; rw [avg2_sub continuous_const (by fun_prop), avg2_mul, ell, sq_sqrt (by positivity)]
  --> ⊢ ((avg2 fun x => n) - n ^ 2 * avg2 fun y => Lor n (t * y)) = n - n ^ 2 * avg fun x => (√(n ^ 2 + (n ^ 2 + t ^ 2 - n ^ 2) * sin x ^ 2))⁻¹
  simp only [avg2, avg_const, ← mul_assoc, avg_Lor hn, mul_pow, add_sub_cancel_left]

lemma euler_dd (t : ℝ) (N : ℕ) (u : ℕ → ℝ) (hu : ∀ n, u n = 1 - (∑ j ∈ range (n + 1), (N.choose j : ℝ)) / 2 ^ N) :
    |dd t - ∑ n ∈ range N, (-1) ^ n * u n * term t (n + 1)| ≤ t ^ 2 / 2 ^ N := by
  have k1 : ∀ (x : ℝ) m, (1 + x) * ∑ n ∈ range m, (-1) ^ n * u n * x ^ n = 1 - (∑ j ∈ range (m + 1), (-x) ^ j * N.choose j) / 2 ^ N - u m * (-x) ^ m := fun x m => by
    --> x : ℝ;  m : ℕ
    --> ⊢ (1 + x) * ∑ n ∈ range m, (-1) ^ n * u n * x ^ n = 1 - (∑ j ∈ range (m + 1), (-x) ^ j * ↑(N.choose j)) / 2 ^ N - u m * (-x) ^ m
    induction m with
    --> ⊢ (1 + x) * ∑ n ∈ range 0, (-1) ^ n * u n * x ^ n = 1 - (∑ j ∈ range (0 + 1), (-x) ^ j * ↑(N.choose j)) / 2 ^ N - u 0 * (-x) ^ 0
    | zero => simp [hu]
    --> ih : (1 + x) * ∑ n ∈ range m, (-1) ^ n * u n * x ^ n = 1 - (∑ j ∈ range (m + 1), (-x) ^ j * ↑(N.choose j)) / 2 ^ N - u m * (-x) ^ m
    --> ⊢ (1 + x) * ∑ n ∈ range (m + 1), (-1) ^ n * u n * x ^ n = 1 - (∑ j ∈ range (m + 1 + 1), (-x) ^ j * ↑(N.choose j)) / 2 ^ N - u (m + 1) * (-x) ^ (m + 1)
    | succ m ih => rw [sum_range_succ, mul_add, ih, hu, hu]; simp only [sum_range_succ _ (m + 1), neg_pow x]; ring
  have k2 : ∀ x : ℝ, (1 + x) * ∑ n ∈ range N, (-1) ^ n * u n * x ^ n = 1 - (-x + 1) ^ N / 2 ^ N := fun x => by
    --> x : ℝ  ⊢ (1 + x) * ∑ n ∈ range N, (-1) ^ n * u n * x ^ n = 1 - (-x + 1) ^ N / 2 ^ N
    rw [k1, add_pow, hu, ← Nat.cast_sum, Nat.sum_range_choose]; /-> ⊢ 1 - (∑ j ∈ range (N + 1), (-x) ^ j * ↑(N.choose j)) / 2 ^ N - (1 - ↑(2 ^ N) / 2 ^ N) * (-x) ^ N = 1 - (∑ m ∈ range (N + 1), (-x) ^ m * 1 ^ (N - m) * ↑(N.choose m)) / 2 ^ N -/ simp
  have k3 : ∀ x, |Rk 0 x - ∑ n ∈ range N, (-1) ^ n * u n * Lor (2 * n + 2) x| ≤ 1 / 2 ^ N * 1 / 2 := fun x => by
    --> x : ℝ  ⊢ |Rk 0 x - ∑ n ∈ range N, (-1) ^ n * u n * Lor (2 * ↑n + 2) x| ≤ 1 / 2 ^ N * 1 / 2
    have i := fun (n : ℕ) (_ : n ∈ range N) => (damp (v := 2 * n + 2) (by positivity) x (continuous_const (y := (-1) ^ n * u n)) fun _ _ => le_rfl).1
    --> i : ∀ n ∈ range N, IntegrableOn (fun w => rexp (-(2 * ↑n + 2) * w) * cos (x * w) * ((-1) ^ n * u n)) (Set.Ioi 0) volume
    refine le_trans (le_of_eq ?_) (damp two_pos x (g := fun w => (-exp (-2 * w) + 1) ^ N / 2 ^ N * (1 + exp (-2 * w))⁻¹)
      (Continuous.mul (by fun_prop) fermi_cont) fun w hw => abs_mul_le' ?_ (fermi_le w)).2
    --> ⊢ … = |∫ (w : ℝ) in Set.Ioi 0, rexp (-2 * w) * cos (x * w) * ((-rexp (-2 * w) + 1) ^ N / 2 ^ N * (1 + rexp (-2 * w))⁻¹)|
    · simp only [fun n : ℕ => (damp_Lor (v := 2 * n + 2) (by positivity) x).symm, mul_comm (_ * u _), ← integral_mul_const]
      --> ⊢ |Rk 0 x - ∑ x_1 ∈ range N, ∫ (a : ℝ) in Set.Ioi 0, rexp (-(2 * ↑x_1 + 2) * a) * cos (x * a) * ((-1) ^ x_1 * u x_1)| = …
      rw [← integral_finset_sum _ i, Rk, ← integral_sub (damp (by positivity) x fermi_cont fun w _ => fermi_le w).1 (integrable_finset_sum _ i)]
      --> ⊢ |∫ (a : ℝ) in Set.Ioi 0, rexp (-(2 * ↑0 + 2) * a) * cos (x * a) * (1 + rexp (-2 * a))⁻¹ - ∑ i ∈ range N, rexp (-(2 * ↑i + 2) * a) * cos (x * a) * ((-1) ^ i * u i)| = …
      congr 2; funext w
      --> w : ℝ
      --> ⊢ rexp (-(2 * ↑0 + 2) * w) * cos (x * w) * (1 + rexp (-2 * w))⁻¹ - ∑ i ∈ range N, rexp (-(2 * ↑i + 2) * w) * cos (x * w) * ((-1) ^ i * u i) = …
      have e : ∀ n : ℕ, exp (-(2 * n + 2) * w) * cos (x * w) * ((-1) ^ n * u n) = exp (-2 * w) * cos (x * w) * ((-1) ^ n * u n * exp (-2 * w) ^ n) := fun n => by
        --> n : ℕ
        --> ⊢ rexp (-(2 * ↑n + 2) * w) * cos (x * w) * ((-1) ^ n * u n) = rexp (-2 * w) * cos (x * w) * ((-1) ^ n * u n * rexp (-2 * w) ^ n)
        rw [show -(2 * n + 2) * w = n * (-2 * w) + -2 * w by ring, exp_add, exp_nat_mul]; /-> ⊢ rexp (-2 * w) ^ n * rexp (-2 * w) * cos (x * w) * ((-1) ^ n * u n) = … -/ ring
      simp only [e, ← mul_sum, Nat.cast_zero, mul_zero, zero_add]
      --> ⊢ rexp (-2 * w) * cos (x * w) * (1 + rexp (-2 * w))⁻¹ - rexp (-2 * w) * cos (x * w) * ∑ i ∈ range N, (-1) ^ i * u i * rexp (-2 * w) ^ i = …
      rw [(eq_inv_mul_iff_mul_eq₀ (by positivity)).2 (k2 (exp (-2 * w)))]; /-> ⊢ … - rexp (-2 * w) * cos (x * w) * ((1 + rexp (-2 * w))⁻¹ * (1 - (-rexp (-2 * w) + 1) ^ N / 2 ^ N)) = … -/ ring
    --> w : ℝ;  hw : w > 0  ⊢ |(-rexp (-2 * w) + 1) ^ N / 2 ^ N| ≤ 1 / 2 ^ N
    · have : exp (-2 * w) ≤ 1 := exp_le_one_iff.2 (by linarith)
      rw [abs_div, abs_pow, abs_pow, abs_two]; gcongr
      --> ⊢ |-rexp (-2 * w) + 1| ^ N ≤ 1
      exact pow_le_one₀ (abs_nonneg _) (abs_le.2 ⟨by linarith, by linarith [exp_pos (-2 * w)]⟩)
  have c := fun n : ℕ => Lor_cont (v := n + 1) (by positivity)
  --> c : ∀ (n : ℕ), Continuous (Lor (↑n + 1))
  simp only [term, ← avg2_mul]
  --> ⊢ |dd t - ∑ n ∈ range N, avg2 fun x => (-1) ^ n * u n * ((t * x) ^ 2 * Lor (↑n + 1) (t * x))| ≤ t ^ 2 / 2 ^ N
  rw [← avg2_sum _ fun n => by have := c n; fun_prop, dd, ← avg2_sub (by fun_prop) (continuous_finset_sum _ fun n _ => by have := c n; /-> n : ℕ;  x✝ : n ∈ range N;  this : Continuous (Lor (↑n + 1))  ⊢ Continuous fun x => (-1) ^ n * u n * ((t * x) ^ 2 * Lor (↑n + 1) (t * x)) -/ fun_prop)]
  --> ⊢ |avg2 fun x => 2 * (t * x) ^ 2 * Rk 0 (2 * (t * x)) - ∑ i ∈ range N, (-1) ^ i * u i * ((t * x) ^ 2 * Lor (↑i + 1) (t * x))| ≤ t ^ 2 / 2 ^ N
  refine avg2_abs fun y hy => le_trans (le_of_eq ?_) ((abs_mul_le' (abs_mul_le' (abs_of_nonneg (by positivity : 0 ≤ 2 * t ^ 2)).le
    (abs_mul_le' hy hy)) (k3 (2 * (t * y)))).trans_eq (by ring))
  --> y : ℝ;  hy : |y| ≤ 1
  --> ⊢ |2 * (t * y) ^ 2 * Rk 0 (2 * (t * y)) - ∑ i ∈ range N, (-1) ^ i * u i * ((t * y) ^ 2 * Lor (↑i + 1) (t * y))| = |2 * t ^ 2 * (y * y) * (Rk 0 (2 * (t * y)) - ∑ n ∈ range N, (-1) ^ n * u n * Lor (2 * ↑n + 2) (2 * (t * y)))|
  rw [mul_sub, mul_sum]; congr 2; /-> ⊢ 2 * (t * y) ^ 2 * Rk 0 (2 * (t * y)) = 2 * t ^ 2 * (y * y) * Rk 0 (2 * (t * y)) -/ · ring
  --> ⊢ … = ∑ i ∈ range N, 2 * t ^ 2 * (y * y) * ((-1) ^ i * u i * Lor (2 * ↑i + 2) (2 * (t * y)))
  refine sum_congr rfl fun n _ => ?_
  --> n : ℕ;  x✝ : n ∈ range N
  --> ⊢ (-1) ^ n * u n * ((t * y) ^ 2 * Lor (↑n + 1) (t * y)) = 2 * t ^ 2 * (y * y) * ((-1) ^ n * u n * Lor (2 * ↑n + 2) (2 * (t * y)))
  unfold Lor; /-> ⊢ (-1) ^ n * u n * ((t * y) ^ 2 * ((↑n + 1) / ((t * y) ^ 2 + (↑n + 1) ^ 2))) = 2 * t ^ 2 * (y * y) * ((-1) ^ n * u n * ((2 * ↑n + 2) / ((2 * (t * y)) ^ 2 + (2 * ↑n + 2) ^ 2))) -/ field_simp

/-- `f k s a b` is a bound on `ell a b` after `k` steps: the lower one for `s = 0`, and the upper one for `s = 1`. -/
theorem agm_dd (t : ℝ) (N K : ℕ) (u : ℕ → ℝ) (f : ℕ → ℕ → ℝ → ℝ → ℝ)
    (hu : ∀ n, u n = if n = 0 then 1 - 1 / 2 ^ N else u (n - 1) - N.choose n / 2 ^ N)
    (hf : ∀ k s a b, f k s a b = if k = 0 then 1 / (if s = 0 then max a b else min a b) else f (k - 1) s ((a + b) / 2) √(a * b))
    (g : ℕ → ℕ → ℝ) (hg : ∀ n s, g n s = (n + 1) - (n + 1) ^ 2 * f K s (n + 1) √((n + 1) ^ 2 + t ^ 2)) :
    |dd t - ∑ n ∈ range N, (-1) ^ n * u n * g n 0| ≤ t ^ 2 / 2 ^ N + ∑ n ∈ range N, |u n| * (g n 0 - g n 1) := by
  have k : ∀ k a b, 0 < a → 0 < b → f k 0 a b ≤ ell a b ∧ ell a b ≤ f k 1 a b := fun k => by
    --> k : ℕ  ⊢ ∀ (a b : ℝ), 0 < a → 0 < b → f k 0 a b ≤ ell a b ∧ ell a b ≤ f k 1 a b
    induction k with
    --> ⊢ ∀ (a b : ℝ), 0 < a → 0 < b → f 0 0 a b ≤ ell a b ∧ ell a b ≤ f 0 1 a b
    | zero => intro a b ha hb; rw [hf, hf 0 1]; /-> a b : ℝ;  ha : 0 < a;  hb : 0 < b  ⊢ (if 0 = 0 then 1 / if 0 = 0 then max a b else min a b else f (0 - 1) 0 ((a + b) / 2) √(a * b)) ≤ ell a b ∧ ell a b ≤ if 0 = 0 then 1 / if 1 = 0 then max a b else min a b else f (0 - 1) 1 ((a + b) / 2) √(a * b) -/ simpa using ell_bounds ha hb
    --> ih : ∀ (a b : ℝ), 0 < a → 0 < b → f k 0 a b ≤ ell a b ∧ ell a b ≤ f k 1 a b
    --> ⊢ ∀ (a b : ℝ), 0 < a → 0 < b → f (k + 1) 0 a b ≤ ell a b ∧ ell a b ≤ f (k + 1) 1 a b
    | succ k ih => intro a b ha hb; rw [hf, hf (k + 1) 1, ← landen ha hb]; /-> a b : ℝ;  ha : 0 < a;  hb : 0 < b  ⊢ (if k + 1 = 0 then 1 / if 0 = 0 then max a b else min a b else f (k + 1 - 1) 0 ((a + b) / 2) √(a * b)) ≤ ell ((a + b) / 2) √(a * b) ∧ ell ((a + b) / 2) √(a * b) ≤ if k + 1 = 0 then 1 / if 1 = 0 then max a b else min a b else f (k + 1 - 1) 1 ((a + b) / 2) √(a * b) -/ exact ih _ _ (by positivity) (by positivity)
  refine (abs_sub_le _ _ _).trans (add_le_add (euler_dd t N u fun n => ?_) ?_)
  --> n : ℕ  ⊢ u n = 1 - (∑ j ∈ range (n + 1), ↑(N.choose j)) / 2 ^ N
  · induction n with
    --> ⊢ u 0 = 1 - (∑ j ∈ range (0 + 1), ↑(N.choose j)) / 2 ^ N
    | zero => rw [hu]; /-> ⊢ (if 0 = 0 then 1 - 1 / 2 ^ N else u (0 - 1) - ↑(N.choose 0) / 2 ^ N) = … -/ simp
    --> ih : u n = 1 - (∑ j ∈ range (n + 1), ↑(N.choose j)) / 2 ^ N
    --> ⊢ u (n + 1) = 1 - (∑ j ∈ range (n + 1 + 1), ↑(N.choose j)) / 2 ^ N
    | succ n ih => rw [hu, if_neg (by simp), Nat.add_sub_cancel, ih, sum_range_succ _ (n + 1)]; /-> ⊢ 1 - (∑ j ∈ range (n + 1), ↑(N.choose j)) / 2 ^ N - ↑(N.choose (n + 1)) / 2 ^ N = 1 - (∑ x ∈ range (n + 1), ↑(N.choose x) + ↑(N.choose (n + 1))) / 2 ^ N -/ ring
  --> ⊢ |∑ n ∈ range N, (-1) ^ n * u n * term t (↑n + 1) - …| ≤ …
  rw [← sum_sub_distrib]; refine (abs_sum_le_sum_abs _ _).trans (sum_le_sum fun n _ => ?_)
  --> n : ℕ;  x✝ : n ∈ range N
  --> ⊢ |(-1) ^ n * u n * term t (↑n + 1) - (-1) ^ n * u n * g n 0| ≤ |u n| * (g n 0 - g n 1)
  obtain ⟨h1, h2⟩ := k K (n + 1) √((n + 1) ^ 2 + t ^ 2) (by positivity) (by positivity)
  --> h1 : f K 0 (↑n + 1) √((↑n + 1) ^ 2 + t ^ 2) ≤ ell (↑n + 1) √((↑n + 1) ^ 2 + t ^ 2)
  --> h2 : ell (↑n + 1) √((↑n + 1) ^ 2 + t ^ 2) ≤ f K 1 (↑n + 1) √((↑n + 1) ^ 2 + t ^ 2)
  rw [← mul_sub, hg, hg, term_ell t (by positivity)]
  --> ⊢ |(-1) ^ n * u n * (↑n + 1 - (↑n + 1) ^ 2 * ell (↑n + 1) √((↑n + 1) ^ 2 + t ^ 2) - (↑n + 1 - (↑n + 1) ^ 2 * f K 0 (↑n + 1) √((↑n + 1) ^ 2 + t ^ 2)))| ≤ |u n| * (↑n + 1 - (↑n + 1) ^ 2 * f K 0 (↑n + 1) √((↑n + 1) ^ 2 + t ^ 2) - (↑n + 1 - (↑n + 1) ^ 2 * f K 1 (↑n + 1) √((↑n + 1) ^ 2 + t ^ 2)))
  exact abs_mul_le' (by simp [abs_mul]) (abs_le.2 ⟨by nlinarith [sq_nonneg (n + 1 : ℝ)], by nlinarith [sq_nonneg (n + 1 : ℝ)]⟩)

end
end LW
/-! ## Long numbers, stored as rows of limbs with an error radius -/
namespace LW
noncomputable section
open Finset

/-- The limbs `x 0, …, x (len - 1)`, from position `lo`, have the value `val`, which is within `rad` of `v`. -/
structure Has (pw : ℕ → ℝ) (lo len : ℕ) (x : ℕ → ℝ) (val rad v : ℝ) : Prop where
  eq : val = ∑ j ∈ range len, x j * pw (lo + j)
  le : |v - val| ≤ rad

/-- The same before carrying. -/
structure App (pw : ℕ → ℝ) (cut n : ℕ) (R : ℕ → ℝ) (err v : ℝ) : Prop where
  le : |v - ∑ j ∈ range n, R j * pw (cut + j)| ≤ err

structure Base (B : ℝ) (Z : ℕ) (pw : ℕ → ℝ) (wt : ℕ → ℕ → ℕ → ℕ → ℝ) : Prop where
  one : 1 ≤ B
  hpw : ∀ p, pw p = B ^ p / B ^ Z
  hwt : ∀ l s cut n, wt l s cut n = if l + s ≤ cut + n + Z + 1 then (if cut + Z ≤ l then 0 else pw (cut - 1)) else pw (l + s - Z)

variable {B : ℝ} {Z : ℕ} {pw : ℕ → ℝ} {wt : ℕ → ℕ → ℕ → ℕ → ℝ} {lo len cut n : ℕ} {x R R' : ℕ → ℝ} {val rad v v' err err' : ℝ}

lemma Has.congr (h : Has pw lo len x val rad v) (e : v = v') : Has pw lo len x val rad v' := e ▸ h
lemma Has.mid (h : Has pw lo len x val rad v) : Has pw lo len x val 0 val := ⟨h.eq, by simp⟩
lemma Has.neg (h : Has pw lo len x val rad v) : Has pw lo len (fun j => -x j) (-val) rad (-v) :=
  ⟨by simp [h.eq], by rw [neg_sub_neg, abs_sub_comm]; /-> ⊢ |v - val| ≤ rad -/ exact h.le⟩
lemma Has.self (e : val = ∑ j ∈ range len, x j * pw (lo + j)) : Has pw lo len x val 0 val := ⟨e, by simp⟩
lemma Has.mag (h : Has pw lo len x val rad v) : |v| ≤ |val| + rad := by linarith [h.le, abs_sub_abs_le_abs_sub v val]
lemma Has.low (h : Has pw lo len x val rad v) : |val| - rad ≤ |v| := by linarith [h.le, abs_sub_abs_le_abs_sub val v, abs_sub_comm v val]
lemma Has.exact (h : Has pw lo len x val rad v) (e : rad = 0) : val = v := (sub_eq_zero.1 (abs_nonpos_iff.1 (e ▸ h.le))).symm
lemma Base.scalar (h : Base B Z pw wt) (s : ℝ) : Has pw Z 1 (fun _ => s) s 0 s :=
  ⟨by have := one_pos.trans_le h.one; simp [h.hpw, this.ne'], by simp⟩
lemma Base.error (h : Base B Z pw wt) (e : |v| ≤ rad) : Has pw Z 0 (fun _ => 0) 0 rad v := ⟨by simp, by simpa⟩

lemma App.add (h : App pw cut n R err v) (h' : App pw cut n R' err' v') : App pw cut n (fun j => R j + R' j) (err + err') (v + v') := by
  have a := abs_le.1 h.le; have b := abs_le.1 h'.le
  --> a : -err ≤ v - ∑ j ∈ range n, R j * pw (cut + j) ∧ v - ∑ j ∈ range n, R j * pw (cut + j) ≤ err
  --> b : -err' ≤ v' - ∑ j ∈ range n, R' j * pw (cut + j) ∧ v' - ∑ j ∈ range n, R' j * pw (cut + j) ≤ err'
  constructor; simp only [add_mul, sum_add_distrib]; /-> ⊢ |v + v' - (∑ x ∈ range n, R x * pw (cut + x) + ∑ x ∈ range n, R' x * pw (cut + x))| ≤ err + err' -/ exact abs_le.2 ⟨by linarith, by linarith⟩

lemma Base.dot (h : Base B Z pw wt) (cut n cnt : ℕ) {xl xn yl yn : ℕ → ℕ} {x y : ℕ → ℕ → ℝ} {xv xr yv yr u v : ℕ → ℝ}
    (hx : ∀ k, Has pw (xl k) (xn k) (x k) (xv k) (xr k) (u k)) (hy : ∀ k, Has pw (yl k) (yn k) (y k) (yv k) (yr k) (v k)) :
    App pw cut n (fun j => ∑ k ∈ range cnt, ∑ a ∈ range (min (xn k) (cut + j + Z + 1 - (xl k + yl k)) - (cut + j + Z + 1 - (xl k + yl k) - yn k)),
        x k (cut + j + Z + 1 - (xl k + yl k) - yn k + a) * y k (min (yn k) (cut + j + Z + 1 - (xl k + yl k)) - 1 - a))
      (∑ k ∈ range cnt, (|xv k| * yr k + xr k * (|yv k| + yr k) +
        (∑ a ∈ range (xn k), |x k a|) * ((∑ a ∈ range (yn k), |y k a|) * wt (xl k + yl k) (xn k + yn k) cut n)))
      (∑ k ∈ range cnt, u k * v k) := by
  have B0 := one_pos.trans_le h.one
  --> B0 : 0 < B
  induction cnt with
  --> ⊢ App pw cut n (fun j => ∑ k ∈ range 0, …) (∑ k ∈ range 0, …) (∑ k ∈ range 0, u k * v k)
  | zero => exact ⟨by simp⟩
  | succ k ih =>
  --> k : ℕ
  --> ⊢ App pw cut n (fun j => ∑ k ∈ range (k + 1), …) (∑ k ∈ range (k + 1), …) (∑ k ∈ range (k + 1), u k * v k)
  simp only [sum_range_succ _ k]
  refine ih.add ⟨(abs_sub_le _ (xv k * yv k) _).trans (add_le_add ?_ ?_)⟩ <;> clear ih
  --> ⊢ |u k * v k - xv k * yv k| ≤ |xv k| * yr k + xr k * (|yv k| + yr k)
  · rw [show u k * v k - xv k * yv k = xv k * (v k - yv k) + (u k - xv k) * v k by ring]
    --> ⊢ |xv k * (v k - yv k) + (u k - xv k) * v k| ≤ |xv k| * yr k + xr k * (|yv k| + yr k)
    refine (abs_add_le _ _).trans ?_
    --> ⊢ |xv k * (v k - yv k)| + |(u k - xv k) * v k| ≤ |xv k| * yr k + xr k * (|yv k| + yr k)
    rw [abs_mul, abs_mul]
    --> ⊢ |xv k| * |v k - yv k| + |u k - xv k| * |v k| ≤ |xv k| * yr k + xr k * (|yv k| + yr k)
    exact add_le_add (mul_le_mul_of_nonneg_left (hy k).le (abs_nonneg _)) (mul_le_mul (hx k).le (hy k).mag (abs_nonneg _) ((abs_nonneg _).trans (hx k).le))
  --> ⊢ |xv k * yv k - ∑ j ∈ range n, (∑ a ∈ …, …) * pw (cut + j)| ≤ …
  have e : ∀ E, ∑ a ∈ range (min (xn k) E - (E - yn k)), x k (E - yn k + a) * y k (min (yn k) E - 1 - a) =
      ∑ p ∈ range (xn k) ×ˢ range (yn k), if p.1 + p.2 + 1 = E then x k p.1 * y k p.2 else 0 := fun E => by
    --> E : ℕ
    --> ⊢ ∑ a ∈ range (min (xn k) E - (E - yn k)), x k (E - yn k + a) * y k (min (yn k) E - 1 - a) = ∑ p ∈ range (xn k) ×ˢ range (yn k), if p.1 + p.2 + 1 = E then x k p.1 * y k p.2 else 0
    rw [← sum_filter]
    --> ⊢ … = ∑ a ∈ range (xn k) ×ˢ range (yn k) with a.1 + a.2 + 1 = E, x k a.1 * y k a.2
    refine sum_bij' (fun a _ => (E - yn k + a, min (yn k) E - 1 - a)) (fun p _ => p.1 - (E - yn k)) ?_ ?_ ?_ ?_ fun _ _ => rfl <;>
      simp only [mem_filter, mem_product, mem_range, Prod.ext_iff] <;> omega
  simp only [e]
  --> ⊢ |xv k * yv k - ∑ x_1 ∈ range n, (∑ p ∈ range (xn k) ×ˢ range (yn k), if p.1 + p.2 + 1 = cut + x_1 + Z + 1 - (xl k + yl k) then x k p.1 * y k p.2 else 0) * pw (cut + x_1)| ≤ …
  rw [(hx k).eq, (hy k).eq, ← mul_assoc, sum_mul_sum, sum_mul_sum, ← sum_product', ← sum_product']
  --> ⊢ |∑ x_1 ∈ range (xn k) ×ˢ range (yn k), x k x_1.1 * pw (xl k + x_1.1) * (y k x_1.2 * pw (yl k + x_1.2)) - …| ≤ (∑ x_1 ∈ range (xn k) ×ˢ range (yn k), |x k x_1.1| * |y k x_1.2|) * …
  simp only [sum_mul]
  --> ⊢ |… - ∑ x_1 ∈ range n, ∑ i ∈ range (xn k) ×ˢ range (yn k), (if i.1 + i.2 + 1 = cut + x_1 + Z + 1 - (xl k + yl k) then x k i.1 * y k i.2 else 0) * pw (cut + x_1)| ≤ ∑ i ∈ range (xn k) ×ˢ range (yn k), |x k i.1| * |y k i.2| * …
  rw [sum_comm, ← sum_sub_distrib]
  --> ⊢ |∑ x_1 ∈ range (xn k) ×ˢ range (yn k), (… - ∑ x_2 ∈ range n, (if x_1.1 + x_1.2 + 1 = cut + x_2 + Z + 1 - (xl k + yl k) then x k x_1.1 * y k x_1.2 else 0) * pw (cut + x_2))| ≤ …
  refine (abs_sum_le_sum_abs _ _).trans (sum_le_sum ?_)
  --> ⊢ ∀ i ∈ range (xn k) ×ˢ range (yn k), |x k i.1 * pw (xl k + i.1) * (y k i.2 * pw (yl k + i.2)) - ∑ x_1 ∈ range n, (if i.1 + i.2 + 1 = cut + x_1 + Z + 1 - (xl k + yl k) then x k i.1 * y k i.2 else 0) * pw (cut + x_1)| ≤ …
  rintro ⟨a, b⟩ hp
  --> a b : ℕ;  hp : (a, b) ∈ range (xn k) ×ˢ range (yn k)
  --> ⊢ |x k (a, b).1 * pw (xl k + (a, b).1) * (y k (a, b).2 * pw (yl k + (a, b).2)) - ∑ x_1 ∈ range n, (if (a, b).1 + (a, b).2 + 1 = cut + x_1 + Z + 1 - (xl k + yl k) then x k (a, b).1 * y k (a, b).2 else 0) * pw (cut + x_1)| ≤ |x k (a, b).1| * |y k (a, b).2| * …
  simp only [mem_product, mem_range] at hp
  --> hp : a < xn k ∧ b < yn k
  have pm : pw (xl k + a) * pw (yl k + b) = B ^ (xl k + a + (yl k + b)) / B ^ Z / B ^ Z := by simp only [h.hpw]; /-> ⊢ B ^ (xl k + a) / B ^ Z * (B ^ (yl k + b) / B ^ Z) = B ^ (xl k + a + (yl k + b)) / B ^ Z / B ^ Z -/ ring
  have p2 : ∀ p, pw p = B ^ (p + Z) / B ^ Z / B ^ Z := fun p => by rw [h.hpw, pow_add]; /-> p : ℕ  ⊢ B ^ p / B ^ Z = B ^ p * B ^ Z / B ^ Z / B ^ Z -/ field_simp
  simp only; rw [mul_mul_mul_comm, pm]
  --> ⊢ |x k a * y k b * (B ^ (xl k + a + (yl k + b)) / B ^ Z / B ^ Z) - ∑ x_1 ∈ range n, (if a + b + 1 = cut + x_1 + Z + 1 - (xl k + yl k) then x k a * y k b else 0) * pw (cut + x_1)| ≤ |x k a| * |y k b| * …
  by_cases hj : ∃ j < n, xl k + a + (yl k + b) = cut + j + Z
  --> hj : ∃ j < n, xl k + a + (yl k + b) = cut + j + Z
  · obtain ⟨j, j1, j2⟩ := hj
    --> j : ℕ;  j1 : j < n;  j2 : xl k + a + (yl k + b) = cut + j + Z
    rw [sum_eq_single_of_mem j (mem_range.2 j1) fun i _ hi => by rw [if_neg (by omega), zero_mul], if_pos (by omega), j2, p2, sub_self, abs_zero]
    --> ⊢ 0 ≤ |x k a| * |y k b| * wt (xl k + yl k) (xn k + yn k) cut n
    simp only [h.hwt, h.hpw]; /-> ⊢ 0 ≤ |x k a| * |y k b| * if xl k + yl k + (xn k + yn k) ≤ cut + n + Z + 1 then if cut + Z ≤ xl k + yl k then 0 else B ^ (cut - 1) / B ^ Z else B ^ (xl k + yl k + (xn k + yn k) - Z) / B ^ Z -/ positivity
  --> hj : ¬∃ j < n, xl k + a + (yl k + b) = cut + j + Z
  rw [sum_eq_zero fun i hi => by rw [if_neg fun e => hj ⟨i, mem_range.1 hi, by omega⟩, zero_mul], sub_zero, abs_mul, abs_mul]
  --> ⊢ |x k a| * |y k b| * |B ^ (xl k + a + (yl k + b)) / B ^ Z / B ^ Z| ≤ …
  refine mul_le_mul_of_nonneg_left ?_ (by positivity)
  --> ⊢ |B ^ (xl k + a + (yl k + b)) / B ^ Z / B ^ Z| ≤ wt (xl k + yl k) (xn k + yn k) cut n
  have := not_exists.1 hj (xl k + a + (yl k + b) - (cut + Z))
  --> this : ¬(xl k + a + (yl k + b) - (cut + Z) < n ∧ xl k + a + (yl k + b) = cut + (xl k + a + (yl k + b) - (cut + Z)) + Z)
  rw [abs_of_pos (by positivity), h.hwt]
  --> ⊢ … ≤ if xl k + yl k + (xn k + yn k) ≤ cut + n + Z + 1 then if cut + Z ≤ xl k + yl k then 0 else pw (cut - 1) else pw (xl k + yl k + (xn k + yn k) - Z)
  split_ifs
  --> h✝¹ : xl k + yl k + (xn k + yn k) ≤ cut + n + Z + 1;  h✝ : cut + Z ≤ xl k + yl k
  --> ⊢ B ^ (xl k + a + (yl k + b)) / B ^ Z / B ^ Z ≤ 0
  · omega
  --> h✝¹ : xl k + yl k + (xn k + yn k) ≤ cut + n + Z + 1;  h✝ : ¬cut + Z ≤ xl k + yl k
  --> ⊢ B ^ (xl k + a + (yl k + b)) / B ^ Z / B ^ Z ≤ pw (cut - 1)
  all_goals rw [p2]; gcongr _ ^ ?_ / _ / _; exact h.one; omega

lemma Base.mul (h : Base B Z pw wt) (cut n : ℕ) {xl xn yl yn : ℕ} {x y : ℕ → ℝ} {xv xr yv yr u v : ℝ}
    (hx : Has pw xl xn x xv xr u) (hy : Has pw yl yn y yv yr v) :
    App pw cut n (fun j => ∑ a ∈ range (min xn (cut + j + Z + 1 - (xl + yl)) - (cut + j + Z + 1 - (xl + yl) - yn)),
        x (cut + j + Z + 1 - (xl + yl) - yn + a) * y (min yn (cut + j + Z + 1 - (xl + yl)) - 1 - a))
      (|xv| * yr + xr * (|yv| + yr) + (∑ a ∈ range xn, |x a|) * ((∑ a ∈ range yn, |y a|) * wt (xl + yl) (xn + yn) cut n)) (u * v) := by
  simpa only [sum_range_one] using h.dot cut n 1 (fun _ => hx) (fun _ => hy)

/-- Carrying keeps the value, whatever the carries `C` are. -/
lemma Base.norm (h : Base B Z pw wt) (raw car dig : ℕ → ℝ) (a : ℕ) (hv : App pw cut n R err v) {C : ℕ → ℝ}
    (h1 : ∀ j, raw j = if j < n then R j else 0) (h2 : ∀ j, car j = if j ≤ n then C j else 0)
    (h3 : ∀ j, dig j = raw j - car j * B + if j = 0 then 0 else car (j - 1)) (h4 : lo = cut + a)
    (h5 : ∀ j, x j = if j < len then dig (a + j) else 0) (h6 : val = ∑ j ∈ range len, x j * pw (lo + j))
    (h7 : rad = err + |∑ j ∈ range (n + 2), if a ≤ j ∧ j < a + len then 0 else dig j * pw (cut + j)|) :
    Has pw lo len x val rad v := by
  refine ⟨h6, (abs_sub_le _ _ _).trans ((add_le_add hv.le (le_of_eq ?_)).trans h7.ge)⟩
  --> ⊢ |∑ j ∈ range n, R j * pw (cut + j) - val| = |∑ j ∈ range (n + 2), if a ≤ j ∧ j < a + len then 0 else dig j * pw (cut + j)|
  have e1 : ∀ m, ∑ j ∈ range (m + 1), dig j * pw (cut + j) = ∑ j ∈ range (m + 1), raw j * pw (cut + j) - car m * B * pw (cut + m) := fun m => by
    --> m : ℕ
    --> ⊢ ∑ j ∈ range (m + 1), dig j * pw (cut + j) = ∑ j ∈ range (m + 1), raw j * pw (cut + j) - car m * B * pw (cut + m)
    induction m with
    --> ⊢ ∑ j ∈ range (0 + 1), dig j * pw (cut + j) = ∑ j ∈ range (0 + 1), raw j * pw (cut + j) - car 0 * B * pw (cut + 0)
    | zero => simp [h3]; /-> ⊢ (raw 0 - car 0 * B) * pw cut = raw 0 * pw cut - car 0 * B * pw cut -/ ring
    --> ih : ∑ j ∈ range (m + 1), dig j * pw (cut + j) = ∑ j ∈ range (m + 1), raw j * pw (cut + j) - car m * B * pw (cut + m)
    --> ⊢ ∑ j ∈ range (m + 1 + 1), dig j * pw (cut + j) = ∑ j ∈ range (m + 1 + 1), raw j * pw (cut + j) - car (m + 1) * B * pw (cut + (m + 1))
    | succ m ih => rw [sum_range_succ, ih, sum_range_succ _ (m + 1), h3, h.hpw (cut + m), h.hpw (cut + (m + 1))]; simp; /-> ⊢ ∑ j ∈ range (m + 1), raw j * pw (cut + j) - car m * B * (B ^ (cut + m) / B ^ Z) + (raw (m + 1) - car (m + 1) * B + car m) * (B ^ (cut + (m + 1)) / B ^ Z) = ∑ j ∈ range (m + 1), raw j * pw (cut + j) + raw (m + 1) * (B ^ (cut + (m + 1)) / B ^ Z) - car (m + 1) * B * (B ^ (cut + (m + 1)) / B ^ Z) -/ ring
  have e2 : ∑ j ∈ range n, R j * pw (cut + j) = ∑ j ∈ range (n + 2), dig j * pw (cut + j) := by
    rw [e1, sum_range_succ, sum_range_succ, h1, h1 (n + 1), h2]; simp
    --> ⊢ ∑ j ∈ range n, R j * pw (cut + j) = ∑ x ∈ range n, raw x * pw (cut + x)
    exact sum_congr rfl fun j hj => by rw [h1, if_pos (mem_range.1 hj)]
  have e3 : val = ∑ j ∈ range (n + 2), if a ≤ j ∧ j < a + len then dig j * pw (cut + j) else 0 := by
    rw [← sum_filter, sum_subset (s₂ := Ico a (a + len)) (fun j => by simp), sum_Ico_eq_sum_range, h6, Nat.add_sub_cancel_left]
    --> ⊢ ∑ j ∈ range len, x j * pw (lo + j) = ∑ k ∈ range len, dig (a + k) * pw (cut + (a + k))
    · exact sum_congr rfl fun j hj => by rw [h5, if_pos (mem_range.1 hj), h4, add_assoc]
    --> ⊢ ∀ x ∈ Ico a (a + len), x ∉ {a_2 ∈ range (n + 2) | a ≤ a_2 ∧ a_2 < a + len} → dig x * pw (cut + x) = 0
    intro j a b; simp only [mem_Ico, mem_filter, mem_range] at a b
    --> h4 : lo = cut + a✝;  h5 : ∀ (j : ℕ), x j = if j < len then dig (a✝ + j) else 0
    --> h7 : rad = err + |∑ j ∈ range (n + 2), if a✝ ≤ j ∧ j < a✝ + len then 0 else dig j * pw (cut + j)|
    --> j : ℕ;  a : a✝ ≤ j ∧ j < a✝ + len;  b : ¬(j < n + 2 ∧ a✝ ≤ j ∧ j < a✝ + len)
    --> ⊢ dig j * pw (cut + j) = 0
    rw [h3, h1, h2, h2 (j - 1), if_neg (by omega), if_neg (by omega), if_neg (by omega), if_neg (by omega)]; /-> ⊢ (0 - 0 * B + 0) * pw (cut + j) = 0 -/ simp
  rw [e2, e3, ← sum_sub_distrib]; congr 2; funext j; /-> j : ℕ  ⊢ (dig j * pw (cut + j) - if a ≤ j ∧ j < a + len then dig j * pw (cut + j) else 0) = … -/ split_ifs <;> simp

def PS (c : ℕ → ℝ) (y : ℝ) (k : ℕ) : ℝ := ∑ j ∈ range k, c j / y ^ (j + 1)
def blk (c : ℕ → ℝ) (y : ℝ) (k m : ℕ) : ℝ := y ^ (k + m) * (PS c y (k + m) - PS c y k)

lemma horner_app {cl cn : ℕ → ℕ} {cx : ℕ → ℕ → ℝ} {cv cr c : ℕ → ℝ} (hc : ∀ k, Has pw (cl k) (cn k) (cx k) (cv k) (cr k) (c k))
    (hor : ℕ → ℕ → ℕ → ℝ → ℝ) (hh : ∀ m k p y, hor m k p y = if m = 0 then 0 else
      if cl (k + m - 1) ≤ p ∧ p < cl (k + m - 1) + cn (k + m - 1) then hor (m - 1) k p y * y + cx (k + m - 1) (p - cl (k + m - 1))
      else hor (m - 1) k p y * y)
    (er : ℕ → ℕ → ℕ → ℕ → ℝ → ℝ) (he : ∀ cut n m k y, er cut n m k y =
      if ∑ j ∈ range m, (if cut ≤ cl (k + j) ∧ cl (k + j) + cn (k + j) ≤ cut + n then 0 else 1 : ℕ) = 0 then 0
      else |blk cv y k m - ∑ j ∈ range n, hor m k (cut + j) y * pw (cut + j)|)
    (cut n m k : ℕ) {y : ℝ} (hy : y ≠ 0) : App pw cut n (fun j => hor m k (cut + j) y) (er cut n m k y) (blk cv y k m) := by
  constructor; rw [he]; split_ifs with h
  swap; /-> h : ¬(∑ j ∈ range m, if cut ≤ cl (k + j) ∧ cl (k + j) + cn (k + j) ≤ cut + n then 0 else 1) = 0  ⊢ |blk cv y k m - ∑ j ∈ range n, hor m k (cut + j) y * pw (cut + j)| ≤ |blk cv y k m - ∑ j ∈ range n, hor m k (cut + j) y * pw (cut + j)| -/ rfl
  --> h : (∑ j ∈ range m, if cut ≤ cl (k + j) ∧ cl (k + j) + cn (k + j) ≤ cut + n then 0 else 1) = 0
  --> ⊢ |blk cv y k m - ∑ j ∈ range n, hor m k (cut + j) y * pw (cut + j)| ≤ 0
  rw [abs_nonpos_iff, sub_eq_zero]
  --> ⊢ blk cv y k m = ∑ j ∈ range n, hor m k (cut + j) y * pw (cut + j)
  induction m with
  --> h : (∑ j ∈ range 0, if cut ≤ cl (k + j) ∧ cl (k + j) + cn (k + j) ≤ cut + n then 0 else 1) = 0
  --> ⊢ blk cv y k 0 = ∑ j ∈ range n, hor 0 k (cut + j) y * pw (cut + j)
  | zero => simp [blk, hh 0]
  | succ m ih =>
    --> ih : (∑ j ∈ range m, if cut ≤ cl (k + j) ∧ cl (k + j) + cn (k + j) ≤ cut + n then 0 else 1) = 0 → blk cv y k m = ∑ j ∈ range n, hor m k (cut + j) y * pw (cut + j)
    --> h : (∑ j ∈ range (m + 1), if cut ≤ cl (k + j) ∧ cl (k + j) + cn (k + j) ≤ cut + n then 0 else 1) = 0
    --> ⊢ blk cv y k (m + 1) = ∑ j ∈ range n, hor (m + 1) k (cut + j) y * pw (cut + j)
    rw [sum_range_succ, Nat.add_eq_zero_iff] at h
    --> h : (∑ x ∈ range m, if cut ≤ cl (k + x) ∧ cl (k + x) + cn (k + x) ≤ cut + n then 0 else 1) = 0 ∧ (if cut ≤ cl (k + m) ∧ cl (k + m) + cn (k + m) ≤ cut + n then 0 else 1) = 0
    have w := of_not_not fun e => one_ne_zero ((if_neg e).symm.trans h.2)
    --> w : cut ≤ cl (k + m) ∧ cl (k + m) + cn (k + m) ≤ cut + n
    rw [show blk cv y k (m + 1) = blk cv y k m * y + cv (k + m) by simp only [blk, PS, ← add_assoc, sum_range_succ]; field_simp; ring, ih h.1, sum_mul]
    --> ⊢ ∑ i ∈ range n, hor m k (cut + i) y * pw (cut + i) * y + cv (k + m) = …
    have : cv (k + m) = ∑ j ∈ range n, if cl (k + m) ≤ cut + j ∧ cut + j < cl (k + m) + cn (k + m) then cx (k + m) (cut + j - cl (k + m)) * pw (cut + j) else 0 := by
      rw [(hc _).eq, ← sum_filter]
      --> ⊢ ∑ j ∈ range (cn (k + m)), cx (k + m) j * pw (cl (k + m) + j) = ∑ a ∈ range n with cl (k + m) ≤ cut + a ∧ cut + a < cl (k + m) + cn (k + m), cx (k + m) (cut + a - cl (k + m)) * pw (cut + a)
      refine sum_bij' (fun a _ => cl (k + m) + a - cut) (fun j _ => cut + j - cl (k + m)) ?_ ?_ ?_ ?_ (fun a _ => by congr 2 <;> omega) <;>
        simp only [mem_filter, mem_range] <;> omega
    rw [this, ← sum_add_distrib]; refine sum_congr rfl fun j _ => ?_
    --> j : ℕ;  x✝ : j ∈ range n
    --> ⊢ (hor m k (cut + j) y * pw (cut + j) * y + if cl (k + m) ≤ cut + j ∧ cut + j < cl (k + m) + cn (k + m) then cx (k + m) (cut + j - cl (k + m)) * pw (cut + j) else 0) = …
    rw [hh (m + 1), if_neg m.succ_ne_zero]; simp only [← add_assoc, Nat.add_sub_cancel]; /-> ⊢ … = (if cl (k + m) ≤ cut + j ∧ cut + j < cl (k + m) + cn (k + m) then hor m k (cut + j) y * y + cx (k + m) (cut + j - cl (k + m)) else hor m k (cut + j) y * y) * pw (cut + j) -/ split_ifs <;> ring

lemma blk_join (c : ℕ → ℝ) (y : ℝ) (k m J : ℕ) : ∑ i ∈ range J, blk c y (k + i * m) m * (y ^ m) ^ (J - 1 - i) = blk c y k (J * m) := by
  have := sum_range_sub (fun i => PS c y (k + i * m)) J
  --> this : ∑ i ∈ range J, (PS c y (k + (i + 1) * m) - PS c y (k + i * m)) = PS c y (k + J * m) - PS c y (k + 0 * m)
  rw [zero_mul, add_zero] at this
  --> this : ∑ i ∈ range J, (PS c y (k + (i + 1) * m) - PS c y (k + i * m)) = PS c y (k + J * m) - PS c y k
  rw [blk, ← this, mul_sum]; refine sum_congr rfl fun i hi => ?_
  --> i : ℕ;  hi : i ∈ range J  ⊢ … = y ^ (k + J * m) * (PS c y (k + (i + 1) * m) - PS c y (k + i * m))
  obtain ⟨d, rfl⟩ := Nat.exists_eq_add_of_lt (mem_range.1 hi)
  --> d : ℕ;  this : ∑ i ∈ range (i + d + 1), … = PS c y (k + (i + d + 1) * m) - PS c y k
  --> hi : i ∈ range (i + d + 1)
  --> ⊢ blk c y (k + i * m) m * (y ^ m) ^ (i + d + 1 - 1 - i) = y ^ (k + (i + d + 1) * m) * …
  rw [blk, show i + d + 1 - 1 - i = d by omega, add_one_mul i, add_assoc k]; /-> ⊢ y ^ (k + (i * m + m)) * (PS c y (k + (i * m + m)) - PS c y (k + i * m)) * (y ^ m) ^ d = y ^ (k + (i + d + 1) * m) * (PS c y (k + (i * m + m)) - PS c y (k + i * m)) -/ ring

lemma blk_step (c : ℕ → ℝ) {y : ℝ} (hy : y ≠ 0) (u : ℝ) (I J m : ℕ) :
    u * PS c y (I * (J * m)) + u * ((y ^ m) ^ J)⁻¹ ^ (I + 1) * blk c y (I * (J * m)) (J * m) = u * PS c y ((I + 1) * (J * m)) := by
  rw [blk, ← add_one_mul I, inv_pow, ← pow_mul', ← pow_mul', mul_assoc (I + 1)]; field_simp; /-> ⊢ u * (PS c y (I * (J * m)) + (PS c y ((I + 1) * (J * m)) - PS c y (I * (J * m)))) = u * PS c y ((I + 1) * (J * m)) -/ ring

/-- Binary splitting. The entries 0, 1 and 2 are the usual `P`, `Q` and `T`. -/
def tr (f : ℕ → ℕ → ℝ) : ℕ → ℕ → ℕ → ℝ
  | 0, i, e => f i e
  | d + 1, i, e => ∑ k ∈ range (if e = 2 then 2 else 1), tr f d (2 * i) (if k = 0 then e else 0) * tr f d (2 * i + 1) (if k = 0 then min e 1 else 2)

lemma tr_zero (f i e) : f i e = tr f 0 i e := rfl
lemma tr_succ (f d i e) : ∑ k ∈ range (if e = 2 then 2 else 1), tr f d (2 * i) (if k = 0 then e else 0) * tr f d (2 * i + 1) (if k = 0 then min e 1 else 2) = tr f (d + 1) i e := rfl

lemma tr_inv {f : ℕ → ℕ → ℝ} {V : ℕ → ℝ} (h : ∀ i, f i 1 * V i = f i 2 + f i 0 * V (i + 1)) (d i) :
    tr f d i 1 * V (i * 2 ^ d) = tr f d i 2 + tr f d i 0 * V ((i + 1) * 2 ^ d) := by
  induction d generalizing i with
  --> ⊢ tr f 0 i 1 * V (i * 2 ^ 0) = tr f 0 i 2 + tr f 0 i 0 * V ((i + 1) * 2 ^ 0)
  | zero => simpa [tr] using h i
  | succ d ih =>
    --> ih : ∀ (i : ℕ), tr f d i 1 * V (i * 2 ^ d) = tr f d i 2 + tr f d i 0 * V ((i + 1) * 2 ^ d)
    --> ⊢ tr f (d + 1) i 1 * V (i * 2 ^ (d + 1)) = tr f (d + 1) i 2 + tr f (d + 1) i 0 * V ((i + 1) * 2 ^ (d + 1))
    rw [show i * 2 ^ (d + 1) = 2 * i * 2 ^ d by ring, show (i + 1) * 2 ^ (d + 1) = (2 * i + 1 + 1) * 2 ^ d by ring]
    --> ⊢ tr f (d + 1) i 1 * V (2 * i * 2 ^ d) = tr f (d + 1) i 2 + tr f (d + 1) i 0 * V ((2 * i + 1 + 1) * 2 ^ d)
    simp [tr, sum_range_succ]
    --> ⊢ tr f d (2 * i) 1 * tr f d (2 * i + 1) 1 * V (2 * i * 2 ^ d) = tr f d (2 * i) 2 * tr f d (2 * i + 1) 1 + tr f d (2 * i) 0 * tr f d (2 * i + 1) 2 + tr f d (2 * i) 0 * tr f d (2 * i + 1) 0 * V ((2 * i + 1 + 1) * 2 ^ d)
    linear_combination tr f d (2 * i + 1) 1 * ih (2 * i) + tr f d (2 * i) 0 * ih (2 * i + 1)

lemma tr_check {f : ℕ → ℕ → ℝ} {V : ℕ → ℝ} (h : ∀ i, f i 1 * V i = f i 2 + f i 0 * V (i + 1)) {d} {g a b c C e : ℝ} (e0 : 0 ≤ e)
    (hd : |tr f d 0 1 * g - tr f d 0 2| ≤ a) (hp : |tr f d 0 0| ≤ b) (hq : c ≤ |tr f d 0 1|) (hV : |V (2 ^ d)| ≤ C)
    (m : 0 < e * c - a - b * C) : |V 0 - g| ≤ e := by
  have i := tr_inv h d 0
  --> i : tr f d 0 1 * V (0 * 2 ^ d) = tr f d 0 2 + tr f d 0 0 * V ((0 + 1) * 2 ^ d)
  simp only [zero_mul, zero_add, one_mul] at i
  --> i : tr f d 0 1 * V 0 = tr f d 0 2 + tr f d 0 0 * V (2 ^ d)
  have := abs_sub (tr f d 0 0 * V (2 ^ d)) (tr f d 0 1 * g - tr f d 0 2)
  --> this : |tr f d 0 0 * V (2 ^ d) - (tr f d 0 1 * g - tr f d 0 2)| ≤ |tr f d 0 0 * V (2 ^ d)| + |tr f d 0 1 * g - tr f d 0 2|
  rw [show tr f d 0 0 * V (2 ^ d) - (tr f d 0 1 * g - tr f d 0 2) = (V 0 - g) * tr f d 0 1 by linarith, abs_mul, abs_mul] at this
  --> this : |V 0 - g| * |tr f d 0 1| ≤ |tr f d 0 0| * |V (2 ^ d)| + |tr f d 0 1 * g - tr f d 0 2|
  exact (lt_of_mul_lt_mul_right (by linarith [mul_le_mul hp hV (abs_nonneg _) ((abs_nonneg _).trans hp), mul_le_mul_of_nonneg_left hq e0])
    (abs_nonneg (tr f d 0 1))).le

def dn (f : ℕ → ℕ → ℝ) (D : ℕ) : ℕ → ℕ → ℝ
  | 0, _ => 1
  | r + 1, i => dn f D r (i / 2) * tr f (D - 1 - r) (i + 1 - 2 * (i % 2)) (1 - i % 2)

lemma dn_succ (f D r i) : dn f D r (i / 2) * tr f (D - 1 - r) (i + 1 - 2 * (i % 2)) (1 - i % 2) = dn f D (r + 1) i := rfl

lemma dn_ratio {f : ℕ → ℕ → ℝ} (hq : ∀ i, f i 1 ≠ 0) (D k : ℕ) (hk : k + 1 < 2 ^ D) : dn f D D (k + 1) * f (k + 1) 1 = dn f D D k * f k 0 := by
  have a : ∀ e < 2, ∀ d i, ∏ j ∈ range ((i + 1) * 2 ^ d), f j e = (∏ j ∈ range (i * 2 ^ d), f j e) * tr f d i e := fun e he d => by
    --> e : ℕ;  he : e < 2;  d : ℕ
    --> ⊢ ∀ (i : ℕ), ∏ j ∈ range ((i + 1) * 2 ^ d), f j e = (∏ j ∈ range (i * 2 ^ d), f j e) * tr f d i e
    induction d with
    --> ⊢ ∀ (i : ℕ), ∏ j ∈ range ((i + 1) * 2 ^ 0), f j e = (∏ j ∈ range (i * 2 ^ 0), f j e) * tr f 0 i e
    | zero => simp [tr, prod_range_succ]
    | succ d ih =>
      --> ih : ∀ (i : ℕ), ∏ j ∈ range ((i + 1) * 2 ^ d), f j e = (∏ j ∈ range (i * 2 ^ d), f j e) * tr f d i e
      --> ⊢ ∀ (i : ℕ), ∏ j ∈ range ((i + 1) * 2 ^ (d + 1)), f j e = (∏ j ∈ range (i * 2 ^ (d + 1)), f j e) * tr f (d + 1) i e
      intro i
      --> i : ℕ
      rw [show i * 2 ^ (d + 1) = 2 * i * 2 ^ d by ring, show (i + 1) * 2 ^ (d + 1) = (2 * i + 1 + 1) * 2 ^ d by ring, ih, ih, mul_assoc]
      --> ⊢ (∏ j ∈ range (2 * i * 2 ^ d), f j e) * (tr f d (2 * i) e * tr f d (2 * i + 1) e) = (∏ j ∈ range (2 * i * 2 ^ d), f j e) * tr f (d + 1) i e
      interval_cases e <;> simp [tr]
  have b : ∀ r d, r + d = D → ∀ i < 2 ^ r, dn f D r i * ∏ j ∈ range ((i + 1) * 2 ^ d), f j 1 = (∏ j ∈ range (2 ^ D), f j 1) * ∏ j ∈ range (i * 2 ^ d), f j 0 := fun r => by
    --> r : ℕ
    --> ⊢ ∀ (d : ℕ), r + d = D → ∀ i < 2 ^ r, dn f D r i * ∏ j ∈ range ((i + 1) * 2 ^ d), f j 1 = (∏ j ∈ range (2 ^ D), f j 1) * ∏ j ∈ range (i * 2 ^ d), f j 0
    induction r with
    --> ⊢ ∀ (d : ℕ), 0 + d = D → ∀ i < 2 ^ 0, dn f D 0 i * … = …
    | zero => simp [dn]
    | succ r ih =>
      --> ih : ∀ (d : ℕ), r + d = D → ∀ i < 2 ^ r, dn f D r i * ∏ j ∈ range ((i + 1) * 2 ^ d), f j 1 = (∏ j ∈ range (2 ^ D), f j 1) * ∏ j ∈ range (i * 2 ^ d), f j 0
      --> ⊢ ∀ (d : ℕ), r + 1 + d = D → ∀ i < 2 ^ (r + 1), dn f D (r + 1) i * … = …
      intro d hd i hi
      --> d : ℕ;  hd : r + 1 + d = D;  i : ℕ;  hi : i < 2 ^ (r + 1)
      have := ih (d + 1) (by omega) (i / 2) (by omega)
      --> this : dn f D r (i / 2) * ∏ j ∈ range ((i / 2 + 1) * 2 ^ (d + 1)), f j 1 = (∏ j ∈ range (2 ^ D), f j 1) * ∏ j ∈ range (i / 2 * 2 ^ (d + 1)), f j 0
      rw [dn, show D - 1 - r = d by omega]
      --> ⊢ dn f D r (i / 2) * tr f d (i + 1 - 2 * (i % 2)) (1 - i % 2) * … = …
      rw [pow_succ' 2 d, ← mul_assoc, ← mul_assoc] at this
      --> this : dn f D r (i / 2) * ∏ j ∈ range ((i / 2 + 1) * 2 * 2 ^ d), f j 1 = (∏ j ∈ range (2 ^ D), f j 1) * ∏ j ∈ range (i / 2 * 2 * 2 ^ d), f j 0
      rcases Nat.mod_two_eq_zero_or_one i with e | e
      --> e : i % 2 = 0
      · rw [show (i / 2 + 1) * 2 = i + 1 + 1 by omega, show i / 2 * 2 = i by omega, a 1 one_lt_two] at this
        --> this : dn f D r (i / 2) * ((∏ j ∈ range ((i + 1) * 2 ^ d), f j 1) * tr f d (i + 1) 1) = (∏ j ∈ range (2 ^ D), f j 1) * ∏ j ∈ range (i * 2 ^ d), f j 0
        simp only [e, mul_zero, Nat.sub_zero]; /-> ⊢ dn f D r (i / 2) * tr f d (i + 1) 1 * … = … -/ linear_combination this
      --> e : i % 2 = 1
      · obtain ⟨i, rfl⟩ : ∃ j, i = j + 1 := ⟨i - 1, by omega⟩
        --> ⊢ dn f D r ((i + 1) / 2) * tr f d (i + 1 + 1 - 2 * ((i + 1) % 2)) (1 - (i + 1) % 2) * ∏ j ∈ range ((i + 1 + 1) * 2 ^ d), f j 1 = (∏ j ∈ range (2 ^ D), f j 1) * ∏ j ∈ range ((i + 1) * 2 ^ d), f j 0
        rw [show ((i + 1) / 2 + 1) * 2 = i + 1 + 1 by omega, show (i + 1) / 2 * 2 = i by omega] at this
        --> this : dn f D r ((i + 1) / 2) * ∏ j ∈ range ((i + 1 + 1) * 2 ^ d), f j 1 = (∏ j ∈ range (2 ^ D), f j 1) * ∏ j ∈ range (i * 2 ^ d), f j 0
        rw [e, a 0 two_pos, show i + 1 + 1 - 2 * 1 = i by omega, Nat.sub_self]; /-> ⊢ dn f D r ((i + 1) / 2) * tr f d i 0 * … = (∏ j ∈ range (2 ^ D), f j 1) * ((∏ j ∈ range (i * 2 ^ d), f j 0) * tr f d i 0) -/ linear_combination this * tr f d i 0
  have h1 := b D 0 rfl k (by omega); have h2 := b D 0 rfl _ hk
  --> h1 : dn f D D k * ∏ j ∈ range ((k + 1) * 2 ^ 0), f j 1 = (∏ j ∈ range (2 ^ D), f j 1) * ∏ j ∈ range (k * 2 ^ 0), f j 0
  --> h2 : dn f D D (k + 1) * ∏ j ∈ range ((k + 1 + 1) * 2 ^ 0), f j 1 = (∏ j ∈ range (2 ^ D), f j 1) * ∏ j ∈ range ((k + 1) * 2 ^ 0), f j 0
  simp only [pow_zero, mul_one] at h1 h2
  --> h1 : dn f D D k * ∏ x ∈ range (k + 1), f x 1 = (∏ x ∈ range (2 ^ D), f x 1) * ∏ x ∈ range k, f x 0
  --> h2 : dn f D D (k + 1) * ∏ x ∈ range (k + 1 + 1), f x 1 = (∏ x ∈ range (2 ^ D), f x 1) * ∏ x ∈ range (k + 1), f x 0
  rw [prod_range_succ _ (k + 1), prod_range_succ (f · 0)] at h2
  --> h2 : dn f D D (k + 1) * ((∏ x ∈ range (k + 1), f x 1) * f (k + 1) 1) = (∏ x ∈ range (2 ^ D), f x 1) * ((∏ x ∈ range k, f x 0) * f k 0)
  exact mul_right_cancel₀ (prod_ne_zero_iff.2 fun j (_ : j ∈ range (k + 1)) => hq j) (by linear_combination h2 - f k 0 * h1)

lemma run_inv {p q t V : ℕ → ℝ} (h : ∀ k, q k * V k = t k + p k * V (k + 1)) (run : ℕ → ℕ → ℕ → ℝ → ℝ → ℝ → ℝ)
    (hr : ∀ m e k P Q T, run m e k P Q T = if m = 0 then (if e = 0 then P else if e = 1 then Q else T)
      else run (m - 1) e (k + 1) (P * p k) (Q * q k) (T * q k + P * t k)) (m k : ℕ) (P Q T v : ℝ) (h0 : Q * v = T + P * V k) :
    run m 1 k P Q T * v = run m 2 k P Q T + run m 0 k P Q T * V (k + m) := by
  induction m generalizing k P Q T with
  --> ⊢ run 0 1 k P Q T * v = run 0 2 k P Q T + run 0 0 k P Q T * V (k + 0)
  | zero => simpa [hr 0]
  | succ m ih =>
    --> ih : ∀ (k : ℕ) (P Q T : ℝ), Q * v = T + P * V k → run m 1 k P Q T * v = run m 2 k P Q T + run m 0 k P Q T * V (k + m)
    --> ⊢ run (m + 1) 1 k P Q T * v = run (m + 1) 2 k P Q T + run (m + 1) 0 k P Q T * V (k + (m + 1))
    simp only [hr (m + 1), if_neg m.succ_ne_zero, Nat.add_sub_cancel]
    --> ⊢ run m 1 (k + 1) (P * p k) (Q * q k) (T * q k + P * t k) * v = run m 2 (k + 1) (P * p k) (Q * q k) (T * q k + P * t k) + run m 0 (k + 1) (P * p k) (Q * q k) (T * q k + P * t k) * V (k + (m + 1))
    rw [show k + (m + 1) = k + 1 + m by ring]
    --> ⊢ … = … + … * V (k + 1 + m)
    exact ih _ _ _ _ (by linear_combination q k * h0 + P * h k)

lemma sum_seg (f : ℕ → ℝ) {a b : ℕ} (h : a ≤ b) : ∑ k ∈ range (b - a), f (a + k) = ∑ k ∈ range b, f k - ∑ k ∈ range a, f k := by
  rw [← sum_Ico_eq_sum_range, sum_Ico_eq_sub _ h]

end

open Lean Meta Elab Tactic in
/-- For a goal `0 < (let x := v; …) → P`, introduces each `x` as a plain variable, with `x_def : x = v`.
This stops the kernels from ever unfolding a table. -/
elab "name_tables" : tactic => liftMetaTactic fun g => do
  let .forallE _ (.app less chain) P _ := (← instantiateMVars (← g.getType)).consumeMData | throwError "unexpected goal"
  let rec statement : Expr → Expr
    | .letE x T v b _ => .forallE x T (.forallE (x.appendAfter "_def") (mkApp3 (.const ``Eq [1]) T (.bvar 0) (v.liftLooseBVars 0 1))
        ((statement b).liftLooseBVars 0 1) .default) .default
    | .mdata _ e => statement e
    | e => .forallE `margin (.app less e) P .default
  let new ← mkFreshExprSyntheticOpaqueMVar (statement chain)
  let rec proof (f : Expr) : Expr → Expr
    | .letE x T v b _ => .letE x T v (proof (mkApp2 (f.liftLooseBVars 0 1) (.bvar 0) (mkApp2 (.const ``Eq.refl [1]) T (.bvar 0))) b) false
    | .mdata _ e => proof f e
    | _ => f
  let rec count : Expr → Nat
    | .letE _ _ _ b _ => count b + 2
    | .mdata _ e => count e
    | _ => 0
  g.assign (proof (mkApp2 (.const ``id [0]) (statement chain) new) chain)
  return [(← new.mvarId!.introNP (count chain)).2]

end LW
/-! ## A faster acceleration of the alternating series, by rational interpolation -/
namespace LW
noncomputable section
open Finset Filter Topology Real

lemma prod_nodes (k d : ℕ) : (2 * k + 1) * ∏ j ∈ (range (k + d + 1)).erase k, ((k : ℝ) * (k + 1) - j * (j + 1)) =
    (-1) ^ d * d.factorial * (2 * k + d + 1).factorial := by
  induction d with
  | zero =>
    --> ⊢ (2 * ↑k + 1) * ∏ j ∈ (range (k + 0 + 1)).erase k, (↑k * (↑k + 1) - ↑j * (↑j + 1)) = (-1) ^ 0 * ↑(Nat.factorial 0) * ↑(2 * k + 0 + 1).factorial
    have : ∀ a b : ℕ, a + b = k → b.factorial * ∏ j ∈ range a, ((k : ℝ) * (k + 1) - j * (j + 1)) = (k + a).factorial := fun a => by
      --> a : ℕ
      --> ⊢ ∀ (b : ℕ), a + b = k → ↑b.factorial * ∏ j ∈ range a, (↑k * (↑k + 1) - ↑j * (↑j + 1)) = ↑(k + a).factorial
      induction a with
      --> ⊢ ∀ (b : ℕ), 0 + b = k → ↑b.factorial * ∏ j ∈ range 0, (↑k * (↑k + 1) - ↑j * (↑j + 1)) = ↑(k + 0).factorial
      | zero => simp
      | succ a ih =>
        --> ih : ∀ (b : ℕ), a + b = k → ↑b.factorial * ∏ j ∈ range a, (↑k * (↑k + 1) - ↑j * (↑j + 1)) = ↑(k + a).factorial
        --> ⊢ ∀ (b : ℕ), a + 1 + b = k → ↑b.factorial * ∏ j ∈ range (a + 1), (↑k * (↑k + 1) - ↑j * (↑j + 1)) = ↑(k + (a + 1)).factorial
        intro b hb
        --> b : ℕ;  hb : a + 1 + b = k
        rw [← add_assoc, Nat.factorial_succ, Nat.cast_mul, ← ih (b + 1) (by omega), prod_range_succ, Nat.factorial_succ, ← hb]; push_cast; /-> ⊢ ↑b.factorial * ((∏ x ∈ range a, ((↑a + 1 + ↑b) * (↑a + 1 + ↑b + 1) - ↑x * (↑x + 1))) * ((↑a + 1 + ↑b) * (↑a + 1 + ↑b + 1) - ↑a * (↑a + 1))) = (↑a + 1 + ↑b + ↑a + 1) * ((↑b + 1) * ↑b.factorial * ∏ x ∈ range a, ((↑a + 1 + ↑b) * (↑a + 1 + ↑b + 1) - ↑x * (↑x + 1))) -/ ring
    have := this k 0 rfl
    --> this : ↑(Nat.factorial 0) * ∏ j ∈ range k, (↑k * (↑k + 1) - ↑j * (↑j + 1)) = ↑(k + k).factorial
    simp [range_add_one, Nat.factorial_succ, two_mul k] at this ⊢; rw [this]; /-> this : ∏ j ∈ range k, (↑k * (↑k + 1) - ↑j * (↑j + 1)) = ↑(k + k).factorial  ⊢ (2 * ↑k + 1) * ↑(k + k).factorial = (↑k + ↑k + 1) * ↑(k + k).factorial -/ ring
  | succ d ih =>
    --> ih : (2 * ↑k + 1) * ∏ j ∈ (range (k + d + 1)).erase k, (↑k * (↑k + 1) - ↑j * (↑j + 1)) = (-1) ^ d * ↑d.factorial * ↑(2 * k + d + 1).factorial
    --> ⊢ (2 * ↑k + 1) * ∏ j ∈ (range (k + (d + 1) + 1)).erase k, (↑k * (↑k + 1) - ↑j * (↑j + 1)) = (-1) ^ (d + 1) * ↑(d + 1).factorial * ↑(2 * k + (d + 1) + 1).factorial
    rw [range_add_one, erase_insert_of_ne (by omega), prod_insert (by simp), mul_left_comm, ← add_assoc k, ih, ← add_assoc, Nat.factorial_succ (_ + d + 1), Nat.factorial_succ d]
    --> ⊢ (↑k * (↑k + 1) - ↑(k + d + 1) * (↑(k + d + 1) + 1)) * ((-1) ^ d * ↑d.factorial * ↑(2 * k + d + 1).factorial) = (-1) ^ (d + 1) * ↑((d + 1) * d.factorial) * ↑((2 * k + d + 1 + 1) * (2 * k + d + 1).factorial)
    push_cast; /-> ⊢ (↑k * (↑k + 1) - (↑k + ↑d + 1) * (↑k + ↑d + 1 + 1)) * … = (-1) ^ (d + 1) * ((↑d + 1) * ↑d.factorial) * ((2 * ↑k + ↑d + 1 + 1) * ↑(2 * k + d + 1).factorial) -/ ring

lemma node_inj : Function.Injective fun k : ℕ => (k : ℝ) * (k + 1) :=
  (strictMono_nat_of_lt_succ fun k => by push_cast; linarith [k.cast_nonneg (α := ℝ)]).injective

open Polynomial in
lemma lagrange {N : ℕ} {x : ℕ → ℝ} (hx : Function.Injective x) (P : ℝ[X]) (hP : P.natDegree < N) (s : ℝ) :
    P.eval s = ∑ m ∈ range N, P.eval (x m) * ∏ j ∈ (range N).erase m, (s - x j) / (x m - x j) := by
  conv_lhs => rw [Lagrange.eq_interpolate (s := range N) (f := P) hx.injOn (degree_le_natDegree.trans_lt (by simpa))]
  --> ⊢ eval s ((Lagrange.interpolate (range N) x) fun i => eval (x i) P) = …
  simp [eval_finset_sum, Lagrange.basis, eval_prod, Lagrange.basisDivisor, div_eq_inv_mul]

def zz (h m : ℕ) : ℝ := (2 * m + 1) / (4 * h)
def pole (s : ℝ) (n : ℕ) : ℝ := (-1) ^ n * (n + 1) / ((n + 1) ^ 2 - s)
def part (s : ℝ) (k : ℕ) : ℝ := ∑ n ∈ range k, pole s n
def eNum (N h k : ℕ) : ℝ := (N - k) * ∏ j ∈ range (2 * h), (4 * (h : ℝ) * k + 2 * N + 2 * j + 1)
def eDen (N h k : ℕ) : ℝ := (N + k + 1) * ∏ j ∈ range (2 * h), (4 * (h : ℝ) * k - 2 * N + 2 * j + 1)
def dl (h : ℕ) (e a : ℕ → ℝ) (k : ℕ) : ℝ := e k * ∑ j ∈ range (h + 1), a j * (k * (k + 1)) ^ j
def om (N : ℕ) (d : ℕ → ℝ) (n : ℕ) : ℝ := ∑ k ∈ Ico n (N + 1), d k

lemma om_seg (N : ℕ) (d : ℕ → ℝ) {a b : ℕ} (h : a ≤ b) : ∑ k ∈ range (min b (N + 1) - a), d (a + k) * 1 = om N d a - om N d b := by
  simp only [mul_one, ← sum_Ico_eq_sum_range, om]
  --> ⊢ ∑ k ∈ Ico a (min b (N + 1)), d k = ∑ k ∈ Ico a (N + 1), d k - ∑ k ∈ Ico b (N + 1), d k
  rcases le_total b (N + 1) with l | l
  --> l : b ≤ N + 1
  · rw [min_eq_left l, ← sum_Ico_consecutive _ h l]; /-> ⊢ ∑ k ∈ Ico a b, d k = ∑ i ∈ Ico a b, d i + ∑ i ∈ Ico b (N + 1), d i - ∑ k ∈ Ico b (N + 1), d k -/ ring
  --> l : N + 1 ≤ b
  · simp [l]

lemma om_blocks (N : ℕ) (d : ℕ → ℝ) (i : ℕ) :
    ∑ k ∈ range (N / 32 + 1 - i), (om N d (32 * (i + k)) - om N d (32 * (i + k + 1))) * 1 = om N d (32 * i) := by
  simp only [mul_one]
  --> ⊢ ∑ x ∈ range (N / 32 + 1 - i), (om N d (32 * (i + x)) - om N d (32 * (i + x + 1))) = om N d (32 * i)
  refine (sum_range_sub' (fun k => om N d (32 * (i + k))) _).trans (sub_eq_self.2 ?_)
  --> ⊢ om N d (32 * (i + (N / 32 + 1 - i))) = 0
  rw [om, Ico_eq_empty (by omega), sum_empty]

lemma eDen_ne (N h k) : eDen N h k ≠ 0 := mul_ne_zero (by positivity) (prod_ne_zero_iff.2 fun j _ e => by
  --> ⊢ False
  have : 4 * ((h : ℤ) * k) - 2 * N + 2 * j + 1 = 0 := by rw [← mul_assoc]; /-> ⊢ 4 * ↑h * ↑k - 2 * ↑N + 2 * ↑j + 1 = 0 -/ exact_mod_cast e
  omega)

lemma zz_ne {h : ℕ} (h0 : 0 < h) (m : ℕ) (k : ℤ) : zz h m ≠ k := fun e => by
  --> ⊢ False
  rw [zz, div_eq_iff (by positivity), mul_left_comm] at e
  --> e : 2 * ↑m + 1 = 4 * (↑k * ↑h)
  have : 2 * (m : ℤ) + 1 = 4 * (k * h) := by exact_mod_cast e
  omega

open Polynomial in
lemma rat_zero {N h : ℕ} (h0 : 0 < h) {e : ℕ → ℝ} (he : ∀ k < N, e (k + 1) * eDen N h (k + 1) = e k * eNum N h k) (a : ℕ → ℝ)
    {m : ℕ} (m1 : h ≤ m) (m2 : m < N) :
    ∑ k ∈ range (N + 1), dl h e a k * ((-1) ^ k * (1 / (k + zz h m) + 1 / (k + 1 - zz h m))) = 0 := by
  obtain ⟨c, hc⟩ : ∃ c, N = h + c := ⟨N - h, by omega⟩
  let O : ℝ → ℝ := fun x => ∏ i ∈ range c, (16 * h ^ 2 * x + (4 * h ^ 2 - (2 * i + 1) ^ 2))
  have o1 : ∀ (A : ℝ) (c : ℕ), ∏ i ∈ range c, (A ^ 2 - (2 * i + 1) ^ 2) = ∏ j ∈ range (2 * c), (A - 2 * c + 2 * j + 1) := fun A c => by
    --> hc : N = h + c✝;  A : ℝ
    --> ⊢ ∏ i ∈ range c, (A ^ 2 - (2 * ↑i + 1) ^ 2) = ∏ j ∈ range (2 * c), (A - 2 * ↑c + 2 * ↑j + 1)
    induction c with
    --> hc : N = h + c
    --> ⊢ ∏ i ∈ range 0, (A ^ 2 - (2 * ↑i + 1) ^ 2) = ∏ j ∈ range (2 * 0), (A - 2 * ↑0 + 2 * ↑j + 1)
    | zero => rfl
    | succ c ih =>
      --> ih : ∏ i ∈ range c, (A ^ 2 - (2 * ↑i + 1) ^ 2) = ∏ j ∈ range (2 * c), (A - 2 * ↑c + 2 * ↑j + 1)
      --> ⊢ ∏ i ∈ range (c + 1), (A ^ 2 - (2 * ↑i + 1) ^ 2) = ∏ j ∈ range (2 * (c + 1)), (A - 2 * ↑(c + 1) + 2 * ↑j + 1)
      rw [prod_range_succ, ih, Nat.mul_succ, prod_range_succ, prod_range_succ', mul_assoc]; push_cast
      --> ⊢ (∏ j ∈ range (2 * c), (A - 2 * ↑c + 2 * ↑j + 1)) * (A ^ 2 - (2 * ↑c + 1) ^ 2) = (∏ x ∈ range (2 * c), (A - 2 * (↑c + 1) + 2 * (↑x + 1) + 1)) * ((A - 2 * (↑c + 1) + 2 * 0 + 1) * (A - 2 * (↑c + 1) + 2 * (2 * ↑c + 1) + 1))
      exact congrArg₂ _ (prod_congr rfl fun _ _ => by ring) (by ring)
  have o2 : ∀ k : ℝ, O (k * (k + 1)) = ∏ j ∈ range (2 * c), (4 * h * k + 2 * h - 2 * c + 2 * j + 1) := fun k => by
    --> k : ℝ  ⊢ O (k * (k + 1)) = ∏ j ∈ range (2 * c), (4 * ↑h * k + 2 * ↑h - 2 * ↑c + 2 * ↑j + 1)
    rw [← o1]; /-> ⊢ O (k * (k + 1)) = ∏ i ∈ range c, ((4 * ↑h * k + 2 * ↑h) ^ 2 - (2 * ↑i + 1) ^ 2) -/ exact prod_congr rfl fun _ _ => by ring
  have o3 : ∀ k : ℕ, O ((k + 1 : ℕ) * ((k + 1 : ℕ) + 1)) * eDen N h (k + 1) * (N - k) = O (k * (k + 1)) * eNum N h k * (N + k + 2) := fun k => by
    --> k : ℕ
    --> ⊢ O (↑(k + 1) * (↑(k + 1) + 1)) * eDen N h (k + 1) * (↑N - ↑k) = O (↑k * (↑k + 1)) * eNum N h k * (↑N + ↑k + 2)
    have p := fun a b => prod_range_add (fun j : ℕ => 4 * (h : ℝ) * k + 2 * h - 2 * c + 2 * j + 1) a b
    --> p : ∀ (a b : ℕ), ∏ x ∈ range (a + b), (4 * ↑h * ↑k + 2 * ↑h - 2 * ↑c + 2 * ↑x + 1) = (∏ x ∈ range a, (4 * ↑h * ↑k + 2 * ↑h - 2 * ↑c + 2 * ↑x + 1)) * ∏ x ∈ range b, (4 * ↑h * ↑k + 2 * ↑h - 2 * ↑c + 2 * ↑(a + x) + 1)
    have := (p (2 * h) (2 * c)).symm.trans (add_comm (2 * c) _ ▸ p (2 * c) (2 * h))
    --> this : (∏ x ∈ range (2 * h), (4 * ↑h * ↑k + 2 * ↑h - 2 * ↑c + 2 * ↑x + 1)) * ∏ x ∈ range (2 * c), (4 * ↑h * ↑k + 2 * ↑h - 2 * ↑c + 2 * ↑(2 * h + x) + 1) = (∏ x ∈ range (2 * c), (4 * ↑h * ↑k + 2 * ↑h - 2 * ↑c + 2 * ↑x + 1)) * ∏ x ∈ range (2 * h), (4 * ↑h * ↑k + 2 * ↑h - 2 * ↑c + 2 * ↑(2 * c + x) + 1)
    have : (∏ j ∈ range (2 * h), (4 * (h : ℝ) * (k + 1 : ℕ) - 2 * N + 2 * j + 1)) * O ((k + 1 : ℕ) * ((k + 1 : ℕ) + 1)) =
        O (k * (k + 1)) * ∏ j ∈ range (2 * h), (4 * (h : ℝ) * k + 2 * N + 2 * j + 1) := by
      rw [o2, o2]
      --> ⊢ … * ∏ j ∈ range (2 * c), (4 * ↑h * ↑(k + 1) + 2 * ↑h - 2 * ↑c + 2 * ↑j + 1) = (∏ j ∈ range (2 * c), (4 * ↑h * ↑k + 2 * ↑h - 2 * ↑c + 2 * ↑j + 1)) * …
      refine Eq.trans ?_ (this.trans ?_) <;> congr 1 <;> exact prod_congr rfl fun _ _ => by push_cast [hc]; ring
    rw [eDen, eNum]; push_cast at this ⊢; /-> this : (∏ x ∈ range (2 * h), (4 * ↑h * (↑k + 1) - 2 * ↑N + 2 * ↑x + 1)) * O ((↑k + 1) * (↑k + 1 + 1)) = …  ⊢ O ((↑k + 1) * (↑k + 1 + 1)) * ((↑N + (↑k + 1) + 1) * ∏ x ∈ range (2 * h), (4 * ↑h * (↑k + 1) - 2 * ↑N + 2 * ↑x + 1)) * (↑N - ↑k) = O (↑k * (↑k + 1)) * ((↑N - ↑k) * ∏ j ∈ range (2 * h), (4 * ↑h * ↑k + 2 * ↑N + 2 * ↑j + 1)) * (↑N + ↑k + 2) -/ linear_combination (N - k) * (N + k + 2) * this
  have O0 : O 0 ≠ 0 := by
    have := o2 0; rw [zero_mul] at this; rw [this]
    --> this : O 0 = ∏ j ∈ range (2 * c), (4 * ↑h * 0 + 2 * ↑h - 2 * ↑c + 2 * ↑j + 1)
    --> ⊢ ∏ j ∈ range (2 * c), (4 * ↑h * 0 + 2 * ↑h - 2 * ↑c + 2 * ↑j + 1) ≠ 0
    refine prod_ne_zero_iff.2 fun j _ e => ?_
    --> he : ∀ k < N, e✝ (k + 1) * eDen N h (k + 1) = e✝ k * eNum N h k;  j : ℕ;  x✝ : j ∈ range (2 * c)
    --> e : 4 * ↑h * 0 + 2 * ↑h - 2 * ↑c + 2 * ↑j + 1 = 0  ⊢ False
    have : 4 * (h : ℤ) * 0 + 2 * h - 2 * c + 2 * j + 1 = 0 := by exact_mod_cast e
    omega
  obtain ⟨E, hE⟩ : ∃ E, ∀ k d, N = k + d → e k * (d.factorial * (2 * k + d + 1).factorial) = E * O (k * (k + 1)) := by
    refine ⟨e 0 * (N.factorial * (N + 1).factorial) / O 0, fun k => ?_⟩
    --> k : ℕ
    --> ⊢ ∀ (d : ℕ), N = k + d → … = e 0 * (↑N.factorial * ↑(N + 1).factorial) / O 0 * O (↑k * (↑k + 1))
    induction k with
    --> ⊢ ∀ (d : ℕ), N = 0 + d → e 0 * (↑d.factorial * ↑(2 * 0 + d + 1).factorial) = … * O (↑0 * (↑0 + 1))
    | zero => intro d hd; /-> d : ℕ;  hd : N = 0 + d -/ simp [hd, O0]
    | succ k ih =>
      --> ih : ∀ (d : ℕ), N = k + d → e k * (↑d.factorial * ↑(2 * k + d + 1).factorial) = e 0 * (↑N.factorial * ↑(N + 1).factorial) / O 0 * O (↑k * (↑k + 1))
      --> ⊢ ∀ (d : ℕ), N = k + 1 + d → e (k + 1) * (↑d.factorial * ↑(2 * (k + 1) + d + 1).factorial) = … * O (↑(k + 1) * (↑(k + 1) + 1))
      intro d hd
      --> d : ℕ;  hd : N = k + 1 + d
      have h1 := ih (d + 1) (by omega)
      --> h1 : e k * (↑(d + 1).factorial * ↑(2 * k + (d + 1) + 1).factorial) = e 0 * (↑N.factorial * ↑(N + 1).factorial) / O 0 * O (↑k * (↑k + 1))
      generalize e 0 * _ / O 0 = E at h1 ⊢
      --> E : ℝ;  h1 : e k * (↑(d + 1).factorial * ↑(2 * k + (d + 1) + 1).factorial) = E * O (↑k * (↑k + 1))
      --> ⊢ e (k + 1) * (↑d.factorial * ↑(2 * (k + 1) + d + 1).factorial) = E * O (↑(k + 1) * (↑(k + 1) + 1))
      have h2 := he k (by omega); have h3 := o3 k
      --> h2 : e (k + 1) * eDen N h (k + 1) = e k * eNum N h k
      --> h3 : O (↑(k + 1) * (↑(k + 1) + 1)) * eDen N h (k + 1) * (↑N - ↑k) = O (↑k * (↑k + 1)) * eNum N h k * (↑N + ↑k + 2)
      rw [show (N : ℝ) = k + 1 + d by exact_mod_cast hd] at h3
      --> h3 : … * (↑k + 1 + ↑d - ↑k) = O (↑k * (↑k + 1)) * eNum N h k * (↑k + 1 + ↑d + ↑k + 2)
      rw [show 2 * (k + 1) + d + 1 = 2 * k + (d + 1) + 1 + 1 by ring, Nat.factorial_succ]
      --> ⊢ e (k + 1) * (↑d.factorial * ↑((2 * k + (d + 1) + 1 + 1) * (2 * k + (d + 1) + 1).factorial)) = E * O (↑(k + 1) * (↑(k + 1) + 1))
      rw [Nat.factorial_succ d] at h1
      --> h1 : e k * (↑((d + 1) * d.factorial) * ↑(2 * k + (d + 1) + 1).factorial) = E * O (↑k * (↑k + 1))
      apply mul_right_cancel₀ (mul_ne_zero (eDen_ne N h (k + 1)) (Nat.cast_add_one_ne_zero d))
      --> ⊢ … * (eDen N h (k + 1) * (↑d + 1)) = E * O (↑(k + 1) * (↑(k + 1) + 1)) * (eDen N h (k + 1) * (↑d + 1))
      push_cast at h1 h3 ⊢
      --> h1 : e k * ((↑d + 1) * ↑d.factorial * ↑(2 * k + (d + 1) + 1).factorial) = E * O (↑k * (↑k + 1))
      --> h3 : O ((↑k + 1) * (↑k + 1 + 1)) * eDen N h (k + 1) * (↑k + 1 + ↑d - ↑k) = …
      --> ⊢ e (k + 1) * (↑d.factorial * ((2 * ↑k + (↑d + 1) + 1 + 1) * ↑(2 * k + (d + 1) + 1).factorial)) * (eDen N h (k + 1) * (↑d + 1)) = E * O ((↑k + 1) * (↑k + 1 + 1)) * (eDen N h (k + 1) * (↑d + 1))
      linear_combination (d + 1) * d.factorial * (2 * k + d + 3) * (2 * k + (d + 1) + 1).factorial * h2 + (2 * k + d + 3) * eNum N h k * h1 - E * h3
  set z := zz h m with hz
  --> ⊢ ∑ k ∈ range (N + 1), dl h e a k * ((-1) ^ k * (1 / (↑k + z) + 1 / (↑k + 1 - z))) = 0
  have L := lagrange (N := N + 1) node_inj ((∏ i ∈ range c, (C (16 * (h : ℝ) ^ 2) * X + C (4 * (h : ℝ) ^ 2 - (2 * i + 1) ^ 2))) * ∑ j ∈ range (h + 1), C (a j) * X ^ j)
    (Nat.lt_succ_of_le ((natDegree_mul_le_of_le ((natDegree_prod_le _ _).trans (sum_le_sum fun _ _ => natDegree_linear_le))
      (natDegree_sum_le_of_forall_le _ _ fun j hj => (natDegree_C_mul_X_pow_le _ _).trans (mem_range_succ_iff.1 hj))).trans (by simp; omega))) (z * (z - 1))
  --> L : eval (z * (z - 1)) ((∏ i ∈ range c, (C (16 * ↑h ^ 2) * X + C (4 * ↑h ^ 2 - (2 * ↑i + 1) ^ 2))) * ∑ j ∈ range (h + 1), C (a j) * X ^ j) = ∑ m ∈ range (N + 1), eval (↑m * (↑m + 1)) ((∏ i ∈ range c, (C (16 * ↑h ^ 2) * X + C (4 * ↑h ^ 2 - (2 * ↑i + 1) ^ 2))) * ∑ j ∈ range (h + 1), C (a j) * X ^ j) * ∏ j ∈ (range (N + 1)).erase m, (z * (z - 1) - ↑j * (↑j + 1)) / (↑m * (↑m + 1) - ↑j * (↑j + 1))
  simp only [eval_mul, eval_prod, eval_finset_sum, eval_add, eval_C, eval_X, eval_pow] at L
  --> L : (∏ x ∈ range c, (16 * ↑h ^ 2 * (z * (z - 1)) + (4 * ↑h ^ 2 - (2 * ↑x + 1) ^ 2))) * ∑ x ∈ range (h + 1), a x * (z * (z - 1)) ^ x = ∑ x ∈ range (N + 1), ((∏ x_1 ∈ range c, (16 * ↑h ^ 2 * (↑x * (↑x + 1)) + (4 * ↑h ^ 2 - (2 * ↑x_1 + 1) ^ 2))) * ∑ x_1 ∈ range (h + 1), a x_1 * (↑x * (↑x + 1)) ^ x_1) * ∏ j ∈ (range (N + 1)).erase x, (z * (z - 1) - ↑j * (↑j + 1)) / (↑x * (↑x + 1) - ↑j * (↑j + 1))
  rw [prod_eq_zero (i := m - h) (by simp; omega) (by rw [Nat.cast_sub m1, hz, zz]; field_simp; ring), zero_mul] at L
  --> L : 0 = ∑ x ∈ range (N + 1), ((∏ x_1 ∈ range c, (16 * ↑h ^ 2 * (↑x * (↑x + 1)) + (4 * ↑h ^ 2 - (2 * ↑x_1 + 1) ^ 2))) * ∑ x_1 ∈ range (h + 1), a x_1 * (↑x * (↑x + 1)) ^ x_1) * ∏ j ∈ (range (N + 1)).erase x, (z * (z - 1) - ↑j * (↑j + 1)) / (↑x * (↑x + 1) - ↑j * (↑j + 1))
  have n1 : ∀ k : ℕ, k + z ≠ 0 := fun k e => zz_ne h0 m (-k) (by push_cast; /-> he : ∀ k < N, e✝ (k + 1) * eDen N h (k + 1) = e✝ k * eNum N h k;  hE : ∀ (k d : ℕ), N = k + d → e✝ k * (↑d.factorial * ↑(2 * k + d + 1).factorial) = E * O (↑k * (↑k + 1));  k : ℕ;  e : ↑k + z = 0  ⊢ zz h m = -↑k -/ linarith)
  have n2 : ∀ k : ℕ, k + 1 - z ≠ 0 := fun k e => zz_ne h0 m (k + 1) (by push_cast; /-> he : ∀ k < N, e✝ (k + 1) * eDen N h (k + 1) = e✝ k * eNum N h k;  hE : ∀ (k d : ℕ), N = k + d → e✝ k * (↑d.factorial * ↑(2 * k + d + 1).factorial) = E * O (↑k * (↑k + 1));  k : ℕ;  e : ↑k + 1 - z = 0  ⊢ zz h m = ↑k + 1 -/ linarith)
  have n3 : ∏ j ∈ range (N + 1), (z * (z - 1) - j * (j + 1)) ≠ 0 := prod_ne_zero_iff.2 fun j _ e => mul_ne_zero (n1 j) (n2 j) (by linarith)
  refine (mul_eq_zero_iff_right n3).1 (Eq.trans ?_ (mul_eq_zero_of_right (-E * (-1) ^ N) L.symm))
  --> ⊢ (∑ k ∈ range (N + 1), …) * ∏ j ∈ range (N + 1), (z * (z - 1) - ↑j * (↑j + 1)) = -E * (-1) ^ N * ∑ x ∈ range (N + 1), ((∏ x_1 ∈ range c, (16 * ↑h ^ 2 * (↑x * (↑x + 1)) + (4 * ↑h ^ 2 - (2 * ↑x_1 + 1) ^ 2))) * ∑ x_1 ∈ range (h + 1), a x_1 * (↑x * (↑x + 1)) ^ x_1) * ∏ j ∈ (range (N + 1)).erase x, (z * (z - 1) - ↑j * (↑j + 1)) / (↑x * (↑x + 1) - ↑j * (↑j + 1))
  rw [sum_mul, mul_sum]; refine sum_congr rfl fun k hk => ?_
  --> k : ℕ;  hk : k ∈ range (N + 1)
  --> ⊢ … * … = -E * (-1) ^ N * (((∏ x ∈ range c, (16 * ↑h ^ 2 * (↑k * (↑k + 1)) + (4 * ↑h ^ 2 - (2 * ↑x + 1) ^ 2))) * ∑ x ∈ range (h + 1), a x * (↑k * (↑k + 1)) ^ x) * ∏ j ∈ (range (N + 1)).erase k, (z * (z - 1) - ↑j * (↑j + 1)) / (↑k * (↑k + 1) - ↑j * (↑j + 1)))
  obtain ⟨d, hd⟩ := Nat.exists_eq_add_of_le (mem_range_succ_iff.1 hk)
  --> d : ℕ;  hd : N = k + d
  have p := prod_nodes k d
  --> p : (2 * ↑k + 1) * ∏ j ∈ (range (k + d + 1)).erase k, (↑k * (↑k + 1) - ↑j * (↑j + 1)) = (-1) ^ d * ↑d.factorial * ↑(2 * k + d + 1).factorial
  rw [← hd, mul_comm, ← eq_div_iff (by positivity)] at p
  --> p : ∏ j ∈ (range (N + 1)).erase k, (↑k * (↑k + 1) - ↑j * (↑j + 1)) = … / (2 * ↑k + 1)
  rw [← mul_prod_erase _ _ hk, prod_div_distrib, p, dl, eq_div_of_mul_eq (by positivity) (hE k d hd), show (-1 : ℝ) ^ N = (-1) ^ k * (-1) ^ d by rw [hd, pow_add]]
  --> ⊢ (E * O (↑k * (↑k + 1)) / (↑d.factorial * ↑(2 * k + d + 1).factorial) * ∑ j ∈ range (h + 1), a j * (↑k * (↑k + 1)) ^ j) * … * ((z * (z - 1) - ↑k * (↑k + 1)) * ∏ x ∈ (range (N + 1)).erase k, (z * (z - 1) - ↑x * (↑x + 1))) = -E * ((-1) ^ k * (-1) ^ d) * (… * ((∏ x ∈ (range (N + 1)).erase k, (z * (z - 1) - ↑x * (↑x + 1))) / ((-1) ^ d * ↑d.factorial * ↑(2 * k + d + 1).factorial / (2 * ↑k + 1))))
  simp only [O]
  --> ⊢ ((E * ∏ i ∈ range c, (16 * ↑h ^ 2 * (↑k * (↑k + 1)) + (4 * ↑h ^ 2 - (2 * ↑i + 1) ^ 2))) / … * …) * … * … = …
  generalize ∏ i ∈ range c, (16 * (h : ℝ) ^ 2 * (k * (k + 1)) + _) = A
  --> A : ℝ  ⊢ (E * A / … * …) * … * … = -E * ((-1) ^ k * (-1) ^ d) * ((A * …) * …)
  generalize ∑ j ∈ range (h + 1), a j * _ = A'
  --> A' : ℝ  ⊢ … * A' * … * … = -E * ((-1) ^ k * (-1) ^ d) * (A * A' * …)
  generalize ∏ j ∈ (range (N + 1)).erase k, (z * (z - 1) - _) = A''
  --> A'' : ℝ
  --> ⊢ … * ((z * (z - 1) - ↑k * (↑k + 1)) * A'') = -E * ((-1) ^ k * (-1) ^ d) * (A * A' * (A'' / …))
  have := n1 k; have := n2 k
  --> this✝ : ↑k + z ≠ 0;  this : ↑k + 1 - z ≠ 0
  field_simp; /-> ⊢ E * A * A' * (↑k + 1 - z + (↑k + z)) * (z * (z - 1) - ↑k * (↑k + 1)) * A'' = -(E * A * A' * (↑k + z) * (↑k + 1 - z) * A'' * (↑k * 2 + 1)) -/ ring

lemma om_abel (N : ℕ) (d f : ℕ → ℝ) : ∑ n ∈ range N, om N d (n + 1) * f n = ∑ k ∈ range (N + 1), d k * ∑ n ∈ range k, f n := by
  simp only [om, sum_mul, mul_sum]; /-> ⊢ ∑ n ∈ range N, ∑ i ∈ Ico (n + 1) (N + 1), d i * f n = ∑ x ∈ range (N + 1), ∑ i ∈ range x, d x * f i -/ exact sum_comm' (by simp only [mem_range, mem_Ico]; /-> ⊢ ∀ (x y : ℕ), x < N ∧ x + 1 ≤ y ∧ y < N + 1 ↔ x < y ∧ y < N + 1 -/ omega)

lemma part_refl {z : ℝ} (hz : ∀ k : ℤ, z ≠ k) (k : ℕ) :
    part (z ^ 2) k = (1 / z + 1 / (1 - z)) / 2 - part ((z - 1) ^ 2) k - (-1) ^ k * (1 / (k + z) + 1 / (k + 1 - z)) / 2 := by
  have n1 : ∀ k : ℕ, k + z ≠ 0 := fun k e => hz (-k) (by push_cast; /-> e : ↑k + z = 0  ⊢ z = -↑k -/ linarith)
  have n2 : ∀ k : ℕ, k + 1 - z ≠ 0 := fun k e => hz (k + 1) (by push_cast; /-> e : ↑k + 1 - z = 0  ⊢ z = ↑k + 1 -/ linarith)
  induction k with
  --> ⊢ part (z ^ 2) 0 = (1 / z + 1 / (1 - z)) / 2 - part ((z - 1) ^ 2) 0 - (-1) ^ 0 * (1 / (↑0 + z) + 1 / (↑0 + 1 - z)) / 2
  | zero => simp [part]
  | succ k ih =>
    --> ih : part (z ^ 2) k = (1 / z + 1 / (1 - z)) / 2 - part ((z - 1) ^ 2) k - (-1) ^ k * (1 / (↑k + z) + 1 / (↑k + 1 - z)) / 2
    --> ⊢ part (z ^ 2) (k + 1) = (1 / z + 1 / (1 - z)) / 2 - part ((z - 1) ^ 2) (k + 1) - (-1) ^ (k + 1) * (1 / (↑(k + 1) + z) + 1 / (↑(k + 1) + 1 - z)) / 2
    have a := n1 (k + 1); have b := n2 (k + 1); have := n1 k; have := n2 k
    --> a : ↑(k + 1) + z ≠ 0;  b : ↑(k + 1) + 1 - z ≠ 0;  this✝ : ↑k + z ≠ 0;  this : ↑k + 1 - z ≠ 0
    simp only [part, sum_range_succ] at ih ⊢; push_cast at a b ⊢
    --> ih : ∑ n ∈ range k, pole (z ^ 2) n = (1 / z + 1 / (1 - z)) / 2 - ∑ n ∈ range k, pole ((z - 1) ^ 2) n - …
    --> a : ↑k + 1 + z ≠ 0;  b : ↑k + 1 + 1 - z ≠ 0
    --> ⊢ ∑ n ∈ range k, pole (z ^ 2) n + pole (z ^ 2) k = (1 / z + 1 / (1 - z)) / 2 - (∑ n ∈ range k, pole ((z - 1) ^ 2) n + pole ((z - 1) ^ 2) k) - (-1) ^ (k + 1) * (1 / (↑k + 1 + z) + 1 / (↑k + 1 + 1 - z)) / 2
    have e1 : pole (z ^ 2) k = (-1) ^ k * (1 / (k + 1 + z) + 1 / (k + 1 - z)) / 2 := by rw [pole, sq_sub_sq]; field_simp; /-> ⊢ (↑k + 1) * 2 = ↑k + 1 - z + (↑k + 1 + z) -/ ring
    have e2 : pole ((z - 1) ^ 2) k = (-1) ^ k * (1 / (k + z) + 1 / (k + 1 + 1 - z)) / 2 := by
      rw [pole, show ((k : ℝ) + 1) ^ 2 - (z - 1) ^ 2 = (k + z) * (k + 1 + 1 - z) by ring]; field_simp; /-> ⊢ (↑k + 1) * 2 = ↑k + 1 + 1 - z + (↑k + z) -/ ring
    rw [ih, e1, e2]; /-> ⊢ (1 / z + 1 / (1 - z)) / 2 - ∑ n ∈ range k, pole ((z - 1) ^ 2) n - (-1) ^ k * (1 / (↑k + z) + 1 / (↑k + 1 - z)) / 2 + (-1) ^ k * (1 / (↑k + 1 + z) + 1 / (↑k + 1 - z)) / 2 = (1 / z + 1 / (1 - z)) / 2 - (∑ n ∈ range k, pole ((z - 1) ^ 2) n + (-1) ^ k * (1 / (↑k + z) + 1 / (↑k + 1 + 1 - z)) / 2) - … -/ ring

lemma all_nodes {N h : ℕ} (h0 : 0 < h) {e : ℕ → ℝ} (he : ∀ k < N, e (k + 1) * eDen N h (k + 1) = e k * eNum N h k) {a : ℕ → ℝ} {ε : ℝ}
    (hc : ∀ r < h, ∃ F, Tendsto (part (zz h r ^ 2)) atTop (𝓝 F) ∧ |∑ n ∈ range N, om N (dl h e a) (n + 1) * pole (zz h r ^ 2) n - om N (dl h e a) 0 * F| ≤ ε) :
    ∀ r < N, ∃ F, Tendsto (part (zz h r ^ 2)) atTop (𝓝 F) ∧ |∑ n ∈ range N, om N (dl h e a) (n + 1) * pole (zz h r ^ 2) n - om N (dl h e a) 0 * F| ≤ ε := by
  intro m
  --> m : ℕ
  --> ⊢ m < N → ∃ F, Tendsto (part (zz h m ^ 2)) atTop (𝓝 F) ∧ |∑ n ∈ range N, om N (dl h e a) (n + 1) * pole (zz h m ^ 2) n - om N (dl h e a) 0 * F| ≤ ε
  induction m using Nat.strong_induction_on with | _ m ih
  --> ih : ∀ m_1 < m, m_1 < N → ∃ F, Tendsto (part (zz h m_1 ^ 2)) atTop (𝓝 F) ∧ |∑ n ∈ range N, om N (dl h e a) (n + 1) * pole (zz h m_1 ^ 2) n - om N (dl h e a) 0 * F| ≤ ε
  intro hm
  --> hm : m < N
  rcases lt_or_ge m h with l | l
  --> l : m < h
  · exact hc m l
  --> l : h ≤ m
  obtain ⟨r, r1, r2⟩ : ∃ r < m, zz h r ^ 2 = (zz h m - 1) ^ 2 := by
    rcases lt_or_ge m (2 * h) with k | k
    --> k : m < 2 * h
    · refine ⟨2 * h - (m + 1), by omega, ?_⟩; simp only [zz]; rw [Nat.cast_sub k]; push_cast; field_simp; /-> ⊢ (2 * (2 * ↑h - (↑m + 1)) + 1) ^ 2 = (2 * ↑m + 1 - ↑h * 4) ^ 2 -/ ring
    --> k : 2 * h ≤ m
    · refine ⟨m - 2 * h, by omega, ?_⟩; simp only [zz]; rw [Nat.cast_sub k]; push_cast; field_simp; /-> ⊢ (2 * (↑m - 2 * ↑h) + 1) ^ 2 = (2 * ↑m + 1 - ↑h * 4) ^ 2 -/ ring
  obtain ⟨F, f1, f2⟩ := ih r r1 (by omega)
  --> F : ℝ;  f1 : Tendsto (part (zz h r ^ 2)) atTop (𝓝 F)
  --> f2 : |∑ n ∈ range N, om N (dl h e a) (n + 1) * pole (zz h r ^ 2) n - om N (dl h e a) 0 * F| ≤ ε
  rw [r2] at f1 f2
  --> f1 : Tendsto (part ((zz h m - 1) ^ 2)) atTop (𝓝 F)
  --> f2 : |∑ n ∈ range N, om N (dl h e a) (n + 1) * pole ((zz h m - 1) ^ 2) n - om N (dl h e a) 0 * F| ≤ ε
  have p := part_refl (zz_ne h0 m)
  --> p : ∀ (k : ℕ), part (zz h m ^ 2) k = (1 / zz h m + 1 / (1 - zz h m)) / 2 - part ((zz h m - 1) ^ 2) k - (-1) ^ k * (1 / (↑k + zz h m) + 1 / (↑k + 1 - zz h m)) / 2
  have z0 := rat_zero h0 he a l hm
  --> z0 : ∑ k ∈ range (N + 1), dl h e a k * ((-1) ^ k * (1 / (↑k + zz h m) + 1 / (↑k + 1 - zz h m))) = 0
  generalize zz h m = z at *
  --> z : ℝ;  r2 : zz h r ^ 2 = (z - 1) ^ 2;  f1 : Tendsto (part ((z - 1) ^ 2)) atTop (𝓝 F)
  --> f2 : |∑ n ∈ range N, om N (dl h e a) (n + 1) * pole ((z - 1) ^ 2) n - om N (dl h e a) 0 * F| ≤ ε
  --> p : ∀ (k : ℕ), part (z ^ 2) k = (1 / z + 1 / (1 - z)) / 2 - part ((z - 1) ^ 2) k - (-1) ^ k * (1 / (↑k + z) + 1 / (↑k + 1 - z)) / 2
  --> z0 : ∑ k ∈ range (N + 1), dl h e a k * ((-1) ^ k * (1 / (↑k + z) + 1 / (↑k + 1 - z))) = 0
  --> ⊢ ∃ F, Tendsto (part (z ^ 2)) atTop (𝓝 F) ∧ |∑ n ∈ range N, om N (dl h e a) (n + 1) * pole (z ^ 2) n - om N (dl h e a) 0 * F| ≤ ε
  have t : ∀ c : ℝ, Tendsto (fun k : ℕ => 1 / (k + c)) atTop (𝓝 0) := fun c =>
    tendsto_const_nhds.div_atTop (tendsto_atTop_add_const_right _ _ tendsto_natCast_atTop_atTop)
  have t2 : Tendsto (fun k : ℕ => (-1) ^ k * (1 / (k + z) + 1 / (k + 1 - z))) atTop (𝓝 0) :=
    squeeze_zero_norm (fun k => by simp [add_sub_assoc]) (by simpa using ((t z).add (t (1 - z))).abs : Tendsto (fun k : ℕ => |(k + z)⁻¹ + (k + (1 - z))⁻¹|) _ _)
  refine ⟨_, ((f1.const_sub _).sub (t2.div_const 2)).congr fun k => (p k).symm, le_trans (le_of_eq ?_) f2⟩
  --> ⊢ |… - om N (dl h e a) 0 * ((1 / z + 1 / (1 - z)) / 2 - F - 0 / 2)| = |∑ n ∈ range N, om N (dl h e a) (n + 1) * pole ((z - 1) ^ 2) n - om N (dl h e a) 0 * F|
  generalize (1 / z + 1 / (1 - z)) / 2 = A at p
  --> A : ℝ
  --> p : ∀ (k : ℕ), part (z ^ 2) k = A - part ((z - 1) ^ 2) k - (-1) ^ k * (1 / (↑k + z) + 1 / (↑k + 1 - z)) / 2
  --> ⊢ |… - om N (dl h e a) 0 * (A - F - 0 / 2)| = …
  rw [om_abel, om_abel, ← abs_neg]; simp only [part] at p
  --> p : ∀ (k : ℕ), ∑ n ∈ range k, pole (z ^ 2) n = A - ∑ n ∈ range k, pole ((z - 1) ^ 2) n - …
  --> ⊢ |(-(∑ k ∈ range (N + 1), dl h e a k * ∑ n ∈ range k, pole (z ^ 2) n - om N (dl h e a) 0 * (A - F - 0 / 2)))| = |∑ k ∈ range (N + 1), dl h e a k * ∑ n ∈ range k, pole ((z - 1) ^ 2) n - om N (dl h e a) 0 * F|
  simp only [p, mul_sub (dl _ _ _ _), sum_sub_distrib, ← sum_mul, ← mul_div_assoc, ← sum_div, z0, om, ← range_eq_Ico]
  --> ⊢ |(-((∑ i ∈ range (N + 1), dl h e a i) * A - ∑ x ∈ range (N + 1), dl h e a x * ∑ n ∈ range x, pole ((z - 1) ^ 2) n - 0 / 2 - (∑ i ∈ range (N + 1), dl h e a i) * (A - F - 0 / 2)))| = |… - (∑ i ∈ range (N + 1), dl h e a i) * F|
  congr 1; /-> ⊢ -((∑ i ∈ range (N + 1), dl h e a i) * A - ∑ x ∈ range (N + 1), dl h e a x * ∑ n ∈ range x, pole ((z - 1) ^ 2) n - 0 / 2 - (∑ i ∈ range (N + 1), dl h e a i) * (A - F - 0 / 2)) = ∑ k ∈ range (N + 1), dl h e a k * ∑ n ∈ range k, pole ((z - 1) ^ 2) n - (∑ i ∈ range (N + 1), dl h e a i) * F -/ ring

open Polynomial in
lemma cauchy_interp {N : ℕ} (N0 : 0 < N) {x : ℕ → ℝ} (hx : Function.Injective x) (v : ℕ → ℝ) {a s : ℝ} (h1 : a - s ≠ 0) (h2 : ∀ m, a - x m ≠ 0) (h3 : ∀ m, s - v m ≠ 0) :
    1 / (a - s) - ∑ m ∈ range N, (∏ j ∈ range N, (x m - v j) / (s - v j)) * (∏ j ∈ (range N).erase m, (s - x j) / (x m - x j)) / (a - x m) =
      (∏ j ∈ range N, (s - x j) / (s - v j)) * (∏ j ∈ range N, (a - v j) / (a - x j)) / (a - s) := by
  set r := ∏ j ∈ range N, (a - v j) / (a - x j)
  --> ⊢ … = … * r / (a - s)
  let P : ℝ[X] := C r * ∏ j ∈ range N, (X - C (x j)) - ∏ j ∈ range N, (X - C (v j))
  have n2 := prod_ne_zero_iff.2 fun m (_ : m ∈ range N) => h2 m
  --> n2 : ∏ x_1 ∈ range N, (a - x x_1) ≠ 0
  have n3 := prod_ne_zero_iff.2 fun m (_ : m ∈ range N) => h3 m
  --> n3 : ∏ x ∈ range N, (s - v x) ≠ 0
  have rt : P.IsRoot a := by simp [P, eval_prod, r, n2]
  have dg : P.natDegree ≤ N := (natDegree_sub_le _ _).trans (max_le ((natDegree_C_mul_le _ _).trans (by simp)) (by simp))
  have ev : ∀ s, a - s ≠ 0 → (P /ₘ (X - C a)).eval s = (∏ j ∈ range N, (s - v j) - r * ∏ j ∈ range N, (s - x j)) / (a - s) := fun s hs => by
    --> h1 : a - s✝ ≠ 0;  h3 : ∀ (m : ℕ), s✝ - v m ≠ 0;  n3 : ∏ x ∈ range N, (s✝ - v x) ≠ 0;  hs : a - s ≠ 0
    --> ⊢ eval s (P /ₘ (X - C a)) = (∏ j ∈ range N, (s - v j) - r * ∏ j ∈ range N, (s - x j)) / (a - s)
    have := congrArg (eval s) (mul_divByMonic_eq_iff_isRoot.2 rt)
    --> this : eval s ((X - C a) * (P /ₘ (X - C a))) = eval s P
    generalize P /ₘ (X - C a) = Q at this
    --> Q : ℝ[X];  this : eval s ((X - C a) * Q) = eval s P
    --> ⊢ eval s Q = (∏ j ∈ range N, (s - v j) - r * ∏ j ∈ range N, (s - x j)) / (a - s)
    simp only [P, eval_mul, eval_sub, eval_X, eval_C, eval_prod] at this
    --> this : (s - a) * eval s Q = r * ∏ x_1 ∈ range N, (s - x x_1) - ∏ x ∈ range N, (s - v x)
    rw [eq_div_iff hs]; /-> ⊢ eval s Q * (a - s) = ∏ j ∈ range N, (s - v j) - r * ∏ j ∈ range N, (s - x j) -/ linarith
  have L := lagrange (N := N) hx (P /ₘ (X - C a)) (by rw [natDegree_divByMonic _ (monic_X_sub_C a), natDegree_X_sub_C]; omega) s
  --> L : eval s (P /ₘ (X - C a)) = ∑ m ∈ range N, eval (x m) (P /ₘ (X - C a)) * ∏ j ∈ (range N).erase m, (s - x j) / (x m - x j)
  rw [sum_congr rfl (g := fun m => (P /ₘ (X - C a)).eval (x m) * (∏ j ∈ (range N).erase m, (s - x j) / (x m - x j)) / ∏ j ∈ range N, (s - v j)),
    ← sum_div, ← L, ev s h1, prod_div_distrib]
  --> ⊢ 1 / (a - s) - (∏ j ∈ range N, (s - v j) - r * ∏ j ∈ range N, (s - x j)) / (a - s) / ∏ j ∈ range N, (s - v j) = ((∏ x_1 ∈ range N, (s - x x_1)) / ∏ x ∈ range N, (s - v x)) * r / (a - s)
  · field_simp; /-> ⊢ ∏ j ∈ range N, (s - v j) - … = r * ∏ j ∈ range N, (s - x j) -/ ring
  --> ⊢ ∀ x_1 ∈ range N, ((∏ j ∈ range N, (x x_1 - v j) / (s - v j)) * ∏ j ∈ (range N).erase x_1, (s - x j) / (x x_1 - x j)) / (a - x x_1) = (eval (x x_1) (P /ₘ (X - C a)) * ∏ j ∈ (range N).erase x_1, (s - x j) / (x x_1 - x j)) / ∏ j ∈ range N, (s - v j)
  intro m hm
  --> m : ℕ;  hm : m ∈ range N
  --> ⊢ ((∏ j ∈ range N, (x m - v j) / (s - v j)) * ∏ j ∈ (range N).erase m, (s - x j) / (x m - x j)) / (a - x m) = (eval (x m) (P /ₘ (X - C a)) * ∏ j ∈ (range N).erase m, (s - x j) / (x m - x j)) / ∏ j ∈ range N, (s - v j)
  rw [ev _ (h2 m), prod_eq_zero hm (f := fun j => x m - x j) (sub_self _), prod_div_distrib]; /-> ⊢ (((∏ x_1 ∈ range N, (x m - v x_1)) / ∏ x ∈ range N, (s - v x)) * …) / (a - x m) = ((∏ j ∈ range N, (x m - v j) - r * 0) / (a - x m) * …) / ∏ j ∈ range N, (s - v j) -/ ring

lemma part_Rk (y : ℝ) (k : ℕ) : part (-y ^ 2) k = 2 * Rk 0 (2 * y) - (-1) ^ k * (2 * Rk k (2 * y)) := by
  induction k with
  --> ⊢ part (-y ^ 2) 0 = 2 * Rk 0 (2 * y) - (-1) ^ 0 * (2 * Rk 0 (2 * y))
  | zero => simp [part]
  | succ k ih =>
    --> ih : part (-y ^ 2) k = 2 * Rk 0 (2 * y) - (-1) ^ k * (2 * Rk k (2 * y))
    --> ⊢ part (-y ^ 2) (k + 1) = 2 * Rk 0 (2 * y) - (-1) ^ (k + 1) * (2 * Rk (k + 1) (2 * y))
    rw [part, sum_range_succ, ← part, ih, eq_sub_of_add_eq' (Rk_add k _), pole, Lor, sub_neg_eq_add]; field_simp; /-> ⊢ (2 * (Rk 0 (2 * y) - (-1) ^ k * Rk k (2 * y)) * ((↑k + 1) ^ 2 + y ^ 2) + (-1) ^ k * (↑k + 1)) * (y ^ 2 + (↑k + 1) ^ 2) = ((↑k + 1) ^ 2 + y ^ 2) * (2 * Rk 0 (2 * y) * (y ^ 2 + (↑k + 1) ^ 2) - (-1) ^ (k + 1) * (↑k + 1 - 2 * Rk k (2 * y) * (y ^ 2 + (↑k + 1) ^ 2))) -/ ring

/-- The Lebesgue constant of the interpolation. -/
def lebesgue (N h : ℕ) (t : ℝ) : ℝ := N * ((∏ j ∈ range N, (1 + zz h N ^ 2 / (j + 1) ^ 2)) *
  ((∏ j ∈ range N, (t ^ 2 + zz h j ^ 2)) / t ^ 2 * (4 * h ^ 2) ^ (N - 1) / ((2 * N - 1).factorial / 2 ^ (2 * N - 1) / (2 * N))))
/-- The error that remains if the interpolation is exact. -/
def remainder (N h : ℕ) (t : ℝ) : ℝ := (∏ j ∈ range N, (t ^ 2 + zz h j ^ 2) / (j + 1) ^ 2) * (2 + N ^ 3 * 2)

lemma remainder_nonneg (N h t) : 0 ≤ remainder N h t := by unfold remainder; /-> ⊢ 0 ≤ (∏ j ∈ range N, (t ^ 2 + zz h j ^ 2) / (↑j + 1) ^ 2) * (2 + ↑N ^ 3 * 2) -/ positivity

theorem accel_point {N h : ℕ} (h0 : 0 < h) (N0 : 0 < N) {w : ℕ → ℝ} {w0 ε t y : ℝ} (t0 : 0 < t) (hy : y ^ 2 ≤ t ^ 2)
    (hc : ∀ r < N, ∃ F, Tendsto (part (zz h r ^ 2)) atTop (𝓝 F) ∧ |∑ n ∈ range N, w n * pole (zz h r ^ 2) n - w0 * F| ≤ ε) :
    |w0 * (2 * Rk 0 (2 * y)) - ∑ n ∈ range N, w n * pole (-y ^ 2) n| ≤ ε * lebesgue N h t + |w0| * remainder N h t := by
  choose! F f1 f2 using hc
  --> F : ℕ → ℝ;  f1 : ∀ r < N, Tendsto (part (zz h r ^ 2)) atTop (𝓝 (F r))
  --> f2 : ∀ r < N, |∑ n ∈ range N, w n * pole (zz h r ^ 2) n - w0 * F r| ≤ ε
  have zd : ∀ m j : ℕ, zz h m ^ 2 - zz h j ^ 2 = (m * (m + 1) - j * (j + 1)) / (4 * h ^ 2) := fun m j => by unfold zz; field_simp; /-> m j : ℕ  ⊢ (2 * ↑m + 1) ^ 2 - (2 * ↑j + 1) ^ 2 = 4 * (↑m * (↑m + 1) - ↑j * (↑j + 1)) -/ ring
  have zi : Function.Injective fun m => zz h m ^ 2 := StrictMono.injective fun a b l => by simp only [zz]; /-> a b : ℕ;  l : a < b  ⊢ ((2 * ↑a + 1) / (4 * ↑h)) ^ 2 < ((2 * ↑b + 1) / (4 * ↑h)) ^ 2 -/ gcongr
  let l : ℕ → ℝ := fun m => (∏ j ∈ range N, (zz h m ^ 2 - (j + 1) ^ 2) / (-y ^ 2 - (j + 1) ^ 2)) *
    ∏ j ∈ (range N).erase m, (-y ^ 2 - zz h j ^ 2) / (zz h m ^ 2 - zz h j ^ 2)
  let r : ℕ → ℝ := fun n => ∏ j ∈ range N, ((n + 1) ^ 2 - (j + 1) ^ 2) / ((n + 1) ^ 2 - zz h j ^ 2)
  let A : ℝ := ∏ j ∈ range N, (-y ^ 2 - zz h j ^ 2) / (-y ^ 2 - (j + 1) ^ 2)
  have ab : ∀ z : ℝ, |-y ^ 2 - z ^ 2| = y ^ 2 + z ^ 2 := fun z => by rw [← neg_add', abs_neg, abs_of_nonneg (by positivity)]
  have k1 : ∀ n, pole (-y ^ 2) n - ∑ m ∈ range N, l m * pole (zz h m ^ 2) n = A * (r n * pole (-y ^ 2) n) := fun n => by
    --> n : ℕ  ⊢ pole (-y ^ 2) n - ∑ m ∈ range N, l m * pole (zz h m ^ 2) n = A * (r n * pole (-y ^ 2) n)
    have := congrArg ((-1) ^ n * ((n : ℝ) + 1) * ·) (cauchy_interp N0 zi (fun j => (j + 1) ^ 2) (a := (n + 1) ^ 2) (s := -y ^ 2) (by rw [sub_neg_eq_add]; /-> ⊢ (↑n + 1) ^ 2 + y ^ 2 ≠ 0 -/ positivity)
      (fun m e => zz_ne h0 m (n + 1) (by push_cast; /-> m : ℕ;  e : (↑n + 1) ^ 2 - zz h m ^ 2 = 0  ⊢ zz h m = ↑n + 1 -/ exact (sq_eq_sq₀ (by unfold zz; positivity) (by positivity)).1 (by linarith)))
      (fun m => abs_pos.1 (by rw [ab]; /-> m : ℕ  ⊢ 0 < y ^ 2 + (↑m + 1) ^ 2 -/ positivity)))
    simp only [mul_sub, mul_sum] at this
    refine Eq.trans (congrArg₂ _ (by unfold pole; ring) (sum_congr rfl fun m _ => ?_)) (this.trans ?_) <;> simp only [l, r, A, pole] <;> ring
  have r0 : ∀ n ∈ range N, r n = 0 := fun n hn => prod_eq_zero hn (by simp)
  have k2 : ∑ n ∈ range N, w n * pole (-y ^ 2) n = ∑ m ∈ range N, l m * ∑ n ∈ range N, w n * pole (zz h m ^ 2) n := by
    simp only [mul_sum]; rw [sum_comm]; refine sum_congr rfl fun n hn => ?_
    --> n : ℕ;  hn : n ∈ range N  ⊢ w n * pole (-y ^ 2) n = ∑ x ∈ range N, l x * (w n * pole (zz h x ^ 2) n)
    have := k1 n; rw [r0 n hn, zero_mul, mul_zero, sub_eq_zero] at this
    --> this : pole (-y ^ 2) n = ∑ m ∈ range N, l m * pole (zz h m ^ 2) n
    simp only [this, mul_sum, mul_left_comm (w n)]
  have r1 : ∀ n : ℕ, |1 - r n| ≤ N ^ 3 * (1 / (n + 1) ^ 2) := fun n => by
    --> n : ℕ  ⊢ |1 - r n| ≤ ↑N ^ 3 * (1 / (↑n + 1) ^ 2)
    rcases lt_or_ge n N with hn | hn
    --> hn : n < N
    · rw [r0 n (mem_range.2 hn), sub_zero, abs_one, mul_one_div, one_le_div (by positivity)]
      --> ⊢ (↑n + 1) ^ 2 ≤ ↑N ^ 3
      exact_mod_cast (Nat.pow_le_pow_left hn 2).trans (Nat.pow_le_pow_right N0 (by omega))
    --> hn : N ≤ n
    suffices ∀ K ≤ N, (∏ j ∈ range K, (((n : ℝ) + 1) ^ 2 - (j + 1) ^ 2) / ((n + 1) ^ 2 - zz h j ^ 2)) ∈ Set.Icc (1 - K * (N ^ 2 / (n + 1) ^ 2) : ℝ) 1 by
      --> this : ∀ K ≤ N, ∏ j ∈ range K, ((↑n + 1) ^ 2 - (↑j + 1) ^ 2) / ((↑n + 1) ^ 2 - zz h j ^ 2) ∈ Set.Icc (1 - ↑K * (↑N ^ 2 / (↑n + 1) ^ 2)) 1
      obtain ⟨a, b⟩ := this N le_rfl
      --> a : 1 - ↑N * (↑N ^ 2 / (↑n + 1) ^ 2) ≤ ∏ j ∈ range N, ((↑n + 1) ^ 2 - (↑j + 1) ^ 2) / ((↑n + 1) ^ 2 - zz h j ^ 2)
      --> b : ∏ j ∈ range N, ((↑n + 1) ^ 2 - (↑j + 1) ^ 2) / ((↑n + 1) ^ 2 - zz h j ^ 2) ≤ 1
      rw [abs_of_nonneg (sub_nonneg.2 b)]; /-> ⊢ 1 - ∏ j ∈ range N, ((↑n + 1) ^ 2 - (↑j + 1) ^ 2) / ((↑n + 1) ^ 2 - zz h j ^ 2) ≤ ↑N ^ 3 * (1 / (↑n + 1) ^ 2) -/ linear_combination a
    intro K
    --> K : ℕ
    --> ⊢ K ≤ N → ∏ j ∈ range K, ((↑n + 1) ^ 2 - (↑j + 1) ^ 2) / ((↑n + 1) ^ 2 - zz h j ^ 2) ∈ Set.Icc (1 - ↑K * (↑N ^ 2 / (↑n + 1) ^ 2)) 1
    induction K with
    --> ⊢ 0 ≤ N → ∏ j ∈ range 0, … ∈ Set.Icc (1 - ↑0 * (↑N ^ 2 / (↑n + 1) ^ 2)) 1
    | zero => simp
    | succ K ih =>
      --> ih : K ≤ N → ∏ j ∈ range K, ((↑n + 1) ^ 2 - (↑j + 1) ^ 2) / ((↑n + 1) ^ 2 - zz h j ^ 2) ∈ Set.Icc (1 - ↑K * (↑N ^ 2 / (↑n + 1) ^ 2)) 1
      --> ⊢ K + 1 ≤ N → ∏ j ∈ range (K + 1), … ∈ Set.Icc (1 - ↑(K + 1) * (↑N ^ 2 / (↑n + 1) ^ 2)) 1
      intro hK
      --> hK : K + 1 ≤ N
      obtain ⟨a, b⟩ := ih (by omega)
      --> a : 1 - ↑K * (↑N ^ 2 / (↑n + 1) ^ 2) ≤ ∏ j ∈ range K, ((↑n + 1) ^ 2 - (↑j + 1) ^ 2) / ((↑n + 1) ^ 2 - zz h j ^ 2)
      --> b : ∏ j ∈ range K, ((↑n + 1) ^ 2 - (↑j + 1) ^ 2) / ((↑n + 1) ^ 2 - zz h j ^ 2) ≤ 1
      have c1 : zz h K ^ 2 < (K + 1) ^ 2 := pow_lt_pow_left₀ (by rw [zz, div_lt_iff₀ (by positivity)]; norm_cast; nlinarith) (by unfold zz; positivity) two_ne_zero
      have c2 : ((K : ℝ) + 1) ^ 2 ≤ N ^ 2 := by gcongr; /-> ⊢ ↑K + 1 ≤ ↑N -/ exact_mod_cast hK
      have c3 : (N : ℝ) ^ 2 ≤ (n + 1) ^ 2 := by gcongr; norm_cast; /-> ⊢ N ≤ n + 1 -/ omega
      rw [prod_range_succ]
      --> ⊢ (∏ x ∈ range K, ((↑n + 1) ^ 2 - (↑x + 1) ^ 2) / ((↑n + 1) ^ 2 - zz h x ^ 2)) * (((↑n + 1) ^ 2 - (↑K + 1) ^ 2) / ((↑n + 1) ^ 2 - zz h K ^ 2)) ∈ …
      set u := (((n : ℝ) + 1) ^ 2 - (K + 1) ^ 2) / ((n + 1) ^ 2 - zz h K ^ 2)
      --> ⊢ (∏ x ∈ range K, ((↑n + 1) ^ 2 - (↑x + 1) ^ 2) / ((↑n + 1) ^ 2 - zz h x ^ 2)) * u ∈ Set.Icc (1 - ↑(K + 1) * (↑N ^ 2 / (↑n + 1) ^ 2)) 1
      have u0 : 0 ≤ u := div_nonneg (by linarith) (by linarith)
      have u1 : u ≤ 1 := div_le_one_of_le₀ (by linarith) (by linarith)
      have u2 : 1 - (N : ℝ) ^ 2 / (n + 1) ^ 2 ≤ u := by
        rw [one_sub_div (by positivity)]; /-> ⊢ ((↑n + 1) ^ 2 - ↑N ^ 2) / (↑n + 1) ^ 2 ≤ u -/ exact div_le_div₀ (by linarith) (by linarith) (by linarith) (by linarith [sq_nonneg (zz h K)])
      exact ⟨by push_cast; linarith [mul_nonneg (sub_nonneg.2 u1) (sub_nonneg.2 b)], mul_le_one₀ b u0 u1⟩
  have Rb : ∀ k : ℕ, |(-1) ^ k * (2 * Rk k (2 * y))| ≤ 1 / (k + 1) := fun k =>
    (abs_mul_le' (abs_neg_one_pow k).le (abs_mul_le' abs_two.le (Rk_le _ _))).trans_eq (by field_simp)
  have k3 : ∀ M, |part (-y ^ 2) M - ∑ m ∈ range N, l m * part (zz h m ^ 2) M| ≤ remainder N h t := fun M => by
    --> M : ℕ  ⊢ |part (-y ^ 2) M - ∑ m ∈ range N, l m * part (zz h m ^ 2) M| ≤ remainder N h t
    simp only [part, mul_sum]; rw [sum_comm, ← sum_sub_distrib]; simp only [k1, ← mul_sum]
    --> ⊢ |A * ∑ i ∈ range M, r i * pole (-y ^ 2) i| ≤ remainder N h t
    refine abs_mul_le' ?_ ?_
    --> ⊢ |A| ≤ ∏ j ∈ range N, (t ^ 2 + zz h j ^ 2) / (↑j + 1) ^ 2
    · simp only [A, abs_prod, abs_div, ab]; gcongr; /-> x : ℕ;  a✝ : x ∈ range N  ⊢ (↑x + 1) ^ 2 ≤ y ^ 2 + (↑x + 1) ^ 2 -/ linarith [sq_nonneg y]
    --> ⊢ |∑ i ∈ range M, r i * pole (-y ^ 2) i| ≤ 2 + ↑N ^ 3 * 2
    rw [show ∑ n ∈ range M, r n * pole (-y ^ 2) n = part (-y ^ 2) M - ∑ n ∈ range M, (1 - r n) * pole (-y ^ 2) n by simp [part, sub_mul]]
    --> ⊢ |part (-y ^ 2) M - ∑ n ∈ range M, (1 - r n) * pole (-y ^ 2) n| ≤ 2 + ↑N ^ 3 * 2
    refine (abs_sub _ _).trans (add_le_add ?_ ((abs_sum_le_sum_abs _ _).trans ((sum_le_sum fun n _ => abs_mul_le' (B := 1) (r1 n) ?_).trans ?_)))
    --> ⊢ |part (-y ^ 2) M| ≤ 2
    · rw [part_Rk, ← one_add_one_eq_two]; simp only [one_add_one_eq_two (R := ℝ)]
      --> ⊢ |2 * Rk 0 (2 * y) - (-1) ^ M * (2 * Rk M (2 * y))| ≤ 2
      exact (abs_sub _ _).trans ((add_le_add (by simpa using Rb 0) ((Rb M).trans (div_le_one_of_le₀ (by simp) (by positivity)))).trans one_add_one_eq_two.le)
    --> n : ℕ;  x✝ : n ∈ range M  ⊢ |pole (-y ^ 2) n| ≤ 1
    · rw [pole, sub_neg_eq_add, mul_div_assoc, abs_mul, abs_neg_one_pow, one_mul, abs_of_pos (by positivity), div_le_one (by positivity)]
      --> ⊢ ↑n + 1 ≤ (↑n + 1) ^ 2 + y ^ 2
      nlinarith [sq_nonneg y, n.cast_nonneg (α := ℝ)]
    --> ⊢ ∑ i ∈ range M, ↑N ^ 3 * (1 / (↑i + 1) ^ 2) * 1 ≤ ↑N ^ 3 * 2
    simp only [mul_one, ← mul_sum]; gcongr
    --> ⊢ ∑ i ∈ range M, 1 / (↑i + 1) ^ 2 ≤ 2
    have := sum_Ioo_inv_sq_le (α := ℝ) 0 (M + 1)
    --> this : ∑ i ∈ Ioo 0 (M + 1), (↑i ^ 2)⁻¹ ≤ 2 / (↑0 + 1)
    rw [← Ico_add_one_left_eq_Ioo, sum_Ico_eq_sum_range] at this
    --> this : ∑ k ∈ range (M + 1 - (0 + 1)), (↑(0 + 1 + k) ^ 2)⁻¹ ≤ 2 / (↑0 + 1)
    simpa [add_comm] using this
  have lim : Tendsto (part (-y ^ 2)) atTop (𝓝 (2 * Rk 0 (2 * y))) := by
    simpa only [← part_Rk, sub_zero] using (squeeze_zero_norm Rb tendsto_one_div_add_atTop_nhds_zero_nat).const_sub (2 * Rk 0 (2 * y))
  have k4 := le_of_tendsto' (lim.sub (tendsto_finset_sum _ fun m hm => (f1 m (mem_range.1 hm)).const_mul (l m))).abs k3
  --> k4 : |2 * Rk 0 (2 * y) - ∑ c ∈ range N, l c * F c| ≤ remainder N h t
  have k5 : |∑ m ∈ range N, (∑ n ∈ range N, w n * pole (zz h m ^ 2) n - w0 * F m) * l m| ≤ ε * lebesgue N h t := by
    rw [lebesgue, mul_left_comm]
    --> ⊢ … ≤ ↑N * (ε * ((∏ j ∈ range N, (1 + zz h N ^ 2 / (↑j + 1) ^ 2)) * ((∏ j ∈ range N, (t ^ 2 + zz h j ^ 2)) / t ^ 2 * (4 * ↑h ^ 2) ^ (N - 1) / (↑(2 * N - 1).factorial / 2 ^ (2 * N - 1) / (2 * ↑N)))))
    refine (abs_sum_le_sum_abs _ _).trans ((sum_le_card_nsmul _ _ _ fun m hm => abs_mul_le' (f2 m (mem_range.1 hm)) ?_).trans_eq (by rw [card_range, nsmul_eq_mul]))
    --> m : ℕ;  hm : m ∈ range N  ⊢ |l m| ≤ … * …
    have mN := mem_range.1 hm
    --> mN : m < N
    refine abs_mul_le' ?_ ?_
    --> ⊢ |∏ j ∈ range N, (zz h m ^ 2 - (↑j + 1) ^ 2) / (-y ^ 2 - (↑j + 1) ^ 2)| ≤ ∏ j ∈ range N, (1 + zz h N ^ 2 / (↑j + 1) ^ 2)
    · rw [abs_prod]; refine prod_le_prod (fun _ _ => abs_nonneg _) fun j _ => ?_
      --> j : ℕ;  x✝ : j ∈ range N
      --> ⊢ |(zz h m ^ 2 - (↑j + 1) ^ 2) / (-y ^ 2 - (↑j + 1) ^ 2)| ≤ 1 + zz h N ^ 2 / (↑j + 1) ^ 2
      have : zz h m ^ 2 ≤ zz h N ^ 2 := by unfold zz; /-> ⊢ ((2 * ↑m + 1) / (4 * ↑h)) ^ 2 ≤ ((2 * ↑N + 1) / (4 * ↑h)) ^ 2 -/ gcongr
      rw [abs_div, ab, one_add_div (by positivity)]
      --> ⊢ |zz h m ^ 2 - (↑j + 1) ^ 2| / (y ^ 2 + (↑j + 1) ^ 2) ≤ ((↑j + 1) ^ 2 + zz h N ^ 2) / (↑j + 1) ^ 2
      exact div_le_div₀ (by positivity) ((abs_sub _ _).trans (by rw [abs_sq, abs_sq]; linarith)) (by positivity) (by linarith [sq_nonneg y])
    --> ⊢ |∏ j ∈ (range N).erase m, (-y ^ 2 - zz h j ^ 2) / (zz h m ^ 2 - zz h j ^ 2)| ≤ … / …
    simp only [zd, div_div_eq_mul_div, prod_div_distrib]
    --> ⊢ |(∏ x ∈ (range N).erase m, (-y ^ 2 - zz h x ^ 2) * (4 * ↑h ^ 2)) / ∏ x ∈ (range N).erase m, (↑m * (↑m + 1) - ↑x * (↑x + 1))| ≤ … * (2 * ↑N) * 2 ^ (2 * N - 1) / ↑(2 * N - 1).factorial
    rw [prod_mul_distrib, prod_const, card_erase_of_mem hm, card_range, abs_div, ← div_div_eq_mul_div (_ * (4 * (h : ℝ) ^ 2) ^ (N - 1) * _), ← div_div_eq_mul_div _ _ (2 * (N : ℝ))]
    --> ⊢ |(∏ x ∈ (range N).erase m, (-y ^ 2 - zz h x ^ 2)) * (4 * ↑h ^ 2) ^ (N - 1)| / |…| ≤ … / (↑(2 * N - 1).factorial / 2 ^ (2 * N - 1) / (2 * ↑N))
    refine div_le_div₀ (by positivity) (abs_mul_le' ?_ (abs_of_nonneg (by positivity)).le) (by positivity) ?_
    --> ⊢ |∏ x ∈ (range N).erase m, (-y ^ 2 - zz h x ^ 2)| ≤ (∏ j ∈ range N, (t ^ 2 + zz h j ^ 2)) / t ^ 2
    · rw [le_div_iff₀' (by positivity), ← mul_prod_erase _ _ hm, abs_prod]; simp only [ab]; gcongr; /-> ⊢ t ^ 2 ≤ t ^ 2 + zz h m ^ 2 -/ linarith [sq_nonneg (zz h m)]
    --> ⊢ … / (2 * ↑N) ≤ |∏ x ∈ (range N).erase m, (↑m * (↑m + 1) - ↑x * (↑x + 1))|
    obtain ⟨d, rfl⟩ := Nat.exists_eq_add_of_lt mN
    --> d : ℕ;  N0 : 0 < m + d + 1;  f1 : ∀ r < m + d + 1, Tendsto (part (zz h r ^ 2)) atTop (𝓝 (F r))
    --> f2 : ∀ r < m + d + 1, |∑ n ∈ range (m + d + 1), w n * pole (zz h r ^ 2) n - w0 * F r| ≤ ε
    --> k1 : ∀ (n : ℕ), pole (-y ^ 2) n - ∑ m ∈ range (m + d + 1), l m * pole (zz h m ^ 2) n = A * (r n * pole (-y ^ 2) n)
    --> r0 : ∀ n ∈ range (m + d + 1), r n = 0
    --> k2 : ∑ n ∈ range (m + d + 1), w n * pole (-y ^ 2) n = ∑ m_1 ∈ range (m + d + 1), l m_1 * ∑ n ∈ range (m + d + 1), w n * pole (zz h m_1 ^ 2) n
    --> r1 : ∀ (n : ℕ), |1 - r n| ≤ ↑(m + d + 1) ^ 3 * (1 / (↑n + 1) ^ 2)
    --> k3 : ∀ (M : ℕ), |part (-y ^ 2) M - ∑ m ∈ range (m + d + 1), l m * part (zz h m ^ 2) M| ≤ remainder (m + d + 1) h t
    --> k4 : |2 * Rk 0 (2 * y) - ∑ c ∈ range (m + d + 1), l c * F c| ≤ remainder (m + d + 1) h t
    --> hm : m ∈ range (m + d + 1);  mN : m < m + d + 1
    --> ⊢ ↑(2 * (m + d + 1) - 1).factorial / 2 ^ (2 * (m + d + 1) - 1) / (2 * ↑(m + d + 1)) ≤ |∏ x ∈ (range (m + d + 1)).erase m, (↑m * (↑m + 1) - ↑x * (↑x + 1))|
    have p := prod_nodes m d
    --> p : (2 * ↑m + 1) * ∏ j ∈ (range (m + d + 1)).erase m, (↑m * (↑m + 1) - ↑j * (↑j + 1)) = (-1) ^ d * ↑d.factorial * ↑(2 * m + d + 1).factorial
    rw [mul_comm, ← eq_div_iff (by positivity), mul_assoc, mul_div_assoc] at p
    --> p : … = (-1) ^ d * (↑d.factorial * ↑(2 * m + d + 1).factorial / (2 * ↑m + 1))
    rw [p, abs_mul, abs_neg_one_pow, one_mul, abs_of_pos (by positivity)]
    --> ⊢ … ≤ ↑d.factorial * ↑(2 * m + d + 1).factorial / (2 * ↑m + 1)
    refine div_le_div₀ (by positivity) ?_ (by positivity) (by norm_cast; /-> ⊢ 2 * m + 1 ≤ 2 * (m + d + 1) -/ omega)
    --> ⊢ ↑(2 * (m + d + 1) - 1).factorial / 2 ^ (2 * (m + d + 1) - 1) ≤ ↑d.factorial * ↑(2 * m + d + 1).factorial
    rw [div_le_iff₀' (by positivity), show 2 * (m + d + 1) - 1 = d + (2 * m + d + 1) by omega, ← Nat.add_choose_mul_factorial_mul_factorial, mul_assoc]
    --> ⊢ ↑((d + (2 * m + d + 1)).choose (2 * m + d + 1) * (d.factorial * (2 * m + d + 1).factorial)) ≤ 2 ^ (d + (2 * m + d + 1)) * (↑d.factorial * ↑(2 * m + d + 1).factorial)
    exact_mod_cast Nat.mul_le_mul_right _ (Nat.choose_le_two_pow _ _)
  have k6 := abs_le.1 (abs_mul_le' (le_refl |w0|) k4)
  --> k6 : -(|w0| * remainder N h t) ≤ w0 * (2 * Rk 0 (2 * y) - ∑ c ∈ range N, l c * F c) ∧ w0 * (2 * Rk 0 (2 * y) - ∑ c ∈ range N, l c * F c) ≤ |w0| * remainder N h t
  simp only [mul_comm _ (l _), mul_sub, sum_sub_distrib, mul_left_comm _ w0, ← mul_sum, ← k2, abs_le] at k5
  --> k5 : -(ε * lebesgue N h t) ≤ ∑ n ∈ range N, w n * pole (-y ^ 2) n - w0 * ∑ i ∈ range N, l i * F i ∧ ∑ n ∈ range N, w n * pole (-y ^ 2) n - w0 * ∑ i ∈ range N, l i * F i ≤ ε * lebesgue N h t
  exact abs_le.2 ⟨by linarith, by linarith⟩

/-! ### The terms and the constants as hypergeometric series -/

def wal (k : ℕ) : ℝ := avg fun x => (sin x ^ 2) ^ k
lemma wal_zero : wal 0 = 1 := by simp [wal, avg_const]
lemma wal_succ (k : ℕ) : wal (k + 1) = (2 * k + 1) / (2 * k + 2) * wal k := by
  simp only [wal, avg, ← pow_mul, Nat.mul_succ, integral_sin_pow]; simp; /-> ⊢ ((2 * ↑k + 1) / (2 * ↑k + 2) * ∫ (x : ℝ) in 0..2 * π, sin x ^ (2 * k)) / (2 * π) = (2 * ↑k + 1) / (2 * ↑k + 2) * ((∫ (x : ℝ) in 0..2 * π, sin x ^ (2 * k)) / (2 * π)) -/ ring
lemma wal_pos (k) : 0 < wal k := by induction k with | zero => simp [wal_zero] | succ k ih => rw [wal_succ]; /-> ih : 0 < wal k  ⊢ 0 < (2 * ↑k + 1) / (2 * ↑k + 2) * wal k -/ positivity

def Mo (e : ℕ) (u : ℝ) (k : ℕ) : ℝ := avg fun a => avg fun b => (sin a ^ 2 * (sin b ^ 2) ^ e) ^ k / (1 - u * (sin a ^ 2 * (sin b ^ 2) ^ e))

lemma sq_range (e a b) : sin a ^ 2 * (sin b ^ 2) ^ (e : ℕ) ∈ Set.Icc 0 1 :=
  ⟨by positivity, mul_le_one₀ (sin_sq_le_one a) (by positivity) (pow_le_one₀ (sq_nonneg _) (sin_sq_le_one b))⟩
lemma Mo_den {u : ℝ} (hu : u < 1) (e : ℕ) (a b) : 0 < 1 - u * (sin a ^ 2 * (sin b ^ 2) ^ e) := by
  obtain ⟨h0, h1⟩ := sq_range e a b; /-> h0 : 0 ≤ sin a ^ 2 * (sin b ^ 2) ^ e;  h1 : sin a ^ 2 * (sin b ^ 2) ^ e ≤ 1 -/ rcases le_total u 0 with h | h <;> nlinarith
lemma Mo_cont {u : ℝ} (hu : u < 1) (e k : ℕ) : Continuous fun p : ℝ × ℝ => (sin p.1 ^ 2 * (sin p.2 ^ 2) ^ e) ^ k / (1 - u * (sin p.1 ^ 2 * (sin p.2 ^ 2) ^ e)) :=
  Continuous.div (by fun_prop) (by fun_prop) fun p => (Mo_den hu _ _ _).ne'

lemma Mo_succ {e : ℕ} (he : e < 2) {u : ℝ} (hu : u < 1) (k) : Mo e u k = wal k ^ (e + 1) + u * Mo e u (k + 1) := by
  have c := Mo_cont hu e
  --> c : ∀ (k : ℕ), Continuous fun p => (sin p.1 ^ 2 * (sin p.2 ^ 2) ^ e) ^ k / (1 - u * (sin p.1 ^ 2 * (sin p.2 ^ 2) ^ e))
  have c' := (continuous_const (y := u)).fun_mul (c (k + 1))
  --> c' : Continuous fun i => u * ((sin i.1 ^ 2 * (sin i.2 ^ 2) ^ e) ^ (k + 1) / (1 - u * (sin i.1 ^ 2 * (sin i.2 ^ 2) ^ e)))
  have sub : ∀ {f g : ℝ → ℝ → ℝ}, (Continuous fun p : ℝ × ℝ => f p.1 p.2) → (Continuous fun p : ℝ × ℝ => g p.1 p.2) →
      (avg fun a => avg fun b => f a b) - (avg fun a => avg fun b => g a b) = avg fun a => avg fun b => f a b - g a b := fun hf hg => by
    --> f✝ g✝ : ℝ → ℝ → ℝ;  hf : Continuous fun p => f✝ p.1 p.2;  hg : Continuous fun p => g✝ p.1 p.2
    --> ⊢ ((avg fun a => avg fun b => f✝ a b) - avg fun a => avg fun b => g✝ a b) = avg fun a => avg fun b => f✝ a b - g✝ a b
    rw [← avg_sub (avg_cont hf) (avg_cont hg)]; congr 1; funext a
    --> a : ℝ  ⊢ avg (f✝ a) - avg (g✝ a) = avg fun b => f✝ a b - g✝ a b
    exact (avg_sub (hf.comp (Continuous.prodMk_right a)) (hg.comp (Continuous.prodMk_right a))).symm
  rw [← sub_eq_iff_eq_add]; simp only [Mo, ← avg_mul]; rw [sub (c k) c']
  --> ⊢ (avg fun a => avg fun b => (sin a ^ 2 * (sin b ^ 2) ^ e) ^ k / (1 - u * (sin a ^ 2 * (sin b ^ 2) ^ e)) - u * ((sin a ^ 2 * (sin b ^ 2) ^ e) ^ (k + 1) / (1 - u * (sin a ^ 2 * (sin b ^ 2) ^ e)))) = wal k ^ (e + 1)
  trans avg fun a => avg fun b => (sin a ^ 2) ^ k * ((sin b ^ 2) ^ e) ^ k
  --> ⊢ … = avg fun a => avg fun b => (sin a ^ 2) ^ k * ((sin b ^ 2) ^ e) ^ k
  · congr 1; funext a; congr 1; funext b
    --> a b : ℝ
    --> ⊢ (sin a ^ 2 * (sin b ^ 2) ^ e) ^ k / (1 - u * (sin a ^ 2 * (sin b ^ 2) ^ e)) - u * ((sin a ^ 2 * (sin b ^ 2) ^ e) ^ (k + 1) / (1 - u * (sin a ^ 2 * (sin b ^ 2) ^ e))) = (sin a ^ 2) ^ k * ((sin b ^ 2) ^ e) ^ k
    rw [← mul_div_assoc, ← sub_div, div_eq_iff (Mo_den hu e a b).ne']; /-> ⊢ (sin a ^ 2 * (sin b ^ 2) ^ e) ^ k - u * … = … * (1 - u * (sin a ^ 2 * (sin b ^ 2) ^ e)) -/ ring
  --> ⊢ (avg fun a => avg fun b => (sin a ^ 2) ^ k * ((sin b ^ 2) ^ e) ^ k) = wal k ^ (e + 1)
  have : (avg fun b => ((sin b ^ 2) ^ e) ^ k) = wal k ^ e := by interval_cases e <;> simp [avg_const, wal]
  simp only [avg_mul, this]
  --> ⊢ (avg fun a => (sin a ^ 2) ^ k * wal k ^ e) = wal k ^ (e + 1)
  exact (congrArg avg (funext fun a => mul_comm _ _)).trans (avg_mul _ _)

lemma Mo_rec {e : ℕ} (he : e < 2) {u : ℝ} (u0 : 0 ≤ u) (hu : u < 1) : ∃ V : ℕ → ℝ, V 0 = Mo e u 0 ∧
    (∀ k : ℕ, (2 * k + 2) ^ (e + 1) * V k = (2 * k + 2) ^ (e + 1) + u * (2 * k + 1) ^ (e + 1) * V (k + 1)) ∧ ∀ k, |V k| ≤ 1 / (1 - u) := by
  refine ⟨fun k => Mo e u k / wal k ^ (e + 1), by simp [wal_zero], fun k => ?_, fun k => ?_⟩ <;> have := wal_pos k
  --> k : ℕ;  this : 0 < wal k
  --> ⊢ (2 * ↑k + 2) ^ (e + 1) * (fun k => Mo e u k / wal k ^ (e + 1)) k = (2 * ↑k + 2) ^ (e + 1) + u * (2 * ↑k + 1) ^ (e + 1) * (fun k => Mo e u k / wal k ^ (e + 1)) (k + 1)
  · simp only [Mo_succ he hu k, wal_succ, mul_pow, div_pow]; /-> ⊢ (2 * ↑k + 2) ^ (e + 1) * ((wal k ^ (e + 1) + u * Mo e u (k + 1)) / wal k ^ (e + 1)) = (2 * ↑k + 2) ^ (e + 1) + u * (2 * ↑k + 1) ^ (e + 1) * (Mo e u (k + 1) / ((2 * ↑k + 1) ^ (e + 1) / (2 * ↑k + 2) ^ (e + 1) * wal k ^ (e + 1))) -/ field_simp
  --> k : ℕ;  this : 0 < wal k  ⊢ |(fun k => Mo e u k / wal k ^ (e + 1)) k| ≤ 1 / (1 - u)
  have le : ∀ {f g : ℝ → ℝ → ℝ}, (Continuous fun p : ℝ × ℝ => f p.1 p.2) → (Continuous fun p : ℝ × ℝ => g p.1 p.2) → (∀ a b, f a b ≤ g a b) →
      (avg fun a => avg fun b => f a b) ≤ (avg fun a => avg fun b => g a b) := fun hf hg h =>
    avg_le (avg_cont hf) (avg_cont hg) fun a => avg_le (hf.comp (Continuous.prodMk_right a)) (hg.comp (Continuous.prodMk_right a)) (h a)
  have h0 : (avg fun _ => avg fun _ => 0) ≤ Mo e u k := le continuous_const (Mo_cont hu e k) fun a b => div_nonneg (by positivity) (Mo_den hu _ _ _).le
  --> h0 : (avg fun x => avg fun x => 0) ≤ Mo e u k
  have h1 : Mo e u (k + 1) ≤ Mo e u k := le (Mo_cont hu e _) (Mo_cont hu e k) fun a b =>
    div_le_div_of_nonneg_right (pow_le_pow_of_le_one (sq_range e a b).1 (sq_range e a b).2 k.le_succ) (Mo_den hu _ _ _).le
  simp only [avg_const] at h0
  --> h0 : 0 ≤ Mo e u k
  rw [abs_of_nonneg (by positivity), div_le_div_iff₀ (by positivity) (by linarith)]
  --> ⊢ Mo e u k * (1 - u) ≤ 1 * wal k ^ (e + 1)
  nlinarith [Mo_succ he hu k]

def Gn (t n : ℝ) : ℝ := Mo 1 (-(t ^ 2 / n ^ 2)) 0

lemma term_Gn (t : ℝ) {n : ℝ} (hn : 0 < n) : term t n = n - n * Gn t n := by
  have : ∀ x, x ^ 2 * Lor n x = n - n * (n * Lor n x) := fun x => by unfold Lor; field_simp; ring
  have c := Lor_cont hn
  --> c : Continuous (Lor n)
  simp only [term, this]; rw [avg2_sub continuous_const (by fun_prop), avg2_mul]
  --> ⊢ ((avg2 fun x => n) - n * avg2 fun y => n * Lor n (t * y)) = n - n * Gn t n
  simp only [avg2, avg_const, Gn, Mo]; congr 3; funext a; congr 1; funext b
  --> a b : ℝ
  --> ⊢ n * Lor n (t * (sin a * sin b)) = (sin a ^ 2 * (sin b ^ 2) ^ 1) ^ 0 / (1 - -(t ^ 2 / n ^ 2) * (sin a ^ 2 * (sin b ^ 2) ^ 1))
  simp only [Lor, neg_mul, sub_neg_eq_add]; field_simp; /-> ⊢ n ^ 2 + t ^ 2 * sin a ^ 2 * sin b ^ 2 = t ^ 2 * sin a ^ 2 * sin b ^ 2 + n ^ 2 -/ ring

lemma avg_root {u : ℝ} (u0 : 0 ≤ u) (u1 : u < 1) : (avg fun b => 1 / (1 - u * sin b ^ 2)) = (√(1 - u))⁻¹ := by
  have p := sqrt_pos.2 (sub_pos.2 u1)
  --> p : 0 < √(1 - u)
  have := avg_Lor p √u
  --> this : (avg fun b => Lor (√(1 - u)) (√u * sin b)) = (√(√(1 - u) ^ 2 + √u ^ 2))⁻¹
  rw [← avg_shift (by simp) (π / 2)] at this
  --> this : (avg fun x => Lor (√(1 - u)) (√u * sin (x + π / 2))) = (√(√(1 - u) ^ 2 + √u ^ 2))⁻¹
  simp only [Lor, mul_pow, sq_sqrt u0, sq_sqrt (sub_pos.2 u1).le, sub_add_cancel, sqrt_one, inv_one, sin_add_pi_div_two, cos_sq'] at this
  --> this : (avg fun x => √(1 - u) / (u * (1 - sin x ^ 2) + (1 - u))) = 1
  refine eq_inv_of_mul_eq_one_right (Eq.trans ?_ this)
  --> ⊢ (√(1 - u) * avg fun b => 1 / (1 - u * sin b ^ 2)) = avg fun x => √(1 - u) / (u * (1 - sin x ^ 2) + (1 - u))
  rw [← avg_mul]; congr 1; funext b; /-> b : ℝ  ⊢ √(1 - u) * (1 / (1 - u * sin b ^ 2)) = √(1 - u) / (u * (1 - sin b ^ 2) + (1 - u)) -/ ring

lemma Gn_pfaff (t : ℝ) {n u : ℝ} (hn : 0 < n) (hu : u = t ^ 2 / (n ^ 2 + t ^ 2)) : Gn t n = (1 - u) * Mo 0 u 0 * Mo 1 u 0 := by
  have u0 : 0 ≤ u := by rw [hu]; /-> ⊢ 0 ≤ t ^ 2 / (n ^ 2 + t ^ 2) -/ positivity
  have e : 1 - u = n ^ 2 / (n ^ 2 + t ^ 2) := by rw [hu]; field_simp; /-> ⊢ n ^ 2 + t ^ 2 - t ^ 2 = n ^ 2 -/ ring
  have u1 : u < 1 := sub_pos.1 (by rw [e]; /-> ⊢ 0 < n ^ 2 / (n ^ 2 + t ^ 2) -/ positivity)
  have : Gn t n = n * ell n √(n ^ 2 + t ^ 2) := mul_left_cancel₀ hn.ne' (by linarith [term_Gn t hn, term_ell t hn])
  have r := fun a => avg_root (u := u * sin a ^ 2) (by positivity) (by nlinarith [sin_sq_le_one a])
  --> r : ∀ (a : ℝ), (avg fun b => 1 / (1 - u * sin a ^ 2 * sin b ^ 2)) = (√(1 - u * sin a ^ 2))⁻¹
  simp only [Mo, pow_zero, mul_one, avg_const, pow_one, ← mul_assoc, r, avg_root u0 u1]
  --> ⊢ Gn t n = (1 - u) * (√(1 - u))⁻¹ * avg fun a => (√(1 - u * sin a ^ 2))⁻¹
  rw [this, ell, ← avg_shift (by simp) (π / 2), ← div_eq_mul_inv, div_sqrt, ← avg_mul, ← avg_mul]
  --> ⊢ (avg fun x => n * (√(n ^ 2 + (√(n ^ 2 + t ^ 2) ^ 2 - n ^ 2) * sin (x + π / 2) ^ 2))⁻¹) = avg fun x => √(1 - u) * (√(1 - u * sin x ^ 2))⁻¹
  congr 1; funext a
  --> a : ℝ
  --> ⊢ n * (√(n ^ 2 + (√(n ^ 2 + t ^ 2) ^ 2 - n ^ 2) * sin (a + π / 2) ^ 2))⁻¹ = √(1 - u) * (√(1 - u * sin a ^ 2))⁻¹
  rw [sq_sqrt (by positivity), sin_add_pi_div_two, cos_sq', e, sqrt_div (by positivity), sqrt_sq hn.le, div_eq_mul_inv, mul_assoc, ← mul_inv, ← sqrt_mul (by positivity)]
  --> ⊢ n * (√(n ^ 2 + (n ^ 2 + t ^ 2 - n ^ 2) * (1 - sin a ^ 2)))⁻¹ = n * (√((n ^ 2 + t ^ 2) * (1 - u * sin a ^ 2)))⁻¹
  congr 3; rw [hu]; field_simp; /-> ⊢ n ^ 2 + (n ^ 2 + t ^ 2 - n ^ 2) * (1 - sin a ^ 2) = n ^ 2 + t ^ 2 - t ^ 2 * sin a ^ 2 -/ ring

lemma Gn_series {t n a y : ℝ} {W c : ℕ → ℝ} {K : ℕ} (hy : a ^ 2 / y = -(t ^ 2 / n ^ 2)) (hc : ∀ k < K, c k = W k * W k)
    (hW : ∀ k < K, W (k + 1) * (2 * k + 2) + W k * -((2 * k + 1) * a) = 0) :
    |W 0 ^ 2 / y * Gn t n - PS c y K| ≤ |W 0 ^ 2 / y * (a ^ 2 / y) ^ K| := by
  have u0 : a ^ 2 / y ≤ 0 := by rw [hy, neg_nonpos]; /-> ⊢ 0 ≤ t ^ 2 / n ^ 2 -/ positivity
  have : ∀ k ≤ K, W k = W 0 * wal k * a ^ k ∧ W 0 ^ 2 / y * Gn t n - PS c y k = W 0 ^ 2 / y * (a ^ 2 / y) ^ k * Mo 1 (a ^ 2 / y) k := fun k => by
    --> k : ℕ
    --> ⊢ k ≤ K → W k = W 0 * wal k * a ^ k ∧ W 0 ^ 2 / y * Gn t n - PS c y k = W 0 ^ 2 / y * (a ^ 2 / y) ^ k * Mo 1 (a ^ 2 / y) k
    induction k with
    --> ⊢ 0 ≤ K → W 0 = W 0 * wal 0 * a ^ 0 ∧ W 0 ^ 2 / y * Gn t n - PS c y 0 = W 0 ^ 2 / y * (a ^ 2 / y) ^ 0 * Mo 1 (a ^ 2 / y) 0
    | zero => simp [wal_zero, PS, Gn, hy]
    | succ k ih =>
      --> ih : k ≤ K → W k = W 0 * wal k * a ^ k ∧ W 0 ^ 2 / y * Gn t n - PS c y k = W 0 ^ 2 / y * (a ^ 2 / y) ^ k * Mo 1 (a ^ 2 / y) k
      --> ⊢ k + 1 ≤ K → W (k + 1) = W 0 * wal (k + 1) * a ^ (k + 1) ∧ W 0 ^ 2 / y * Gn t n - PS c y (k + 1) = W 0 ^ 2 / y * (a ^ 2 / y) ^ (k + 1) * Mo 1 (a ^ 2 / y) (k + 1)
      intro hk
      --> hk : k + 1 ≤ K
      obtain ⟨h1, h2⟩ := ih (by omega)
      --> h1 : W k = W 0 * wal k * a ^ k
      --> h2 : W 0 ^ 2 / y * Gn t n - PS c y k = W 0 ^ 2 / y * (a ^ 2 / y) ^ k * Mo 1 (a ^ 2 / y) k
      constructor
      --> ⊢ W (k + 1) = W 0 * wal (k + 1) * a ^ (k + 1)
      · rw [eq_div_of_mul_eq (by positivity) (eq_neg_of_add_eq_zero_left (hW k hk)), wal_succ, h1]; /-> ⊢ -(W 0 * wal k * a ^ k * -((2 * ↑k + 1) * a)) / (2 * ↑k + 2) = W 0 * ((2 * ↑k + 1) / (2 * ↑k + 2) * wal k) * a ^ (k + 1) -/ ring
      --> ⊢ W 0 ^ 2 / y * Gn t n - PS c y (k + 1) = W 0 ^ 2 / y * (a ^ 2 / y) ^ (k + 1) * Mo 1 (a ^ 2 / y) (k + 1)
      rw [Mo_succ one_lt_two (by linarith)] at h2
      --> h2 : W 0 ^ 2 / y * Gn t n - PS c y k = W 0 ^ 2 / y * (a ^ 2 / y) ^ k * (wal k ^ (1 + 1) + a ^ 2 / y * Mo 1 (a ^ 2 / y) (k + 1))
      rw [PS, sum_range_succ, ← PS, hc k hk, h1]; /-> ⊢ W 0 ^ 2 / y * Gn t n - (PS c y k + W 0 * wal k * a ^ k * (W 0 * wal k * a ^ k) / y ^ (k + 1)) = … -/ linear_combination h2
  rw [(this K le_rfl).2, abs_mul]
  --> ⊢ |W 0 ^ 2 / y * (a ^ 2 / y) ^ K| * |Mo 1 (a ^ 2 / y) K| ≤ |W 0 ^ 2 / y * (a ^ 2 / y) ^ K|
  refine mul_le_of_le_one_right (abs_nonneg _) (avg_abs fun p => avg_abs fun q => ?_)
  --> p q : ℝ  ⊢ |(sin p ^ 2 * (sin q ^ 2) ^ 1) ^ K / (1 - a ^ 2 / y * (sin p ^ 2 * (sin q ^ 2) ^ 1))| ≤ 1
  obtain ⟨h0, h1⟩ := sq_range 1 p q
  --> h0 : 0 ≤ sin p ^ 2 * (sin q ^ 2) ^ 1;  h1 : sin p ^ 2 * (sin q ^ 2) ^ 1 ≤ 1
  have d := (Mo_den (u0.trans_lt one_pos) 1 p q).le
  --> d : 0 ≤ 1 - a ^ 2 / y * (sin p ^ 2 * (sin q ^ 2) ^ 1)
  rw [abs_of_nonneg (div_nonneg (by positivity) d)]
  --> ⊢ (sin p ^ 2 * (sin q ^ 2) ^ 1) ^ K / (1 - a ^ 2 / y * (sin p ^ 2 * (sin q ^ 2) ^ 1)) ≤ 1
  exact div_le_one_of_le₀ ((pow_le_one₀ h0 h1).trans (by nlinarith)) d

def Bt (k : ℕ) (a : ℝ) : ℝ := k.factorial / ∏ j ∈ range (k + 1), (a + j)
def altB (k : ℕ) (a : ℝ) : ℝ := limUnder atTop fun M => ∑ n ∈ range M, (-1) ^ n * Bt k (a + n)

lemma altB_spec (k : ℕ) {a : ℝ} (ha : 0 < a) : Tendsto (fun M => ∑ n ∈ range M, (-1) ^ n * Bt k (a + n)) atTop (𝓝 (altB k a)) ∧ 0 ≤ altB k a := by
  have an : Antitone fun n : ℕ => Bt k (a + n) := fun m n h => by simp only [Bt]; /-> m n : ℕ;  h : m ≤ n  ⊢ ↑k.factorial / ∏ j ∈ range (k + 1), (a + ↑n + ↑j) ≤ ↑k.factorial / ∏ j ∈ range (k + 1), (a + ↑m + ↑j) -/ gcongr
  have t := tendsto_nhds_limUnder (an.tendsto_alternating_series_of_tendsto_zero (tendsto_const_nhds.div_atTop
    (tendsto_atTop_mono (fun n => by
      --> n : ℕ  ⊢ ↑n ≤ ∏ j ∈ range (k + 1), (a + ↑n + ↑j)
      rw [prod_range_succ']
      --> ⊢ ↑n ≤ (∏ k ∈ range k, (a + ↑n + ↑(k + 1))) * (a + ↑n + ↑0)
      exact le_trans (by simp [ha.le]) (le_mul_of_one_le_left (by positivity) (one_le_prod fun j _ => by
        --> j : ℕ;  x✝ : j ∈ range k  ⊢ 1 ≤ a + ↑n + ↑(j + 1)
        push_cast; linarith [j.cast_nonneg (α := ℝ), n.cast_nonneg (α := ℝ)]))) tendsto_natCast_atTop_atTop)))
  --> t : Tendsto (fun n => ∑ i ∈ range n, (-1) ^ i * Bt k (a + ↑i)) atTop (𝓝 (atTop.limUnder fun n => ∑ i ∈ range n, (-1) ^ i * Bt k (a + ↑i)))
  exact ⟨t, by simpa using an.alternating_series_le_tendsto (l := altB k a) t 0⟩

lemma altB_rec {a : ℝ} (ha : 0 < a) : ∃ V : ℕ → ℝ, V 0 = altB 0 a ∧
    (∀ k : ℕ, 2 * (a + 2 * k + 1) * (a + 2 * k) * V k = (a + 3 * k + 2) - (k + 1) * (a + k) * V (k + 1)) ∧ ∀ k, |V k| ≤ 1 / a := by
  have b0 : ∀ k, ∀ a > 0, 0 < Bt k a := fun k a ha => by unfold Bt; /-> ha✝ : 0 < a✝;  k : ℕ;  ha : a > 0  ⊢ 0 < ↑k.factorial / ∏ j ∈ range (k + 1), (a + ↑j) -/ positivity
  have b1 : ∀ k : ℕ, ∀ a > 0, Bt k (a + 1) = Bt k a * a / (a + k + 1) := fun k a ha => by
    --> ha✝ : 0 < a✝;  k : ℕ;  ha : a > 0  ⊢ Bt k (a + 1) = Bt k a * a / (a + ↑k + 1)
    have := (prod_range_succ' (fun j : ℕ => a + j) (k + 1)).symm.trans (prod_range_succ _ _)
    --> this : (∏ k ∈ range (k + 1), (a + ↑(k + 1))) * (a + ↑0) = (∏ x ∈ range (k + 1), (a + ↑x)) * (a + ↑(k + 1))
    simp only [Nat.cast_succ, Nat.cast_zero, add_zero, ← add_assoc] at this
    --> this : (∏ x ∈ range (k + 1), (a + ↑x + 1)) * a = (∏ x ∈ range (k + 1), (a + ↑x)) * (a + ↑k + 1)
    simp only [Bt, add_right_comm a 1]; rw [eq_div_of_mul_eq ha.ne' this]; /-> ⊢ ↑k.factorial / ((∏ x ∈ range (k + 1), (a + ↑x)) * (a + ↑k + 1) / a) = (↑k.factorial / ∏ j ∈ range (k + 1), (a + ↑j)) * a / (a + ↑k + 1) -/ field_simp
  have b2 : ∀ (k : ℕ) a, Bt (k + 1) a = Bt k a * (k + 1) / (a + k + 1) := fun k a => by
    --> ha : 0 < a✝;  k : ℕ  ⊢ Bt (k + 1) a = Bt k a * (↑k + 1) / (a + ↑k + 1)
    rw [Bt, prod_range_succ, Nat.factorial_succ, Bt, ← div_div]; push_cast; /-> ⊢ ((↑k + 1) * ↑k.factorial / ∏ x ∈ range (k + 1), (a + ↑x)) / (a + (↑k + 1)) = (↑k.factorial / ∏ x ∈ range (k + 1), (a + ↑x)) * (↑k + 1) / (a + ↑k + 1) -/ ring
  have i1 : ∀ k, ∀ a > 0, altB k a = Bt k a - altB k (a + 1) := fun k a ha =>
    tendsto_nhds_unique ((altB_spec k ha).1.comp (tendsto_add_atTop_nat 1)) (((altB_spec k (a := a + 1) (by linarith)).1.const_sub _).congr fun M => by
      --> ha✝ : 0 < a✝;  k : ℕ;  ha : a > 0;  M : ℕ
      --> ⊢ Bt k a - ∑ n ∈ range M, (-1) ^ n * Bt k (a + 1 + ↑n) = ((fun M => ∑ n ∈ range M, (-1) ^ n * Bt k (a + ↑n)) ∘ fun a => a + 1) M
      simp [sum_range_succ', pow_succ, add_right_comm a 1, add_assoc a]; /-> ⊢ Bt k a - ∑ x ∈ range M, (-1) ^ x * Bt k (a + (↑x + 1)) = -∑ x ∈ range M, (-1) ^ x * Bt k (a + (↑x + 1)) + Bt k a -/ ring)
  have i2 : ∀ k, ∀ a > 0, altB (k + 1) a = altB k a - altB k (a + 1) := fun k a ha =>
    tendsto_nhds_unique (altB_spec _ ha).1 (((altB_spec k ha).1.sub (altB_spec k (a := a + 1) (by linarith)).1).congr fun M => by
      --> ha✝ : 0 < a✝;  k : ℕ;  ha : a > 0;  M : ℕ
      --> ⊢ ∑ n ∈ range M, (-1) ^ n * Bt k (a + ↑n) - ∑ n ∈ range M, (-1) ^ n * Bt k (a + 1 + ↑n) = ∑ n ∈ range M, (-1) ^ n * Bt (k + 1) (a + ↑n)
      rw [← sum_sub_distrib]; refine sum_congr rfl fun n _ => ?_
      --> n : ℕ;  x✝ : n ∈ range M
      --> ⊢ (-1) ^ n * Bt k (a + ↑n) - (-1) ^ n * Bt k (a + 1 + ↑n) = (-1) ^ n * Bt (k + 1) (a + ↑n)
      rw [add_right_comm, b1 _ _ (by positivity), b2]; field_simp; /-> ⊢ Bt k (a + ↑n) * (a + ↑n + ↑k + 1 - (a + ↑n)) = Bt k (a + ↑n) * (↑k + 1) -/ ring)
  refine ⟨fun k => altB k (a + k) / Bt k (a + k) / (a + 2 * k), by simp [Bt, ha.ne'], fun k => ?_, fun k => ?_⟩ <;>
    have p : 0 < a + k := by positivity
  --> k : ℕ;  p : 0 < a + ↑k
  --> ⊢ 2 * (a + 2 * ↑k + 1) * (a + 2 * ↑k) * (fun k => altB k (a + ↑k) / Bt k (a + ↑k) / (a + 2 * ↑k)) k = a + 3 * ↑k + 2 - (↑k + 1) * (a + ↑k) * (fun k => altB k (a + ↑k) / Bt k (a + ↑k) / (a + 2 * ↑k)) (k + 1)
  all_goals have := b0 k _ p; have p1 : 0 < a + k + 1 := by positivity
  --> this : 0 < Bt k (a + ↑k);  p1 : 0 < a + ↑k + 1
  · have e : altB (k + 1) (a + k + 1) = 2 * (Bt k (a + k) - altB k (a + k)) - Bt k (a + k + 1) := by linarith [i1 k _ p, i1 k _ p1, i2 k _ p1]
    simp only [Nat.cast_succ, ← add_assoc a k, e, b2, b1 k _ p]; field_simp; /-> ⊢ 2 * (a + 2 * ↑k + 1) * altB k (a + ↑k) * (a + 2 * (↑k + 1)) = Bt k (a + ↑k) * (a + ↑k * 3 + 2) * (a + 2 * (↑k + 1)) - (2 * (Bt k (a + ↑k) - altB k (a + ↑k)) * (a + ↑k + ↑k + 1) - (a + ↑k) * Bt k (a + ↑k)) * (a + ↑k + 1 + ↑k + 1) -/ ring
  --> this : 0 < Bt k (a + ↑k);  p1 : 0 < a + ↑k + 1
  --> ⊢ |(fun k => altB k (a + ↑k) / Bt k (a + ↑k) / (a + 2 * ↑k)) k| ≤ 1 / a
  have := (altB_spec k p).2
  --> this : 0 ≤ altB k (a + ↑k)
  rw [abs_of_nonneg (by positivity)]
  --> ⊢ (fun k => altB k (a + ↑k) / Bt k (a + ↑k) / (a + 2 * ↑k)) k ≤ 1 / a
  exact div_le_div₀ zero_le_one (div_le_one_of_le₀ (by linarith [i1 k _ p, (altB_spec k p1).2]) (by positivity)) ha (by simp)

lemma part_lim {z : ℝ} (h1 : 0 < 1 - z) (h2 : 0 < 1 + z) : Tendsto (part (z ^ 2)) atTop (𝓝 ((altB 0 (1 - z) + altB 0 (1 + z)) / 2)) :=
  (((altB_spec 0 h1).1.add (altB_spec 0 h2).1).div_const 2).congr fun M => by
    --> ⊢ (∑ n ∈ range M, (-1) ^ n * Bt 0 (1 - z + ↑n) + ∑ n ∈ range M, (-1) ^ n * Bt 0 (1 + z + ↑n)) / 2 = part (z ^ 2) M
    rw [← sum_add_distrib, sum_div]; refine sum_congr rfl fun n _ => ?_
    --> n : ℕ;  x✝ : n ∈ range M
    --> ⊢ ((-1) ^ n * Bt 0 (1 - z + ↑n) + (-1) ^ n * Bt 0 (1 + z + ↑n)) / 2 = pole (z ^ 2) n
    rw [pole, show ((n : ℝ) + 1) ^ 2 - z ^ 2 = (1 - z + n) * (1 + z + n) by ring]
    --> ⊢ … = (-1) ^ n * (↑n + 1) / ((1 - z + ↑n) * (1 + z + ↑n))
    have : 0 < 1 - z + n := by positivity
    have : 0 < 1 + z + n := by positivity
    simp [Bt]; field_simp; /-> ⊢ 1 + z + ↑n + (1 - z + ↑n) = 2 * (↑n + 1) -/ ring

theorem accel_dd {N h : ℕ} (h0 : 0 < h) (N0 : 0 < N) {w : ℕ → ℝ} {w0 ε t : ℝ} (t0 : 0 < t)
    (hc : ∀ r < N, ∃ F, Tendsto (part (zz h r ^ 2)) atTop (𝓝 F) ∧ |∑ n ∈ range N, w n * pole (zz h r ^ 2) n - w0 * F| ≤ ε) :
    |w0 * dd t - (∑ n ∈ range N, w n * ((-1) ^ n * (n + 1)) - ∑ n ∈ range N, w n * ((-1) ^ n * (n + 1)) * Gn t (n + 1))| ≤
      t ^ 2 * (ε * lebesgue N h t + |w0| * remainder N h t) := by
  rw [← sum_sub_distrib, sum_congr rfl (g := fun n : ℕ => (-1) ^ n * w n * term t (n + 1)) fun n _ => by rw [term_Gn t (by positivity)]; /-> n : ℕ;  x✝ : n ∈ range N  ⊢ w n * ((-1) ^ n * (↑n + 1)) - … = (-1) ^ n * w n * (↑n + 1 - (↑n + 1) * Gn t (↑n + 1)) -/ ring]
  --> ⊢ |w0 * dd t - ∑ n ∈ range N, (-1) ^ n * w n * term t (↑n + 1)| ≤ …
  have c := fun n : ℕ => Lor_cont (v := n + 1) (by positivity)
  --> c : ∀ (n : ℕ), Continuous (Lor (↑n + 1))
  simp only [term, dd, ← avg2_mul]
  --> ⊢ |(avg2 fun x => w0 * (2 * (t * x) ^ 2 * Rk 0 (2 * (t * x)))) - ∑ n ∈ range N, avg2 fun x => (-1) ^ n * w n * ((t * x) ^ 2 * Lor (↑n + 1) (t * x))| ≤ …
  rw [← avg2_sum _ fun n => by have := c n; fun_prop, ← avg2_sub (by fun_prop) (continuous_finset_sum _ fun n _ => by have := c n; /-> n : ℕ;  x✝ : n ∈ range N;  this : Continuous (Lor (↑n + 1))  ⊢ Continuous fun x => (-1) ^ n * w n * ((t * x) ^ 2 * Lor (↑n + 1) (t * x)) -/ fun_prop)]
  --> ⊢ |avg2 fun x => … - ∑ i ∈ range N, (-1) ^ i * w i * ((t * x) ^ 2 * Lor (↑i + 1) (t * x))| ≤ …
  refine avg2_abs fun y hy => ?_
  --> y : ℝ;  hy : |y| ≤ 1
  --> ⊢ |w0 * (2 * (t * y) ^ 2 * Rk 0 (2 * (t * y))) - ∑ i ∈ range N, (-1) ^ i * w i * ((t * y) ^ 2 * Lor (↑i + 1) (t * y))| ≤ …
  have l : (t * y) ^ 2 ≤ t ^ 2 := by rw [mul_pow]; /-> ⊢ t ^ 2 * y ^ 2 ≤ t ^ 2 -/ exact mul_le_of_le_one_right (sq_nonneg _) ((sq_le_one_iff_abs_le_one y).2 hy)
  refine le_trans (le_of_eq ?_) (abs_mul_le' ((abs_sq _).trans_le l) (accel_point h0 N0 t0 l hc))
  --> ⊢ … = |(t * y) ^ 2 * (w0 * (2 * Rk 0 (2 * (t * y))) - ∑ n ∈ range N, w n * pole (-(t * y) ^ 2) n)|
  rw [mul_sub, mul_sum]; congr 2; /-> ⊢ w0 * (2 * (t * y) ^ 2 * Rk 0 (2 * (t * y))) = (t * y) ^ 2 * (w0 * (2 * Rk 0 (2 * (t * y)))) -/ · ring
  --> ⊢ … = ∑ i ∈ range N, (t * y) ^ 2 * (w i * pole (-(t * y) ^ 2) i)
  exact sum_congr rfl fun n _ => by unfold Lor pole; /-> n : ℕ;  x✝ : n ∈ range N  ⊢ (-1) ^ n * w n * ((t * y) ^ 2 * ((↑n + 1) / ((t * y) ^ 2 + (↑n + 1) ^ 2))) = (t * y) ^ 2 * (w n * ((-1) ^ n * (↑n + 1) / ((↑n + 1) ^ 2 - -(t * y) ^ 2))) -/ ring

lemma close_of {w d a s E F l e : ℝ} (e0 : 0 ≤ e) (h1 : |w * d - s| ≤ E) (h2 : |w * a - s| ≤ F) (h3 : l ≤ |w|) (h : 0 < e * l - F - E) : |d - a| ≤ e := by
  have := abs_sub (w * d - s) (w * a - s)
  --> this : |w * d - s - (w * a - s)| ≤ |w * d - s| + |w * a - s|
  rw [show w * d - s - (w * a - s) = (d - a) * w by ring, abs_mul] at this
  --> this : |d - a| * |w| ≤ |w * d - s| + |w * a - s|
  exact (lt_of_mul_lt_mul_right (by linarith [mul_le_mul_of_nonneg_left h3 e0]) (abs_nonneg w)).le

lemma Base.limbs {B : ℝ} {Z w : ℕ} {pw wt} (h : Base B Z pw wt) (hB : B = 2 ^ w) {n : ℕ} (hn : n ≤ Z) {x : ℕ → ℝ} (y : ℕ → ℕ) (e : ∀ j, x j = y j) :
    ∑ j ∈ range n, x j * pw (Z - n + j) = (∑ j ∈ range n, y j * 2 ^ (w * j) : ℕ) / 2 ^ (w * n) := by
  obtain ⟨k, rfl⟩ := Nat.exists_eq_add_of_le hn
  --> k : ℕ;  h : Base B (n + k) pw wt;  hn : n ≤ n + k
  --> ⊢ ∑ j ∈ range n, x j * pw (n + k - n + j) = ↑(∑ j ∈ range n, y j * 2 ^ (w * j)) / 2 ^ (w * n)
  rw [Nat.cast_sum, sum_div]; refine sum_congr rfl fun j _ => ?_
  --> j : ℕ;  x✝ : j ∈ range n  ⊢ x j * pw (n + k - n + j) = ↑(y j * 2 ^ (w * j)) / 2 ^ (w * n)
  rw [e, h.hpw, Nat.add_sub_cancel_left, hB]; push_cast; field_simp; /-> ⊢ ↑(y j) * (2 ^ w) ^ (k + j) * 2 ^ (w * n) = ↑(y j) * (2 ^ w) ^ (n + k) * 2 ^ (w * j) -/ ring

lemma half_sub {d e : ℝ} {A F : ℕ} (h : |d - A / 2 ^ F| ≤ e) (l : 2 * (2 ^ F / 2 - A) + 2 * A = 2 ^ F) : |1 / 2 - d - (2 ^ F / 2 - A : ℕ) / 2 ^ F| ≤ e := by
  generalize 2 ^ F / 2 - A = C at l
  --> C : ℕ;  l : 2 * C + 2 * A = 2 ^ F  ⊢ |1 / 2 - d - ↑C / 2 ^ F| ≤ e
  have : 2 * (C : ℝ) + 2 * A = 2 ^ F := by exact_mod_cast l
  refine le_trans (le_of_eq ?_) h; rw [← abs_neg]; congr 1; field_simp; /-> ⊢ -((1 - 2 * d) * 2 ^ F - 2 * ↑C) = 2 * (d * 2 ^ F - ↑A) -/ linarith

lemma Dbl.decimal {d : ℝ} (h : Dbl repulsion d) {A F b : ℕ} (e : |d - A / 2 ^ F| ≤ 1 / 2 ^ b) (lo hi D : ℕ)
    (h1 : lo * (2 ^ F * 2 ^ b) + 10 ^ D * 2 ^ F < A * (10 ^ D * 2 ^ b)) (h2 : A * (10 ^ D * 2 ^ b) + 10 ^ D * 2 ^ F < hi * (2 ^ F * 2 ^ b)) :
    Claim (OfScientific.ofScientific lo true D) ∧ ¬Claim (OfScientific.ofScientific hi true D) := by
  have s : ∀ m : ℕ, (OfScientific.ofScientific m true D : ℝ) = m / 10 ^ D := fun m => by
    --> m : ℕ  ⊢ OfScientific.ofScientific m true D = ↑m / 10 ^ D
    rw [← Rat.cast_ofScientific, ← Rat.ofScientific_eq_ofScientific, Rat.ofScientific_true_def, Rat.mkRat_eq_div]; simp; /-> ⊢ ↑(OfNat.ofNat m) / 10 ^ OfNat.ofNat D = ↑m / 10 ^ D -/ rfl
  rw [abs_le] at e; rify at h1 h2
  --> e : -(1 / 2 ^ b) ≤ d - ↑A / 2 ^ F ∧ d - ↑A / 2 ^ F ≤ 1 / 2 ^ b
  --> h1 : ↑lo * (2 ^ F * 2 ^ b) + 10 ^ D * 2 ^ F < ↑A * (10 ^ D * 2 ^ b)
  --> h2 : ↑A * (10 ^ D * 2 ^ b) + 10 ^ D * 2 ^ F < ↑hi * (2 ^ F * 2 ^ b)
  refine h.claim (lt_of_lt_of_le (b := (A / 2 ^ F - 1 / 2 ^ b : ℝ)) ?_ (by linarith)) (lt_of_le_of_lt (b := (A / 2 ^ F + 1 / 2 ^ b : ℝ)) (by linarith) ?_) <;>
    rw [s] <;> field_simp <;> linarith

end
end LW
/-! ## What the tables of numerics.py hold. This part is written by solver/circuit.py. -/
namespace LW
noncomputable section
open Numerics Filter Topology
theorem base : Base LB LZ pw wt := ⟨one_le_pow₀ one_le_two, fun _ => rfl, fun _ _ _ _ => rfl⟩
theorem has_hint (i : ℕ) : Has pw (hlo i) (hlen i) (hint i) (hval i) 0 (hval i) := .self rfl
theorem HH_pos : 0 < HH := by decide +kernel
theorem TA_pos : 0 < TA := by decide +kernel
theorem TB_pos : 0 < TB := by decide +kernel
theorem eps_nonneg (b : ℕ) : (0 : ℝ) ≤ 1 / 2 ^ b := by positivity
def sval (s : ℕ) : ℝ := if s < 2 * HH then altB 0 (sa s / (4 * HH)) else
  (sb s + (s % 2 : ℕ) * (TA : ℝ) ^ 2) / (sb s + (TA : ℝ) ^ 2) * Mo (s % 2) ((TA : ℝ) ^ 2 / (sb s + (TA : ℝ) ^ 2)) 0
theorem sa_pos {s : ℕ} (h : s < 2 * HH) : 0 < sa s := by
  unfold sa; split_ifs
  --> h✝ : s % 2 = 0  ⊢ 0 < 4 * ↑HH - (2 * ↑(s / 2) + 1)
  · rw [sub_pos]; /-> ⊢ 2 * ↑(s / 2) + 1 < 4 * ↑HH -/ exact_mod_cast (by omega : 2 * (s / 2) + 1 < 4 * HH)
  --> h✝ : ¬s % 2 = 0  ⊢ 0 < 4 * ↑HH + (2 * ↑(s / 2) + 1)
  · positivity
theorem sval_rec (s : ℕ) : ∃ V : ℕ → ℝ, V 0 = sval s ∧ (∀ k, sd s k * V k = st s k + sp s k * V (k + 1)) ∧ ∀ k, |V k| ≤ sbound s := by
  have := HH_pos; have := TB_pos
  --> this✝ : 0 < HH;  this : 0 < TB
  unfold sval sd st sp sbound
  by_cases h : s < 2 * HH
  --> h : s < 2 * HH  ⊢ (long)
  · simp only [if_pos h]
    --> ⊢ ∃ V, V 0 = altB 0 (sa s / (4 * ↑HH)) ∧ (∀ (k : ℕ), 2 * (sa s + 4 * ↑HH * (2 * ↑k + 1)) * (sa s + 8 * ↑HH * ↑k) * V k = 4 * ↑HH * (sa s + 4 * ↑HH * (3 * ↑k + 2)) + -((↑k + 1) * (4 * ↑HH) * (sa s + 4 * ↑HH * ↑k)) * V (k + 1)) ∧ ∀ (k : ℕ), |V k| ≤ 4 * ↑HH / sa s
    have := sa_pos h
    --> this : 0 < sa s
    obtain ⟨V, a, b, c⟩ := altB_rec (a := sa s / (4 * HH)) (by positivity)
    --> V : ℕ → ℝ;  a : V 0 = altB 0 (sa s / (4 * ↑HH))
    --> b : ∀ (k : ℕ), 2 * (sa s / (4 * ↑HH) + 2 * ↑k + 1) * (sa s / (4 * ↑HH) + 2 * ↑k) * V k = sa s / (4 * ↑HH) + 3 * ↑k + 2 - (↑k + 1) * (sa s / (4 * ↑HH) + ↑k) * V (k + 1)
    --> c : ∀ (k : ℕ), |V k| ≤ 1 / (sa s / (4 * ↑HH))
    refine ⟨V, a, fun k => ?_, fun k => (c k).trans_eq (one_div_div _ _)⟩
    --> k : ℕ
    --> ⊢ 2 * (sa s + 4 * ↑HH * (2 * ↑k + 1)) * (sa s + 8 * ↑HH * ↑k) * V k = 4 * ↑HH * (sa s + 4 * ↑HH * (3 * ↑k + 2)) + -((↑k + 1) * (4 * ↑HH) * (sa s + 4 * ↑HH * ↑k)) * V (k + 1)
    have e := b k; field_simp at e; /-> e : 2 * (sa s + 2 * 4 * ↑HH * ↑k) * (sa s + 2 * 4 * ↑HH * ↑k + 4 * ↑HH) * V k = 4 * ↑HH * (sa s + 4 * ↑HH * ↑k * 3 + 2 * 4 * ↑HH - (↑k + 1) * (sa s + 4 * ↑HH * ↑k) * V (k + 1)) -/ linarith
  --> h : ¬s < 2 * HH  ⊢ (long)
  simp only [if_neg h]
  --> ⊢ ∃ V, V 0 = (sb s + ↑(s % 2) * ↑TA ^ 2) / (sb s + ↑TA ^ 2) * Mo (s % 2) (↑TA ^ 2 / (sb s + ↑TA ^ 2)) 0 ∧ (∀ (k : ℕ), (sb s + ↑TA ^ 2) * (2 * ↑k + 2) ^ (s % 2 + 1) * V k = (sb s + ↑(s % 2) * ↑TA ^ 2) * (2 * ↑k + 2) ^ (s % 2 + 1) + ↑TA ^ 2 * (2 * ↑k + 1) ^ (s % 2 + 1) * V (k + 1)) ∧ ∀ (k : ℕ), |V k| ≤ (sb s + ↑(s % 2) * ↑TA ^ 2) / sb s
  have p : 0 < sb s := by unfold sb; /-> ⊢ 0 < ((↑(s / 2 - HH) + 1) * ↑TB) ^ 2 -/ positivity
  obtain ⟨V, a, b, c⟩ := Mo_rec (Nat.mod_lt s two_pos) (u := (TA : ℝ) ^ 2 / (sb s + (TA : ℝ) ^ 2)) (by positivity) ((div_lt_one (by positivity)).2 (by linarith))
  --> V : ℕ → ℝ;  a : V 0 = Mo (s % 2) (↑TA ^ 2 / (sb s + ↑TA ^ 2)) 0
  --> b : ∀ (k : ℕ), (2 * ↑k + 2) ^ (s % 2 + 1) * V k = (2 * ↑k + 2) ^ (s % 2 + 1) + ↑TA ^ 2 / (sb s + ↑TA ^ 2) * (2 * ↑k + 1) ^ (s % 2 + 1) * V (k + 1)
  --> c : ∀ (k : ℕ), |V k| ≤ 1 / (1 - ↑TA ^ 2 / (sb s + ↑TA ^ 2))
  refine ⟨fun k => (sb s + (s % 2 : ℕ) * (TA : ℝ) ^ 2) / (sb s + (TA : ℝ) ^ 2) * V k, by simp only [a], fun k => ?_,
    fun k => (abs_mul_le' (abs_of_nonneg (by positivity)).le (c k)).trans_eq ?_⟩
  --> k : ℕ
  --> ⊢ … * (fun k => (sb s + ↑(s % 2) * ↑TA ^ 2) / (sb s + ↑TA ^ 2) * V k) k = … + … * (fun k => (sb s + ↑(s % 2) * ↑TA ^ 2) / (sb s + ↑TA ^ 2) * V k) (k + 1)
  · rw [mul_mul_mul_comm, b]; /-> ⊢ (sb s + ↑TA ^ 2) * ((sb s + ↑(s % 2) * ↑TA ^ 2) / (sb s + ↑TA ^ 2)) * ((2 * ↑k + 2) ^ (s % 2 + 1) + ↑TA ^ 2 / (sb s + ↑TA ^ 2) * (2 * ↑k + 1) ^ (s % 2 + 1) * V (k + 1)) = … -/ field_simp
  --> k : ℕ  ⊢ … * (1 / (1 - ↑TA ^ 2 / (sb s + ↑TA ^ 2))) = (sb s + ↑(s % 2) * ↑TA ^ 2) / sb s
  · rw [one_sub_div (by positivity), add_sub_cancel_right]; /-> ⊢ … * (1 / (sb s / (sb s + ↑TA ^ 2))) = (sb s + ↑(s % 2) * ↑TA ^ 2) / sb s -/ field_simp
theorem series_ok (s : ℕ) : 0 < series s → |sval s - hval s| ≤ EPS1 := by
  unfold series
  name_tables
  intro margin
  have has_S0 : ∀ i e : ℕ, Has pw (S0_lo i e) (S0_len i e) (S0 i e) (S0_val i e) (S0_rad i e) (tr lf 0 i e) := fun i e =>
    (base.norm (S0_raw i e) (S0_car i e) (S0_dig i e) (S0_a i e) (base.mul (S0_cut i e) (S0_n i e) (base.scalar (lf i e)) (base.scalar (1 : ℝ)))
    (fun j => (congrFun (congrFun (congrFun S0_raw_def i) e) j)) (fun j => (congrFun (congrFun (congrFun S0_car_def i) e) j)) (fun j => (congrFun (congrFun (congrFun S0_dig_def i) e) j)) (congrFun (congrFun S0_lo_def i) e) (fun j => (congrFun (congrFun (congrFun S0_def i) e) j)) (congrFun (congrFun S0_val_def i) e) (congrFun (congrFun S0_rad_def i) e)).congr (mul_one _)
  have has_S1 : ∀ i e : ℕ, Has pw (S1_lo i e) (S1_len i e) (S1 i e) (S1_val i e) (S1_rad i e) (tr lf 1 i e) := fun i e =>
    (base.norm (S1_raw i e) (S1_car i e) (S1_dig i e) (S1_a i e) (base.dot (S1_cut i e) (S1_n i e) (if (e = (2 : ℕ)) then (2 : ℕ) else (1 : ℕ)) (fun k => has_S0 ((2 : ℕ) * i) (if (k = (0 : ℕ)) then e else (0 : ℕ))) (fun k => has_S0 (((2 : ℕ) * i) + (1 : ℕ)) (if (k = (0 : ℕ)) then (min e (1 : ℕ)) else (2 : ℕ))))
    (fun j => (congrFun (congrFun (congrFun S1_raw_def i) e) j)) (fun j => (congrFun (congrFun (congrFun S1_car_def i) e) j)) (fun j => (congrFun (congrFun (congrFun S1_dig_def i) e) j)) (congrFun (congrFun S1_lo_def i) e) (fun j => (congrFun (congrFun (congrFun S1_def i) e) j)) (congrFun (congrFun S1_val_def i) e) (congrFun (congrFun S1_rad_def i) e)).congr (tr_succ lf 0 i e)
  have has_S2 : ∀ i e : ℕ, Has pw (S2_lo i e) (S2_len i e) (S2 i e) (S2_val i e) (S2_rad i e) (tr lf 2 i e) := fun i e =>
    (base.norm (S2_raw i e) (S2_car i e) (S2_dig i e) (S2_a i e) (base.dot (S2_cut i e) (S2_n i e) (if (e = (2 : ℕ)) then (2 : ℕ) else (1 : ℕ)) (fun k => has_S1 ((2 : ℕ) * i) (if (k = (0 : ℕ)) then e else (0 : ℕ))) (fun k => has_S1 (((2 : ℕ) * i) + (1 : ℕ)) (if (k = (0 : ℕ)) then (min e (1 : ℕ)) else (2 : ℕ))))
    (fun j => (congrFun (congrFun (congrFun S2_raw_def i) e) j)) (fun j => (congrFun (congrFun (congrFun S2_car_def i) e) j)) (fun j => (congrFun (congrFun (congrFun S2_dig_def i) e) j)) (congrFun (congrFun S2_lo_def i) e) (fun j => (congrFun (congrFun (congrFun S2_def i) e) j)) (congrFun (congrFun S2_val_def i) e) (congrFun (congrFun S2_rad_def i) e)).congr (tr_succ lf 1 i e)
  have has_S3 : ∀ i e : ℕ, Has pw (S3_lo i e) (S3_len i e) (S3 i e) (S3_val i e) (S3_rad i e) (tr lf 3 i e) := fun i e =>
    (base.norm (S3_raw i e) (S3_car i e) (S3_dig i e) (S3_a i e) (base.dot (S3_cut i e) (S3_n i e) (if (e = (2 : ℕ)) then (2 : ℕ) else (1 : ℕ)) (fun k => has_S2 ((2 : ℕ) * i) (if (k = (0 : ℕ)) then e else (0 : ℕ))) (fun k => has_S2 (((2 : ℕ) * i) + (1 : ℕ)) (if (k = (0 : ℕ)) then (min e (1 : ℕ)) else (2 : ℕ))))
    (fun j => (congrFun (congrFun (congrFun S3_raw_def i) e) j)) (fun j => (congrFun (congrFun (congrFun S3_car_def i) e) j)) (fun j => (congrFun (congrFun (congrFun S3_dig_def i) e) j)) (congrFun (congrFun S3_lo_def i) e) (fun j => (congrFun (congrFun (congrFun S3_def i) e) j)) (congrFun (congrFun S3_val_def i) e) (congrFun (congrFun S3_rad_def i) e)).congr (tr_succ lf 2 i e)
  have has_S4 : ∀ i e : ℕ, Has pw (S4_lo i e) (S4_len i e) (S4 i e) (S4_val i e) (S4_rad i e) (tr lf 4 i e) := fun i e =>
    (base.norm (S4_raw i e) (S4_car i e) (S4_dig i e) (S4_a i e) (base.dot (S4_cut i e) (S4_n i e) (if (e = (2 : ℕ)) then (2 : ℕ) else (1 : ℕ)) (fun k => has_S3 ((2 : ℕ) * i) (if (k = (0 : ℕ)) then e else (0 : ℕ))) (fun k => has_S3 (((2 : ℕ) * i) + (1 : ℕ)) (if (k = (0 : ℕ)) then (min e (1 : ℕ)) else (2 : ℕ))))
    (fun j => (congrFun (congrFun (congrFun S4_raw_def i) e) j)) (fun j => (congrFun (congrFun (congrFun S4_car_def i) e) j)) (fun j => (congrFun (congrFun (congrFun S4_dig_def i) e) j)) (congrFun (congrFun S4_lo_def i) e) (fun j => (congrFun (congrFun (congrFun S4_def i) e) j)) (congrFun (congrFun S4_val_def i) e) (congrFun (congrFun S4_rad_def i) e)).congr (tr_succ lf 3 i e)
  … (17 more lines like those above)
    (fun j => (congrFun (congrFun (congrFun S10_raw_def i) e) j)) (fun j => (congrFun (congrFun (congrFun S10_car_def i) e) j)) (fun j => (congrFun (congrFun (congrFun S10_dig_def i) e) j)) (congrFun (congrFun S10_lo_def i) e) (fun j => (congrFun (congrFun (congrFun S10_def i) e) j)) (congrFun (congrFun S10_val_def i) e) (congrFun (congrFun S10_rad_def i) e)).congr (tr_succ lf 9 i e)
  have has_SD : ∀ i : ℕ, Has pw (SD_lo i) (SD_len i) (SD i) (SD_val i) (SD_rad i) (tr lf 10 0 1 * hval s - tr lf 10 0 2) := fun i =>
    (base.norm (SD_raw i) (SD_car i) (SD_dig i) (SD_a i) ((base.mul (SD_cut i) (SD_n i) (has_S10 (0 : ℕ) (1 : ℕ)) (has_hint s)).add (base.mul (SD_cut i) (SD_n i) (has_S10 (0 : ℕ) (2 : ℕ)) (base.scalar (-(1 : ℝ)))))
    (fun j => (congrFun (congrFun SD_raw_def i) j)) (fun j => (congrFun (congrFun SD_car_def i) j)) (fun j => (congrFun (congrFun SD_dig_def i) j)) (congrFun SD_lo_def i) (fun j => (congrFun (congrFun SD_def i) j)) (congrFun SD_val_def i) (congrFun SD_rad_def i)).congr (by ring)
  obtain ⟨V, v0, v1, v2⟩ := sval_rec s
  have := tr_check (f := lf) (V := fun i => V (spos s i)) (fun i => by
    have := run_inv v1 (srun s) (fun m e k P Q T => by rw [srun]) (spos s (i + 1) - spos s i) (spos s i) 1 1 0 (V (spos s i)) (by simp)
    rw [Nat.add_sub_cancel' (by unfold spos; gcongr; omega)] at this; rw [lf_def]; exact this) (eps_nonneg B1) (has_SD 0).mag (has_S10 0 0).mag (has_S10 0 1).low (v2 _) margin
  rwa [show spos s 0 = 0 by simp [spos], v0] at this
theorem has_E0 : ∀ i e : ℕ, Has pw (E0_lo i e) (E0_len i e) (E0 i e) (E0_val i e) (E0_rad i e) (tr ef 0 i e) := fun i e =>
    (base.norm (E0_raw i e) (E0_car i e) (E0_dig i e) (E0_a i e) (base.mul (E0_cut i e) (E0_n i e) (base.scalar (ef i e)) (base.scalar (1 : ℝ)))
    (fun j => rfl) (fun j => rfl) (fun j => rfl) rfl (fun j => rfl) rfl rfl).congr (mul_one _)
theorem has_E1 : ∀ i e : ℕ, Has pw (E1_lo i e) (E1_len i e) (E1 i e) (E1_val i e) (E1_rad i e) (tr ef 1 i e) := fun i e =>
    (base.norm (E1_raw i e) (E1_car i e) (E1_dig i e) (E1_a i e) (base.dot (E1_cut i e) (E1_n i e) (if (e = (2 : ℕ)) then (2 : ℕ) else (1 : ℕ)) (fun k => has_E0 ((2 : ℕ) * i) (if (k = (0 : ℕ)) then e else (0 : ℕ))) (fun k => has_E0 (((2 : ℕ) * i) + (1 : ℕ)) (if (k = (0 : ℕ)) then (min e (1 : ℕ)) else (2 : ℕ))))
    (fun j => rfl) (fun j => rfl) (fun j => rfl) rfl (fun j => rfl) rfl rfl).congr (tr_succ ef 0 i e)

-- Left out here: 13 repetitive declarations (has_E2, has_E3, has_E4, …, has_E14).
theorem has_D1 : ∀ i : ℕ, Has pw (D1_lo i) (D1_len i) (D1 i) (D1_val i) (D1_rad i) (dn ef 15 1 i) := fun i =>
    (base.norm (D1_raw i) (D1_car i) (D1_dig i) (D1_a i) (base.mul (D1_cut i) (D1_n i) (base.scalar (1 : ℝ)) (has_E14 ((i + (1 : ℕ)) - ((2 : ℕ) * (i % (2 : ℕ)))) ((1 : ℕ) - (i % (2 : ℕ)))))
    (fun j => rfl) (fun j => rfl) (fun j => rfl) rfl (fun j => rfl) rfl rfl).congr (dn_succ ef 15 0 i)

-- Left out here: 14 repetitive declarations (has_D2, has_D3, has_D4, …, has_D15).
def dlt : ℕ → ℝ := dl HH (dn ef 15 15) fun j => hval (208 + j)
theorem ef_ratio (k : ℕ) (hk : k < NN) : dn ef 15 15 (k + 1) * eDen NN HH (k + 1) = dn ef 15 15 k * eNum NN HH k := by
  have e : ∀ k e, ef k e = if NN < k then 1 else if e = 0 then eNum NN HH k else eDen NN HH k := fun _ _ => rfl
  have := dn_ratio (f := ef) (fun i => by rw [e, if_neg one_ne_zero]; split_ifs; exacts [one_ne_zero, eDen_ne _ _ _]) 15 k (lt_of_le_of_lt hk (by decide +kernel))
  --> this : dn ef 15 15 (k + 1) * ef (k + 1) 1 = dn ef 15 15 k * ef k 0
  rwa [e, e, if_neg (by omega), if_neg one_ne_zero, if_neg (by omega), if_pos rfl] at this
theorem has_PY : ∀ i : ℕ, Has pw (PY_lo i) (PY_len i) (PY i) (PY_val i) (PY_rad i) (∑ k ∈ Finset.range (HH + 1), hval (208 + k) * xpow i k) := fun i =>
    (base.norm (PY_raw i) (PY_car i) (PY_dig i) (PY_a i) (base.dot (PY_cut i) (PY_n i) (HH + (1 : ℕ)) (fun k => has_hint ((208 : ℕ) + k)) (fun k => base.scalar (xpow i k)))
    (fun j => rfl) (fun j => rfl) (fun j => rfl) rfl (fun j => rfl) rfl rfl).congr (rfl)
theorem has_DL : ∀ i : ℕ, Has pw (DL_lo i) (DL_len i) (DL i) (DL_val i) (DL_rad i) (dlt i) := fun i =>
    (base.norm (DL_raw i) (DL_car i) (DL_dig i) (DL_a i) (base.mul (DL_cut i) (DL_n i) (has_D15 i) (has_PY i))
    (fun j => rfl) (fun j => rfl) (fun j => rfl) rfl (fun j => rfl) rfl rfl).congr (rfl)
theorem has_OA : ∀ i : ℕ, Has pw (OA_lo i) (OA_len i) (OA i) (OA_val i) (OA_rad i) (om NN dlt (32 * i) - om NN dlt (32 * (i + 1))) := fun i =>
    (base.norm (OA_raw i) (OA_car i) (OA_dig i) (OA_a i) (base.dot (OA_cut i) (OA_n i) ((min ((32 : ℕ) * (i + (1 : ℕ))) (NN + (1 : ℕ))) - ((32 : ℕ) * i)) (fun k => has_DL (((32 : ℕ) * i) + k)) (fun k => base.scalar (1 : ℝ)))
    (fun j => rfl) (fun j => rfl) (fun j => rfl) rfl (fun j => rfl) rfl rfl).congr (om_seg NN dlt (by omega))
theorem has_OB : ∀ i : ℕ, Has pw (OB_lo i) (OB_len i) (OB i) (OB_val i) (OB_rad i) (om NN dlt (32 * i)) := fun i =>
    (base.norm (OB_raw i) (OB_car i) (OB_dig i) (OB_a i) (base.dot (OB_cut i) (OB_n i) (((NN / (32 : ℕ)) + (1 : ℕ)) - i) (fun k => has_OA (i + k)) (fun k => base.scalar (1 : ℝ)))
    (fun j => rfl) (fun j => rfl) (fun j => rfl) rfl (fun j => rfl) rfl rfl).congr (om_blocks NN dlt i)
theorem has_OM : ∀ i : ℕ, Has pw (OM_lo i) (OM_len i) (OM i) (OM_val i) (OM_rad i) (om NN dlt i) := fun i =>
    (base.norm (OM_raw i) (OM_car i) (OM_dig i) (OM_a i) ((base.dot (OM_cut i) (OM_n i) ((min ((32 : ℕ) * ((i / (32 : ℕ)) + (1 : ℕ))) (NN + (1 : ℕ))) - i) (fun k => has_DL (i + k)) (fun k => base.scalar (1 : ℝ))).add (base.mul (OM_cut i) (OM_n i) (has_OB ((i / (32 : ℕ)) + (1 : ℕ))) (base.scalar (1 : ℝ))))
    (fun j => rfl) (fun j => rfl) (fun j => rfl) rfl (fun j => rfl) rfl rfl).congr (by rw [om_seg NN dlt (by omega)]; /-> ⊢ om NN dlt i - om NN dlt (32 * (i / 32 + 1)) + om NN dlt (32 * (i / 32 + 1)) * 1 = om NN dlt i -/ ring)
theorem sn_eq (n : ℕ) : sn n = (-1) ^ n * (n + 1) := by
  rw [sn, neg_one_pow_eq_pow_mod_two]; /-> ⊢ (if n % 2 = 0 then ↑n + 1 else -(↑n + 1)) = (-1) ^ (n % 2) * (↑n + 1) -/ rcases Nat.mod_two_eq_zero_or_one n with h | h <;> simp [h]
def Cond (r : ℕ) (M : ℕ) : ℝ := ∑ n ∈ Finset.range M, 2 * (om NN dlt (n + 1) * pole (zz HH r ^ 2) n)
theorem cond_leaf (r i : ℕ) (d : ℝ) : ∑ k ∈ Finset.range (cpos (i + 1) - cpos i), om NN dlt (cpos i + k + 1) * (d * (32 * (HH : ℝ) ^ 2 * sn (cpos i + k)) / pden r (cpos i + k)) =
    d * (Cond r (cpos (i + 1)) - Cond r (cpos i)) := by
  have := HH_pos
  --> this : 0 < HH
  rw [Cond, Cond, ← sum_seg _ (by unfold cpos; omega), Finset.mul_sum]; refine Finset.sum_congr rfl fun k _ => ?_
  --> k : ℕ;  x✝ : k ∈ Finset.range (cpos (i + 1) - cpos i)
  --> ⊢ … = d * (2 * (om NN dlt (cpos i + k + 1) * pole (zz HH r ^ 2) (cpos i + k)))
  generalize cpos i + k = n
  --> n : ℕ
  --> ⊢ om NN dlt (n + 1) * (d * (32 * ↑HH ^ 2 * sn n) / pden r n) = d * (2 * (om NN dlt (n + 1) * pole (zz HH r ^ 2) n))
  rw [show pden r n = 16 * (HH : ℝ) ^ 2 * ((n + 1) ^ 2 - zz HH r ^ 2) by unfold pden zz; field_simp; ring, sn_eq, pole, ← div_div, div_eq_mul_inv _ (_ - _), div_eq_mul_inv _ (_ - _)]
  --> ⊢ om NN dlt (n + 1) * (d * (32 * ↑HH ^ 2 * ((-1) ^ n * (↑n + 1))) / (16 * ↑HH ^ 2) * ((↑n + 1) ^ 2 - zz HH r ^ 2)⁻¹) = d * (2 * (om NN dlt (n + 1) * ((-1) ^ n * (↑n + 1) * ((↑n + 1) ^ 2 - zz HH r ^ 2)⁻¹)))
  generalize (((n : ℝ) + 1) ^ 2 - zz HH r ^ 2)⁻¹ = x
  --> x : ℝ  ⊢ om NN dlt (n + 1) * (… * x) = d * (2 * (om NN dlt (n + 1) * ((-1) ^ n * (↑n + 1) * x)))
  field_simp; /-> ⊢ om NN dlt (n + 1) * d * 32 * x = om NN dlt (n + 1) * d * 16 * x * 2 -/ ring
theorem nodal_ok (r : ℕ) (s0 : |sval (2 * r) - hval (2 * r)| ≤ EPS1) (s1 : |sval (2 * r + 1) - hval (2 * r + 1)| ≤ EPS1) :
    0 < nodal r → |Cond r NN - om NN dlt 0 * (sval (2 * r) + sval (2 * r + 1))| ≤ EPS2 := by
  unfold nodal
  name_tables
  intro margin
  obtain ⟨f, hf⟩ : ∃ f : ℕ → ℕ → ℝ, ∀ i e, f i e = if e = 2 then cden i * (Cond r (cpos (i + 1)) - Cond r (cpos i)) else cden i := ⟨_, fun _ _ => rfl⟩
  have has_C0 : ∀ i e : ℕ, Has pw (C0_lo i e) (C0_len i e) (C0 i e) (C0_val i e) (C0_rad i e) (tr f 0 i e) := fun i e =>
    (base.norm (C0_raw i e) (C0_car i e) (C0_dig i e) (C0_a i e) ((base.dot (C0_cut i e) (C0_n i e) (if (e = (2 : ℕ)) then (0 : ℕ) else (1 : ℕ)) (fun k => base.scalar (cden i)) (fun k => base.scalar (1 : ℝ))).add (base.dot (C0_cut i e) (C0_n i e) (if (e = (2 : ℕ)) then ((cpos (i + (1 : ℕ))) - (cpos i)) else (0 : ℕ)) (fun k => has_OM (((cpos i) + k) + (1 : ℕ))) (fun k => base.scalar (cof i k))))
    (fun j => (congrFun (congrFun (congrFun C0_raw_def i) e) j)) (fun j => (congrFun (congrFun (congrFun C0_car_def i) e) j)) (fun j => (congrFun (congrFun (congrFun C0_dig_def i) e) j)) (congrFun (congrFun C0_lo_def i) e) (fun j => (congrFun (congrFun (congrFun C0_def i) e) j)) (congrFun (congrFun C0_val_def i) e) (congrFun (congrFun C0_rad_def i) e)).congr (by rw [← tr_zero, hf, cof_def]; split_ifs; exacts [(zero_add _).trans (cond_leaf r i (cden i)), by simp only [Finset.sum_range_one, Finset.sum_range_zero, mul_one, add_zero]])
  have has_C1 : ∀ i e : ℕ, Has pw (C1_lo i e) (C1_len i e) (C1 i e) (C1_val i e) (C1_rad i e) (tr f 1 i e) := fun i e =>
    (base.norm (C1_raw i e) (C1_car i e) (C1_dig i e) (C1_a i e) (base.dot (C1_cut i e) (C1_n i e) (if (e = (2 : ℕ)) then (2 : ℕ) else (1 : ℕ)) (fun k => has_C0 ((2 : ℕ) * i) (if (k = (0 : ℕ)) then e else (0 : ℕ))) (fun k => has_C0 (((2 : ℕ) * i) + (1 : ℕ)) (if (k = (0 : ℕ)) then (min e (1 : ℕ)) else (2 : ℕ))))
    (fun j => (congrFun (congrFun (congrFun C1_raw_def i) e) j)) (fun j => (congrFun (congrFun (congrFun C1_car_def i) e) j)) (fun j => (congrFun (congrFun (congrFun C1_dig_def i) e) j)) (congrFun (congrFun C1_lo_def i) e) (fun j => (congrFun (congrFun (congrFun C1_def i) e) j)) (congrFun (congrFun C1_val_def i) e) (congrFun (congrFun C1_rad_def i) e)).congr (tr_succ f 0 i e)
  have has_C2 : ∀ i e : ℕ, Has pw (C2_lo i e) (C2_len i e) (C2 i e) (C2_val i e) (C2_rad i e) (tr f 2 i e) := fun i e =>
    (base.norm (C2_raw i e) (C2_car i e) (C2_dig i e) (C2_a i e) (base.dot (C2_cut i e) (C2_n i e) (if (e = (2 : ℕ)) then (2 : ℕ) else (1 : ℕ)) (fun k => has_C1 ((2 : ℕ) * i) (if (k = (0 : ℕ)) then e else (0 : ℕ))) (fun k => has_C1 (((2 : ℕ) * i) + (1 : ℕ)) (if (k = (0 : ℕ)) then (min e (1 : ℕ)) else (2 : ℕ))))
    (fun j => (congrFun (congrFun (congrFun C2_raw_def i) e) j)) (fun j => (congrFun (congrFun (congrFun C2_car_def i) e) j)) (fun j => (congrFun (congrFun (congrFun C2_dig_def i) e) j)) (congrFun (congrFun C2_lo_def i) e) (fun j => (congrFun (congrFun (congrFun C2_def i) e) j)) (congrFun (congrFun C2_val_def i) e) (congrFun (congrFun C2_rad_def i) e)).congr (tr_succ f 1 i e)
  have has_C3 : ∀ i e : ℕ, Has pw (C3_lo i e) (C3_len i e) (C3 i e) (C3_val i e) (C3_rad i e) (tr f 3 i e) := fun i e =>
    (base.norm (C3_raw i e) (C3_car i e) (C3_dig i e) (C3_a i e) (base.dot (C3_cut i e) (C3_n i e) (if (e = (2 : ℕ)) then (2 : ℕ) else (1 : ℕ)) (fun k => has_C2 ((2 : ℕ) * i) (if (k = (0 : ℕ)) then e else (0 : ℕ))) (fun k => has_C2 (((2 : ℕ) * i) + (1 : ℕ)) (if (k = (0 : ℕ)) then (min e (1 : ℕ)) else (2 : ℕ))))
    (fun j => (congrFun (congrFun (congrFun C3_raw_def i) e) j)) (fun j => (congrFun (congrFun (congrFun C3_car_def i) e) j)) (fun j => (congrFun (congrFun (congrFun C3_dig_def i) e) j)) (congrFun (congrFun C3_lo_def i) e) (fun j => (congrFun (congrFun (congrFun C3_def i) e) j)) (congrFun (congrFun C3_val_def i) e) (congrFun (congrFun C3_rad_def i) e)).congr (tr_succ f 2 i e)
  have has_C4 : ∀ i e : ℕ, Has pw (C4_lo i e) (C4_len i e) (C4 i e) (C4_val i e) (C4_rad i e) (tr f 4 i e) := fun i e =>
    (base.norm (C4_raw i e) (C4_car i e) (C4_dig i e) (C4_a i e) (base.dot (C4_cut i e) (C4_n i e) (if (e = (2 : ℕ)) then (2 : ℕ) else (1 : ℕ)) (fun k => has_C3 ((2 : ℕ) * i) (if (k = (0 : ℕ)) then e else (0 : ℕ))) (fun k => has_C3 (((2 : ℕ) * i) + (1 : ℕ)) (if (k = (0 : ℕ)) then (min e (1 : ℕ)) else (2 : ℕ))))
    (fun j => (congrFun (congrFun (congrFun C4_raw_def i) e) j)) (fun j => (congrFun (congrFun (congrFun C4_car_def i) e) j)) (fun j => (congrFun (congrFun (congrFun C4_dig_def i) e) j)) (congrFun (congrFun C4_lo_def i) e) (fun j => (congrFun (congrFun (congrFun C4_def i) e) j)) (congrFun (congrFun C4_val_def i) e) (congrFun (congrFun C4_rad_def i) e)).congr (tr_succ f 3 i e)
  … (17 more lines like those above)
    (fun j => (congrFun (congrFun (congrFun C10_raw_def i) e) j)) (fun j => (congrFun (congrFun (congrFun C10_car_def i) e) j)) (fun j => (congrFun (congrFun (congrFun C10_dig_def i) e) j)) (congrFun (congrFun C10_lo_def i) e) (fun j => (congrFun (congrFun (congrFun C10_def i) e) j)) (congrFun (congrFun C10_val_def i) e) (congrFun (congrFun C10_rad_def i) e)).congr (tr_succ f 9 i e)
  have has_CT : ∀ i : ℕ, Has pw (CT_lo i) (CT_len i) (CT i) (CT_val i) (CT_rad i) (om NN dlt 0 * (sval (2 * r) + sval (2 * r + 1))) := fun i =>
    (base.norm (CT_raw i) (CT_car i) (CT_dig i) (CT_a i) ((base.mul (CT_cut i) (CT_n i) (has_OM (0 : ℕ)) (Has.mk (has_hint ((2 : ℕ) * r)).eq s0)).add (base.mul (CT_cut i) (CT_n i) (has_OM (0 : ℕ)) (Has.mk (has_hint (((2 : ℕ) * r) + (1 : ℕ))).eq s1)))
    (fun j => (congrFun (congrFun CT_raw_def i) j)) (fun j => (congrFun (congrFun CT_car_def i) j)) (fun j => (congrFun (congrFun CT_dig_def i) j)) (congrFun CT_lo_def i) (fun j => (congrFun (congrFun CT_def i) j)) (congrFun CT_val_def i) (congrFun CT_rad_def i)).congr (by ring)
  have has_CD : ∀ i : ℕ, Has pw (CD_lo i) (CD_len i) (CD i) (CD_val i) (CD_rad i) (tr f 10 0 1 * (om NN dlt 0 * (sval (2 * r) + sval (2 * r + 1))) - tr f 10 0 2) := fun i =>
    (base.norm (CD_raw i) (CD_car i) (CD_dig i) (CD_a i) ((base.mul (CD_cut i) (CD_n i) (has_C10 (0 : ℕ) (1 : ℕ)) (has_CT (0 : ℕ))).add (base.mul (CD_cut i) (CD_n i) (has_C10 (0 : ℕ) (2 : ℕ)) (base.scalar (-(1 : ℝ)))))
    (fun j => (congrFun (congrFun CD_raw_def i) j)) (fun j => (congrFun (congrFun CD_car_def i) j)) (fun j => (congrFun (congrFun CD_dig_def i) j)) (congrFun CD_lo_def i) (fun j => (congrFun (congrFun CD_def i) j)) (congrFun CD_val_def i) (congrFun CD_rad_def i)).congr (by ring)
  have := tr_check (f := f) (V := fun i => Cond r NN - Cond r (cpos i)) (fun i => by rw [hf, hf, hf, if_pos rfl, if_neg (by decide), if_neg (by decide)]; ring)
    (eps_nonneg B2) (has_CD 0).mag (has_C10 0 0).mag (has_C10 0 1).low (by rw [show cpos (2 ^ 10) = NN by decide +kernel, sub_self, abs_zero]) margin
  rwa [show cpos 0 = 0 by decide +kernel, show Cond r 0 = 0 from Finset.sum_range_zero _, sub_zero] at this
theorem has_WA : ∀ i : ℕ, Has pw (WA_lo i) (WA_len i) (WA i) (WA_val i) (WA_rad i) (hval (377 + i / 64) * wu i) := fun i =>
    (base.norm (WA_raw i) (WA_car i) (WA_dig i) (WA_a i) (base.mul (WA_cut i) (WA_n i) (has_hint ((377 : ℕ) + (i / (64 : ℕ)))) (base.scalar (wu i)))
    (fun j => rfl) (fun j => rfl) (fun j => rfl) rfl (fun j => rfl) rfl rfl).congr (rfl)
theorem has_WC : ∀ i : ℕ, Has pw (WC_lo i) (WC_len i) (WC i) (WC_val i) (WC_rad i) (WA_val (i + 1) * wden i + WA_val i * wnum i) := fun i =>
    (base.norm (WC_raw i) (WC_car i) (WC_dig i) (WC_a i) ((base.mul (WC_cut i) (WC_n i) ((has_WA (i + (1 : ℕ))).mid) (base.scalar (wden i))).add (base.mul (WC_cut i) (WC_n i) ((has_WA i).mid) (base.scalar (wnum i))))
    (fun j => rfl) (fun j => rfl) (fun j => rfl) rfl (fun j => rfl) rfl rfl).congr (rfl)
theorem has_CO : ∀ i : ℕ, Has pw (CO_lo i) (CO_len i) (CO i) (CO_val i) (CO_rad i) (WA_val i * WA_val i) := fun i =>
    (base.norm (CO_raw i) (CO_car i) (CO_dig i) (CO_a i) (base.mul (CO_cut i) (CO_n i) ((has_WA i).mid) ((has_WA i).mid))
    (fun j => rfl) (fun j => rfl) (fun j => rfl) rfl (fun j => rfl) rfl rfl).congr (rfl)
theorem yy_ne (n : ℕ) : yy n ≠ 0 := by have := TB_pos; rw [yy, neg_ne_zero]; /-> this : 0 < TB  ⊢ ((↑n + 1) * ↑TB) ^ 2 ≠ 0 -/ positivity
def Term (n : ℕ) : ℝ := om NN dlt (n + 1) * sn n * Gn TT (n + 1)
theorem newton_res (Y z : ℝ) : -Y * z + 1 * 1 = 1 - Y * z := by ring
theorem newton_step {Y : ℝ} (h : Y ≠ 0) (z : ℝ) : z * 1 + (1 - Y * z) * Y⁻¹ = Y⁻¹ := by field_simp; /-> ⊢ z * Y + (1 - z * Y) = 1 -/ ring
theorem chunk_ok (c : ℕ) (hg : ∀ k < ((edge (c + (1 : ℕ))) - (edge c)), |WA_val 0 ^ 2 / yy (edge c + k) * Gn TT ((edge c + k : ℕ) + 1) - PS CO_val (yy (edge c + k)) (4 * (7 * gleaf (edge c + k)))| ≤ gtail (edge c + k)) :
    0 < chunk c → |∑ k ∈ Finset.range ((edge (c + (1 : ℕ))) - (edge c)), Term (edge c + k) - hval (265 + c)| ≤ EPS3 := by
  unfold chunk
  name_tables
  --> V_cut : ℕ → ℕ → ℕ
  --> V_cut_def : V_cut = fun i l => min (CO_lo (l * gleaf (edge c + i))) (CO_lo ((l + 1) * gleaf (edge c + i) - 1)) - 1
  --> V_n : ℕ → ℕ → ℕ
  --> V_n_def : V_n = fun i l => min (max (CO_lo (l * gleaf (edge c + i)) + CO_len (l * gleaf (edge c + i))) (CO_lo ((l + 1) * gleaf (edge c + i) - 1) + CO_len ((l + 1) * gleaf (edge c + i) - 1)) + 1 - V_cut i l) 18
  --> V_raw : ℕ → ℕ → ℕ → ℝ
  --> V_raw_def : V_raw = fun i l j => if j < V_n i l then horner (gleaf (edge c + i)) (l * gleaf (edge c + i)) (V_cut i l + j) (yy (edge c + i)) else 0
  --> V_car : ℕ → ℕ → ℕ → ℝ
  --> V_car_def : V_car = fun i l j => if j ≤ V_n i l then carry (V_raw i l j) (if j = 0 then 0 else V_raw i l (j - 1)) else 0
  --> V_dig : ℕ → ℕ → ℕ → ℝ
  --> V_dig_def : V_dig = fun i l j => V_raw i l j - V_car i l j * LB + if j = 0 then 0 else V_car i l (j - 1)
  --> V_nz : ℕ → ℕ → ℕ
  --> V_nz_def : V_nz = fun i l => ∑ j ∈ Finset.range (V_n i l + 2), if V_dig i l j = 0 then 0 else 2 ^ j
  --> V_a : ℕ → ℕ → ℕ;  V_a_def : V_a = fun i l => lowest 64 (V_nz i l) % 64;  V_len : ℕ → ℕ → ℕ
  --> V_len_def : V_len = fun i l => highest 64 (V_nz i l) - V_a i l;  V_lo : ℕ → ℕ → ℕ
  --> V_lo_def : V_lo = fun i l => V_cut i l + V_a i l;  V : ℕ → ℕ → ℕ → ℝ
  --> V_def : V = fun i l j => if j < V_len i l then V_dig i l (V_a i l + j) else 0;  V_val : ℕ → ℕ → ℝ
  --> V_val_def : V_val = fun i l => ∑ j ∈ Finset.range (V_len i l), V i l j * pw (V_lo i l + j)
  --> V_rad : ℕ → ℕ → ℝ
  --> V_rad_def : V_rad = fun i l => herr (V_cut i l) (V_n i l) (gleaf (edge c + i)) (l * gleaf (edge c + i)) (yy (edge c + i)) + |∑ j ∈ Finset.range (V_n i l + 2), if V_a i l ≤ j ∧ j < V_a i l + V_len i l then 0 else V_dig i l j * pw (V_cut i l + j)|
  --> ypow : ℕ → ℕ → ℝ;  ypow_def : ypow = fun i l => (yy (edge c + i) ^ gleaf (edge c + i)) ^ l
  --> Y2_cut : ℕ → ℕ → ℕ
  --> Y2_cut_def : Y2_cut = fun i l => max (LZ + LZ - LZ) (LZ + 1 + LZ + 1 - LZ - 1 - 1);  Y2_n : ℕ → ℕ → ℕ
  --> Y2_n_def : Y2_n = fun i l => min (LZ + 1 + LZ + 1 - LZ - 1 - Y2_cut i l) 1;  Y2_raw : ℕ → ℕ → ℕ → ℝ
  --> Y2_raw_def : Y2_raw = fun i l j => if j < Y2_n i l then ∑ a ∈ Finset.range (min 1 (Y2_cut i l + j + LZ + 1 - (LZ + LZ)) - (Y2_cut i l + j + LZ + 1 - (LZ + LZ) - 1)), ypow i l * 1 else 0
  --> Y2_car : ℕ → ℕ → ℕ → ℝ
  --> Y2_car_def : Y2_car = fun i l j => if j ≤ Y2_n i l then carry (Y2_raw i l j) (if j = 0 then 0 else Y2_raw i l (j - 1)) else 0
  --> Y2_dig : ℕ → ℕ → ℕ → ℝ
  --> Y2_dig_def : Y2_dig = fun i l j => Y2_raw i l j - Y2_car i l j * LB + if j = 0 then 0 else Y2_car i l (j - 1)
  --> Y2_nz : ℕ → ℕ → ℕ
  --> Y2_nz_def : Y2_nz = fun i l => ∑ j ∈ Finset.range (Y2_n i l + 2), if Y2_dig i l j = 0 then 0 else 2 ^ j
  --> Y2_a : ℕ → ℕ → ℕ;  Y2_a_def : Y2_a = fun i l => lowest 64 (Y2_nz i l) % 64;  Y2_len : ℕ → ℕ → ℕ
  --> Y2_len_def : Y2_len = fun i l => highest 64 (Y2_nz i l) - Y2_a i l;  Y2_lo : ℕ → ℕ → ℕ
  --> Y2_lo_def : Y2_lo = fun i l => Y2_cut i l + Y2_a i l;  Y2 : ℕ → ℕ → ℕ → ℝ
  --> Y2_def : Y2 = fun i l j => if j < Y2_len i l then Y2_dig i l (Y2_a i l + j) else 0
  --> Y2_val : ℕ → ℕ → ℝ
  --> Y2_val_def : Y2_val = fun i l => ∑ j ∈ Finset.range (Y2_len i l), Y2 i l j * pw (Y2_lo i l + j)
  --> Y2_rad : ℕ → ℕ → ℝ
  --> Y2_rad_def : Y2_rad = fun i l => perr (ypow i l) 0 (size1 (ypow i l)) 1 0 (size1 1) (LZ + LZ) (1 + 1) (Y2_cut i l) (Y2_n i l) + |∑ j ∈ Finset.range (Y2_n i l + 2), if Y2_a i l ≤ j ∧ j < Y2_a i l + Y2_len i l then 0 else Y2_dig i l j * pw (Y2_cut i l + j)|
  --> Y4_cut : ℕ → ℕ → ℕ
  --> Y4_cut_def : Y4_cut = fun i l => max (Y2_lo i (min l 2) + Y2_lo i (l - 2) - LZ) (Y2_lo i (min l 2) + Y2_len i (min l 2) + Y2_lo i (l - 2) + Y2_len i (l - 2) - LZ - 1 - 6)
  --> Y4_n : ℕ → ℕ → ℕ
  --> Y4_n_def : Y4_n = fun i l => min (Y2_lo i (min l 2) + Y2_len i (min l 2) + Y2_lo i (l - 2) + Y2_len i (l - 2) - LZ - 1 - Y4_cut i l) 6
  --> Y4_raw Y4_car : ℕ → ℕ → ℕ → ℝ
  --> Y4_car_def : Y4_car = fun i l j => if j ≤ Y4_n i l then carry (Y4_raw i l j) (if j = 0 then 0 else Y4_raw i l (j - 1)) else 0
  --> Y4_dig : ℕ → ℕ → ℕ → ℝ
  --> Y4_dig_def : Y4_dig = fun i l j => Y4_raw i l j - Y4_car i l j * LB + if j = 0 then 0 else Y4_car i l (j - 1)
  --> Y4_nz : ℕ → ℕ → ℕ
  --> Y4_nz_def : Y4_nz = fun i l => ∑ j ∈ Finset.range (Y4_n i l + 2), if Y4_dig i l j = 0 then 0 else 2 ^ j
  --> Y4_a : ℕ → ℕ → ℕ;  Y4_a_def : Y4_a = fun i l => lowest 64 (Y4_nz i l) % 64;  Y4_len : ℕ → ℕ → ℕ
  --> Y4_len_def : Y4_len = fun i l => highest 64 (Y4_nz i l) - Y4_a i l;  Y4_lo : ℕ → ℕ → ℕ
  --> Y4_lo_def : Y4_lo = fun i l => Y4_cut i l + Y4_a i l;  Y4 : ℕ → ℕ → ℕ → ℝ
  --> Y4_def : Y4 = fun i l j => if j < Y4_len i l then Y4_dig i l (Y4_a i l + j) else 0
  --> Y4_val : ℕ → ℕ → ℝ
  --> Y4_val_def : Y4_val = fun i l => ∑ j ∈ Finset.range (Y4_len i l), Y4 i l j * pw (Y4_lo i l + j)
  --> Y4_rad : ℕ → ℕ → ℝ;  Y8_cut : ℕ → ℕ → ℕ
  --> Y8_cut_def : Y8_cut = fun i l => max (Y4_lo i (min l 4) + Y4_lo i (l - 4) - LZ) (Y4_lo i (min l 4) + Y4_len i (min l 4) + Y4_lo i (l - 4) + Y4_len i (l - 4) - LZ - 1 - 10)
  --> Y8_n : ℕ → ℕ → ℕ
  --> Y8_n_def : Y8_n = fun i l => min (Y4_lo i (min l 4) + Y4_len i (min l 4) + Y4_lo i (l - 4) + Y4_len i (l - 4) - LZ - 1 - Y8_cut i l) 10
  --> Y8_raw Y8_car : ℕ → ℕ → ℕ → ℝ
  --> Y8_car_def : Y8_car = fun i l j => if j ≤ Y8_n i l then carry (Y8_raw i l j) (if j = 0 then 0 else Y8_raw i l (j - 1)) else 0
  --> Y8_dig : ℕ → ℕ → ℕ → ℝ
  --> Y8_dig_def : Y8_dig = fun i l j => Y8_raw i l j - Y8_car i l j * LB + if j = 0 then 0 else Y8_car i l (j - 1)
  --> Y8_nz : ℕ → ℕ → ℕ
  --> Y8_nz_def : Y8_nz = fun i l => ∑ j ∈ Finset.range (Y8_n i l + 2), if Y8_dig i l j = 0 then 0 else 2 ^ j
  --> Y8_a : ℕ → ℕ → ℕ;  Y8_a_def : Y8_a = fun i l => lowest 64 (Y8_nz i l) % 64;  Y8_len : ℕ → ℕ → ℕ
  --> Y8_len_def : Y8_len = fun i l => highest 64 (Y8_nz i l) - Y8_a i l;  Y8_lo : ℕ → ℕ → ℕ
  --> Y8_lo_def : Y8_lo = fun i l => Y8_cut i l + Y8_a i l;  Y8 : ℕ → ℕ → ℕ → ℝ
  --> Y8_def : Y8 = fun i l j => if j < Y8_len i l then Y8_dig i l (Y8_a i l + j) else 0
  --> Y8_val : ℕ → ℕ → ℝ
  --> Y8_val_def : Y8_val = fun i l => ∑ j ∈ Finset.range (Y8_len i l), Y8 i l j * pw (Y8_lo i l + j)
  --> Y8_rad : ℕ → ℕ → ℝ;  T_cut : ℕ → ℕ → ℕ
  --> T_cut_def : T_cut = fun i l => max (min (V_lo i (l * 7 + 0) + Y8_lo i (7 - 1 - 0)) (V_lo i (l * 7 + (7 - 1)) + Y8_lo i (7 - 1 - (7 - 1))) - LZ) (max (V_lo i (l * 7 + 0) + V_len i (l * 7 + 0) + Y8_lo i (7 - 1 - 0) + Y8_len i (7 - 1 - 0)) (V_lo i (l * 7 + (7 - 1)) + V_len i (l * 7 + (7 - 1)) + Y8_lo i (7 - 1 - (7 - 1)) + Y8_len i (7 - 1 - (7 - 1))) - LZ - 1 - 34)
  --> T_n : ℕ → ℕ → ℕ
  --> T_n_def : T_n = fun i l => min (max (V_lo i (l * 7 + 0) + V_len i (l * 7 + 0) + Y8_lo i (7 - 1 - 0) + Y8_len i (7 - 1 - 0)) (V_lo i (l * 7 + (7 - 1)) + V_len i (l * 7 + (7 - 1)) + Y8_lo i (7 - 1 - (7 - 1)) + Y8_len i (7 - 1 - (7 - 1))) - LZ - 1 - T_cut i l) 34
  --> T_raw T_car : ℕ → ℕ → ℕ → ℝ
  --> T_car_def : T_car = fun i l j => if j ≤ T_n i l then carry (T_raw i l j) (if j = 0 then 0 else T_raw i l (j - 1)) else 0
  --> T_dig : ℕ → ℕ → ℕ → ℝ
  --> T_dig_def : T_dig = fun i l j => T_raw i l j - T_car i l j * LB + if j = 0 then 0 else T_car i l (j - 1)
  --> T_nz : ℕ → ℕ → ℕ
  --> T_nz_def : T_nz = fun i l => ∑ j ∈ Finset.range (T_n i l + 2), if T_dig i l j = 0 then 0 else 2 ^ j
  --> T_a : ℕ → ℕ → ℕ;  T_a_def : T_a = fun i l => lowest 64 (T_nz i l) % 64;  T_len : ℕ → ℕ → ℕ
  --> T_len_def : T_len = fun i l => highest 64 (T_nz i l) - T_a i l;  T_lo : ℕ → ℕ → ℕ
  --> T_lo_def : T_lo = fun i l => T_cut i l + T_a i l;  T : ℕ → ℕ → ℕ → ℝ
  --> T_def : T = fun i l j => if j < T_len i l then T_dig i l (T_a i l + j) else 0;  T_val : ℕ → ℕ → ℝ
  --> T_val_def : T_val = fun i l => ∑ j ∈ Finset.range (T_len i l), T i l j * pw (T_lo i l + j)
  --> T_rad : ℕ → ℕ → ℝ;  yinv : ℕ → ℝ
  --> yinv_def : yinv = fun i => 1 / (yy (edge c + i) ^ gleaf (edge c + i)) ^ 7;  Z0_lo : ℕ → ℕ
  --> Z0_lo_def : Z0_lo = fun i => 2 * LZ - (Y8_lo i 7 + Y8_len i 7) - 1;  Z0_len : ℕ → ℕ
  --> Z0_len_def : Z0_len = fun i => 2;  zhigh : ℕ → ℝ
  --> zhigh_def : zhigh = fun i => chop (yinv i / pw (Z0_lo i + 1));  Z0 : ℕ → ℕ → ℝ
  --> Z0_def : Z0 = fun i j => if j = 1 then zhigh i else chop (yinv i / pw (Z0_lo i) - zhigh i * LB)
  --> Z0_val : ℕ → ℝ
  --> Z0_val_def : Z0_val = fun i => ∑ j ∈ Finset.range (Z0_len i), Z0 i j * pw (Z0_lo i + j)
  --> Z0_rad : ℕ → ℝ;  Z0_rad_def : Z0_rad = fun i => |yinv i - Z0_val i|;  R0_cut : ℕ → ℕ
  --> R0_cut_def : R0_cut = fun i => max (min (Y8_lo i 7 + Z0_lo i) (LZ + LZ) - LZ) 12683;  R0_n : ℕ → ℕ
  --> R0_n_def : R0_n = fun i => min (LZ + 1 - R0_cut i) 5;  R0_raw R0_car : ℕ → ℕ → ℝ
  --> R0_car_def : R0_car = fun i j => if j ≤ R0_n i then carry (R0_raw i j) (if j = 0 then 0 else R0_raw i (j - 1)) else 0
  --> R0_dig : ℕ → ℕ → ℝ
  --> R0_dig_def : R0_dig = fun i j => R0_raw i j - R0_car i j * LB + if j = 0 then 0 else R0_car i (j - 1)
  --> R0_nz : ℕ → ℕ
  --> R0_nz_def : R0_nz = fun i => ∑ j ∈ Finset.range (R0_n i + 2), if R0_dig i j = 0 then 0 else 2 ^ j
  --> R0_a : ℕ → ℕ;  R0_a_def : R0_a = fun i => lowest 64 (R0_nz i) % 64;  R0_len : ℕ → ℕ
  --> R0_len_def : R0_len = fun i => highest 64 (R0_nz i) - R0_a i;  R0_lo : ℕ → ℕ
  --> R0_lo_def : R0_lo = fun i => R0_cut i + R0_a i;  R0 : ℕ → ℕ → ℝ
  --> R0_def : R0 = fun i j => if j < R0_len i then R0_dig i (R0_a i + j) else 0;  R0_val : ℕ → ℝ
  --> R0_val_def : R0_val = fun i => ∑ j ∈ Finset.range (R0_len i), R0 i j * pw (R0_lo i + j)
  --> R0_rad : ℕ → ℝ
  --> R0_rad_def : R0_rad = fun i => perr (-Y8_val i 7) (Y8_rad i 7) (∑ a ∈ Finset.range (Y8_len i 7), |(-Y8 i 7 a)|) (Z0_val i) 0 (∑ a ∈ Finset.range (Z0_len i), |Z0 i a|) (Y8_lo i 7 + Z0_lo i) (Y8_len i 7 + Z0_len i) (R0_cut i) (R0_n i) + perr 1 0 (size1 1) 1 0 (size1 1) (LZ + LZ) (1 + 1) (R0_cut i) (R0_n i) + |∑ j ∈ Finset.range (R0_n i + 2), if R0_a i ≤ j ∧ j < R0_a i + R0_len i then 0 else R0_dig i j * pw (R0_cut i + j)|
  --> Z1_cut : ℕ → ℕ
  --> Z1_cut_def : Z1_cut = fun i => max (min (Z0_lo i + LZ) (R0_lo i + Z0_lo i) - LZ) (max (Z0_lo i + Z0_len i + LZ + 1) (R0_lo i + R0_len i + Z0_lo i + Z0_len i) - LZ - 1 - 4)
  --> Z1_n : ℕ → ℕ
  --> Z1_n_def : Z1_n = fun i => min (max (Z0_lo i + Z0_len i + LZ + 1) (R0_lo i + R0_len i + Z0_lo i + Z0_len i) - LZ - 1 - Z1_cut i) 4
  --> Z1_raw Z1_car : ℕ → ℕ → ℝ
  --> Z1_car_def : Z1_car = fun i j => if j ≤ Z1_n i then carry (Z1_raw i j) (if j = 0 then 0 else Z1_raw i (j - 1)) else 0
  --> Z1_dig : ℕ → ℕ → ℝ
  --> Z1_dig_def : Z1_dig = fun i j => Z1_raw i j - Z1_car i j * LB + if j = 0 then 0 else Z1_car i (j - 1)
  --> Z1_nz : ℕ → ℕ
  --> Z1_nz_def : Z1_nz = fun i => ∑ j ∈ Finset.range (Z1_n i + 2), if Z1_dig i j = 0 then 0 else 2 ^ j
  --> Z1_a : ℕ → ℕ;  Z1_a_def : Z1_a = fun i => lowest 64 (Z1_nz i) % 64;  Z1_len : ℕ → ℕ
  --> Z1_len_def : Z1_len = fun i => highest 64 (Z1_nz i) - Z1_a i;  Z1_lo : ℕ → ℕ
  --> Z1_lo_def : Z1_lo = fun i => Z1_cut i + Z1_a i;  Z1 : ℕ → ℕ → ℝ
  --> Z1_def : Z1 = fun i j => if j < Z1_len i then Z1_dig i (Z1_a i + j) else 0;  Z1_val : ℕ → ℝ
  --> Z1_val_def : Z1_val = fun i => ∑ j ∈ Finset.range (Z1_len i), Z1 i j * pw (Z1_lo i + j)
  --> Z1_rad : ℕ → ℝ;  R1_cut : ℕ → ℕ
  --> R1_cut_def : R1_cut = fun i => max (min (Y8_lo i 7 + Z1_lo i) (LZ + LZ) - LZ) 12681;  R1_n : ℕ → ℕ
  --> R1_n_def : R1_n = fun i => min (LZ + 1 - R1_cut i) 7;  R1_raw R1_car : ℕ → ℕ → ℝ
  --> R1_car_def : R1_car = fun i j => if j ≤ R1_n i then carry (R1_raw i j) (if j = 0 then 0 else R1_raw i (j - 1)) else 0
  --> R1_dig : ℕ → ℕ → ℝ
  --> R1_dig_def : R1_dig = fun i j => R1_raw i j - R1_car i j * LB + if j = 0 then 0 else R1_car i (j - 1)
  --> R1_nz : ℕ → ℕ
  --> R1_nz_def : R1_nz = fun i => ∑ j ∈ Finset.range (R1_n i + 2), if R1_dig i j = 0 then 0 else 2 ^ j
  --> R1_a : ℕ → ℕ;  R1_a_def : R1_a = fun i => lowest 64 (R1_nz i) % 64;  R1_len : ℕ → ℕ
  --> R1_len_def : R1_len = fun i => highest 64 (R1_nz i) - R1_a i;  R1_lo : ℕ → ℕ
  --> R1_lo_def : R1_lo = fun i => R1_cut i + R1_a i;  R1 : ℕ → ℕ → ℝ
  --> R1_def : R1 = fun i j => if j < R1_len i then R1_dig i (R1_a i + j) else 0;  R1_val : ℕ → ℝ
  --> R1_val_def : R1_val = fun i => ∑ j ∈ Finset.range (R1_len i), R1 i j * pw (R1_lo i + j)
  --> R1_rad : ℕ → ℝ
  --> R1_rad_def : R1_rad = fun i => perr (-Y8_val i 7) (Y8_rad i 7) (∑ a ∈ Finset.range (Y8_len i 7), |(-Y8 i 7 a)|) (Z1_val i) 0 (∑ a ∈ Finset.range (Z1_len i), |Z1 i a|) (Y8_lo i 7 + Z1_lo i) (Y8_len i 7 + Z1_len i) (R1_cut i) (R1_n i) + perr 1 0 (size1 1) 1 0 (size1 1) (LZ + LZ) (1 + 1) (R1_cut i) (R1_n i) + |∑ j ∈ Finset.range (R1_n i + 2), if R1_a i ≤ j ∧ j < R1_a i + R1_len i then 0 else R1_dig i j * pw (R1_cut i + j)|
  --> Z2_cut : ℕ → ℕ
  --> Z2_cut_def : Z2_cut = fun i => max (min (Z1_lo i + LZ) (R1_lo i + Z1_lo i) - LZ) (max (Z1_lo i + Z1_len i + LZ + 1) (R1_lo i + R1_len i + Z1_lo i + Z1_len i) - LZ - 1 - 6)
  --> Z2_n : ℕ → ℕ
  --> Z2_n_def : Z2_n = fun i => min (max (Z1_lo i + Z1_len i + LZ + 1) (R1_lo i + R1_len i + Z1_lo i + Z1_len i) - LZ - 1 - Z2_cut i) 6
  --> Z2_raw Z2_car : ℕ → ℕ → ℝ
  --> Z2_car_def : Z2_car = fun i j => if j ≤ Z2_n i then carry (Z2_raw i j) (if j = 0 then 0 else Z2_raw i (j - 1)) else 0
  --> Z2_dig : ℕ → ℕ → ℝ
  --> Z2_dig_def : Z2_dig = fun i j => Z2_raw i j - Z2_car i j * LB + if j = 0 then 0 else Z2_car i (j - 1)
  --> Z2_nz : ℕ → ℕ
  --> Z2_nz_def : Z2_nz = fun i => ∑ j ∈ Finset.range (Z2_n i + 2), if Z2_dig i j = 0 then 0 else 2 ^ j
  --> Z2_a : ℕ → ℕ;  Z2_a_def : Z2_a = fun i => lowest 64 (Z2_nz i) % 64;  Z2_len : ℕ → ℕ
  --> Z2_len_def : Z2_len = fun i => highest 64 (Z2_nz i) - Z2_a i;  Z2_lo : ℕ → ℕ
  --> Z2_lo_def : Z2_lo = fun i => Z2_cut i + Z2_a i;  Z2 : ℕ → ℕ → ℝ
  --> Z2_def : Z2 = fun i j => if j < Z2_len i then Z2_dig i (Z2_a i + j) else 0;  Z2_val : ℕ → ℝ
  --> Z2_val_def : Z2_val = fun i => ∑ j ∈ Finset.range (Z2_len i), Z2 i j * pw (Z2_lo i + j)
  --> Z2_rad : ℕ → ℝ;  R2_cut : ℕ → ℕ
  --> R2_cut_def : R2_cut = fun i => max (min (Y8_lo i 7 + Z2_lo i) (LZ + LZ) - LZ) 12678;  R2_n : ℕ → ℕ
  --> R2_n_def : R2_n = fun i => min (LZ + 1 - R2_cut i) 10;  R2_raw R2_car : ℕ → ℕ → ℝ
  --> R2_car_def : R2_car = fun i j => if j ≤ R2_n i then carry (R2_raw i j) (if j = 0 then 0 else R2_raw i (j - 1)) else 0
  --> R2_dig : ℕ → ℕ → ℝ
  --> R2_dig_def : R2_dig = fun i j => R2_raw i j - R2_car i j * LB + if j = 0 then 0 else R2_car i (j - 1)
  --> R2_nz : ℕ → ℕ
  --> R2_nz_def : R2_nz = fun i => ∑ j ∈ Finset.range (R2_n i + 2), if R2_dig i j = 0 then 0 else 2 ^ j
  --> R2_a : ℕ → ℕ;  R2_a_def : R2_a = fun i => lowest 64 (R2_nz i) % 64;  R2_len : ℕ → ℕ
  --> R2_len_def : R2_len = fun i => highest 64 (R2_nz i) - R2_a i;  R2_lo : ℕ → ℕ
  --> R2_lo_def : R2_lo = fun i => R2_cut i + R2_a i;  R2 : ℕ → ℕ → ℝ
  --> R2_def : R2 = fun i j => if j < R2_len i then R2_dig i (R2_a i + j) else 0;  R2_val : ℕ → ℝ
  --> R2_val_def : R2_val = fun i => ∑ j ∈ Finset.range (R2_len i), R2 i j * pw (R2_lo i + j)
  --> R2_rad : ℕ → ℝ
  --> R2_rad_def : R2_rad = fun i => perr (-Y8_val i 7) (Y8_rad i 7) (∑ a ∈ Finset.range (Y8_len i 7), |(-Y8 i 7 a)|) (Z2_val i) 0 (∑ a ∈ Finset.range (Z2_len i), |Z2 i a|) (Y8_lo i 7 + Z2_lo i) (Y8_len i 7 + Z2_len i) (R2_cut i) (R2_n i) + perr 1 0 (size1 1) 1 0 (size1 1) (LZ + LZ) (1 + 1) (R2_cut i) (R2_n i) + |∑ j ∈ Finset.range (R2_n i + 2), if R2_a i ≤ j ∧ j < R2_a i + R2_len i then 0 else R2_dig i j * pw (R2_cut i + j)|
  --> Z3_cut : ℕ → ℕ
  --> Z3_cut_def : Z3_cut = fun i => max (min (Z2_lo i + LZ) (R2_lo i + Z2_lo i) - LZ) (max (Z2_lo i + Z2_len i + LZ + 1) (R2_lo i + R2_len i + Z2_lo i + Z2_len i) - LZ - 1 - 9)
  --> Z3_n : ℕ → ℕ
  --> Z3_n_def : Z3_n = fun i => min (max (Z2_lo i + Z2_len i + LZ + 1) (R2_lo i + R2_len i + Z2_lo i + Z2_len i) - LZ - 1 - Z3_cut i) 9
  --> Z3_raw Z3_car : ℕ → ℕ → ℝ
  --> Z3_car_def : Z3_car = fun i j => if j ≤ Z3_n i then carry (Z3_raw i j) (if j = 0 then 0 else Z3_raw i (j - 1)) else 0
  --> Z3_dig : ℕ → ℕ → ℝ
  --> Z3_dig_def : Z3_dig = fun i j => Z3_raw i j - Z3_car i j * LB + if j = 0 then 0 else Z3_car i (j - 1)
  --> Z3_nz : ℕ → ℕ
  --> Z3_nz_def : Z3_nz = fun i => ∑ j ∈ Finset.range (Z3_n i + 2), if Z3_dig i j = 0 then 0 else 2 ^ j
  --> Z3_a : ℕ → ℕ;  Z3_a_def : Z3_a = fun i => lowest 64 (Z3_nz i) % 64;  Z3_len : ℕ → ℕ
  --> Z3_len_def : Z3_len = fun i => highest 64 (Z3_nz i) - Z3_a i;  Z3_lo : ℕ → ℕ
  --> Z3_lo_def : Z3_lo = fun i => Z3_cut i + Z3_a i;  Z3 : ℕ → ℕ → ℝ
  --> Z3_def : Z3 = fun i j => if j < Z3_len i then Z3_dig i (Z3_a i + j) else 0;  Z3_val : ℕ → ℝ
  --> Z3_val_def : Z3_val = fun i => ∑ j ∈ Finset.range (Z3_len i), Z3 i j * pw (Z3_lo i + j)
  --> Z3_rad : ℕ → ℝ;  R3_cut : ℕ → ℕ
  --> R3_cut_def : R3_cut = fun i => max (min (Y8_lo i 7 + Z3_lo i) (LZ + LZ) - LZ) 12671;  R3_n : ℕ → ℕ
  --> R3_n_def : R3_n = fun i => min (LZ + 1 - R3_cut i) 17;  R3_raw R3_car : ℕ → ℕ → ℝ
  --> R3_car_def : R3_car = fun i j => if j ≤ R3_n i then carry (R3_raw i j) (if j = 0 then 0 else R3_raw i (j - 1)) else 0
  --> R3_dig : ℕ → ℕ → ℝ
  --> R3_dig_def : R3_dig = fun i j => R3_raw i j - R3_car i j * LB + if j = 0 then 0 else R3_car i (j - 1)
  --> R3_nz : ℕ → ℕ
  --> R3_nz_def : R3_nz = fun i => ∑ j ∈ Finset.range (R3_n i + 2), if R3_dig i j = 0 then 0 else 2 ^ j
  --> R3_a : ℕ → ℕ;  R3_a_def : R3_a = fun i => lowest 64 (R3_nz i) % 64;  R3_len : ℕ → ℕ
  --> R3_len_def : R3_len = fun i => highest 64 (R3_nz i) - R3_a i;  R3_lo : ℕ → ℕ
  --> R3_lo_def : R3_lo = fun i => R3_cut i + R3_a i;  R3 : ℕ → ℕ → ℝ
  --> R3_def : R3 = fun i j => if j < R3_len i then R3_dig i (R3_a i + j) else 0;  R3_val : ℕ → ℝ
  --> R3_val_def : R3_val = fun i => ∑ j ∈ Finset.range (R3_len i), R3 i j * pw (R3_lo i + j)
  --> R3_rad : ℕ → ℝ
  --> R3_rad_def : R3_rad = fun i => perr (-Y8_val i 7) (Y8_rad i 7) (∑ a ∈ Finset.range (Y8_len i 7), |(-Y8 i 7 a)|) (Z3_val i) 0 (∑ a ∈ Finset.range (Z3_len i), |Z3 i a|) (Y8_lo i 7 + Z3_lo i) (Y8_len i 7 + Z3_len i) (R3_cut i) (R3_n i) + perr 1 0 (size1 1) 1 0 (size1 1) (LZ + LZ) (1 + 1) (R3_cut i) (R3_n i) + |∑ j ∈ Finset.range (R3_n i + 2), if R3_a i ≤ j ∧ j < R3_a i + R3_len i then 0 else R3_dig i j * pw (R3_cut i + j)|
  --> Z4_cut : ℕ → ℕ
  --> Z4_cut_def : Z4_cut = fun i => max (min (Z3_lo i + LZ) (R3_lo i + Z3_lo i) - LZ) (max (Z3_lo i + Z3_len i + LZ + 1) (R3_lo i + R3_len i + Z3_lo i + Z3_len i) - LZ - 1 - 16)
  --> Z4_n : ℕ → ℕ
  --> Z4_n_def : Z4_n = fun i => min (max (Z3_lo i + Z3_len i + LZ + 1) (R3_lo i + R3_len i + Z3_lo i + Z3_len i) - LZ - 1 - Z4_cut i) 16
  --> Z4_raw Z4_car : ℕ → ℕ → ℝ
  --> Z4_car_def : Z4_car = fun i j => if j ≤ Z4_n i then carry (Z4_raw i j) (if j = 0 then 0 else Z4_raw i (j - 1)) else 0
  --> Z4_dig : ℕ → ℕ → ℝ
  --> Z4_dig_def : Z4_dig = fun i j => Z4_raw i j - Z4_car i j * LB + if j = 0 then 0 else Z4_car i (j - 1)
  --> Z4_nz : ℕ → ℕ
  --> Z4_nz_def : Z4_nz = fun i => ∑ j ∈ Finset.range (Z4_n i + 2), if Z4_dig i j = 0 then 0 else 2 ^ j
  --> Z4_a : ℕ → ℕ;  Z4_a_def : Z4_a = fun i => lowest 64 (Z4_nz i) % 64;  Z4_len : ℕ → ℕ
  --> Z4_len_def : Z4_len = fun i => highest 64 (Z4_nz i) - Z4_a i;  Z4_lo : ℕ → ℕ
  --> Z4_lo_def : Z4_lo = fun i => Z4_cut i + Z4_a i;  Z4 : ℕ → ℕ → ℝ
  --> Z4_def : Z4 = fun i j => if j < Z4_len i then Z4_dig i (Z4_a i + j) else 0;  Z4_val : ℕ → ℝ
  --> Z4_val_def : Z4_val = fun i => ∑ j ∈ Finset.range (Z4_len i), Z4 i j * pw (Z4_lo i + j)
  --> Z4_rad : ℕ → ℝ;  R4_cut : ℕ → ℕ
  --> R4_cut_def : R4_cut = fun i => max (min (Y8_lo i 7 + Z4_lo i) (LZ + LZ) - LZ) 12657;  R4_n : ℕ → ℕ
  --> R4_n_def : R4_n = fun i => min (LZ + 1 - R4_cut i) 31;  R4_raw R4_car : ℕ → ℕ → ℝ
  --> R4_car_def : R4_car = fun i j => if j ≤ R4_n i then carry (R4_raw i j) (if j = 0 then 0 else R4_raw i (j - 1)) else 0
  --> R4_dig : ℕ → ℕ → ℝ
  --> R4_dig_def : R4_dig = fun i j => R4_raw i j - R4_car i j * LB + if j = 0 then 0 else R4_car i (j - 1)
  --> R4_nz : ℕ → ℕ
  --> R4_nz_def : R4_nz = fun i => ∑ j ∈ Finset.range (R4_n i + 2), if R4_dig i j = 0 then 0 else 2 ^ j
  --> R4_a : ℕ → ℕ;  R4_a_def : R4_a = fun i => lowest 64 (R4_nz i) % 64;  R4_len : ℕ → ℕ
  --> R4_len_def : R4_len = fun i => highest 64 (R4_nz i) - R4_a i;  R4_lo : ℕ → ℕ
  --> R4_lo_def : R4_lo = fun i => R4_cut i + R4_a i;  R4 : ℕ → ℕ → ℝ
  --> R4_def : R4 = fun i j => if j < R4_len i then R4_dig i (R4_a i + j) else 0;  R4_val : ℕ → ℝ
  --> R4_val_def : R4_val = fun i => ∑ j ∈ Finset.range (R4_len i), R4 i j * pw (R4_lo i + j)
  --> R4_rad : ℕ → ℝ
  --> R4_rad_def : R4_rad = fun i => perr (-Y8_val i 7) (Y8_rad i 7) (∑ a ∈ Finset.range (Y8_len i 7), |(-Y8 i 7 a)|) (Z4_val i) 0 (∑ a ∈ Finset.range (Z4_len i), |Z4 i a|) (Y8_lo i 7 + Z4_lo i) (Y8_len i 7 + Z4_len i) (R4_cut i) (R4_n i) + perr 1 0 (size1 1) 1 0 (size1 1) (LZ + LZ) (1 + 1) (R4_cut i) (R4_n i) + |∑ j ∈ Finset.range (R4_n i + 2), if R4_a i ≤ j ∧ j < R4_a i + R4_len i then 0 else R4_dig i j * pw (R4_cut i + j)|
  --> Z5_cut : ℕ → ℕ
  --> Z5_cut_def : Z5_cut = fun i => max (min (Z4_lo i + LZ) (R4_lo i + Z4_lo i) - LZ) (max (Z4_lo i + Z4_len i + LZ + 1) (R4_lo i + R4_len i + Z4_lo i + Z4_len i) - LZ - 1 - 30)
  --> Z5_n : ℕ → ℕ
  --> Z5_n_def : Z5_n = fun i => min (max (Z4_lo i + Z4_len i + LZ + 1) (R4_lo i + R4_len i + Z4_lo i + Z4_len i) - LZ - 1 - Z5_cut i) 30
  --> Z5_raw Z5_car : ℕ → ℕ → ℝ
  --> Z5_car_def : Z5_car = fun i j => if j ≤ Z5_n i then carry (Z5_raw i j) (if j = 0 then 0 else Z5_raw i (j - 1)) else 0
  --> Z5_dig : ℕ → ℕ → ℝ
  --> Z5_dig_def : Z5_dig = fun i j => Z5_raw i j - Z5_car i j * LB + if j = 0 then 0 else Z5_car i (j - 1)
  --> Z5_nz : ℕ → ℕ
  --> Z5_nz_def : Z5_nz = fun i => ∑ j ∈ Finset.range (Z5_n i + 2), if Z5_dig i j = 0 then 0 else 2 ^ j
  --> Z5_a : ℕ → ℕ;  Z5_a_def : Z5_a = fun i => lowest 64 (Z5_nz i) % 64;  Z5_len : ℕ → ℕ
  --> Z5_len_def : Z5_len = fun i => highest 64 (Z5_nz i) - Z5_a i;  Z5_lo : ℕ → ℕ
  --> Z5_lo_def : Z5_lo = fun i => Z5_cut i + Z5_a i;  Z5 : ℕ → ℕ → ℝ
  --> Z5_def : Z5 = fun i j => if j < Z5_len i then Z5_dig i (Z5_a i + j) else 0;  Z5_val : ℕ → ℝ
  --> Z5_val_def : Z5_val = fun i => ∑ j ∈ Finset.range (Z5_len i), Z5 i j * pw (Z5_lo i + j)
  --> Z5_rad : ℕ → ℝ;  U0_cut : ℕ → ℕ
  --> U0_cut_def : U0_cut = fun i => max (OM_lo (edge c + i + 1) + LZ - LZ) (OM_lo (edge c + i + 1) + OM_len (edge c + i + 1) + LZ + 1 - LZ - 1 - 32)
  --> U0_n : ℕ → ℕ
  --> U0_n_def : U0_n = fun i => min (OM_lo (edge c + i + 1) + OM_len (edge c + i + 1) + LZ + 1 - LZ - 1 - U0_cut i) 32
  --> U0_raw : ℕ → ℕ → ℝ
  --> U0_raw_def : U0_raw = fun i j => if j < U0_n i then ∑ a ∈ Finset.range (min (OM_len (edge c + i + 1)) (U0_cut i + j + LZ + 1 - (OM_lo (edge c + i + 1) + LZ)) - (U0_cut i + j + LZ + 1 - (OM_lo (edge c + i + 1) + LZ) - 1)), OM (edge c + i + 1) (U0_cut i + j + LZ + 1 - (OM_lo (edge c + i + 1) + LZ) - 1 + a) * (sn (edge c + i) * yy (edge c + i)) else 0
  --> U0_car : ℕ → ℕ → ℝ
  --> U0_car_def : U0_car = fun i j => if j ≤ U0_n i then carry (U0_raw i j) (if j = 0 then 0 else U0_raw i (j - 1)) else 0
  --> U0_dig : ℕ → ℕ → ℝ
  --> U0_dig_def : U0_dig = fun i j => U0_raw i j - U0_car i j * LB + if j = 0 then 0 else U0_car i (j - 1)
  --> U0_nz : ℕ → ℕ
  --> U0_nz_def : U0_nz = fun i => ∑ j ∈ Finset.range (U0_n i + 2), if U0_dig i j = 0 then 0 else 2 ^ j
  --> U0_a : ℕ → ℕ;  U0_a_def : U0_a = fun i => lowest 64 (U0_nz i) % 64;  U0_len : ℕ → ℕ
  --> U0_len_def : U0_len = fun i => highest 64 (U0_nz i) - U0_a i;  U0_lo : ℕ → ℕ
  --> U0_lo_def : U0_lo = fun i => U0_cut i + U0_a i;  U0 : ℕ → ℕ → ℝ
  --> U0_def : U0 = fun i j => if j < U0_len i then U0_dig i (U0_a i + j) else 0;  U0_val : ℕ → ℝ
  --> U0_val_def : U0_val = fun i => ∑ j ∈ Finset.range (U0_len i), U0 i j * pw (U0_lo i + j)
  --> U0_rad : ℕ → ℝ;  U1_cut : ℕ → ℕ;  U1_cut_def : U1_cut = fun i => 25343 - (T_lo i 0 + T_len i 0)
  --> U1_n : ℕ → ℕ
  --> U1_n_def : U1_n = fun i => min (U0_lo i + U0_len i + Z5_lo i + Z5_len i - LZ - 1 - U1_cut i) 32
  --> U1_raw : ℕ → ℕ → ℝ
  --> U1_raw_def : U1_raw = fun i j => if j < U1_n i then ∑ a ∈ Finset.range (min (U0_len i) (U1_cut i + j + LZ + 1 - (U0_lo i + Z5_lo i)) - (U1_cut i + j + LZ + 1 - (U0_lo i + Z5_lo i) - Z5_len i)), U0 i (U1_cut i + j + LZ + 1 - (U0_lo i + Z5_lo i) - Z5_len i + a) * Z5 i (min (Z5_len i) (U1_cut i + j + LZ + 1 - (U0_lo i + Z5_lo i)) - 1 - a) else 0
  --> U1_car : ℕ → ℕ → ℝ
  --> U1_car_def : U1_car = fun i j => if j ≤ U1_n i then carry (U1_raw i j) (if j = 0 then 0 else U1_raw i (j - 1)) else 0
  --> U1_dig : ℕ → ℕ → ℝ
  --> U1_dig_def : U1_dig = fun i j => U1_raw i j - U1_car i j * LB + if j = 0 then 0 else U1_car i (j - 1)
  --> U1_nz : ℕ → ℕ
  --> U1_nz_def : U1_nz = fun i => ∑ j ∈ Finset.range (U1_n i + 2), if U1_dig i j = 0 then 0 else 2 ^ j
  --> U1_a : ℕ → ℕ;  U1_a_def : U1_a = fun i => lowest 64 (U1_nz i) % 64;  U1_len : ℕ → ℕ
  --> U1_len_def : U1_len = fun i => highest 64 (U1_nz i) - U1_a i;  U1_lo : ℕ → ℕ
  --> U1_lo_def : U1_lo = fun i => U1_cut i + U1_a i;  U1 : ℕ → ℕ → ℝ
  --> U1_def : U1 = fun i j => if j < U1_len i then U1_dig i (U1_a i + j) else 0;  U1_val : ℕ → ℝ
  --> U1_val_def : U1_val = fun i => ∑ j ∈ Finset.range (U1_len i), U1 i j * pw (U1_lo i + j)
  --> U1_rad : ℕ → ℝ
  --> U1_rad_def : U1_rad = fun i => perr (U0_val i) (U0_rad i) (∑ a ∈ Finset.range (U0_len i), |U0 i a|) (Z5_val i) (Z5_rad i) (∑ a ∈ Finset.range (Z5_len i), |Z5 i a|) (U0_lo i + Z5_lo i) (U0_len i + Z5_len i) (U1_cut i) (U1_n i) + |∑ j ∈ Finset.range (U1_n i + 2), if U1_a i ≤ j ∧ j < U1_a i + U1_len i then 0 else U1_dig i j * pw (U1_cut i + j)|
  --> A1_cut : ℕ → ℕ;  A1_cut_def : A1_cut = fun i => 12657;  A1_n : ℕ → ℕ
  --> A1_n_def : A1_n = fun i => min (12688 - A1_cut i) 31;  A1_raw : ℕ → ℕ → ℝ
  --> A1_raw_def : A1_raw = fun i j => if j < A1_n i then ∑ k ∈ Finset.range (edge (c + 1) - edge c), ∑ a ∈ Finset.range (min (U1_len k) (A1_cut i + j + LZ + 1 - (U1_lo k + T_lo k 0)) - (A1_cut i + j + LZ + 1 - (U1_lo k + T_lo k 0) - T_len k 0)), U1 k (A1_cut i + j + LZ + 1 - (U1_lo k + T_lo k 0) - T_len k 0 + a) * T k 0 (min (T_len k 0) (A1_cut i + j + LZ + 1 - (U1_lo k + T_lo k 0)) - 1 - a) else 0
  --> A1_car : ℕ → ℕ → ℝ
  --> A1_car_def : A1_car = fun i j => if j ≤ A1_n i then carry (A1_raw i j) (if j = 0 then 0 else A1_raw i (j - 1)) else 0
  --> A1_dig : ℕ → ℕ → ℝ
  --> A1_dig_def : A1_dig = fun i j => A1_raw i j - A1_car i j * LB + if j = 0 then 0 else A1_car i (j - 1)
  --> A1_nz : ℕ → ℕ
  --> A1_nz_def : A1_nz = fun i => ∑ j ∈ Finset.range (A1_n i + 2), if A1_dig i j = 0 then 0 else 2 ^ j
  --> A1_a : ℕ → ℕ;  A1_a_def : A1_a = fun i => lowest 64 (A1_nz i) % 64;  A1_len : ℕ → ℕ
  --> A1_len_def : A1_len = fun i => highest 64 (A1_nz i) - A1_a i;  A1_lo : ℕ → ℕ
  --> A1_lo_def : A1_lo = fun i => A1_cut i + A1_a i;  A1 : ℕ → ℕ → ℝ
  --> A1_def : A1 = fun i j => if j < A1_len i then A1_dig i (A1_a i + j) else 0;  A1_val : ℕ → ℝ
  --> A1_val_def : A1_val = fun i => ∑ j ∈ Finset.range (A1_len i), A1 i j * pw (A1_lo i + j)
  --> A1_rad : ℕ → ℝ
  --> A1_rad_def : A1_rad = fun i => ∑ k ∈ Finset.range (edge (c + 1) - edge c), perr (U1_val k) (U1_rad k) (∑ a ∈ Finset.range (U1_len k), |U1 k a|) (T_val k 0) (T_rad k 0) (∑ a ∈ Finset.range (T_len k 0), |T k 0 a|) (U1_lo k + T_lo k 0) (U1_len k + T_len k 0) (A1_cut i) (A1_n i) + |∑ j ∈ Finset.range (A1_n i + 2), if A1_a i ≤ j ∧ j < A1_a i + A1_len i then 0 else A1_dig i j * pw (A1_cut i + j)|
  --> U2_cut : ℕ → ℕ;  U2_cut_def : U2_cut = fun i => 25343 - (T_lo i 1 + T_len i 1);  U2_n : ℕ → ℕ
  --> U2_n_def : U2_n = fun i => min (U1_lo i + U1_len i + Z5_lo i + Z5_len i - LZ - 1 - U2_cut i) 32
  --> U2_raw : ℕ → ℕ → ℝ
  --> U2_raw_def : U2_raw = fun i j => if j < U2_n i then ∑ a ∈ Finset.range (min (U1_len i) (U2_cut i + j + LZ + 1 - (U1_lo i + Z5_lo i)) - (U2_cut i + j + LZ + 1 - (U1_lo i + Z5_lo i) - Z5_len i)), U1 i (U2_cut i + j + LZ + 1 - (U1_lo i + Z5_lo i) - Z5_len i + a) * Z5 i (min (Z5_len i) (U2_cut i + j + LZ + 1 - (U1_lo i + Z5_lo i)) - 1 - a) else 0
  --> U2_car : ℕ → ℕ → ℝ
  --> U2_car_def : U2_car = fun i j => if j ≤ U2_n i then carry (U2_raw i j) (if j = 0 then 0 else U2_raw i (j - 1)) else 0
  --> U2_dig : ℕ → ℕ → ℝ
  --> U2_dig_def : U2_dig = fun i j => U2_raw i j - U2_car i j * LB + if j = 0 then 0 else U2_car i (j - 1)
  --> U2_nz : ℕ → ℕ
  --> U2_nz_def : U2_nz = fun i => ∑ j ∈ Finset.range (U2_n i + 2), if U2_dig i j = 0 then 0 else 2 ^ j
  --> U2_a : ℕ → ℕ;  U2_a_def : U2_a = fun i => lowest 64 (U2_nz i) % 64;  U2_len : ℕ → ℕ
  --> U2_len_def : U2_len = fun i => highest 64 (U2_nz i) - U2_a i;  U2_lo : ℕ → ℕ
  --> U2_lo_def : U2_lo = fun i => U2_cut i + U2_a i;  U2 : ℕ → ℕ → ℝ
  --> U2_def : U2 = fun i j => if j < U2_len i then U2_dig i (U2_a i + j) else 0;  U2_val : ℕ → ℝ
  --> U2_val_def : U2_val = fun i => ∑ j ∈ Finset.range (U2_len i), U2 i j * pw (U2_lo i + j)
  --> U2_rad : ℕ → ℝ
  --> U2_rad_def : U2_rad = fun i => perr (U1_val i) (U1_rad i) (∑ a ∈ Finset.range (U1_len i), |U1 i a|) (Z5_val i) (Z5_rad i) (∑ a ∈ Finset.range (Z5_len i), |Z5 i a|) (U1_lo i + Z5_lo i) (U1_len i + Z5_len i) (U2_cut i) (U2_n i) + |∑ j ∈ Finset.range (U2_n i + 2), if U2_a i ≤ j ∧ j < U2_a i + U2_len i then 0 else U2_dig i j * pw (U2_cut i + j)|
  --> A2_cut : ℕ → ℕ;  A2_cut_def : A2_cut = fun i => 12657;  A2_n : ℕ → ℕ
  --> A2_n_def : A2_n = fun i => min (12688 - A2_cut i) 31;  A2_raw A2_car : ℕ → ℕ → ℝ
  --> A2_car_def : A2_car = fun i j => if j ≤ A2_n i then carry (A2_raw i j) (if j = 0 then 0 else A2_raw i (j - 1)) else 0
  --> A2_dig : ℕ → ℕ → ℝ
  --> A2_dig_def : A2_dig = fun i j => A2_raw i j - A2_car i j * LB + if j = 0 then 0 else A2_car i (j - 1)
  --> A2_nz : ℕ → ℕ
  --> A2_nz_def : A2_nz = fun i => ∑ j ∈ Finset.range (A2_n i + 2), if A2_dig i j = 0 then 0 else 2 ^ j
  --> A2_a : ℕ → ℕ;  A2_a_def : A2_a = fun i => lowest 64 (A2_nz i) % 64;  A2_len : ℕ → ℕ
  --> A2_len_def : A2_len = fun i => highest 64 (A2_nz i) - A2_a i;  A2_lo : ℕ → ℕ
  --> A2_lo_def : A2_lo = fun i => A2_cut i + A2_a i;  A2 : ℕ → ℕ → ℝ
  --> A2_def : A2 = fun i j => if j < A2_len i then A2_dig i (A2_a i + j) else 0;  A2_val : ℕ → ℝ
  --> A2_val_def : A2_val = fun i => ∑ j ∈ Finset.range (A2_len i), A2 i j * pw (A2_lo i + j)
  --> A2_rad : ℕ → ℝ;  U3_cut : ℕ → ℕ;  U3_cut_def : U3_cut = fun i => 25343 - (T_lo i 2 + T_len i 2)
  --> U3_n : ℕ → ℕ
  --> U3_n_def : U3_n = fun i => min (U2_lo i + U2_len i + Z5_lo i + Z5_len i - LZ - 1 - U3_cut i) 32
  --> U3_raw : ℕ → ℕ → ℝ
  --> U3_raw_def : U3_raw = fun i j => if j < U3_n i then ∑ a ∈ Finset.range (min (U2_len i) (U3_cut i + j + LZ + 1 - (U2_lo i + Z5_lo i)) - (U3_cut i + j + LZ + 1 - (U2_lo i + Z5_lo i) - Z5_len i)), U2 i (U3_cut i + j + LZ + 1 - (U2_lo i + Z5_lo i) - Z5_len i + a) * Z5 i (min (Z5_len i) (U3_cut i + j + LZ + 1 - (U2_lo i + Z5_lo i)) - 1 - a) else 0
  --> U3_car : ℕ → ℕ → ℝ
  --> U3_car_def : U3_car = fun i j => if j ≤ U3_n i then carry (U3_raw i j) (if j = 0 then 0 else U3_raw i (j - 1)) else 0
  --> U3_dig : ℕ → ℕ → ℝ
  --> U3_dig_def : U3_dig = fun i j => U3_raw i j - U3_car i j * LB + if j = 0 then 0 else U3_car i (j - 1)
  --> U3_nz : ℕ → ℕ
  --> U3_nz_def : U3_nz = fun i => ∑ j ∈ Finset.range (U3_n i + 2), if U3_dig i j = 0 then 0 else 2 ^ j
  --> U3_a : ℕ → ℕ;  U3_a_def : U3_a = fun i => lowest 64 (U3_nz i) % 64;  U3_len : ℕ → ℕ
  --> U3_len_def : U3_len = fun i => highest 64 (U3_nz i) - U3_a i;  U3_lo : ℕ → ℕ
  --> U3_lo_def : U3_lo = fun i => U3_cut i + U3_a i;  U3 : ℕ → ℕ → ℝ
  --> U3_def : U3 = fun i j => if j < U3_len i then U3_dig i (U3_a i + j) else 0;  U3_val : ℕ → ℝ
  --> U3_val_def : U3_val = fun i => ∑ j ∈ Finset.range (U3_len i), U3 i j * pw (U3_lo i + j)
  --> U3_rad : ℕ → ℝ
  --> U3_rad_def : U3_rad = fun i => perr (U2_val i) (U2_rad i) (∑ a ∈ Finset.range (U2_len i), |U2 i a|) (Z5_val i) (Z5_rad i) (∑ a ∈ Finset.range (Z5_len i), |Z5 i a|) (U2_lo i + Z5_lo i) (U2_len i + Z5_len i) (U3_cut i) (U3_n i) + |∑ j ∈ Finset.range (U3_n i + 2), if U3_a i ≤ j ∧ j < U3_a i + U3_len i then 0 else U3_dig i j * pw (U3_cut i + j)|
  --> A3_cut : ℕ → ℕ;  A3_cut_def : A3_cut = fun i => 12657;  A3_n : ℕ → ℕ
  --> A3_n_def : A3_n = fun i => min (12688 - A3_cut i) 31;  A3_raw A3_car : ℕ → ℕ → ℝ
  --> A3_car_def : A3_car = fun i j => if j ≤ A3_n i then carry (A3_raw i j) (if j = 0 then 0 else A3_raw i (j - 1)) else 0
  --> A3_dig : ℕ → ℕ → ℝ
  --> A3_dig_def : A3_dig = fun i j => A3_raw i j - A3_car i j * LB + if j = 0 then 0 else A3_car i (j - 1)
  --> A3_nz : ℕ → ℕ
  --> A3_nz_def : A3_nz = fun i => ∑ j ∈ Finset.range (A3_n i + 2), if A3_dig i j = 0 then 0 else 2 ^ j
  --> A3_a : ℕ → ℕ;  A3_a_def : A3_a = fun i => lowest 64 (A3_nz i) % 64;  A3_len : ℕ → ℕ
  --> A3_len_def : A3_len = fun i => highest 64 (A3_nz i) - A3_a i;  A3_lo : ℕ → ℕ
  --> A3_lo_def : A3_lo = fun i => A3_cut i + A3_a i;  A3 : ℕ → ℕ → ℝ
  --> A3_def : A3 = fun i j => if j < A3_len i then A3_dig i (A3_a i + j) else 0;  A3_val : ℕ → ℝ
  --> A3_val_def : A3_val = fun i => ∑ j ∈ Finset.range (A3_len i), A3 i j * pw (A3_lo i + j)
  --> A3_rad : ℕ → ℝ;  U4_cut : ℕ → ℕ;  U4_cut_def : U4_cut = fun i => 25343 - (T_lo i 3 + T_len i 3)
  --> U4_n : ℕ → ℕ
  --> U4_n_def : U4_n = fun i => min (U3_lo i + U3_len i + Z5_lo i + Z5_len i - LZ - 1 - U4_cut i) 32
  --> U4_raw : ℕ → ℕ → ℝ
  --> U4_raw_def : U4_raw = fun i j => if j < U4_n i then ∑ a ∈ Finset.range (min (U3_len i) (U4_cut i + j + LZ + 1 - (U3_lo i + Z5_lo i)) - (U4_cut i + j + LZ + 1 - (U3_lo i + Z5_lo i) - Z5_len i)), U3 i (U4_cut i + j + LZ + 1 - (U3_lo i + Z5_lo i) - Z5_len i + a) * Z5 i (min (Z5_len i) (U4_cut i + j + LZ + 1 - (U3_lo i + Z5_lo i)) - 1 - a) else 0
  --> U4_car : ℕ → ℕ → ℝ
  --> U4_car_def : U4_car = fun i j => if j ≤ U4_n i then carry (U4_raw i j) (if j = 0 then 0 else U4_raw i (j - 1)) else 0
  --> U4_dig : ℕ → ℕ → ℝ
  --> U4_dig_def : U4_dig = fun i j => U4_raw i j - U4_car i j * LB + if j = 0 then 0 else U4_car i (j - 1)
  --> U4_nz : ℕ → ℕ
  --> U4_nz_def : U4_nz = fun i => ∑ j ∈ Finset.range (U4_n i + 2), if U4_dig i j = 0 then 0 else 2 ^ j
  --> U4_a : ℕ → ℕ;  U4_a_def : U4_a = fun i => lowest 64 (U4_nz i) % 64;  U4_len : ℕ → ℕ
  --> U4_len_def : U4_len = fun i => highest 64 (U4_nz i) - U4_a i;  U4_lo : ℕ → ℕ
  --> U4_lo_def : U4_lo = fun i => U4_cut i + U4_a i;  U4 : ℕ → ℕ → ℝ
  --> U4_def : U4 = fun i j => if j < U4_len i then U4_dig i (U4_a i + j) else 0;  U4_val : ℕ → ℝ
  --> U4_val_def : U4_val = fun i => ∑ j ∈ Finset.range (U4_len i), U4 i j * pw (U4_lo i + j)
  --> U4_rad : ℕ → ℝ
  --> U4_rad_def : U4_rad = fun i => perr (U3_val i) (U3_rad i) (∑ a ∈ Finset.range (U3_len i), |U3 i a|) (Z5_val i) (Z5_rad i) (∑ a ∈ Finset.range (Z5_len i), |Z5 i a|) (U3_lo i + Z5_lo i) (U3_len i + Z5_len i) (U4_cut i) (U4_n i) + |∑ j ∈ Finset.range (U4_n i + 2), if U4_a i ≤ j ∧ j < U4_a i + U4_len i then 0 else U4_dig i j * pw (U4_cut i + j)|
  --> A4_cut : ℕ → ℕ;  A4_cut_def : A4_cut = fun i => 12657;  A4_n : ℕ → ℕ
  --> A4_n_def : A4_n = fun i => min (12688 - A4_cut i) 31;  A4_raw A4_car : ℕ → ℕ → ℝ
  --> A4_car_def : A4_car = fun i j => if j ≤ A4_n i then carry (A4_raw i j) (if j = 0 then 0 else A4_raw i (j - 1)) else 0
  --> A4_dig : ℕ → ℕ → ℝ
  --> A4_dig_def : A4_dig = fun i j => A4_raw i j - A4_car i j * LB + if j = 0 then 0 else A4_car i (j - 1)
  --> A4_nz : ℕ → ℕ
  --> A4_nz_def : A4_nz = fun i => ∑ j ∈ Finset.range (A4_n i + 2), if A4_dig i j = 0 then 0 else 2 ^ j
  --> A4_a : ℕ → ℕ;  A4_a_def : A4_a = fun i => lowest 64 (A4_nz i) % 64;  A4_len : ℕ → ℕ
  --> A4_len_def : A4_len = fun i => highest 64 (A4_nz i) - A4_a i;  A4_lo : ℕ → ℕ
  --> A4_lo_def : A4_lo = fun i => A4_cut i + A4_a i;  A4 : ℕ → ℕ → ℝ
  --> A4_def : A4 = fun i j => if j < A4_len i then A4_dig i (A4_a i + j) else 0;  A4_val : ℕ → ℝ
  --> A4_val_def : A4_val = fun i => ∑ j ∈ Finset.range (A4_len i), A4 i j * pw (A4_lo i + j)
  --> A4_rad : ℕ → ℝ;  AS_cut : ℕ → ℕ;  AS_cut_def : AS_cut = fun i => 12657;  AS_n : ℕ → ℕ
  --> AS_n_def : AS_n = fun i => min (12688 - AS_cut i) 31;  AS_raw AS_car : ℕ → ℕ → ℝ
  --> AS_car_def : AS_car = fun i j => if j ≤ AS_n i then carry (AS_raw i j) (if j = 0 then 0 else AS_raw i (j - 1)) else 0
  --> AS_dig : ℕ → ℕ → ℝ
  --> AS_dig_def : AS_dig = fun i j => AS_raw i j - AS_car i j * LB + if j = 0 then 0 else AS_car i (j - 1)
  --> AS_nz : ℕ → ℕ
  --> AS_nz_def : AS_nz = fun i => ∑ j ∈ Finset.range (AS_n i + 2), if AS_dig i j = 0 then 0 else 2 ^ j
  --> AS_a : ℕ → ℕ;  AS_a_def : AS_a = fun i => lowest 64 (AS_nz i) % 64;  AS_len : ℕ → ℕ
  --> AS_len_def : AS_len = fun i => highest 64 (AS_nz i) - AS_a i;  AS_lo : ℕ → ℕ
  --> AS_lo_def : AS_lo = fun i => AS_cut i + AS_a i;  AS : ℕ → ℕ → ℝ
  --> AS_def : AS = fun i j => if j < AS_len i then AS_dig i (AS_a i + j) else 0;  AS_val : ℕ → ℝ
  --> AS_val_def : AS_val = fun i => ∑ j ∈ Finset.range (AS_len i), AS i j * pw (AS_lo i + j)
  --> AS_rad : ℕ → ℝ;  AD_cut : ℕ → ℕ;  AD_cut_def : AD_cut = fun i => 12657;  AD_n : ℕ → ℕ
  --> AD_n_def : AD_n = fun i => min (12688 - AD_cut i) 31;  AD_raw AD_car : ℕ → ℕ → ℝ
  --> AD_car_def : AD_car = fun i j => if j ≤ AD_n i then carry (AD_raw i j) (if j = 0 then 0 else AD_raw i (j - 1)) else 0
  --> AD_dig : ℕ → ℕ → ℝ
  --> AD_dig_def : AD_dig = fun i j => AD_raw i j - AD_car i j * LB + if j = 0 then 0 else AD_car i (j - 1)
  --> AD_nz : ℕ → ℕ
  --> AD_nz_def : AD_nz = fun i => ∑ j ∈ Finset.range (AD_n i + 2), if AD_dig i j = 0 then 0 else 2 ^ j
  --> AD_a : ℕ → ℕ;  AD_a_def : AD_a = fun i => lowest 64 (AD_nz i) % 64;  AD_len : ℕ → ℕ
  --> AD_len_def : AD_len = fun i => highest 64 (AD_nz i) - AD_a i;  AD_lo : ℕ → ℕ
  --> AD_lo_def : AD_lo = fun i => AD_cut i + AD_a i;  AD : ℕ → ℕ → ℝ
  --> AD_def : AD = fun i j => if j < AD_len i then AD_dig i (AD_a i + j) else 0;  AD_val : ℕ → ℝ
  --> AD_val_def : AD_val = fun i => ∑ j ∈ Finset.range (AD_len i), AD i j * pw (AD_lo i + j)
  --> AD_rad : ℕ → ℝ  ⊢ 0 < EPS3 * (|CO_val 0| - CO_rad 0) - (|AD_val 0| + AD_rad 0) - 0 → …
  intro margin
  --> margin : 0 < EPS3 * (|CO_val 0| - CO_rad 0) - (|AD_val 0| + AD_rad 0) - 0
  have has_V : ∀ i l : ℕ, Has pw (V_lo i l) (V_len i l) (V i l) (V_val i l) (V_rad i l) (blk CO_val (yy ((edge c) + i)) (l * (gleaf ((edge c) + i))) (gleaf ((edge c) + i))) := fun i l =>
    (base.norm (V_raw i l) (V_car i l) (V_dig i l) (V_a i l) (horner_app has_CO horner (fun m k p y => by rw [horner]) herr (fun _ _ _ _ _ => rfl) (V_cut i l) (V_n i l) (gleaf ((edge c) + i)) (l * (gleaf ((edge c) + i))) (yy_ne ((edge c) + i)))
    (fun j => (congrFun (congrFun (congrFun V_raw_def i) l) j)) (fun j => (congrFun (congrFun (congrFun V_car_def i) l) j)) (fun j => (congrFun (congrFun (congrFun V_dig_def i) l) j)) (congrFun (congrFun V_lo_def i) l) (fun j => (congrFun (congrFun (congrFun V_def i) l) j)) (congrFun (congrFun V_val_def i) l) (congrFun (congrFun V_rad_def i) l)).congr (rfl)
  have has_Y2 : ∀ i l : ℕ, Has pw (Y2_lo i l) (Y2_len i l) (Y2 i l) (Y2_val i l) (Y2_rad i l) (((yy ((edge c) + i)) ^ (gleaf ((edge c) + i))) ^ l) := fun i l =>
    (base.norm (Y2_raw i l) (Y2_car i l) (Y2_dig i l) (Y2_a i l) (base.mul (Y2_cut i l) (Y2_n i l) (base.scalar (ypow i l)) (base.scalar (1 : ℝ)))
    (fun j => (congrFun (congrFun (congrFun Y2_raw_def i) l) j)) (fun j => (congrFun (congrFun (congrFun Y2_car_def i) l) j)) (fun j => (congrFun (congrFun (congrFun Y2_dig_def i) l) j)) (congrFun (congrFun Y2_lo_def i) l) (fun j => (congrFun (congrFun (congrFun Y2_def i) l) j)) (congrFun (congrFun Y2_val_def i) l) (congrFun (congrFun Y2_rad_def i) l)).congr (by rw [mul_one, ypow_def])
  have has_Y4 : ∀ i l : ℕ, Has pw (Y4_lo i l) (Y4_len i l) (Y4 i l) (Y4_val i l) (Y4_rad i l) (((yy ((edge c) + i)) ^ (gleaf ((edge c) + i))) ^ l) := fun i l =>
    (base.norm (Y4_raw i l) (Y4_car i l) (Y4_dig i l) (Y4_a i l) (base.mul (Y4_cut i l) (Y4_n i l) (has_Y2 i (min l (2 : ℕ))) (has_Y2 i (l - (2 : ℕ))))
    (fun j => (congrFun (congrFun (congrFun Y4_raw_def i) l) j)) (fun j => (congrFun (congrFun (congrFun Y4_car_def i) l) j)) (fun j => (congrFun (congrFun (congrFun Y4_dig_def i) l) j)) (congrFun (congrFun Y4_lo_def i) l) (fun j => (congrFun (congrFun (congrFun Y4_def i) l) j)) (congrFun (congrFun Y4_val_def i) l) (congrFun (congrFun Y4_rad_def i) l)).congr (by rw [← pow_add]; /-> i l : ℕ  ⊢ (yy (edge c + i) ^ gleaf (edge c + i)) ^ (min l 2 + (l - 2)) = (yy (edge c + i) ^ gleaf (edge c + i)) ^ l -/ exact congrArg _ (by omega))
  have has_Y8 : ∀ i l : ℕ, Has pw (Y8_lo i l) (Y8_len i l) (Y8 i l) (Y8_val i l) (Y8_rad i l) (((yy ((edge c) + i)) ^ (gleaf ((edge c) + i))) ^ l) := fun i l =>
    (base.norm (Y8_raw i l) (Y8_car i l) (Y8_dig i l) (Y8_a i l) (base.mul (Y8_cut i l) (Y8_n i l) (has_Y4 i (min l (4 : ℕ))) (has_Y4 i (l - (4 : ℕ))))
    (fun j => (congrFun (congrFun (congrFun Y8_raw_def i) l) j)) (fun j => (congrFun (congrFun (congrFun Y8_car_def i) l) j)) (fun j => (congrFun (congrFun (congrFun Y8_dig_def i) l) j)) (congrFun (congrFun Y8_lo_def i) l) (fun j => (congrFun (congrFun (congrFun Y8_def i) l) j)) (congrFun (congrFun Y8_val_def i) l) (congrFun (congrFun Y8_rad_def i) l)).congr (by rw [← pow_add]; /-> i l : ℕ  ⊢ (yy (edge c + i) ^ gleaf (edge c + i)) ^ (min l 4 + (l - 4)) = (yy (edge c + i) ^ gleaf (edge c + i)) ^ l -/ exact congrArg _ (by omega))
  have has_T : ∀ i l : ℕ, Has pw (T_lo i l) (T_len i l) (T i l) (T_val i l) (T_rad i l) (blk CO_val (yy ((edge c) + i)) (l * (7 * (gleaf ((edge c) + i)))) (7 * (gleaf ((edge c) + i)))) := fun i l =>
    (base.norm (T_raw i l) (T_car i l) (T_dig i l) (T_a i l) (base.dot (T_cut i l) (T_n i l) (7 : ℕ) (fun k => has_V i ((l * (7 : ℕ)) + k)) (fun k => has_Y8 i (((7 : ℕ) - (1 : ℕ)) - k)))
    (fun j => (congrFun (congrFun (congrFun T_raw_def i) l) j)) (fun j => (congrFun (congrFun (congrFun T_car_def i) l) j)) (fun j => (congrFun (congrFun (congrFun T_dig_def i) l) j)) (congrFun (congrFun T_lo_def i) l) (fun j => (congrFun (congrFun (congrFun T_def i) l) j)) (congrFun (congrFun T_val_def i) l) (congrFun (congrFun T_rad_def i) l)).congr (by simp only [add_mul (l * 7), mul_assoc l]; /-> i l : ℕ  ⊢ ∑ x ∈ Finset.range 7, blk CO_val (yy (edge c + i)) (l * (7 * gleaf (edge c + i)) + x * gleaf (edge c + i)) (gleaf (edge c + i)) * (yy (edge c + i) ^ gleaf (edge c + i)) ^ (7 - 1 - x) = blk CO_val (yy (edge c + i)) (l * (7 * gleaf (edge c + i))) (7 * gleaf (edge c + i)) -/ exact blk_join _ _ _ _ _)
  have has_Z0 : ∀ i : ℕ, Has pw (Z0_lo i) (Z0_len i) (Z0 i) (Z0_val i) (Z0_rad i) ((((yy ((edge c) + i)) ^ (gleaf ((edge c) + i))) ^ 7)⁻¹) := fun i =>
    (Has.mk (v := yinv i) (congrFun Z0_val_def i) (congrFun Z0_rad_def i).ge).congr ((congrFun yinv_def i).trans (one_div _))
  have has_R0 : ∀ i : ℕ, Has pw (R0_lo i) (R0_len i) (R0 i) (R0_val i) (R0_rad i) (1 - (((yy ((edge c) + i)) ^ (gleaf ((edge c) + i))) ^ 7) * Z0_val i) := fun i =>
    (base.norm (R0_raw i) (R0_car i) (R0_dig i) (R0_a i) ((base.mul (R0_cut i) (R0_n i) ((has_Y8 i (7 : ℕ)).neg) ((has_Z0 i).mid)).add (base.mul (R0_cut i) (R0_n i) (base.scalar (1 : ℝ)) (base.scalar (1 : ℝ))))
    (fun j => (congrFun (congrFun R0_raw_def i) j)) (fun j => (congrFun (congrFun R0_car_def i) j)) (fun j => (congrFun (congrFun R0_dig_def i) j)) (congrFun R0_lo_def i) (fun j => (congrFun (congrFun R0_def i) j)) (congrFun R0_val_def i) (congrFun R0_rad_def i)).congr (newton_res _ _)
  have has_Z1 : ∀ i : ℕ, Has pw (Z1_lo i) (Z1_len i) (Z1 i) (Z1_val i) (Z1_rad i) ((((yy ((edge c) + i)) ^ (gleaf ((edge c) + i))) ^ 7)⁻¹) := fun i =>
    (base.norm (Z1_raw i) (Z1_car i) (Z1_dig i) (Z1_a i) ((base.mul (Z1_cut i) (Z1_n i) ((has_Z0 i).mid) (base.scalar (1 : ℝ))).add (base.mul (Z1_cut i) (Z1_n i) (has_R0 i) (has_Z0 i)))
    (fun j => (congrFun (congrFun Z1_raw_def i) j)) (fun j => (congrFun (congrFun Z1_car_def i) j)) (fun j => (congrFun (congrFun Z1_dig_def i) j)) (congrFun Z1_lo_def i) (fun j => (congrFun (congrFun Z1_def i) j)) (congrFun Z1_val_def i) (congrFun Z1_rad_def i)).congr (newton_step (pow_ne_zero _ (pow_ne_zero _ (yy_ne _))) _)
  have has_R1 : ∀ i : ℕ, Has pw (R1_lo i) (R1_len i) (R1 i) (R1_val i) (R1_rad i) (1 - (((yy ((edge c) + i)) ^ (gleaf ((edge c) + i))) ^ 7) * Z1_val i) := fun i =>
    (base.norm (R1_raw i) (R1_car i) (R1_dig i) (R1_a i) ((base.mul (R1_cut i) (R1_n i) ((has_Y8 i (7 : ℕ)).neg) ((has_Z1 i).mid)).add (base.mul (R1_cut i) (R1_n i) (base.scalar (1 : ℝ)) (base.scalar (1 : ℝ))))
    (fun j => (congrFun (congrFun R1_raw_def i) j)) (fun j => (congrFun (congrFun R1_car_def i) j)) (fun j => (congrFun (congrFun R1_dig_def i) j)) (congrFun R1_lo_def i) (fun j => (congrFun (congrFun R1_def i) j)) (congrFun R1_val_def i) (congrFun R1_rad_def i)).congr (newton_res _ _)
  have has_Z2 : ∀ i : ℕ, Has pw (Z2_lo i) (Z2_len i) (Z2 i) (Z2_val i) (Z2_rad i) ((((yy ((edge c) + i)) ^ (gleaf ((edge c) + i))) ^ 7)⁻¹) := fun i =>
    (base.norm (Z2_raw i) (Z2_car i) (Z2_dig i) (Z2_a i) ((base.mul (Z2_cut i) (Z2_n i) ((has_Z1 i).mid) (base.scalar (1 : ℝ))).add (base.mul (Z2_cut i) (Z2_n i) (has_R1 i) (has_Z1 i)))
    (fun j => (congrFun (congrFun Z2_raw_def i) j)) (fun j => (congrFun (congrFun Z2_car_def i) j)) (fun j => (congrFun (congrFun Z2_dig_def i) j)) (congrFun Z2_lo_def i) (fun j => (congrFun (congrFun Z2_def i) j)) (congrFun Z2_val_def i) (congrFun Z2_rad_def i)).congr (newton_step (pow_ne_zero _ (pow_ne_zero _ (yy_ne _))) _)
  have has_R2 : ∀ i : ℕ, Has pw (R2_lo i) (R2_len i) (R2 i) (R2_val i) (R2_rad i) (1 - (((yy ((edge c) + i)) ^ (gleaf ((edge c) + i))) ^ 7) * Z2_val i) := fun i =>
    (base.norm (R2_raw i) (R2_car i) (R2_dig i) (R2_a i) ((base.mul (R2_cut i) (R2_n i) ((has_Y8 i (7 : ℕ)).neg) ((has_Z2 i).mid)).add (base.mul (R2_cut i) (R2_n i) (base.scalar (1 : ℝ)) (base.scalar (1 : ℝ))))
    (fun j => (congrFun (congrFun R2_raw_def i) j)) (fun j => (congrFun (congrFun R2_car_def i) j)) (fun j => (congrFun (congrFun R2_dig_def i) j)) (congrFun R2_lo_def i) (fun j => (congrFun (congrFun R2_def i) j)) (congrFun R2_val_def i) (congrFun R2_rad_def i)).congr (newton_res _ _)
  have has_Z3 : ∀ i : ℕ, Has pw (Z3_lo i) (Z3_len i) (Z3 i) (Z3_val i) (Z3_rad i) ((((yy ((edge c) + i)) ^ (gleaf ((edge c) + i))) ^ 7)⁻¹) := fun i =>
    (base.norm (Z3_raw i) (Z3_car i) (Z3_dig i) (Z3_a i) ((base.mul (Z3_cut i) (Z3_n i) ((has_Z2 i).mid) (base.scalar (1 : ℝ))).add (base.mul (Z3_cut i) (Z3_n i) (has_R2 i) (has_Z2 i)))
    (fun j => (congrFun (congrFun Z3_raw_def i) j)) (fun j => (congrFun (congrFun Z3_car_def i) j)) (fun j => (congrFun (congrFun Z3_dig_def i) j)) (congrFun Z3_lo_def i) (fun j => (congrFun (congrFun Z3_def i) j)) (congrFun Z3_val_def i) (congrFun Z3_rad_def i)).congr (newton_step (pow_ne_zero _ (pow_ne_zero _ (yy_ne _))) _)
  have has_R3 : ∀ i : ℕ, Has pw (R3_lo i) (R3_len i) (R3 i) (R3_val i) (R3_rad i) (1 - (((yy ((edge c) + i)) ^ (gleaf ((edge c) + i))) ^ 7) * Z3_val i) := fun i =>
    (base.norm (R3_raw i) (R3_car i) (R3_dig i) (R3_a i) ((base.mul (R3_cut i) (R3_n i) ((has_Y8 i (7 : ℕ)).neg) ((has_Z3 i).mid)).add (base.mul (R3_cut i) (R3_n i) (base.scalar (1 : ℝ)) (base.scalar (1 : ℝ))))
    (fun j => (congrFun (congrFun R3_raw_def i) j)) (fun j => (congrFun (congrFun R3_car_def i) j)) (fun j => (congrFun (congrFun R3_dig_def i) j)) (congrFun R3_lo_def i) (fun j => (congrFun (congrFun R3_def i) j)) (congrFun R3_val_def i) (congrFun R3_rad_def i)).congr (newton_res _ _)
  have has_Z4 : ∀ i : ℕ, Has pw (Z4_lo i) (Z4_len i) (Z4 i) (Z4_val i) (Z4_rad i) ((((yy ((edge c) + i)) ^ (gleaf ((edge c) + i))) ^ 7)⁻¹) := fun i =>
    (base.norm (Z4_raw i) (Z4_car i) (Z4_dig i) (Z4_a i) ((base.mul (Z4_cut i) (Z4_n i) ((has_Z3 i).mid) (base.scalar (1 : ℝ))).add (base.mul (Z4_cut i) (Z4_n i) (has_R3 i) (has_Z3 i)))
    (fun j => (congrFun (congrFun Z4_raw_def i) j)) (fun j => (congrFun (congrFun Z4_car_def i) j)) (fun j => (congrFun (congrFun Z4_dig_def i) j)) (congrFun Z4_lo_def i) (fun j => (congrFun (congrFun Z4_def i) j)) (congrFun Z4_val_def i) (congrFun Z4_rad_def i)).congr (newton_step (pow_ne_zero _ (pow_ne_zero _ (yy_ne _))) _)
  have has_R4 : ∀ i : ℕ, Has pw (R4_lo i) (R4_len i) (R4 i) (R4_val i) (R4_rad i) (1 - (((yy ((edge c) + i)) ^ (gleaf ((edge c) + i))) ^ 7) * Z4_val i) := fun i =>
    (base.norm (R4_raw i) (R4_car i) (R4_dig i) (R4_a i) ((base.mul (R4_cut i) (R4_n i) ((has_Y8 i (7 : ℕ)).neg) ((has_Z4 i).mid)).add (base.mul (R4_cut i) (R4_n i) (base.scalar (1 : ℝ)) (base.scalar (1 : ℝ))))
    (fun j => (congrFun (congrFun R4_raw_def i) j)) (fun j => (congrFun (congrFun R4_car_def i) j)) (fun j => (congrFun (congrFun R4_dig_def i) j)) (congrFun R4_lo_def i) (fun j => (congrFun (congrFun R4_def i) j)) (congrFun R4_val_def i) (congrFun R4_rad_def i)).congr (newton_res _ _)
  have has_Z5 : ∀ i : ℕ, Has pw (Z5_lo i) (Z5_len i) (Z5 i) (Z5_val i) (Z5_rad i) ((((yy ((edge c) + i)) ^ (gleaf ((edge c) + i))) ^ 7)⁻¹) := fun i =>
    (base.norm (Z5_raw i) (Z5_car i) (Z5_dig i) (Z5_a i) ((base.mul (Z5_cut i) (Z5_n i) ((has_Z4 i).mid) (base.scalar (1 : ℝ))).add (base.mul (Z5_cut i) (Z5_n i) (has_R4 i) (has_Z4 i)))
    (fun j => (congrFun (congrFun Z5_raw_def i) j)) (fun j => (congrFun (congrFun Z5_car_def i) j)) (fun j => (congrFun (congrFun Z5_dig_def i) j)) (congrFun Z5_lo_def i) (fun j => (congrFun (congrFun Z5_def i) j)) (congrFun Z5_val_def i) (congrFun Z5_rad_def i)).congr (newton_step (pow_ne_zero _ (pow_ne_zero _ (yy_ne _))) _)
  have has_U0 : ∀ i : ℕ, Has pw (U0_lo i) (U0_len i) (U0 i) (U0_val i) (U0_rad i) (om NN dlt (edge c + i + 1) * (sn (edge c + i) * yy (edge c + i)) * (((yy ((edge c) + i)) ^ (gleaf ((edge c) + i))) ^ 7)⁻¹ ^ 0) := fun i =>
    (base.norm (U0_raw i) (U0_car i) (U0_dig i) (U0_a i) (base.mul (U0_cut i) (U0_n i) (has_OM (((edge c) + i) + (1 : ℕ))) (base.scalar ((sn ((edge c) + i)) * (yy ((edge c) + i)))))
    (fun j => (congrFun (congrFun U0_raw_def i) j)) (fun j => (congrFun (congrFun U0_car_def i) j)) (fun j => (congrFun (congrFun U0_dig_def i) j)) (congrFun U0_lo_def i) (fun j => (congrFun (congrFun U0_def i) j)) (congrFun U0_val_def i) (congrFun U0_rad_def i)).congr (by rw [pow_zero, mul_one])
  have has_U1 : ∀ i : ℕ, Has pw (U1_lo i) (U1_len i) (U1 i) (U1_val i) (U1_rad i) (om NN dlt (edge c + i + 1) * (sn (edge c + i) * yy (edge c + i)) * (((yy ((edge c) + i)) ^ (gleaf ((edge c) + i))) ^ 7)⁻¹ ^ 1) := fun i =>
    (base.norm (U1_raw i) (U1_car i) (U1_dig i) (U1_a i) (base.mul (U1_cut i) (U1_n i) (has_U0 i) (has_Z5 i))
    (fun j => (congrFun (congrFun U1_raw_def i) j)) (fun j => (congrFun (congrFun U1_car_def i) j)) (fun j => (congrFun (congrFun U1_dig_def i) j)) (congrFun U1_lo_def i) (fun j => (congrFun (congrFun U1_def i) j)) (congrFun U1_val_def i) (congrFun U1_rad_def i)).congr ((mul_assoc _ _ _).trans (congrArg _ (pow_succ _ 0).symm))
  have has_A1 : ∀ i : ℕ, Has pw (A1_lo i) (A1_len i) (A1 i) (A1_val i) (A1_rad i) (∑ k ∈ Finset.range ((edge (c + (1 : ℕ))) - (edge c)), om NN dlt (edge c + k + 1) * (sn (edge c + k) * yy (edge c + k)) * PS CO_val (yy (edge c + k)) (1 * (7 * gleaf (edge c + k)))) := fun i =>
    (base.norm (A1_raw i) (A1_car i) (A1_dig i) (A1_a i) (base.dot (A1_cut i) (A1_n i) ((edge (c + (1 : ℕ))) - (edge c)) (fun k => has_U1 k) (fun k => has_T k (0 : ℕ)))
    (fun j => (congrFun (congrFun A1_raw_def i) j)) (fun j => (congrFun (congrFun A1_car_def i) j)) (fun j => (congrFun (congrFun A1_dig_def i) j)) (congrFun A1_lo_def i) (fun j => (congrFun (congrFun A1_def i) j)) (congrFun A1_val_def i) (congrFun A1_rad_def i)).congr (Finset.sum_congr rfl fun k _ => Eq.trans (by simp only [zero_mul, PS, Finset.sum_range_zero, mul_zero, zero_add]) (blk_step CO_val (yy_ne (edge c + k)) (om NN dlt (edge c + k + 1) * (sn (edge c + k) * yy (edge c + k))) 0 7 (gleaf (edge c + k))))
  have has_U2 : ∀ i : ℕ, Has pw (U2_lo i) (U2_len i) (U2 i) (U2_val i) (U2_rad i) (om NN dlt (edge c + i + 1) * (sn (edge c + i) * yy (edge c + i)) * (((yy ((edge c) + i)) ^ (gleaf ((edge c) + i))) ^ 7)⁻¹ ^ 2) := fun i =>
    (base.norm (U2_raw i) (U2_car i) (U2_dig i) (U2_a i) (base.mul (U2_cut i) (U2_n i) (has_U1 i) (has_Z5 i))
    (fun j => (congrFun (congrFun U2_raw_def i) j)) (fun j => (congrFun (congrFun U2_car_def i) j)) (fun j => (congrFun (congrFun U2_dig_def i) j)) (congrFun U2_lo_def i) (fun j => (congrFun (congrFun U2_def i) j)) (congrFun U2_val_def i) (congrFun U2_rad_def i)).congr ((mul_assoc _ _ _).trans (congrArg _ (pow_succ _ 1).symm))
  have has_A2 : ∀ i : ℕ, Has pw (A2_lo i) (A2_len i) (A2 i) (A2_val i) (A2_rad i) (∑ k ∈ Finset.range ((edge (c + (1 : ℕ))) - (edge c)), om NN dlt (edge c + k + 1) * (sn (edge c + k) * yy (edge c + k)) * PS CO_val (yy (edge c + k)) (2 * (7 * gleaf (edge c + k)))) := fun i =>
    (base.norm (A2_raw i) (A2_car i) (A2_dig i) (A2_a i) ((base.mul (A2_cut i) (A2_n i) (has_A1 (0 : ℕ)) (base.scalar (1 : ℝ))).add (base.dot (A2_cut i) (A2_n i) ((edge (c + (1 : ℕ))) - (edge c)) (fun k => has_U2 k) (fun k => has_T k (1 : ℕ))))
    (fun j => (congrFun (congrFun A2_raw_def i) j)) (fun j => (congrFun (congrFun A2_car_def i) j)) (fun j => (congrFun (congrFun A2_dig_def i) j)) (congrFun A2_lo_def i) (fun j => (congrFun (congrFun A2_def i) j)) (congrFun A2_val_def i) (congrFun A2_rad_def i)).congr (by rw [mul_one, ← Finset.sum_add_distrib]; /-> i : ℕ  ⊢ (long) -/ exact Finset.sum_congr rfl fun k _ => blk_step _ (yy_ne _) _ 1 _ _)
  have has_U3 : ∀ i : ℕ, Has pw (U3_lo i) (U3_len i) (U3 i) (U3_val i) (U3_rad i) (om NN dlt (edge c + i + 1) * (sn (edge c + i) * yy (edge c + i)) * (((yy ((edge c) + i)) ^ (gleaf ((edge c) + i))) ^ 7)⁻¹ ^ 3) := fun i =>
    (base.norm (U3_raw i) (U3_car i) (U3_dig i) (U3_a i) (base.mul (U3_cut i) (U3_n i) (has_U2 i) (has_Z5 i))
    (fun j => (congrFun (congrFun U3_raw_def i) j)) (fun j => (congrFun (congrFun U3_car_def i) j)) (fun j => (congrFun (congrFun U3_dig_def i) j)) (congrFun U3_lo_def i) (fun j => (congrFun (congrFun U3_def i) j)) (congrFun U3_val_def i) (congrFun U3_rad_def i)).congr ((mul_assoc _ _ _).trans (congrArg _ (pow_succ _ 2).symm))
  have has_A3 : ∀ i : ℕ, Has pw (A3_lo i) (A3_len i) (A3 i) (A3_val i) (A3_rad i) (∑ k ∈ Finset.range ((edge (c + (1 : ℕ))) - (edge c)), om NN dlt (edge c + k + 1) * (sn (edge c + k) * yy (edge c + k)) * PS CO_val (yy (edge c + k)) (3 * (7 * gleaf (edge c + k)))) := fun i =>
    (base.norm (A3_raw i) (A3_car i) (A3_dig i) (A3_a i) ((base.mul (A3_cut i) (A3_n i) (has_A2 (0 : ℕ)) (base.scalar (1 : ℝ))).add (base.dot (A3_cut i) (A3_n i) ((edge (c + (1 : ℕ))) - (edge c)) (fun k => has_U3 k) (fun k => has_T k (2 : ℕ))))
    (fun j => (congrFun (congrFun A3_raw_def i) j)) (fun j => (congrFun (congrFun A3_car_def i) j)) (fun j => (congrFun (congrFun A3_dig_def i) j)) (congrFun A3_lo_def i) (fun j => (congrFun (congrFun A3_def i) j)) (congrFun A3_val_def i) (congrFun A3_rad_def i)).congr (by rw [mul_one, ← Finset.sum_add_distrib]; exact Finset.sum_congr rfl fun k _ => blk_step _ (yy_ne _) _ 2 _ _)
  have has_U4 : ∀ i : ℕ, Has pw (U4_lo i) (U4_len i) (U4 i) (U4_val i) (U4_rad i) (om NN dlt (edge c + i + 1) * (sn (edge c + i) * yy (edge c + i)) * (((yy ((edge c) + i)) ^ (gleaf ((edge c) + i))) ^ 7)⁻¹ ^ 4) := fun i =>
    (base.norm (U4_raw i) (U4_car i) (U4_dig i) (U4_a i) (base.mul (U4_cut i) (U4_n i) (has_U3 i) (has_Z5 i))
    (fun j => (congrFun (congrFun U4_raw_def i) j)) (fun j => (congrFun (congrFun U4_car_def i) j)) (fun j => (congrFun (congrFun U4_dig_def i) j)) (congrFun U4_lo_def i) (fun j => (congrFun (congrFun U4_def i) j)) (congrFun U4_val_def i) (congrFun U4_rad_def i)).congr ((mul_assoc _ _ _).trans (congrArg _ (pow_succ _ 3).symm))
  have has_A4 : ∀ i : ℕ, Has pw (A4_lo i) (A4_len i) (A4 i) (A4_val i) (A4_rad i) (∑ k ∈ Finset.range ((edge (c + (1 : ℕ))) - (edge c)), om NN dlt (edge c + k + 1) * (sn (edge c + k) * yy (edge c + k)) * PS CO_val (yy (edge c + k)) (4 * (7 * gleaf (edge c + k)))) := fun i =>
    (base.norm (A4_raw i) (A4_car i) (A4_dig i) (A4_a i) ((base.mul (A4_cut i) (A4_n i) (has_A3 (0 : ℕ)) (base.scalar (1 : ℝ))).add (base.dot (A4_cut i) (A4_n i) ((edge (c + (1 : ℕ))) - (edge c)) (fun k => has_U4 k) (fun k => has_T k (3 : ℕ))))
    (fun j => (congrFun (congrFun A4_raw_def i) j)) (fun j => (congrFun (congrFun A4_car_def i) j)) (fun j => (congrFun (congrFun A4_dig_def i) j)) (congrFun A4_lo_def i) (fun j => (congrFun (congrFun A4_def i) j)) (congrFun A4_val_def i) (congrFun A4_rad_def i)).congr (by rw [mul_one, ← Finset.sum_add_distrib]; exact Finset.sum_congr rfl fun k _ => blk_step _ (yy_ne _) _ 3 _ _)
  have tail : ∀ k, |if k < ((edge (c + (1 : ℕ))) - (edge c)) then (WA_val 0 ^ 2 / yy (edge c + k) * Gn TT ((edge c + k : ℕ) + 1) - PS CO_val (yy (edge c + k)) (4 * (7 * gleaf (edge c + k)))) else 0| ≤ gtail (edge c + k) := fun k => by
    --> k : ℕ
    --> ⊢ |if k < edge (c + 1) - edge c then WA_val 0 ^ 2 / yy (edge c + k) * Gn TT (↑(edge c + k) + 1) - PS CO_val (yy (edge c + k)) (4 * (7 * gleaf (edge c + k))) else 0| ≤ gtail (edge c + k)
    split_ifs with h; /-> h : k < edge (c + 1) - edge c  ⊢ |…| ≤ gtail (edge c + k) -/ exacts [hg k h, abs_zero.trans_le (abs_nonneg _)]
  have has_AS : ∀ i : ℕ, Has pw (AS_lo i) (AS_len i) (AS i) (AS_val i) (AS_rad i) (WA_val 0 * WA_val 0 * ∑ k ∈ Finset.range ((edge (c + (1 : ℕ))) - (edge c)), Term (edge c + k)) := fun i =>
    (base.norm (AS_raw i) (AS_car i) (AS_dig i) (AS_a i) ((base.mul (AS_cut i) (AS_n i) (has_A4 (0 : ℕ)) (base.scalar (1 : ℝ))).add (base.dot (AS_cut i) (AS_n i) ((edge (c + (1 : ℕ))) - (edge c)) (fun k => has_U0 k) (fun k => base.error (tail k))))
    (fun j => (congrFun (congrFun AS_raw_def i) j)) (fun j => (congrFun (congrFun AS_car_def i) j)) (fun j => (congrFun (congrFun AS_dig_def i) j)) (congrFun AS_lo_def i) (fun j => (congrFun (congrFun AS_def i) j)) (congrFun AS_val_def i) (congrFun AS_rad_def i)).congr (by
      --> i : ℕ  ⊢ (long)
      rw [mul_one, ← Finset.sum_add_distrib, Finset.mul_sum]; refine Finset.sum_congr rfl fun k hk => ?_
      --> k : ℕ;  hk : k ∈ Finset.range (edge (c + 1) - edge c)  ⊢ (long)
      have := yy_ne (edge c + k); rw [if_pos (Finset.mem_range.1 hk), pow_zero, Term]; field_simp; /-> this : yy (edge c + k) ≠ 0  ⊢ om NN dlt (edge c + k + 1) * sn (edge c + k) * (yy (edge c + k) * PS CO_val (yy (edge c + k)) (4 * (7 * gleaf (edge c + k))) + (WA_val 0 ^ 2 * Gn TT (↑(edge c + k) + 1) - yy (edge c + k) * PS CO_val (yy (edge c + k)) (4 * (7 * gleaf (edge c + k))))) = om NN dlt (edge c + k + 1) * sn (edge c + k) * WA_val 0 ^ 2 * Gn TT (↑(edge c + k) + 1) -/ ring)
  have has_AD : ∀ i : ℕ, Has pw (AD_lo i) (AD_len i) (AD i) (AD_val i) (AD_rad i) (WA_val 0 * WA_val 0 * hval (265 + c) - WA_val 0 * WA_val 0 * ∑ k ∈ Finset.range ((edge (c + (1 : ℕ))) - (edge c)), Term (edge c + k)) := fun i =>
    (base.norm (AD_raw i) (AD_car i) (AD_dig i) (AD_a i) ((base.mul (AD_cut i) (AD_n i) (has_CO (0 : ℕ)) (has_hint ((265 : ℕ) + c))).add (base.mul (AD_cut i) (AD_n i) (has_AS (0 : ℕ)) (base.scalar (-(1 : ℝ)))))
    (fun j => (congrFun (congrFun AD_raw_def i) j)) (fun j => (congrFun (congrFun AD_car_def i) j)) (fun j => (congrFun (congrFun AD_dig_def i) j)) (congrFun AD_lo_def i) (fun j => (congrFun (congrFun AD_def i) j)) (congrFun AD_val_def i) (congrFun AD_rad_def i)).congr (by ring)
  exact close_of (eps_nonneg B3) (by rw [sub_self, abs_zero]) (has_AD 0).mag (has_CO 0).low margin
def answerN (j : ℕ) : ℕ := if j = 0 then 686066975015118803251416998556950268334144879016245872172924496246135227968677917589593684282137636… (a table of numbers)
theorem has_upto (i : ℕ) {v e : ℝ} {P : Prop} [Decidable P] (e0 : 0 ≤ e) (h : P → |v - hval i| ≤ e) :
    Has pw (hlo i) (hlen i) (hint i) (hval i) e (if P then v else hval i) := ⟨rfl, by split_ifs with p; /-> p : P  ⊢ |v - hval i| ≤ e -/ exacts [h p, by simpa]⟩
theorem sval_small (n : ℕ) : sval (2 * HH + 2 * n) * sval (2 * HH + 2 * n + 1) = Gn TT (n + 1) := by
  have := TB_pos
  --> this : 0 < TB
  have e : ∀ s, s / 2 - HH = n → sb s = ((n + 1) * TB) ^ 2 := fun s h => by rw [sb, h]
  rw [sval, sval, if_neg (by omega), if_neg (by omega), e _ (by omega), e _ (by omega), show (2 * HH + 2 * n) % 2 = 0 by omega,
    show (2 * HH + 2 * n + 1) % 2 = 1 by omega, Gn_pfaff TT (u := (TA : ℝ) ^ 2 / (((n + 1) * TB) ^ 2 + (TA : ℝ) ^ 2)) (by positivity) (by unfold TT; /-> ⊢ ↑TA ^ 2 / (((↑n + 1) * ↑TB) ^ 2 + ↑TA ^ 2) = (↑TA / ↑TB) ^ 2 / ((↑n + 1) ^ 2 + (↑TA / ↑TB) ^ 2) -/ field_simp)]
  --> ⊢ (((↑n + 1) * ↑TB) ^ 2 + ↑0 * ↑TA ^ 2) / (((↑n + 1) * ↑TB) ^ 2 + ↑TA ^ 2) * Mo 0 (↑TA ^ 2 / (((↑n + 1) * ↑TB) ^ 2 + ↑TA ^ 2)) 0 * ((((↑n + 1) * ↑TB) ^ 2 + ↑1 * ↑TA ^ 2) / (((↑n + 1) * ↑TB) ^ 2 + ↑TA ^ 2) * Mo 1 (↑TA ^ 2 / (((↑n + 1) * ↑TB) ^ 2 + ↑TA ^ 2)) 0) = (1 - ↑TA ^ 2 / (((↑n + 1) * ↑TB) ^ 2 + ↑TA ^ 2)) * Mo 0 (↑TA ^ 2 / (((↑n + 1) * ↑TB) ^ 2 + ↑TA ^ 2)) 0 * Mo 1 (↑TA ^ 2 / (((↑n + 1) * ↑TB) ^ 2 + ↑TA ^ 2)) 0
  generalize Mo 0 _ 0 = x; generalize Mo 1 _ 0 = y
  --> x y : ℝ  ⊢ … * x * (… * y) = … * x * y
  push_cast; field_simp; /-> ⊢ ((↑n + 1) ^ 2 * ↑TB ^ 2 + 0 * ↑TA ^ 2) * x * y = x * y * ((↑n + 1) ^ 2 * ↑TB ^ 2 + ↑TA ^ 2 - ↑TA ^ 2) -/ ring
theorem sval_node {r : ℕ} (h : r < HH) : Tendsto (part (zz HH r ^ 2)) atTop (𝓝 ((sval (2 * r) + sval (2 * r + 1)) / 2)) := by
  have := HH_pos
  --> this : 0 < HH
  have a : sa (2 * r) / (4 * HH) = 1 - zz HH r := by rw [sa, if_pos (by omega), show 2 * r / 2 = r by omega, zz]; /-> ⊢ (4 * ↑HH - (2 * ↑r + 1)) / (4 * ↑HH) = 1 - (2 * ↑r + 1) / (4 * ↑HH) -/ field_simp
  have b : sa (2 * r + 1) / (4 * HH) = 1 + zz HH r := by rw [sa, if_neg (by omega), show (2 * r + 1) / 2 = r by omega, zz]; /-> ⊢ (4 * ↑HH + (2 * ↑r + 1)) / (4 * ↑HH) = 1 + (2 * ↑r + 1) / (4 * ↑HH) -/ field_simp
  rw [sval, sval, if_pos (by omega), if_pos (by omega), a, b]
  --> ⊢ Tendsto (part (zz HH r ^ 2)) atTop (𝓝 ((altB 0 (1 - zz HH r) + altB 0 (1 + zz HH r)) / 2))
  exact part_lim (a ▸ div_pos (sa_pos (by omega)) (by positivity)) (b ▸ div_pos (sa_pos (by omega)) (by positivity))
theorem all_terms : ∑ n ∈ Finset.range N0, Term n + ∑ c ∈ Finset.range NC, ∑ k ∈ Finset.range ((edge (c + (1 : ℕ))) - (edge c)), Term (edge c + k) = ∑ n ∈ Finset.range NN, Term n := by
  rw [Finset.sum_congr (s₁ := Finset.range NC) rfl fun c _ => sum_seg Term (by unfold edge; omega : edge c ≤ edge (c + 1)),
    Finset.sum_range_sub fun c => ∑ n ∈ Finset.range (edge c), Term n, show edge 0 = N0 by decide +kernel, show edge NC = NN by decide +kernel, add_sub_cancel]
theorem total_ok (hs : ∀ s < 2 * HH + 2 * N0, |sval s - hval s| ≤ EPS1)
    (hc : ∀ c < NC, |∑ k ∈ Finset.range ((edge (c + (1 : ℕ))) - (edge c)), Term (edge c + k) - hval (265 + c)| ≤ EPS3)
    (ha : |om NN dlt 0 * dd TT - (∑ n ∈ Finset.range NN, om NN dlt (n + 1) * sn n - ∑ n ∈ Finset.range NN, Term n)| ≤ TT ^ 2 * (EPS2 * LEB + |om NN dlt 0| * REM)) :
    0 < total 0 → |dd TT - AV| ≤ EPS4 := by
  unfold total
  name_tables
  --> SM_cut : ℕ → ℕ;  SM_cut_def : SM_cut = fun i => 12657;  SM_n : ℕ → ℕ
  --> SM_n_def : SM_n = fun i => min (12688 - SM_cut i) 31;  SM_raw SM_car : ℕ → ℕ → ℝ
  --> SM_car_def : SM_car = fun i j => if j ≤ SM_n i then carry (SM_raw i j) (if j = 0 then 0 else SM_raw i (j - 1)) else 0
  --> SM_dig : ℕ → ℕ → ℝ
  --> SM_dig_def : SM_dig = fun i j => SM_raw i j - SM_car i j * LB + if j = 0 then 0 else SM_car i (j - 1)
  --> SM_nz : ℕ → ℕ
  --> SM_nz_def : SM_nz = fun i => ∑ j ∈ Finset.range (SM_n i + 2), if SM_dig i j = 0 then 0 else 2 ^ j
  --> SM_a : ℕ → ℕ;  SM_a_def : SM_a = fun i => lowest 64 (SM_nz i) % 64;  SM_len : ℕ → ℕ
  --> SM_len_def : SM_len = fun i => highest 64 (SM_nz i) - SM_a i;  SM_lo : ℕ → ℕ
  --> SM_lo_def : SM_lo = fun i => SM_cut i + SM_a i;  SM : ℕ → ℕ → ℝ
  --> SM_def : SM = fun i j => if j < SM_len i then SM_dig i (SM_a i + j) else 0;  SM_val : ℕ → ℝ
  --> SM_val_def : SM_val = fun i => ∑ j ∈ Finset.range (SM_len i), SM i j * pw (SM_lo i + j)
  --> SM_rad : ℕ → ℝ;  SU_cut : ℕ → ℕ;  SU_cut_def : SU_cut = fun i => 12657;  SU_n : ℕ → ℕ
  --> SU_n_def : SU_n = fun i => min (12688 - SU_cut i) 31;  SU_raw : ℕ → ℕ → ℝ
  --> SU_raw_def : SU_raw = fun i j => if j < SU_n i then ∑ a ∈ Finset.range (min (OM_len (i + 1)) (SU_cut i + j + LZ + 1 - (OM_lo (i + 1) + LZ)) - (SU_cut i + j + LZ + 1 - (OM_lo (i + 1) + LZ) - 1)), OM (i + 1) (SU_cut i + j + LZ + 1 - (OM_lo (i + 1) + LZ) - 1 + a) * sn i else 0
  --> SU_car : ℕ → ℕ → ℝ
  --> SU_car_def : SU_car = fun i j => if j ≤ SU_n i then carry (SU_raw i j) (if j = 0 then 0 else SU_raw i (j - 1)) else 0
  --> SU_dig : ℕ → ℕ → ℝ
  --> SU_dig_def : SU_dig = fun i j => SU_raw i j - SU_car i j * LB + if j = 0 then 0 else SU_car i (j - 1)
  --> SU_nz : ℕ → ℕ
  --> SU_nz_def : SU_nz = fun i => ∑ j ∈ Finset.range (SU_n i + 2), if SU_dig i j = 0 then 0 else 2 ^ j
  --> SU_a : ℕ → ℕ;  SU_a_def : SU_a = fun i => lowest 64 (SU_nz i) % 64;  SU_len : ℕ → ℕ
  --> SU_len_def : SU_len = fun i => highest 64 (SU_nz i) - SU_a i;  SU_lo : ℕ → ℕ
  --> SU_lo_def : SU_lo = fun i => SU_cut i + SU_a i;  SU : ℕ → ℕ → ℝ
  --> SU_def : SU = fun i j => if j < SU_len i then SU_dig i (SU_a i + j) else 0;  SU_val : ℕ → ℝ
  --> SU_val_def : SU_val = fun i => ∑ j ∈ Finset.range (SU_len i), SU i j * pw (SU_lo i + j)
  --> SU_rad : ℕ → ℝ
  --> SU_rad_def : SU_rad = fun i => perr (OM_val (i + 1)) (OM_rad (i + 1)) (∑ a ∈ Finset.range (OM_len (i + 1)), |OM (i + 1) a|) (sn i) 0 (size1 (sn i)) (OM_lo (i + 1) + LZ) (OM_len (i + 1) + 1) (SU_cut i) (SU_n i) + |∑ j ∈ Finset.range (SU_n i + 2), if SU_a i ≤ j ∧ j < SU_a i + SU_len i then 0 else SU_dig i j * pw (SU_cut i + j)|
  --> SS_cut : ℕ → ℕ;  SS_cut_def : SS_cut = fun i => 12657;  SS_n : ℕ → ℕ
  --> SS_n_def : SS_n = fun i => min (12688 - SS_cut i) 31;  SS_raw SS_car : ℕ → ℕ → ℝ
  --> SS_car_def : SS_car = fun i j => if j ≤ SS_n i then carry (SS_raw i j) (if j = 0 then 0 else SS_raw i (j - 1)) else 0
  --> SS_dig : ℕ → ℕ → ℝ
  --> SS_dig_def : SS_dig = fun i j => SS_raw i j - SS_car i j * LB + if j = 0 then 0 else SS_car i (j - 1)
  --> SS_nz : ℕ → ℕ
  --> SS_nz_def : SS_nz = fun i => ∑ j ∈ Finset.range (SS_n i + 2), if SS_dig i j = 0 then 0 else 2 ^ j
  --> SS_a : ℕ → ℕ;  SS_a_def : SS_a = fun i => lowest 64 (SS_nz i) % 64;  SS_len : ℕ → ℕ
  --> SS_len_def : SS_len = fun i => highest 64 (SS_nz i) - SS_a i;  SS_lo : ℕ → ℕ
  --> SS_lo_def : SS_lo = fun i => SS_cut i + SS_a i;  SS : ℕ → ℕ → ℝ
  --> SS_def : SS = fun i j => if j < SS_len i then SS_dig i (SS_a i + j) else 0;  SS_val : ℕ → ℝ
  --> SS_val_def : SS_val = fun i => ∑ j ∈ Finset.range (SS_len i), SS i j * pw (SS_lo i + j)
  --> SS_rad : ℕ → ℝ;  FD_cut : ℕ → ℕ;  FD_cut_def : FD_cut = fun i => 12657;  FD_n : ℕ → ℕ
  --> FD_n_def : FD_n = fun i => min (12688 - FD_cut i) 31;  FD_raw FD_car : ℕ → ℕ → ℝ
  --> FD_car_def : FD_car = fun i j => if j ≤ FD_n i then carry (FD_raw i j) (if j = 0 then 0 else FD_raw i (j - 1)) else 0
  --> FD_dig : ℕ → ℕ → ℝ
  --> FD_dig_def : FD_dig = fun i j => FD_raw i j - FD_car i j * LB + if j = 0 then 0 else FD_car i (j - 1)
  --> FD_nz : ℕ → ℕ
  --> FD_nz_def : FD_nz = fun i => ∑ j ∈ Finset.range (FD_n i + 2), if FD_dig i j = 0 then 0 else 2 ^ j
  --> FD_a : ℕ → ℕ;  FD_a_def : FD_a = fun i => lowest 64 (FD_nz i) % 64;  FD_len : ℕ → ℕ
  --> FD_len_def : FD_len = fun i => highest 64 (FD_nz i) - FD_a i;  FD_lo : ℕ → ℕ
  --> FD_lo_def : FD_lo = fun i => FD_cut i + FD_a i;  FD : ℕ → ℕ → ℝ
  --> FD_def : FD = fun i j => if j < FD_len i then FD_dig i (FD_a i + j) else 0;  FD_val : ℕ → ℝ
  --> FD_val_def : FD_val = fun i => ∑ j ∈ Finset.range (FD_len i), FD i j * pw (FD_lo i + j)
  --> FD_rad : ℕ → ℝ
  --> ⊢ 0 < EPS4 * (|OM_val 0| - OM_rad 0) - (|FD_val 0| + FD_rad 0) - TT ^ 2 * (EPS2 * LEB + (|OM_val 0| + OM_rad 0) * REM) → |dd TT - AV| ≤ EPS4
  intro margin
  --> margin : 0 < EPS4 * (|OM_val 0| - OM_rad 0) - (|FD_val 0| + FD_rad 0) - TT ^ 2 * (EPS2 * LEB + (|OM_val 0| + OM_rad 0) * REM)
  have has_SM : ∀ i : ℕ, Has pw (SM_lo i) (SM_len i) (SM i) (SM_val i) (SM_rad i) (if i < N0 then Gn TT (i + 1) else hval (2 * HH + 2 * i) * hval (2 * HH + 2 * i + 1)) := fun i =>
    (base.norm (SM_raw i) (SM_car i) (SM_dig i) (SM_a i) (base.mul (SM_cut i) (SM_n i) (has_upto (P := i < N0) (((2 : ℕ) * HH) + ((2 : ℕ) * i)) (e := EPS1) (eps_nonneg B1) fun h => hs _ (by omega)) (has_upto (P := i < N0) ((((2 : ℕ) * HH) + ((2 : ℕ) * i)) + (1 : ℕ)) (e := EPS1) (eps_nonneg B1) fun h => hs _ (by omega)))
    (fun j => (congrFun (congrFun SM_raw_def i) j)) (fun j => (congrFun (congrFun SM_car_def i) j)) (fun j => (congrFun (congrFun SM_dig_def i) j)) (congrFun SM_lo_def i) (fun j => (congrFun (congrFun SM_def i) j)) (congrFun SM_val_def i) (congrFun SM_rad_def i)).congr (by split_ifs; /-> i : ℕ;  h✝ : i < N0  ⊢ sval (2 * HH + 2 * i) * sval (2 * HH + 2 * i + 1) = Gn TT (↑i + 1) -/ exacts [sval_small i, rfl])
  have has_SU : ∀ i : ℕ, Has pw (SU_lo i) (SU_len i) (SU i) (SU_val i) (SU_rad i) (om NN dlt (i + 1) * sn i) := fun i =>
    (base.norm (SU_raw i) (SU_car i) (SU_dig i) (SU_a i) (base.mul (SU_cut i) (SU_n i) (has_OM (i + (1 : ℕ))) (base.scalar (sn i)))
    (fun j => (congrFun (congrFun SU_raw_def i) j)) (fun j => (congrFun (congrFun SU_car_def i) j)) (fun j => (congrFun (congrFun SU_dig_def i) j)) (congrFun SU_lo_def i) (fun j => (congrFun (congrFun SU_def i) j)) (congrFun SU_val_def i) (congrFun SU_rad_def i)).congr (rfl)
  have has_SS : ∀ i : ℕ, Has pw (SS_lo i) (SS_len i) (SS i) (SS_val i) (SS_rad i) (∑ n ∈ Finset.range NN, Term n) := fun i =>
    (base.norm (SS_raw i) (SS_car i) (SS_dig i) (SS_a i) ((base.dot (SS_cut i) (SS_n i) N0 (fun k => has_SU k) (fun k => has_SM k)).add (base.dot (SS_cut i) (SS_n i) NC (fun k => has_upto (265 + k) (e := EPS3) (eps_nonneg B3) (hc k)) (fun k => base.scalar (1 : ℝ))))
    (fun j => (congrFun (congrFun SS_raw_def i) j)) (fun j => (congrFun (congrFun SS_car_def i) j)) (fun j => (congrFun (congrFun SS_dig_def i) j)) (congrFun SS_lo_def i) (fun j => (congrFun (congrFun SS_def i) j)) (congrFun SS_val_def i) (congrFun SS_rad_def i)).congr (Eq.trans (congrArg₂ _ (Finset.sum_congr rfl fun k h => by rw [if_pos (Finset.mem_range.1 h), Term])
      (Finset.sum_congr rfl fun k h => by rw [if_pos (Finset.mem_range.1 h), mul_one])) all_terms)
  have has_FD : ∀ i : ℕ, Has pw (FD_lo i) (FD_len i) (FD i) (FD_val i) (FD_rad i) (om NN dlt 0 * AV - (∑ n ∈ Finset.range NN, om NN dlt (n + 1) * sn n - ∑ n ∈ Finset.range NN, Term n)) := fun i =>
    (base.norm (FD_raw i) (FD_car i) (FD_dig i) (FD_a i) (((base.mul (FD_cut i) (FD_n i) (has_OM (0 : ℕ)) ((Has.self rfl : Has pw AL FL answer AV 0 AV))).add (base.dot (FD_cut i) (FD_n i) NN (fun k => (has_OM (k + (1 : ℕ))).neg) (fun k => base.scalar (sn k)))).add (base.mul (FD_cut i) (FD_n i) (has_SS (0 : ℕ)) (base.scalar (1 : ℝ))))
    (fun j => (congrFun (congrFun FD_raw_def i) j)) (fun j => (congrFun (congrFun FD_car_def i) j)) (fun j => (congrFun (congrFun FD_dig_def i) j)) (congrFun FD_lo_def i) (fun j => (congrFun (congrFun FD_def i) j)) (congrFun FD_val_def i) (congrFun FD_rad_def i)).congr (by simp only [neg_mul, Finset.sum_neg_distrib, mul_one, ← sub_add, ← sub_eq_add_neg])
  exact close_of (eps_nonneg B4) (ha.trans (mul_le_mul_of_nonneg_left (add_le_add le_rfl (mul_le_mul_of_nonneg_right (has_OM 0).mag
    (remainder_nonneg NN HH TT))) (sq_nonneg _))) (has_FD 0).mag (has_OM 0).low margin

theorem close : Facts → |dd TT - (∑ j ∈ Finset.range FL, answerN j * 2 ^ (LW2 * j) : ℕ) / 2 ^ (LW2 * FL)| ≤ 1 / 2 ^ B4 := by
  rintro ⟨f1, f2, f3, f4, f5, f6, -⟩
  --> f1 : ∀ s < 2 * HH + 2 * N0, 0 < series s;  f2 : ∀ r < HH, 0 < nodal r
  --> f3 : ∀ k < KK, WC_rad k = 0 ∧ WC_val k = 0 ∧ CO_rad k = 0;  f4 : ∀ n < NN, 4 * (7 * gleaf n) ≤ KK
  --> f5 : ∀ c < NC, 0 < chunk c;  f6 : 0 < total 0
  have := TA_pos; have := TB_pos
  --> this✝ : 0 < TA;  this : 0 < TB
  have hs := fun s h => series_ok s (f1 s h)
  --> hs : ∀ s < 2 * HH + 2 * N0, |sval s - hval s| ≤ EPS1
  rw [← base.limbs (w := LW2) rfl (by decide +kernel) (x := answer) answerN fun j => by
    --> j : ℕ  ⊢ answer j = ↑(answerN j)
    simp only [answer, answerN, Nat.cast_ite, Nat.cast_ofNat, Nat.cast_zero, Nat.cast_one]]
  --> ⊢ |dd TT - ∑ j ∈ Finset.range FL, answer j * pw (LZ - FL + j)| ≤ 1 / 2 ^ B4
  refine total_ok hs (fun c h => chunk_ok c (fun k hk => ?_) (f5 c h)) ?_ f6
  --> c : ℕ;  h : c < NC;  k : ℕ;  hk : k < edge (c + 1) - edge c
  --> ⊢ |WA_val 0 ^ 2 / yy (edge c + k) * Gn TT (↑(edge c + k) + 1) - PS CO_val (yy (edge c + k)) (4 * (7 * gleaf (edge c + k)))| ≤ gtail (edge c + k)
  · have K := f4 (edge c + k) (by unfold edge at *; /-> hk : k < min (N0 + (c + 1) * 149) NN - min (N0 + c * 149) NN  ⊢ min (N0 + c * 149) NN + k < NN -/ omega)
    --> K : 4 * (7 * gleaf (edge c + k)) ≤ KK
    exact Gn_series (by unfold yy TT; field_simp) (fun k h => (has_CO k).exact (f3 k (h.trans_le K)).2.2)
      fun k h => ((has_WC k).exact (f3 k (h.trans_le K)).1).symm.trans (f3 k (h.trans_le K)).2.1
  --> ⊢ |om NN dlt 0 * dd TT - (∑ n ∈ Finset.range NN, om NN dlt (n + 1) * sn n - ∑ n ∈ Finset.range NN, Term n)| ≤ TT ^ 2 * (EPS2 * LEB + |om NN dlt 0| * REM)
  simp only [Term, sn_eq]
  --> ⊢ |om NN dlt 0 * dd TT - (∑ x ∈ Finset.range NN, om NN dlt (x + 1) * ((-1) ^ x * (↑x + 1)) - ∑ n ∈ Finset.range NN, om NN dlt (n + 1) * ((-1) ^ n * (↑n + 1)) * Gn TT (↑n + 1))| ≤ …
  refine accel_dd (w := fun n => om NN dlt (n + 1)) HH_pos (by decide +kernel) (by unfold TT; /-> ⊢ 0 < ↑TA / ↑TB -/ positivity)
    (all_nodes HH_pos ef_ratio fun r h => ⟨_, sval_node h, ?_⟩)
  --> r : ℕ;  h : r < HH
  --> ⊢ |∑ n ∈ Finset.range NN, om NN (dl HH (dn ef 15 15) fun j => hval (208 + j)) (n + 1) * pole (zz HH r ^ 2) n - om NN (dl HH (dn ef 15 15) fun j => hval (208 + j)) 0 * ((sval (2 * r) + sval (2 * r + 1)) / 2)| ≤ EPS2
  have e := abs_le.1 (nodal_ok r (hs _ (by omega)) (hs _ (by omega)) (f2 r h))
  --> e : -EPS2 ≤ Cond r NN - om NN dlt 0 * (sval (2 * r) + sval (2 * r + 1)) ∧ Cond r NN - om NN dlt 0 * (sval (2 * r) + sval (2 * r + 1)) ≤ EPS2
  rw [Cond, ← Finset.mul_sum, dlt] at e
  --> e : -EPS2 ≤ 2 * ∑ i ∈ Finset.range NN, om NN (dl HH (dn ef 15 15) fun j => hval (208 + j)) (i + 1) * pole (zz HH r ^ 2) i - om NN (dl HH (dn ef 15 15) fun j => hval (208 + j)) 0 * (sval (2 * r) + sval (2 * r + 1)) ∧ 2 * ∑ i ∈ Finset.range NN, om NN (dl HH (dn ef 15 15) fun j => hval (208 + j)) (i + 1) * pole (zz HH r ^ 2) i - om NN (dl HH (dn ef 15 15) fun j => hval (208 + j)) 0 * (sval (2 * r) + sval (2 * r + 1)) ≤ EPS2
  exact abs_le.2 ⟨by linarith, by linarith⟩
end
end LW

theorem main : Facts → Claim (0.100241371149100988540811…(68370 characters)) ∧ ¬Claim (0.100241371149100988540811…(68370 characters)) := by
  have d := LW.dbl_pos (U := repulsion) (by norm_num [repulsion])
  rw [show 4 / repulsion = Numerics.TT by norm_num [repulsion, Numerics.TT, Numerics.TA, Numerics.TB]] at d
  exact fun f => d.decimal (LW.close f) _ _ _ (by decide +kernel) (by decide +kernel)
```
